# The superconductor H₃S: bounds proved in Lean

## Problem

I want rigorous lower and upper bounds on the ground-state energy of the superconductor H₃S at about 140 GPa, in hartree per H₃S unit. The sulfur atoms form a body-centred cubic lattice, with a cube of side 5.84 bohr, and there is a hydrogen atom midway between each two that are one side apart (space group Im-3m). The Hamiltonian is the nonrelativistic Coulomb one for all the electrons, with fixed point nuclei, and the energy includes the nuclei's repulsion. The crystal is a neutral block of n × n × n cells in empty three-dimensional space, in the limit of large n.

## Result

The exact value is between -404.404 and -397.885. The bounds differ by 1.6% of the size of the lower one.

## The claim in Lean 4

```lean
import Mathlib

open MeasureTheory

abbrev Space := EuclideanSpace ℝ (Fin 3)

/-- `ψ` is a normalised state of `N` electrons, of which the first `up` have spin up. -/
def IsState (N up : ℕ) (ψ : (Fin N → Space) → ℝ) : Prop :=
  ContDiff ℝ (⊤ : ℕ∞) ψ ∧ HasCompactSupport ψ ∧
    (∀ i j : Fin N, i ≠ j → (i.val < up ↔ j.val < up) → ∀ x, ψ (x ∘ Equiv.swap i j) = -ψ x) ∧
    ∫ x, ψ x ^ 2 = 1

noncomputable def kinetic {N : ℕ} (ψ : (Fin N → Space) → ℝ) : ℝ :=
  1 / 2 * ∫ x, ∑ i, ∑ k, fderiv ℝ ψ x (Pi.single i (EuclideanSpace.single k 1)) ^ 2

/-- The mean energy of `ψ`, if particles at `x` have the potential energy `V x`. -/
noncomputable def energy {N : ℕ} (V ψ : (Fin N → Space) → ℝ) : ℝ :=
  kinetic ψ + ∫ x, V x * ψ x ^ 2

/-- The Coulomb energy of electrons at `x` and of nuclei, each given as (charge, position). -/
noncomputable def coulomb {N : ℕ} {ι : Type} [Fintype ι] [DecidableEq ι]
    (nucleus : ι → ℝ × Space) (x : Fin N → Space) : ℝ :=
  (∑ i, ∑ j ∈ Finset.Iio i, 1 / ‖x i - x j‖) -
    (∑ i, ∑ a, (nucleus a).1 / ‖x i - (nucleus a).2‖) +
    (∑ a, ∑ b ∈ {a}ᶜ, (nucleus a).1 * (nucleus b).1 / ‖(nucleus a).2 - (nucleus b).2‖) / 2

/-- The nuclei of a block that repeats `cell` `n` times along each `edge`. -/
noncomputable def block {d m : ℕ} (n : ℕ) (edge : Fin d → Space) (cell : Fin m → ℝ × Space)
    (a : (Fin d → Fin n) × Fin m) : ℝ × Space :=
  ((cell a.2).1, (cell a.2).2 + ∑ k, ((a.1 k).val : ℝ) • edge k)

noncomputable def crystal (n : ℕ) : (Fin 3 → Fin n) × Fin 8 → ℝ × Space :=
  block n
    (edge := ![!₂[5.84, 0, 0], !₂[0, 5.84, 0], !₂[0, 0, 5.84]])
    (cell := ![(16, !₂[0, 0, 0]), (1, !₂[0, 0, 2.92]), (1, !₂[0, 2.92, 0]), (1, !₂[0, 2.92, 2.92]),
      (1, !₂[2.92, 0, 0]), (1, !₂[2.92, 0, 2.92]), (1, !₂[2.92, 2.92, 0]),
      (16, !₂[2.92, 2.92, 2.92])])

/-- At every large enough size, every state's energy per H₃S unit is at least `bound`. -/
def Claim (bound : ℝ) : Prop :=
  ∀ᶠ n : ℕ in Filter.atTop, ∀ ψ, IsState (38 * n ^ 3) (19 * n ^ 3) ψ →
    2 * n ^ 3 * bound ≤ energy (coulomb (crystal n)) ψ
```

## Numerical facts

These assertions were checked in ball arithmetic. The proof assumes them, as the proposition `Facts` about exact real numbers, with their definitions in the namespace `Numerics`. A body of `...` stands for an array in the certificate.

```python
def yl(m: Nat) -> Nat:
    return 0 if m < 1 else 1 if m < 4 else 2 if m < 9 else 3 if m < 16 else 4 if m < 25 else 5 if m < 36 else 6
# Left out here: 4 repetitive lines, which define yn, yq.

def yk(m: Nat, t: Nat) -> Nat:
    return (((((512512 if m < 1 else (512576 if m < 2 else 512513)) if m < 3 else (512520 if m < 4 else ((511490 if t < 1 else (511504 if t < 2 else 513152)) if m < 5 else 512577))) if m < 6 else ((512584 if m < 7 else ((512514 if t < 1 else 511504) if m < 8 else 512521)) if m < 9 else ((510530 if t < 1 else (510544 if t < 2 else 513216)) if m < 10 else ((511491 if t < 1 else (511505 if t < 2 else 514177)) if m < 11 else (511498 if t < 1 else (511512 if t < 2 else 514184)))))) if m < 12 else ((((512578 if t < 1 else 511568) if m < 13 else (512585 if m < 14 else (512515 if t < 1 else 510481)))  … (3390 more characters)
def ye(m: Nat, t: Nat, d: Nat) -> Nat:
    return yk(m, t) // 8 ** d % 8
def yc(m: Nat, t: Nat) -> Real:
    return real(yk(m, t) // 512) - 1000
@table(30)
def mom(n: Nat) -> Real:
    return 1 if n == 0 else 0 if n == 1 else (real(n) - 1) / 2 * mom(n - 2)
assert all(sum(yc(m, t) * sum(yc(M, T) * prod(mom(ye(m, t, d) + ye(M, T, d)) for d in range(3)) for T in range(yn(M))) for t in range(yn(m))) * 2 ** yl(m) == (yq(m) if m == M else 0) for m in range(49) for M in range(49))  # Y
def leg(l: Nat, d: Real, w: Real) -> Real:
    e = d * d
    return 1 if l == 0 else d if l == 1 else (3 * e - w) / 6 if l == 2 else d * (5 * e - 3 * w) / 30 if l == 3 else (e * (35 * e - 30 * w) + 3 * w * w) / 840 if l == 4 else d * (e * (63 * e - 70 * w) + 15 * w * w) / 7560 if l == 5 else (e * e * (231 * e - 315 * w) + w * w * (105 * e - 5 * w)) / 166320
# Integrals of r^(2n) exp(-a r^2), from 0 to infinity and to R.
def rInf(n: Nat, a: Real) -> Real:
    return sqrt(pi / a) / 2 if n == 0 else (2 * n - 1) * rInf(n - 1, a) / (2 * a)
def rRec(n: Nat, a: Real, R: Real, e: Real) -> Real:
    return sqrt(pi / a) / 2 * erf(sqrt(a) * R) if n == 0 else (1 - e) / (2 * a) if n == 1 else ((real(n) - 1) * rRec(n - 2, a, R, e) - R ** (n - 1) * e) / (2 * a)
def gau(a: Real, r: Real) -> Real:
    return exp(-a * r ** 2)
def rO(n: Nat, a: Real, R: Real) -> Real:
    return rRec(n, a, R, gau(a, R))
@table(7)
def lw(l: Nat) -> Real:
    return rInf(l + 1, 1) * real(2) ** l / sqrt(pi) ** 3
@table(49)
def ynorm(m: Nat) -> Real:
    return sqrt(lw(yl(m)) / yq(m))

# Sums of Gaussians. Lists 0, 1: site potentials of H, S. 2, 3: majorants of their outer parts. 4: the wide potential.
# 5: reciprocal of the screened repulsion. 6, 7: majorant, and minus a minorant, of the Ewald kernel. 8: exchange kernel.
def gn(g: Nat) -> Nat: ...
def gc(g: Nat, s: Nat) -> Real: ...
def ga(g: Nat, s: Nat) -> Real: ...
assert all(0 < gn(g) and all(ga(g, 0) <= ga(g, s) and (g == 5 or 0 < ga(g, s)) and (1 < g and g < 8 or 0 <= gc(g, s)) for s in range(gn(g))) for g in range(9))  # G
def GS(g: Nat, r: Real) -> Real:
    return sum(gc(g, s) * gau(ga(g, s), r) for s in range(gn(g)))
def glo(g: Nat, a: Real, b: Real) -> Real:
    return sum(gc(g, s) * gau(ga(g, s), b if 0 <= gc(g, s) * ga(g, s) else a) for s in range(gn(g)))
def gtail(g: Nat, r: Real) -> Real:
    return sum((gc(g, s) if s == 0 else min(0, gc(g, s))) * gau(ga(g, s), r) for s in range(gn(g)))
def bn(c: Nat) -> Nat: ...
def bp(c: Nat, i: Nat) -> Real: ...
def bsub(c: Nat, i: Nat) -> Nat: ...
def pt(c: Nat, i: Nat, j: Nat) -> Real:
    return bp(c, i) + (bp(c, i + 1) - bp(c, i)) * j / (bsub(c, i) + 1)
def bend(c: Nat) -> Real:
    return bp(c, bn(c))
def Wt(t: Real, r: Real) -> Real:
    return (1 - erf(r / (2 * sqrt(t)))) / r

def par(i: Nat) -> Real: ...
def ipar(i: Nat) -> Nat: ...
def spar(S: Nat, i: Nat) -> Real: ...
tau0 = par(0)
mu = par(1)
def eta0(S: Nat) -> Real:
    return spar(S, 3)
eta1 = par(3)
eout = par(4)
v0 = par(5)
v1 = par(6)
dv0 = par(7)
dv1 = par(8)
tauS = par(9)
lamS = par(10)
bet = par(11)
msup = par(12)
betS = par(15)
KT = 0.49999968
def tD(S: Nat) -> Real:
    return spar(S, 0)
assert 0 < tau0 and 0 < eta1 and 0 < eout and 0 <= v1 and 0 <= dv1 and 0 < tauS and 0 < lamS and 0 < bet and 0 < betS  # Par
# Screening clouds.
def cq(S: Nat, c: Nat) -> Real: ...
def cw(S: Nat, c: Nat) -> Real: ...
assert all(sum(cq(S, c) for c in range(3)) == 1 + 15 * S and all(0 <= cq(S, c) and 0 < cw(S, c) for c in range(3)) for S in range(2))  # Cl
def Vex(S: Nat, r: Real) -> Real:
    return sum(cq(S, c) * Wt(tau0 / 2 + cw(S, c), r) for c in range(3))
assert all(bp(S, 0) <= 0.00000001 and 0 < bend(S) and all(0 < pt(S, gi, gj) and Vex(S, pt(S, gi, gj)) <= glo(S, pt(S, gi, gj), pt(S, gi, gj + 1)) + glo(4, pt(S, gi, gj), pt(S, gi, gj + 1)) for gi in range(bn(S)) for gj in range(bsub(S, gi) + 1)) and Vex(S, bend(S)) <= gtail(4, bend(S)) and all(ga(4, 0) <= 1 / (4 * (tau0 / 2 + cw(S, c))) for c in range(3)) for S in range(2))  # V

# Radial grids.
def gr(S: Nat, j: Nat) -> Real: ...
def gN(S: Nat, k: Nat) -> Nat: ...
def Rad(S: Nat, k: Nat) -> Real:
    return gr(S, gN(S, k))
tha = par(13)
thb = par(14)
def thc(S: Nat, j: Nat) -> Real:
    return (tha if j < gN(S, 0) else 0) + thb * S
def iot(S: Nat, r: Real) -> Real:
    return spar(S, 1) + spar(S, 2) * r ** 2
assert 0 <= tha and 0 <= thb and Rad(0, 0) + Rad(1, 0) < 2.92 and Rad(0, 0) < 1.46 and Rad(1, 1) <= 2.52  # R
assert all(0 < tD(S) and 0 < eta0(S) and 0 < spar(S, 1) and 0 <= spar(S, 2) and gr(S, 0) == 0 and gN(S, 0) <= gN(S, 1) and all(gr(S, j) < gr(S, j + 1) and (1 + tD(S)) * GS(S, gr(S, j)) * gr(S, j + 1) ** 2 <= 56 * thc(S, j) for j in range(gN(S, 1))) for S in range(2))  # Gr
assert all(bp(2 + S, 0) <= 0 and 0 < bend(2 + S) and all(0 <= pt(2 + S, gi, gj) and (0 if pt(2 + S, gi, gj + 1) <= Rad(S, 1) else (1 + tD(S)) * GS(S, pt(2 + S, gi, gj))) <= glo(2 + S, pt(2 + S, gi, gj), pt(2 + S, gi, gj + 1)) for gi in range(bn(2 + S)) for gj in range(bsub(2 + S, gi) + 1)) and (1 + tD(S)) * GS(S, bend(2 + S)) <= gtail(2 + S, bend(2 + S)) and ga(2 + S, 0) <= ga(S, 0) for S in range(2))  # M

# Lattice sums. Class 0 is the origin, 1 the other even points, 2 the odd points.
def thn(a: Real, o: Nat, x: Real, h: Real) -> Real:
    return sum(gau(a, max(0, abs(x - 2.92 * (real(n) - 32)) + h)) if (0 if n == 32 else 1 + n % 2) == o else 0 for n in range(65))
def thB(a: Real, o: Nat, u: Nat, x: Real, y: Real) -> Real:
    return thn(a, o, (x + y) / 2, (y - x) / 2) if u == 0 else thn(a, o, (x + y) / 2, -((y - x) / 2)) + 4 * gau(a, 90)
def xn(k: Nat) -> Nat: ...
def xg(k: Nat, i: Nat) -> Real: ...
assert all(gn(2 * k + 1) == gn(2 * k) and all(ga(2 * k + 1, s) == ga(2 * k, s) and 0.005 <= ga(2 * k, s) for s in range(gn(2 * k))) and xg(k, 0) <= 0 and all(0 <= xg(k, i) for i in range(xn(k))) and 2.92 < xg(k, xn(k)) for k in range(2))  # X
@table(2, 2, ipar(0), ipar(1), 3)
def thT(k: Nat, u: Nat, i: Nat, s: Nat, o: Nat) -> Real:
    return thB(ga(2 * k, s), o, u, xg(k, i), xg(k, i + 1))
def lcf(k: Nat, s: Nat, a: Nat, b: Nat, c: Nat) -> Real:
    return 0 if k + a + b + c == 0 else gc(2 * k + (1 if a // 2 == b // 2 and a // 2 == c // 2 else 0), s)
@table(2, 2, 2, ipar(0), ipar(0), ipar(1), 3)
def lat2(k: Nat, g: Nat, u: Nat, i: Nat, j: Nat, s: Nat, a: Nat) -> Real:
    return sum(max(0, lcf(k, s, a, b, c) if g == 0 else -lcf(k, s, a, b, c)) * thT(k, u, i, s, b) * thT(k, u, j, s, c) for b in range(3) for c in range(3))
def lat3(k: Nat, g: Nat, u: Nat, h: Nat, i: Nat, j: Nat) -> Real:
    return sum(thT(k, u, h, s, a) * lat2(k, g, u, i, j, s, a) for s in range(gn(2 * k)) for a in range(3))
def xr(h: Nat, i: Nat, j: Nat) -> Real:
    return xg(0, h) ** 2 + xg(0, i) ** 2 + xg(0, j) ** 2
assert all(Rad(1, 0) ** 2 < xr(h, i, j) or max(lat3(0, 0, 1, h, i, j) - lat3(0, 1, 0, h, i, j) - v0 - v1 * xr(h, i, j), v0 + v1 * xr(h + 1, i + 1, j + 1) - lat3(0, 0, 0, h, i, j) + lat3(0, 1, 1, h, i, j)) <= dv0 + dv1 * xr(h, i, j) ** 2 for h in range(xn(0)) for i in range(xn(0)) for j in range(xn(0)))  # Rest
assert all(lat3(1, 0, 1, h, i, j) - lat3(1, 1, 0, h, i, j) <= msup for h in range(xn(1)) for i in range(xn(1)) for j in range(xn(1)))  # Msup
def flat(s: Nat, u: Nat) -> Real: ...
def fla(s: Nat) -> Real:
    return ga(4, s) if s < gn(4) else bet if s == gn(4) else betS
assert bp(4, 0) <= 0 and 2.92 < bend(4) and all(0.005 <= fla(s) and 0 <= flat(s, 0) and all(flat(s, 0) <= sum(thB(fla(s), o, 0, pt(4, gi, gj), pt(4, gi, gj + 1)) for o in range(3)) and sum(thB(fla(s), o, 1, pt(4, gi, gj), pt(4, gi, gj + 1)) for o in range(3)) <= flat(s, 1) for gi in range(bn(4)) for gj in range(bsub(4, gi) + 1)) for s in range(gn(4) + 2))  # Flat
wsup = sum(max(gc(4, s) * flat(s, 0) ** 3, gc(4, s) * flat(s, 1) ** 3) for s in range(gn(4)))
ssup = flat(gn(4) + 1, 1) ** 3
osup = flat(gn(4), 1) ** 3

# The inequality for one site S and one angular momentum l. Its linear functionals come in seven classes of nf each.
nf = ipar(2)
nEm = ipar(3)
def nE(S: Nat, l: Nat) -> Nat: ...
def al(S: Nat, l: Nat, e: Nat) -> Real: ...
def FD(S: Nat, l: Nat, c: Nat, i: Nat, e: Nat) -> Real: ...
def CD(l: Nat, i: Nat, j: Nat) -> Real: ...
def uD(l: Nat, i: Nat, j: Nat) -> Real: ...
def YC(l: Nat, i: Nat, j: Nat) -> Real: ...
def AD(S: Nat, l: Nat, i: Nat, j: Nat) -> Real: ...
def ED(S: Nat, l: Nat, i: Nat, j: Nat) -> Real: ...
def k1(S: Nat, l: Nat, j: Nat) -> Real: ...
assert all(2 <= nE(S, l) and al(S, l, 0) < al(S, l, 1) and all(bet < 2 * al(S, l, e) and (4 * tauS * al(S, l, e) < 1 and betS < 2 * al(S, l, e) or all(FD(S, l, 5, i, e) == 0 for i in range(nf))) for e in range(nE(S, l))) for S in range(2) for l in range(7))  # Al
def CM(S: Nat, l: Nat, i: Nat, j: Nat) -> Real:
    return S * CD(l, i, j)
def pfix(S: Nat, l: Nat, i: Nat, a: Nat, b: Nat) -> Real:
    return sum(FD(S, l, 0, i, e) * gau(al(S, l, e), Rad(S, 0)) * (al(S, l, e) - al(S, l, b)) for e in range(nE(S, l))) / ((al(S, l, a) - al(S, l, b)) * gau(al(S, l, a), Rad(S, 0)))
@table(2, 7, nf, nEm)
def pc(S: Nat, l: Nat, i: Nat, e: Nat) -> Real:
    return FD(S, l, 0, i, e) - (pfix(S, l, i, 0, 1) if e == 0 else 0) - (pfix(S, l, i, 1, 0) if e == 1 else 0)
@table(2, 7, 7, nf, 3, nEm)
def fc(S: Nat, l: Nat, c: Nat, i: Nat, j: Nat, e: Nat) -> Real:
    return (pc(S, l, i, e) if j == 0 else 0) if c == 0 else pc(S, l, i, e) * (2 * KT * al(S, l, e) * (2 * l + 3) - v0 - mu if j == 0 else -4 * KT * al(S, l, e) ** 2 - v1 if j == 1 else -1) if c == 1 else (FD(S, l, 3, i, e) if j == 0 else 0 if j == 1 else FD(S, l, 1, i, e)) if c == 3 else (FD(S, l, c, i, e) if j == (2 if c == 4 else 0) and c != 6 else 0)
def rho(c: Nat) -> Nat:
    return min(c - 1, 2)
def mn(S: Nat, j: Nat) -> Nat:
    return gn(S) if j == 2 else 1
def mc(S: Nat, j: Nat, s: Nat) -> Real:
    return gc(S, s) if j == 2 else 1
def ma(S: Nat, j: Nat, s: Nat) -> Real:
    return ga(S, s) if j == 2 else 0
def rJ(S: Nat, k: Nat, n: Nat, a: Real) -> Real:
    return rO(2 * n, a, Rad(S, k)) if k < 2 else rInf(n, a)
def DG(S: Nat, l: Nat, w: Nat, k: Nat, j: Nat, e: Nat, J: Nat, E: Nat) -> Real:
    return sum(mc(S, j, s) * sum(mc(S, J, t) * rJ(S, k, l + 1 + j % 2 + J % 2 + w % 2, al(S, l, e) + ma(S, j, s) + (al(S, l, E) + ma(S, J, t)) + (-bet if w == 2 else 0)) for t in range(mn(S, J))) for s in range(mn(S, j))) if e <= E and E < nE(S, l) else 0
# Only the entries that are used get tabulated.
def used(S: Nat, l: Nat, w: Nat, k: Nat) -> Nat:
    return 0 if k == 0 and (S == 0 or 1 < l) or k == 2 and w < 2 else 1
@table(2, 7, 3, 3, 3, nEm, 3, nEm)
def DG1(S: Nat, l: Nat, w: Nat, k: Nat, j: Nat, e: Nat, J: Nat, E: Nat) -> Real:
    return 0 if used(S, l, w, k) == 0 and j + J == 4 else DG(S, l, w, k, j, e, J, E)
def DG2(S: Nat, l: Nat, w: Nat, k: Nat, j: Nat, e: Nat, J: Nat, E: Nat) -> Real:
    return DG(S, l, w, k, j, e, J, E) if used(S, l, w, k) == 0 and j + J == 4 else DG1(S, l, w, k, j, e, J, E)
def DH(S: Nat, l: Nat, w: Nat, k: Nat, j: Nat, e: Nat, J: Nat, E: Nat) -> Real:
    return DG2(S, l, w, k, j, e, J, E) if e <= E else DG2(S, l, w, k, J, E, j, e)
@table(2, 7, 7, nf)
def fnz(S: Nat, l: Nat, c: Nat, i: Nat) -> Nat:
    return sum(0 if FD(S, l, c if 1 < c else 0, i, e) == 0 and (c != 3 or FD(S, l, 1, i, e) == 0) else 1 for e in range(nE(S, l)))
def HT(S: Nat, l: Nat, w: Nat, k: Nat, C: Nat, I: Nat, j: Nat, e: Nat) -> Real:
    return 0 if fnz(S, l, C, I) == 0 else sum(fc(S, l, C, I, J, E) * DH(S, l, w, k, j, e, J, E) for J in range(3) for E in range(nE(S, l)))
@table(2, 7, 3, 3, 7, nf, 3, nEm)
def HT1(S: Nat, l: Nat, w: Nat, k: Nat, C: Nat, I: Nat, j: Nat, e: Nat) -> Real:
    return 0 if used(S, l, w, k) == 0 else HT(S, l, w, k, C, I, j, e)
def HT2(S: Nat, l: Nat, w: Nat, k: Nat, C: Nat, I: Nat, j: Nat, e: Nat) -> Real:
    return HT(S, l, w, k, C, I, j, e) if used(S, l, w, k) == 0 else HT1(S, l, w, k, C, I, j, e)
def FG(S: Nat, l: Nat, w: Nat, k: Nat, c: Nat, i: Nat, C: Nat, I: Nat) -> Real:
    return 0 if fnz(S, l, c, i) == 0 or fnz(S, l, C, I) == 0 else sum(fc(S, l, c, i, j, e) * HT2(S, l, w, min(k, min(rho(c), rho(C))), C, I, j, e) for j in range(3) for e in range(nE(S, l)))
def cA(c: Nat) -> Real:
    return 1 if c < 5 else 0
def cB(S: Nat, c: Nat) -> Real:
    return 0 if c == 3 else -tD(S) if c == 4 else 1
def cC(c: Nat) -> Real:
    return 1 if c == 0 or c == 2 else 0
@table(2, 7, ipar(4) + 1, 3, nEm)
def CI(S: Nat, l: Nat, n: Nat, j: Nat, e: Nat) -> Real:
    return sum(mc(S, j, s) * rO(l + 2 + 2 * (j % 2), al(S, l, e) + ma(S, j, s), gr(S, n)) for s in range(mn(S, j))) if n <= gN(S, 1) and e < nE(S, l) else 0
@table(2, 7, 7 * nf, ipar(4))
def BB0(S: Nat, l: Nat, k: Nat, n: Nat) -> Real:
    return cB(S, k // nf) * (real(0) if rho(k // nf) == 0 and gN(S, 0) <= n else 1) * (0 if fnz(S, l, k // nf, k % nf) == 0 else sum(fc(S, l, k // nf, k % nf, j, e) * (CI(S, l, n + 1, j, e) - CI(S, l, n, j, e)) for j in range(3) for e in range(nE(S, l)))) + (ED(S, l, k % nf, n) if k // nf == 6 and k % nf < ipar(5) else 0)
@table(2, 7, ipar(4) + 1)
def UU(S: Nat, l: Nat, n: Nat) -> Real:
    return thc(S, n) * (l * (l + 1)) / gr(S, n + 1) ** 2 - (1 + tD(S)) * GS(S, gr(S, n))
def kap(S: Nat, l: Nat, n: Nat) -> Real:
    return thc(S, n) - (1 / iot(S, gr(S, n)) + k1(S, l, n)) * (gr(S, n + 1) - gr(S, n)) ** 2 / 2
@table(2, 7, ipar(4) + 1)
def kaa(S: Nat, l: Nat, n: Nat) -> Real:
    return kap(S, l, n) * (gr(S, n) * gr(S, n + 1) / (gr(S, n + 1) - gr(S, n)))
def dgg(S: Nat, l: Nat, n: Nat) -> Real:
    return UU(S, l, n) * k1(S, l, n) / (UU(S, l, n) + k1(S, l, n)) * ((gr(S, n + 1) ** 3 - gr(S, n) ** 3) / 3)
assert all(0 <= kap(S, l, n) and 0 <= k1(S, l, n) and 0 < UU(S, l, n) + k1(S, l, n) for S in range(2) for l in range(7) for n in range(gN(S, 1)))  # Kap
def GK(S: Nat, l: Nat, k: Nat, K: Nat) -> Real: ...
def LA(S: Nat, l: Nat, k: Nat, K: Nat) -> Real: ...
def KG(S: Nat, l: Nat, n: Nat, N: Nat) -> Real:
    return (dgg(S, l, n) + (kaa(S, l, n) if 0 < n else 0) + (kaa(S, l, n + 1) if n + 1 < gN(S, 1) else 0) if n == N else 0) - (2 * kaa(S, l, N) if n + 1 == N else 0) + sum(ED(S, l, i, n) * ED(S, l, i, N) for i in range(ipar(5)))
def P1(S: Nat, l: Nat, N: Nat, i: Nat, j: Nat) -> Real:
    return (KG(S, l, i, j) if j < N else 0) if i < N else -2 * BB0(S, l, i - N, j) if j < N else GK(S, l, i - N, j - N)
assert ipar(5) <= nf and all(psd(gN(S, 1) + 7 * nf, lambda i, j: P1(S, l, gN(S, 1), i, j)) for S in range(2) for l in range(7))  # P1
def GB(S: Nat, l: Nat, c: Nat, i: Nat, C: Nat, I: Nat) -> Real:
    return cA(c) * cA(C) / eta0(S) * FG(S, l, 2, 2, c, i, C, I) + cB(S, c) * cB(S, C) * (spar(S, 1) * FG(S, l, 0, 1, c, i, C, I) + spar(S, 2) * FG(S, l, 1, 1, c, i, C, I) + (FG(S, l, 2, 2, c, i, C, I) - FG(S, l, 2, 1, c, i, C, I)) / eout)
@table(2, 7, 7 * nf, 7 * nf)
def GG(S: Nat, l: Nat, k: Nat, K: Nat) -> Real:
    return GB(S, l, k // nf, k % nf, K // nf, K % nf) + GK(S, l, k, K)
@table(2, 7, 7 * nf, nf)
def JJ(S: Nat, l: Nat, k: Nat, j: Nat) -> Real:
    return cC(k // nf) * sum(CM(S, l, i, j) * FG(S, l, 0, 2, k // nf, k % nf, 0, i) for i in range(nf))
def dco(n: Nat) -> Real:
    return dv0 + dv0 ** 2 / eta1 if n == 0 else dv1 + 2 * dv0 * dv1 / eta1 if n == 1 else dv1 ** 2 / eta1
@table(2, 7, nEm, nEm)
def DD(S: Nat, l: Nat, e: Nat, E: Nat) -> Real:
    return sum(dco(n) * rJ(S, 0, l + 1 + 2 * n, al(S, l, e) + al(S, l, E)) for n in range(3))
@table(2, 7, nf, nf)
def Hpp(S: Nat, l: Nat, i: Nat, I: Nat) -> Real:
    return FG(S, l, 0, 2, 1, i, 0, I) - sum(pc(S, l, i, e) * sum(pc(S, l, I, E) * DD(S, l, e, E) for E in range(nE(S, l))) for e in range(nE(S, l)))
@table(2, 7, nf, nf)
def Hww(S: Nat, l: Nat, j: Nat, J: Nat) -> Real:
    return sum(CM(S, l, i, j) * sum(Hpp(S, l, i, I) * CM(S, l, I, J) for I in range(nf)) for i in range(nf)) + S * sum(YC(l, i, j) * YC(l, i, J) for i in range(nf))
def VG(S: Nat, l: Nat, i: Nat, I: Nat) -> Real:
    return sum(FD(S, l, 4, i, e) * sum(FD(S, l, 4, I, E) * DH(S, l, 0, 2, 2, e, 0, E) for E in range(nE(S, l))) for e in range(nE(S, l)))
def OB(S: Nat, l: Nat, c: Nat, i: Nat, C: Nat, I: Nat) -> Real:
    return (Hww(S, l, i, I) if c == 0 else 0 if c == 1 else S * uD(l, i, I) if c == 2 else -AD(S, l, i, I) if c == 3 else ((2 if i == I else 0) - VG(S, l, i, I)) / tD(S) if c == 4 else ((real(1) if c == 5 else -1) if i == I else 0)) if c == C else 2 * CM(S, l, i, I) if c == 1 and C == 0 else 0
@table(2, 7, 7 * nf, 7 * nf)
def GL1(S: Nat, l: Nat, k: Nat, K: Nat) -> Real:
    return (2 if k == K else 0) - (2 * JJ(S, l, k, K % nf) if K // nf == 0 else 0) - sum(GG(S, l, k, q) * LA(S, l, q, K) for q in range(7 * nf))
assert all(psd(7 * nf, lambda k, K: OB(S, l, k // nf, k % nf, K // nf, K % nf) + sum(LA(S, l, q, k) * GL1(S, l, q, K) for q in range(7 * nf))) for S in range(2) for l in range(7))  # P2
# The smoothing map is a contraction.
@table(7, nf, nf)
def Spp(l: Nat, i: Nat, I: Nat) -> Real:
    return FG(1, l, 0, 2, 0, i, 0, I)
assert all(psd(nf, lambda j, J: 2 * CD(l, J, j) - sum(CD(l, j, i) * sum(Spp(l, i, I) * CD(l, J, I) for I in range(nf)) for i in range(nf))) for l in range(7))  # Con
# The functionals of class 5 are heat flows of bounded ones.
def sig(a: Real) -> Real:
    return 1 / (1 - 4 * tauS * a) if 4 * tauS * a < 1 and betS < 2 * a else betS / a
@table(2, 7, nEm, nEm)
def SG(S: Nat, l: Nat, e: Nat, E: Nat) -> Real:
    return rInf(l + 1, al(S, l, e) * sig(al(S, l, e)) + al(S, l, E) * sig(al(S, l, E)) - betS)
@table(2, 7, nf, nEm)
def scf(S: Nat, l: Nat, i: Nat, e: Nat) -> Real:
    return FD(S, l, 5, i, e) * sqrt(sig(al(S, l, e))) ** 3 * sig(al(S, l, e)) ** l
assert all(psd(nf, lambda i, I: (lamS if i == I else 0) - sum(scf(S, l, i, e) * sum(scf(S, l, I, E) * SG(S, l, e, E) for E in range(nE(S, l))) for e in range(nE(S, l)))) for S in range(2) for l in range(7))  # Heat

# Plane waves on a torus of MM cells a side.
MM = ipar(6)
N0 = ipar(7)
GM = ipar(8)
kp = 2 * pi / (5.84 * MM)
def fil(n: Nat) -> Real: ...
def pen(n: Nat) -> Real:
    return (tha + thb) * kp ** 2 * n + msup + eout * osup + lamS * ssup * exp(-tauS * kp ** 2 * n) ** 2
def fre(n: Nat) -> Real:
    return KT * kp ** 2 * n - mu - eta1
assert 0 < MM and 1 <= GM and N0 <= (MM * (2 * GM - 2)) ** 2 and tha + thb <= KT and pen(N0) <= fre(N0)  # MM
@table(N0 + 1)
def dia(n: Nat) -> Real:
    return fre(n) - (1 - fil(n)) ** 2 * pen(n)
def gft(l: Nat, a: Real, q: Real) -> Real:
    return sqrt(pi / a) ** 3 * exp(-q / (4 * a)) / (2 * a) ** l
@table(2, 7, N0 + 1, 2, nEm)
def FT0(S: Nat, l: Nat, n: Nat, j: Nat, e: Nat) -> Real:
    return sum(mc(S, 2 * j, s) * gft(l, al(S, l, e) + ma(S, 2 * j, s), kp ** 2 * n) for s in range(mn(S, 2 * j))) if 0 < sum(0 if fc(S, l, 3, i, 2 * j, e) == 0 else 1 for i in range(nf)) else 0
@table(2, 7, N0 + 1, nf)
def FT1(S: Nat, l: Nat, n: Nat, i: Nat) -> Real:
    return sum(fc(S, l, 3, i, 2 * j, e) * FT0(S, l, n, j, e) for j in range(2) for e in range(nE(S, l)))
@table(2, 7, N0 + 1, nf)
def FT2(S: Nat, l: Nat, n: Nat, i: Nat) -> Real:
    return lw(l) * kp ** (2 * l) * sum(AD(S, l, i, I) * FT1(S, l, n, I) for I in range(nf))
def KA0(S: Nat, l: Nat, n: Nat, N: Nat) -> Real:
    return sum(FT1(S, l, n, i) * FT2(S, l, N, i) for i in range(nf))
@table(N0 + 1, N0 // (2 * MM) + 1, 7, 2)
def KA1(n: Nat, q: Nat, l: Nat, S: Nat) -> Real:
    return KA0(S, l, n, n - 2 * MM * q) if 2 * MM * q <= n else 0
@table(2, 48 * GM * GM + 1)
def Vh(S: Nat, g: Nat) -> Real:
    return (1 + 1 / tD(S)) * sum(gc(S, s) * gft(0, ga(S, s), kp ** 2 * MM ** 2 * g) for s in range(gn(S))) + eta0(S) * gft(0, bet, kp ** 2 * MM ** 2 * g)
assert all(AD(S, l, i, I) == AD(S, l, I, i) for S in range(2) for l in range(7) for i in range(nf) for I in range(nf))  # Sym
def dsq(a: Nat, b: Nat) -> Nat:
    return a * a + b * b - 2 * a * b
def HE(n: Nat, N: Nat, g: Nat) -> Real:
    d = (real(n + N) - MM * MM * g) / 2
    w = real(n * N)
    s = real(3) - 2 * (g % 4)
    q = (n - N) // (2 * MM)
    return (dia(n) if g == 0 else 0) + fil(n) * fil(N) * (sum(leg(l, d, w) * (KA1(n, q, l, 1) + s * KA1(n, q, l, 0)) for l in range(7)) - Vh(1, g) - s * Vh(0, g)) / 99.588352
def kr(j: Nat, d: Nat) -> Nat: ...
def ksz(j: Nat) -> Nat: ...
def kny(j: Nat) -> Nat: ...
def kg(j: Nat, d: Nat, i: Nat) -> Nat: ...
def kbase(j: Nat, a: Nat, b: Nat) -> Nat: ...
def kY(j: Nat, v: Nat, i: Nat) -> Real: ...
def kpos(j: Nat, a: Nat, b: Nat, c: Nat) -> Nat:
    return kbase(j, a, b) + c // 2 - 20
def knn(j: Nat, a: Nat, b: Nat, c: Nat) -> Nat:
    return dsq(kr(j, 0) + MM * a, 2 * GM * MM) + dsq(kr(j, 1) + MM * b, 2 * GM * MM) + dsq(kr(j, 2) + MM * c, 2 * GM * MM)
def kni(j: Nat, i: Nat) -> Nat:
    return knn(j, kg(j, 0, i), kg(j, 1, i), kg(j, 2, i))
def kH(j: Nat, i: Nat, I: Nat) -> Real:
    return HE(max(kni(j, i), kni(j, I)), min(kni(j, i), kni(j, I)), sum(dsq(kg(j, d, i), kg(j, d, I)) for d in range(3))) + sum(kY(j, v, i) * kY(j, v, I) for v in range(kny(j)))
assert all(all(kr(j, d) <= 2 * MM for d in range(3)) and all((a + b + c) % 2 == 1 or N0 < knn(j, a, b, c) or kpos(j, a, b, c) < ksz(j) and kg(j, 0, kpos(j, a, b, c)) == a and kg(j, 1, kpos(j, a, b, c)) == b and kg(j, 2, kpos(j, a, b, c)) == c for a in range(4 * GM + 1) for b in range(4 * GM + 1) for c in range(4 * GM + 1)) and all((kg(j, 0, i) + kg(j, 1, i) + kg(j, 2, i)) % 2 == 0 and kni(j, i) <= N0 and kpos(j, kg(j, 0, i), kg(j, 1, i), kg(j, 2, i)) == i for i in range(ksz(j))) and psd(ksz(j), lambda i, I: 0 if i < I else (1 if i == I else 2) * kH(j, i, I)) for j in range(ipar(9)))  # K
def ksym(a: Nat, b: Nat, c: Nat, i: Nat) -> Nat: ...
def kdf(a: Nat, b: Nat, c: Nat, d: Nat) -> Nat:
    return kr(ksym(a, b, c, 6), d) + (1 if ksym(a, b, c, d + 3) == 1 else 2 * MM - 1) * (a if ksym(a, b, c, d) == 0 else b if ksym(a, b, c, d) == 1 else c)
assert all(ksym(a, b, c, 6) < ipar(9) and sum(kdf(a, b, c, d) for d in range(3)) % (2 * MM) == 0 and all(kdf(a, b, c, d) % MM == 0 and ksym(a, b, c, d) < 3 and all(d == e or ksym(a, b, c, d) != ksym(a, b, c, e) for e in range(3)) for d in range(3)) for a in range(MM) for b in range(MM) for c in range(2 * MM))  # KS
@table(ipar(9))
def kcost(j: Nat) -> Real:
    return sum(kY(j, v, i) ** 2 for v in range(kny(j)) for i in range(ksz(j)))
cost = sum(kcost(ksym(a, b, c, 6)) for a in range(MM) for b in range(MM) for c in range(2 * MM))
assert gN(0, 1) == gN(0, 0)  # RH
assert show(mu) < show(wsup) and 0.01 <= ga(0, 0) and 0.01 <= ga(1, 0) and 0.01 <= ga(4, 0) and bp(9, 0) <= 0 and 0 <= bend(9) and 0 <= gtail(4, bend(9)) and all(0 <= pt(9, gi, gj) and 0 <= glo(4, pt(9, gi, gj), pt(9, gi, gj + 1)) for gi in range(bn(9)) for gj in range(bsub(9, gi) + 1))  # Far

# The electrons' screened repulsion near a sulfur nucleus. Orbitals are (harmonic, radial function).
nsh = ipar(10)
nob = ipar(11)
nac = ipar(12)
def nF(l: Nat) -> Nat: ...
def sof(l: Nat) -> Nat: ...
def om(p: Nat) -> Nat: ...
def oa(p: Nat) -> Nat: ...
def oix(m: Nat, a: Nat) -> Nat: ...
def fx(l: Nat, e: Nat) -> Nat: ...
def TT(l: Nat, a: Nat, e: Nat) -> Real: ...
assert 5 <= nac and nac <= nob and all(om(p) < 49 and oa(p) < nF(yl(om(p))) and oix(om(p), oa(p)) == p for p in range(nob)) and all(oix(m, a) < nob and om(oix(m, a)) == m and oa(oix(m, a)) == a for m in range(49) for a in range(nF(yl(m))))  # Ob
assert all(nF(l) <= nf and all(fx(l, e) < nE(1, l) for e in range(nF(l))) and all(FD(1, l, 2, a, E) == sum(TT(l, a, e) if fx(l, e) == E else 0 for e in range(nF(l))) for a in range(nF(l)) for E in range(nE(1, l))) and all(a < nF(l) and b < nF(l) or uD(l, a, b) == 0 for a in range(nf) for b in range(nf)) for l in range(7))  # F
assert psd(nob, lambda p, q: (real(1) if p == q else 0) - (FG(1, yl(om(p)), 0, 2, 2, oa(p), 2, oa(q)) if om(p) == om(q) else 0))  # S
def fe(l: Nat, e: Nat) -> Real:
    return al(1, l, fx(l, e))
assert all(0 < fe(l, e) + ga(5, 0) for l in range(7) for e in range(nF(l)))  # Fe
assert bp(5, 0) <= 0 and 5.04 < bend(5) and 0 <= gtail(5, bend(5)) and all(0 <= pt(5, gi, gj) and (0 if 5.04 < pt(5, gi, gj) else 1 / Wt(tau0, pt(5, gi, gj + 1))) <= glo(5, pt(5, gi, gj), pt(5, gi, gj + 1)) for gi in range(bn(5)) for gj in range(bsub(5, gi) + 1))  # Y
# Rotation-invariant kernels. Kind 0 is below the repulsion, 1 to 4 multiply the G (singlet, triplet), Q and T2 conditions.
def CG(f: Nat, x: Nat, b: Nat, K: Nat, M: Nat) -> Real: ...
def zpos(k: Nat, r: Nat, b: Nat, K: Nat) -> Nat: ...
def zsz(k: Nat, b: Nat) -> Nat: ...
def zrk(k: Nat, b: Nat) -> Nat: ...
def zof(k: Nat, b: Nat, w: Nat) -> Nat: ...
def zdat(w: Nat, i: Nat) -> Nat: ...
def zscale(i: Nat) -> Real: ...
def rinfo(i: Nat, w: Nat) -> Nat: ...
def zint(i: Nat) -> Real:
    z = sum(zdat(w, i) * 256 ** w for w in range(6))
    return real(z // 2) if z % 2 == 0 else -real(z // 2)
def zrow(r: Nat, w: Nat) -> Nat: ...
def ZF0(k: Nat, b: Nat, i: Nat, u: Nat) -> Real:
    return zscale(zof(k, b, 0) + i) * zint(zof(k, b, 1) + u * zsz(k, b) + i) if i < zsz(k, b) and u < zrk(k, b) else 0
@table(ipar(13), ipar(15))
def ZF1(r: Nat, u: Nat) -> Real:
    return ZF0(zrow(r, 0) % 5, zrow(r, 1), zrow(r, 2), u)
def ZF(k: Nat, b: Nat, i: Nat, u: Nat) -> Real:
    return ZF1(zof(k, b, 0) + i, u)
def RD(b: Nat, i: Nat, j: Nat) -> Real:
    u = max(rinfo(i, 1), rinfo(j, 1))
    return (real(1) - rinfo(i, 3)) * (real(1) - rinfo(j, 3)) * par(2) * zint(zof(0, b, 2) + u * (u + 1) + 2 * min(rinfo(i, 1), rinfo(j, 1)) + (rinfo(i, 2) + rinfo(j, 2)) % 2)
def rwt(b: Nat, i: Nat) -> Nat:
    return rinfo(zof(0, b, 0) + i, 0)
def Zk0(k: Nat, b: Nat, i: Nat, j: Nat) -> Real:
    return (sum(ZF(k, b, i, u) * ZF(k, b, j, u) for u in range(zrk(k, b))) if k < 5 else 0 if rwt(b, i) + rwt(b, j) < 2 else RD(b, zof(0, b, 0) + i, zof(0, b, 0) + j)) if i < zsz(k % 5, b) and j < zsz(k % 5, b) else 0
@table(ipar(13), ipar(14))
def Zk1(r: Nat, j: Nat) -> Real:
    return Zk0(zrow(r, 0), zrow(r, 1), zrow(r, 2), j) if j <= zrow(r, 2) else 0
def Zk(k: Nat, b: Nat, i: Nat, j: Nat) -> Real:
    r = zof(k, b, 0) + max(i, j)
    return Zk1(r, min(i, j)) if zrow(r, 0) == k and zrow(r, 1) == b and zrow(r, 2) == max(i, j) else Zk0(k, b, i, j)
def nM(b: Nat) -> Nat:
    return b // 2 * 2 + 1
@table(2, 2402, 26, 25)
def cnz(f: Nat, x: Nat, b: Nat, M: Nat) -> Nat:
    return sum(0 if CG(f, x, b, K, M) == 0 else 1 for K in range(2 * f + 1))
@table(2, 2402, 2402, 26)
def liveb(f: Nat, x: Nat, y: Nat, b: Nat) -> Nat:
    return sum(cnz(f, x, b, M) * cnz(f, y, b, M) for M in range(nM(b)))
@table(2, 2402, 2402)
def live(f: Nat, x: Nat, y: Nat) -> Nat:
    return sum(liveb(f, x, y, b) for b in range(26))
def ker(z: Nat, k: Nat, x: Nat, r: Nat, y: Nat, s: Nat) -> Real:
    return 0 if live(k // 4, x, y) == 0 else sum(0 if liveb(k // 4, x, y, b) == 0 else sum(Zk(z, b, zpos(k, r, b, K), zpos(k, s, b, L)) * sum(CG(k // 4, x, b, K, M) * CG(k // 4, y, b, L, M) for M in range(nM(b))) if zpos(k, r, b, K) < zsz(k, b) and zpos(k, s, b, L) < zsz(k, b) else 0 for K in range(2 * (k // 4) + 1) for L in range(2 * (k // 4) + 1)) for b in range(26))
@table(nob)
def osh(p: Nat) -> Nat:
    return sof(yl(om(p))) + oa(p)
def pa(p: Nat, q: Nat) -> Nat:
    return 49 * om(p) + om(q)
def pr(p: Nat, q: Nat) -> Nat:
    return nsh * osh(p) + osh(q)
def ta(p: Nat, q: Nat, r: Nat) -> Nat:
    return 16 * om(p) + 4 * om(q) + om(r)
def tr(p: Nat, q: Nat, r: Nat) -> Nat:
    return (2 + 3 * min(q, 2) + min(r, 2)) * nsh + osh(p)
def wt(p: Nat) -> Nat:
    return 1 if p < nac else 0
assert all(zsz(0, b) <= zpos(0, pr(p, q), b, 0) or rwt(b, zpos(0, pr(p, q), b, 0)) == wt(p) + wt(q) for p in range(nob) for q in range(nob) for b in range(26))  # Wt
def ZP(k: Nat, p: Nat, q: Nat, P: Nat, Q: Nat) -> Real:
    return ker(k, k, pa(p, q), pr(p, q), pa(P, Q), pr(P, Q)) if 0 < wt(p) + wt(q) and 0 < wt(P) + wt(Q) else 0
def ZC(p: Nat, q: Nat) -> Real:
    return (ker(1, 1, 2401, nsh * nsh, pa(p, q), pr(p, q)) if 0 < wt(p) + wt(q) else 0) + (ker(1, 1, pa(p, q), pr(p, q), 2401, nsh * nsh) if 0 < wt(p) + wt(q) else 0)
def ZL(t: Nat, p: Nat, P: Nat) -> Real:
    return ker(4, 4, 784 + om(p), t * nsh + osh(p), 784 + om(P), t * nsh + osh(P))
def ZX(t: Nat, m: Nat, p: Nat, q: Nat, r: Nat) -> Real:
    return (ker(4, 4, 784 + om(m), t * nsh + osh(m), ta(p, q, r), tr(p, q, r)) if max(q, r) < 5 else 0) + (ker(4, 4, ta(p, q, r), tr(p, q, r), 784 + om(m), t * nsh + osh(m)) if max(q, r) < 5 else 0)
def ZT(p: Nat, q: Nat, r: Nat, P: Nat, Q: Nat, R: Nat) -> Real:
    return ker(4, 4, ta(p, q, r), tr(p, q, r), ta(P, Q, R), tr(P, Q, R)) if max(q, r) < 5 and max(Q, R) < 5 else 0
def sosT(a: Nat, b: Nat, c: Nat, d: Nat) -> Real:
    return ZX(0, a, b, d, c) - ZX(1, a, b, d, c) + (sum(ZT(x, b, a, x, d, c) for x in range(nob)) if max(b, a) < 5 and max(d, c) < 5 else 0) + sum(2 * ZT(d, b, x, a, c, x) - ZT(c, x, b, a, x, d) - ZT(d, x, b, a, c, x) - ZT(d, b, x, a, x, c) for x in range(5))
def sos2(a: Nat, b: Nat, c: Nat, d: Nat) -> Real:
    return ZP(1, a, c, d, b) - 2 * ZP(2, a, d, c, b) - ZP(2, a, c, d, b) + ZP(3, a, b, c, d) + (sosT(a, b, c, d) if max(c, d) < 5 or max(b, min(c, d)) < 5 else 0)
@table(nob, nob)
def sos1(a: Nat, b: Nat) -> Real:
    return sum(ZP(1, a, x, b, x) + 3 * ZP(2, a, x, b, x) - 2 * ZP(3, x, a, x, b) - 2 * ZP(3, a, x, b, x) + ZP(3, x, a, b, x) + ZP(3, a, x, x, b) + 2 * ZX(1, x, a, b, x) - ZX(1, x, a, x, b) for x in range(nob)) + sum(2 * ZT(a, x, y, b, x, y) - ZT(a, x, y, b, y, x) for x in range(5) for y in range(nob)) + ZC(a, b) + ZL(0, a, b) - ZL(1, a, b)
sos0 = ker(1, 1, 2401, nsh * nsh, 2401, nsh * nsh) + sum(sum(4 * ZP(3, x, y, x, y) - 2 * ZP(3, x, y, y, x) for y in range(nob)) + 2 * ZL(1, x, x) for x in range(nob))
def res2(a: Nat, b: Nat, c: Nat, d: Nat) -> Real:
    return ker(5, 0, pa(a, b), pr(a, b), pa(c, d), pr(c, d)) - sos2(a, b, c, d)
def lv4(a: Nat, b: Nat, c: Nat, d: Nat) -> Nat:
    return live(0, 49 * a + b, 49 * c + d) + live(0, 49 * a + c, 49 * d + b) + live(0, 49 * a + d, 49 * c + b)
@table(49, 49, 49, 49)
def lv16(a: Nat, b: Nat, c: Nat, d: Nat) -> Nat:
    return lv4(a, b, c, d) + lv4(b, a, d, c) + lv4(c, d, a, b) + lv4(d, c, b, a)
def uu(p: Nat, q: Nat) -> Real:
    return uD(yl(om(p)), oa(p), oa(q)) if om(p) == om(q) else 0
err1 = show(sum(abs(sos1(a, b) + 2 * uu(a, b) + (sos1(b, a) + 2 * uu(b, a))) / 2 for a in range(nob) for b in range(nob)))
err2 = show(sum(0 if wt(a) + wt(b) + wt(c) + wt(d) < 2 or lv16(om(a), om(b), om(c), om(d)) == 0 and 5 <= max(c, d) and 5 <= max(b, min(c, d)) else abs(res2(a, b, c, d) + res2(b, a, d, c) + res2(c, d, a, b) + res2(d, c, b, a)) for a in range(nob) for b in range(a + 1) for c in range(a + 1) for d in range(a + 1)))
Csos = sos0 / 2 + err1 + 2 * err2
Ccore = sum(2 * sum(YC(yl(m), i, j) * sum(YC(yl(m), i, J) * Spp(yl(m), j, J) for J in range(nf)) for j in range(nf)) for m in range(49) for i in range(nf))
# Kind 0 is below the repulsion, because its factor has norm at most 1 in the metric of the repulsion's reciprocal.
@table(13, 13)
def cmom(n: Nat, k: Nat) -> Real:
    return choose(n, k) * mom(n - k)
@table(2, 49, 49, 13, 13, 13)
def HP(w: Nat, m: Nat, M: Nat, j: Nat, a: Nat, b: Nat) -> Real:
    return sum(yc(m, t) * sum(yc(M, T) * prod(mom(ye(m, t, d) + ye(M, T, d) + (a if d == 0 else b if d == 1 else j - a - b)) if w == 0 else cmom(ye(m, t, d) + ye(M, T, d), a if d == 0 else b if d == 1 else j - a - b) for d in range(3)) for T in range(yn(M))) for t in range(yn(m))) if a + b <= j else 0
@table(49, 49, 49, 49, 13)
def Ang(m: Nat, n: Nat, M: Nat, N: Nat, j: Nat) -> Real:
    return sum(HP(0, m, M, j, a, b) * HP(1, n, N, j, a, b) for a in range(j + 1) for b in range(j + 1 - a))
@table(8, 7, 49, 49)
def CN(b: Nat, K: Nat, m: Nat, n: Nat) -> Real:
    return CG(0, 49 * m + n, b, 0, K) * (ynorm(m) * ynorm(n))
@table(7, 7, 7, 7, 13)
def anz(l: Nat, k: Nat, L: Nat, K: Nat, j: Nat) -> Nat:
    return sum(0 if Ang(l * l + m, k * k + n, L * L + M, K * K + N, j) == 0 else 1 for m in range(2 * l + 1) for n in range(2 * k + 1) for M in range(2 * L + 1) for N in range(2 * K + 1))
def AR(b: Nat, c: Nat, B: Nat, C: Nat, l: Nat, k: Nat, L: Nat, K: Nat, j: Nat) -> Real:
    return 0 if anz(l, k, L, K, j) == 0 else sum(0 if CN(b, c, l * l + m, k * k + n) == 0 else CN(b, c, l * l + m, k * k + n) * sum(CN(B, C, L * L + M, K * K + N) * Ang(l * l + m, k * k + n, L * L + M, K * K + N, j) for M in range(2 * L + 1) for N in range(2 * K + 1)) for m in range(2 * l + 1) for n in range(2 * k + 1))
@table(8, 7, 7, 7, 7, 13)
def AR0(b: Nat, l: Nat, k: Nat, L: Nat, K: Nat, j: Nat) -> Real:
    return AR(b, 0, b, 0, l, k, L, K, j)
@table(7, 7, 7, 7, 13)
def AE(l: Nat, k: Nat, L: Nat, K: Nat, j: Nat) -> Real:
    return sum(abs(AR(b, c, B, C, l, k, L, K, j) - (AR0(b, l, k, L, K, j) if b == B and c == C else 0)) for b in range(8) for c in range(nM(b)) for B in range(8) for C in range(nM(B)))
pi3 = sqrt(pi) ** 6
def rad1(n: Nat, m: Nat, j: Nat, a: Real, b: Real, g: Real) -> Real:
    return g ** j / sqrt((a + g * b / (b + g)) ** (n + j + 3) * (b + g) ** (m + j + 3))
def shl(P: Nat) -> Nat: ...
def she(P: Nat) -> Nat: ...
assert all(shl(sof(l) + e) == l and she(sof(l) + e) == e for l in range(7) for e in range(nF(l)))  # Sh
@table(nsh, nsh, nsh, nsh, 13)
def RT0(P: Nat, Q: Nat, R: Nat, S: Nat, j: Nat) -> Real:
    return 0 if P < R or Q < S or anz(shl(P), shl(Q), shl(R), shl(S), j) + anz(shl(R), shl(Q), shl(P), shl(S), j) + anz(shl(P), shl(S), shl(R), shl(Q), j) + anz(shl(R), shl(S), shl(P), shl(Q), j) == 0 else pi3 * sum(gc(5, s) * rad1(shl(P) + shl(R), shl(Q) + shl(S), j, fe(shl(P), she(P)) + fe(shl(R), she(R)), fe(shl(Q), she(Q)) + fe(shl(S), she(S)), ga(5, s)) for s in range(gn(5)))
def RT(P: Nat, Q: Nat, R: Nat, S: Nat, j: Nat) -> Real:
    return RT0(max(P, R), max(Q, S), min(P, R), min(Q, S), j)
def bact(b: Nat, l: Nat, k: Nat) -> Nat: ...
def LF(b: Nat, r: Nat, u: Nat) -> Real:
    return ZF(0, b, zpos(0, r, b, 0), u) if zpos(0, r, b, 0) < zsz(0, b) else 0
assert all(b < 8 or zrk(0, b) == 0 for b in range(26)) and all(bact(b, l, k) == 1 or all(zsz(0, b) <= zpos(0, nsh * (sof(l) + a) + (sof(k) + c), b, 0) for a in range(nF(l)) for c in range(nF(k))) for b in range(8) for l in range(7) for k in range(7))  # Act
@table(8, ipar(15), nsh, nsh)
def Lp0(b: Nat, u: Nat, P: Nat, Q: Nat) -> Real:
    return sum(TT(shl(P), a, she(P)) * sum(TT(shl(Q), c, she(Q)) * LF(b, nsh * (sof(shl(P)) + a) + (sof(shl(Q)) + c), u) for c in range(nF(shl(Q)))) for a in range(nF(shl(P)))) if bact(b, shl(P), shl(Q)) == 1 else 0
@table(nsh, nsh)
def wL(P: Nat, Q: Nat) -> Real:
    return sqrt(sum(Lp0(b, u, P, Q) ** 2 for b in range(8) for u in range(zrk(0, b))))
errA = sum(wL(sof(l) + e, sof(k) + f) * wL(sof(L) + E, sof(K) + F) * sum(abs(RT(sof(l) + e, sof(k) + f, sof(L) + E, sof(K) + F, j)) * AE(l, k, L, K, j) for j in range(13)) for l in range(7) for k in range(7) for e in range(nF(l)) for f in range(nF(k)) for L in range(7) for K in range(7) for E in range(nF(L)) for F in range(nF(K)))
def bro(b: Nat, i: Nat, w: Nat) -> Nat: ...
def bpo(b: Nat, l: Nat, k: Nat, e: Nat, f: Nat) -> Nat:
    return zpos(0, nsh * (sof(l) + e) + (sof(k) + f), b, 0)
assert all(all(bro(b, i, 0) < 7 and bro(b, i, 1) < 7 and bro(b, i, 2) < nF(bro(b, i, 0)) and bro(b, i, 3) < nF(bro(b, i, 1)) and bpo(b, bro(b, i, 0), bro(b, i, 1), bro(b, i, 2), bro(b, i, 3)) == i for i in range(zsz(0, b))) and all(bact(b, l, k) != 1 or bpo(b, l, k, e, f) < zsz(0, b) and bro(b, bpo(b, l, k, e, f), 0) == l and bro(b, bpo(b, l, k, e, f), 1) == k and bro(b, bpo(b, l, k, e, f), 2) == e and bro(b, bpo(b, l, k, e, f), 3) == f for l in range(7) for k in range(7) for e in range(nF(l)) for f in range(nF(k))) for b in range(8))  # Row
def bsh(b: Nat, i: Nat, w: Nat) -> Nat:
    return sof(bro(b, i, w)) + bro(b, i, w + 2)
@table(8, ipar(14), ipar(14))
def Ab(b: Nat, i: Nat, I: Nat) -> Real:
    return sum(RT(bsh(b, i, 0), bsh(b, i, 1), bsh(b, I, 0), bsh(b, I, 1), j) * AR0(b, bro(b, i, 0), bro(b, i, 1), bro(b, I, 0), bro(b, I, 1), j) for j in range(13))
@table(8, ipar(15), ipar(14))
def Lp1(b: Nat, u: Nat, i: Nat) -> Real:
    return Lp0(b, u, bsh(b, i, 0), bsh(b, i, 1))
@table(8, ipar(15), ipar(14))
def AL(b: Nat, u: Nat, i: Nat) -> Real:
    return sum(Ab(b, i, I) * Lp1(b, u, I) for I in range(zsz(0, b))) if u < zrk(0, b) and i < zsz(0, b) else 0
assert 0 <= show(errA) and all(psd(zrk(0, b), lambda u, v: (1 - errA if u == v else 0) - sum(Lp1(b, u, i) * AL(b, v, i) for i in range(zsz(0, b)))) for b in range(8))  # A
assert all(psd(zsz(0, b), lambda i, j: Zk(0, b, i, j) - Zk(5, b, i, j)) for b in range(26))  # D
# The screened nuclei, and the lower bound.
def Et(t: Real, r: Real) -> Real:
    return 1 / (sqrt(pi) * sqrt(t)) if r == 0 else erf(r / (2 * sqrt(t))) / r
def oty(o: Nat) -> Nat:
    return 1 if o % 7 == 0 else 0
def obit(o: Nat, d: Nat) -> Nat:
    return o // 2 ** (2 - d) % 2
def NN(S: Nat, T: Nat, r: Real) -> Real:
    return sum(cq(S, c) * cq(T, C) * ((0 if r == 0 else 1 / r) - Et(cw(S, c) + cw(T, C), r)) for c in range(3) for C in range(3))
def odf(o: Nat, O: Nat, d: Nat, a: Nat) -> Real:
    return 2.92 * (real(obit(o, d)) - obit(O, d) - 2 * (real(a) - 8))
NNsum = sum(NN(oty(o), oty(O), sqrt(odf(o, O, 0, a) ** 2 + odf(o, O, 1, b) ** 2 + odf(o, O, 2, c) ** 2)) for a in range(17) for b in range(17) for c in range(17) for o in range(8) for O in range(8))
lower = show(NNsum / 4 - 9.5 * Et(tau0, 0)) + 19 * (mu - wsup - (3.945 / (5.84 * MM / 2 - 2.521) ** 2 + 0.000002)) - show(Csos + Ccore) - show(cost / real(MM) ** 3)

# The upper bound. One-dimensional quadratic splines on a periodic set of knots.
NK = ipar(16)
nc1 = ipar(17)
nP = ipar(18)
nA = ipar(19)
nW = ipar(20)
nT = ipar(21)
nG = ipar(22)
nI = ipar(23)
assert bp(6, 0) <= 0 and 1 < bend(6) and all(0 <= pt(6, gi, gj) and (0 <= glo(6, pt(6, gi, gj), pt(6, gi, gj + 1)) and pt(6, gi, gj + 1) <= par(16) or 0 < pt(6, gi, gj) and Wt(30, pt(6, gi, gj)) <= glo(6, pt(6, gi, gj), pt(6, gi, gj + 1))) for gi in range(bn(6)) for gj in range(bsub(6, gi) + 1)) and Wt(30, bend(6)) <= gtail(6, bend(6)) and ga(6, 0) <= 1 / 120 and 0 <= par(16) and par(16) < 1  # Hi
assert bp(7, 0) <= 0 and 0 <= bend(7) and all(0 <= pt(7, gi, gj) and 0 <= Wt(30, pt(7, gi, gj + 1)) + glo(7, pt(7, gi, gj), pt(7, gi, gj + 1)) for gi in range(bn(7)) for gj in range(bsub(7, gi) + 1)) and 0 <= gtail(7, bend(7))  # Lo
assert bp(8, 0) <= 0 and 0 < bend(8) and all(0 <= pt(8, gi, gj) and GS(8, pt(8, gi, gj)) * pt(8, gi, gj + 1) <= 1 for gi in range(bn(8)) for gj in range(bsub(8, gi) + 1)) and GS(8, bend(8)) * bend(8) <= 1 and 1 <= ga(8, 0) * bend(8) ** 2  # Ex
def xk(i: Nat) -> Real: ...
def KX(i: Nat) -> Real:
    return xk(i % NK) + 5.84 * (i // NK)
def nk(c: Nat) -> Nat: ...
def kn(c: Nat, j: Nat) -> Nat: ...
def cf0(c: Nat, j: Nat) -> Real: ...
def kx(c: Nat, j: Nat) -> Real:
    return KX(kn(c, j) + NK)
def cfix(c: Nat, u: Nat, v: Nat, w: Nat) -> Real:
    return sum(cf0(c, j) * (kx(c, j) - kx(c, v)) * (kx(c, j) - kx(c, w)) for j in range(nk(c))) / ((kx(c, u) - kx(c, v)) * (kx(c, u) - kx(c, w)))
@table(nc1, 2 * ipar(24))
def cf(c: Nat, j: Nat) -> Real:
    return cf0(c, j) - (cfix(c, 0, 1, 2) if j == 0 else 0) - (cfix(c, 1, 0, 2) if j == 1 else 0) - (cfix(c, 2, 0, 1) if j == 2 else 0)
assert 0 < NK and all(KX(i) <= KX(i + 1) for i in range(NK)) and all(3 <= nk(c) and -8 <= kx(c, 0) and kx(c, 0) < kx(c, 2) and kx(c, 2) < kx(c, 1) and kx(c, 1) <= 8 and all(kn(c, 0) <= kn(c, j) and kn(c, j) <= kn(c, 1) for j in range(nk(c))) and sum(abs(cf(c, j)) * (kx(c, 1) - kx(c, j)) ** 2 for j in range(nk(c))) <= 10000 and all(kn(c, 1) <= kn(d, 0) + NK * 2 for d in range(nc1)) for c in range(nc1))  # Kn
def pid(c: Nat, d: Nat, T: Nat) -> Nat: ...
def psh(c: Nat, d: Nat, T: Nat) -> Nat: ...
def pcs(p: Nat, w: Nat) -> Nat: ...
assert all(pcs(p, 0) < nc1 and pcs(p, 1) < nc1 and pcs(p, 2) < 3 for p in range(nP)) and all(kn(c, 1) < 3 * NK and psh(c, d, T) < 3 and ((pcs(pid(c, d, T), 0) == c and pcs(pid(c, d, T), 1) == d and pcs(pid(c, d, T), 2) == T and psh(c, d, T) == 1 or pcs(pid(c, d, T), 0) == d and pcs(pid(c, d, T), 1) == c and pcs(pid(c, d, T), 2) == 2 - T and psh(c, d, T) == T) if pid(c, d, T) < nP else (kn(c, 1) + NK * 1 <= kn(d, 0) + NK * T or kn(d, 1) + NK * T <= kn(c, 0) + NK * 1)) for c in range(nc1) for d in range(nc1) for T in range(3))  # Pid
# The jumps of the derivatives of a product of two splines.
def jump(c: Nat, T: Nat, d: Nat, U: Nat, w: Nat, j: Nat, m: Nat) -> Real:
    return cf(c, j) * sum(cf(d, J) * (KX(kn(c, j) + NK * T) - KX(kn(d, J) + NK * U)) ** (2 - m) * choose(2, m) if kn(d, J) + NK * U < kn(c, j) + NK * T + w else 0 for J in range(nk(d)))
def pn(p: Nat) -> Nat:
    return nk(pcs(p, 0)) + nk(pcs(p, 1))
@table(nP, 2 * ipar(24))
def pk(p: Nat, j: Nat) -> Nat:
    return kn(pcs(p, 0), j) + NK * 1 if j < nk(pcs(p, 0)) else kn(pcs(p, 1), j - nk(pcs(p, 0))) + NK * pcs(p, 2)
@table(nP, 2 * ipar(24), 3)
def pj(p: Nat, j: Nat, m: Nat) -> Real:
    return (jump(pcs(p, 0), 1, pcs(p, 1), pcs(p, 2), 1, j, m) if j < nk(pcs(p, 0)) else jump(pcs(p, 1), pcs(p, 2), pcs(p, 0), 1, 0, j - nk(pcs(p, 0)), m)) * ((-1) ** (m + 3) * factorial(m + 2))
# Repeated antiderivatives of a Gaussian.
def chn(n: Nat, k: Nat, a: Real, x: Real, p: Real, q: Real) -> Real:
    return p if n == 0 else chn(n - 1, k + 1, a, x, q, (x * q + p / (2 * a)) / (k + 1))
def Gk(a: Real, k: Nat, x: Real) -> Real:
    return chn(k, 0, a, x, gau(a, x), rO(0, a, x))
def GZ(a: Real, N: Nat, k: Nat, x: Real) -> Real:
    return sum(Gk(a, k, x - 5.84 * (real(n) - N)) for n in range(2 * N + 1))
def nim(g: Nat, s: Nat) -> Nat: ...
assert all(3 <= nim(g, s) and nim(g, s) <= 40 and 250 <= ga(g, s) * (5.84 * nim(g, s) - 11) ** 2 for g in range(8) for s in range(gn(g) if 6 <= g else 0))  # Im
# Overlap, kinetic and dipole integrals.
@table(3, nc1, nc1, 3)
def MA(o: Nat, c: Nat, d: Nat, T: Nat) -> Real:
    return sum(cf(c, j) * cf(d, J) * max(kx(c, j) - 5.84 * (real(T) - 1) - kx(d, J), 0) ** 3 * 2 / 3 for j in range(nk(c)) for J in range(nk(d))) if o == 2 else sum(cf(c, j) * cf(d, J) * (max(kx(c, j) - 5.84 * (real(T) - 1) - kx(d, J), 0) ** 6 * o / 60 - max(kx(c, j) - 5.84 * (real(T) - 1) - kx(d, J), 0) ** 5 * kx(c, j) ** o / 30) for j in range(nk(c)) for J in range(nk(d)))
def ax(A: Nat, d: Nat) -> Nat: ...
def W0(i: Nat, t: Nat, A: Nat) -> Real: ...
def B0(i: Nat, t: Nat, v: Nat) -> Real: ...
def dg(m: Nat, t: Nat, d: Nat) -> Nat:
    return t // m ** d % m
def lk(n: Nat, m: Nat, t: Nat, M: Nat, T: Nat, o: Nat) -> Nat:
    return sum((dg(m, t, d) + o - dg(M, T, d)) * n ** d if dg(M, T, d) <= dg(m, t, d) + o and dg(m, t, d) + o < dg(M, T, d) + n else n ** 3 for d in range(3))
@table(3, 3, 27, nA, nA)
def MB(o: Nat, e: Nat, T: Nat, A: Nat, B: Nat) -> Real:
    return prod(MA(o if d == e else 0, ax(A, d), ax(B, d), dg(3, T, d)) for d in range(3))
def OW(o: Nat, e: Nat, i: Nat, m: Nat, u: Nat, f: Nat, A: Nat) -> Real:
    return sum(sum(W0(i, t, B) * MB(o, e, lk(3, nT, t, m, u, f), A, B) for B in range(nA)) if lk(3, nT, t, m, u, f) < 3 ** 3 else 0 for t in range(nT ** 3))
@table(nW, (nT + 2) ** 3, nA)
def SW(i: Nat, u: Nat, A: Nat) -> Real:
    return OW(0, 0, i, nT + 2, u, 2, A)
def GW(i: Nat, I: Nat, D: Nat) -> Real:
    return sum(sum(W0(i, t, A) * SW(I, lk(nT + 2, nT, t, 2 * nG + 1, D, nG + 1), A) for A in range(nA)) if lk(nT + 2, nT, t, 2 * nG + 1, D, nG + 1) < (nT + 2) ** 3 else 0 for t in range(nT ** 3))
def GBB(i: Nat, I: Nat, D: Nat) -> Real:
    return sum(sum(B0(i, t, v) * B0(I, lk(nG + 1, nG + 1, t, 2 * nG + 1, D, nG), v) for v in range(ipar(25))) if lk(nG + 1, nG + 1, t, 2 * nG + 1, D, nG) < (nG + 1) ** 3 else 0 for t in range((nG + 1) ** 3))
@table(nW, nW)
def GA(i: Nat, I: Nat) -> Real:
    return sum(abs(GW(i, I, D) + GBB(i, I, D)) for D in range((2 * nG + 1) ** 3))
trW = show(sum(W0(i, t, A) * OW(0, 0, i, nT, t, 1, A) for i in range(nW) for t in range(nT ** 3) for A in range(nA)))
occ = 19 / trW
def perron(i: Nat) -> Real: ...
assert 0 < trW and nT <= nG and nT <= 5 and all(ax(A, d) < nc1 for A in range(nA) for d in range(3)) and all(0 < perron(i) and occ * sum((GA(i, I) + GA(I, i)) * (perron(I) / perron(i)) for I in range(nW)) <= 2 for i in range(nW))  # Gram
kinW = sum(W0(i, t, A) * OW(2, e, i, nT, t, 1, A) for i in range(nW) for e in range(3) for t in range(nT ** 3) for A in range(nA))
def dipW(e: Nat) -> Real:
    return sum(W0(i, t, A) * (OW(1, e, i, nT, t, 1, A) + 5.84 * (real(dg(nT, t, e)) - 1) * OW(0, 0, i, nT, t, 1, A)) for i in range(nW) for t in range(nT ** 3) for A in range(nA))
dip2 = show(sum((2 * occ * dipW(e) - 55.48) ** 2 for e in range(3)))
supW = sum(sum(abs(W0(i, t, A)) * 1000000000000 for t in range(nT ** 3) for A in range(nA)) ** 2 for i in range(nW))
nD = 2 * nT - 1
@table(nT ** 3, nD ** 3)
def lkD(t: Nat, R: Nat) -> Nat:
    return lk(nT, nT, t, nD, R, nT - 1)
@table(nA, nA, nD ** 3)
def DM(A: Nat, B: Nat, R: Nat) -> Real:
    return sum(sum(W0(i, lkD(t, R), A) * W0(i, t, B) for i in range(nW)) if lkD(t, R) < nT ** 3 else 0 for t in range(nT ** 3))
# The density, as a list of products of three pair functions.
def imap(A: Nat, B: Nat, T: Nat) -> Nat: ...
def ipr(k: Nat, d: Nat) -> Nat: ...
def emb(T: Nat) -> Nat:
    return lk(nD, 3, T, 1, 0, nT - 2)
assert 2 <= nT and all(imap(A, B, T) < nI and all(ipr(imap(A, B, T), d) == pid(ax(A, d), ax(B, d), dg(3, T, d)) for d in range(3)) or nI <= imap(A, B, T) and prod(nP - pid(ax(A, d), ax(B, d), dg(3, T, d)) for d in range(3)) == 0 for A in range(nA) for B in range(nA) for T in range(3 ** 3)) and all(ipr(k, d) < nP for k in range(nI) for d in range(3))  # It
@table(nI)
def DI(k: Nat) -> Real:
    return sum((DM(A, B, emb(T)) if emb(T) < nD ** 3 else 0) if imap(A, B, T) == k else 0 for A in range(nA) for B in range(nA) for T in range(3 ** 3))
assert sum(abs(DI(k)) for k in range(nI)) <= 100000  # DI
def iof(w: Nat, i: Nat) -> Nat: ...
assert iof(0, 0) == 0 and iof(1, 0) == 0 and iof(1, iof(0, nP)) == nI and all(iof(0, p) <= iof(0, p + 1) for p in range(nP)) and all(iof(1, v) <= iof(1, v + 1) for v in range(iof(0, nP))) and all(ipr(iof(1, iof(0, p) + v) + j, 0) == p and ipr(iof(1, iof(0, p) + v) + j, 1) == iof(2, iof(0, p) + v) for p in range(nP) for v in range(iof(0, p + 1) - iof(0, p)) for j in range(iof(1, iof(0, p) + v + 1) - iof(1, iof(0, p) + v))) and all(iof(3, iof(5, k)) == ipr(k, 1) and iof(4, iof(5, k)) == ipr(k, 2) for k in range(nI))  # Tree
def xrk(s: Nat) -> Nat: ...
def xV(s: Nat) -> Nat: ...
def xv(s: Nat, v: Nat, w: Nat) -> Nat: ...
def xm(s: Nat, v: Nat, k: Nat) -> Nat: ...
def xc(s: Nat, v: Nat, k: Nat) -> Real: ...
def xka(s: Nat, c: Nat, C: Nat, R: Nat, m: Nat) -> Real: ...
def TG0(a: Real, N: Nat, nR: Nat, s: Nat, i: Nat, j: Nat, z: Nat, k: Nat) -> Real:
    return Gk(a, k + 6, xk(i) - xk(j) - 5.84 * (real(z) - nR - 4 - N))
def TG1(a: Real, N: Nat, nR: Nat, s: Nat, i: Nat, j: Nat, z: Nat, k: Nat) -> Real:
    return sum(TG0(a, N, nR, s, i, j, z + n, k) for n in range(2 * N + 1))
def TG2(a: Real, N: Nat, nR: Nat, s: Nat, q: Nat, i: Nat, y: Nat, m: Nat) -> Real:
    return sum((-1) ** (M + 3) * sum(pj(q, J, M) * TG1(a, N, nR, s, i, pk(q, J) % NK, y + pk(q, J) // NK, m + M) for J in range(pn(q))) for M in range(3))
def ERI(a: Real, N: Nat, nR: Nat, s: Nat, q: Nat, p: Nat, R: Nat) -> Real:
    return sum(pj(p, j, m) * TG2(a, N, nR, s, q, pk(p, j) % NK, R + (4 - pk(p, j) // NK), m) for j in range(pn(p)) for m in range(3))
def HA1(a: Real, N: Nat, nR: Nat, s: Nat, r: Nat, v: Nat) -> Real:
    return sum(DI(iof(1, v) + j) * ERI(a, N, nR, s, r, ipr(iof(1, v) + j, 2), 0) for j in range(iof(1, v + 1) - iof(1, v)))
def HA2(a: Real, N: Nat, nR: Nat, s: Nat, w: Nat, p: Nat) -> Real:
    return sum(ERI(a, N, nR, s, iof(3, w), iof(2, iof(0, p) + v), 0) * HA1(a, N, nR, s, iof(4, w), iof(0, p) + v) for v in range(iof(0, p + 1) - iof(0, p)))
def hart(a: Real, N: Nat, nR: Nat, s: Nat, z: Nat) -> Real:
    return sum(DI(k) * sum(ERI(a, N, nR, s, ipr(k, 0), p, 0) * HA2(a, N, nR, s, iof(5, k), p) for p in range(nP)) for k in range(nI))
def KK1(a: Real, N: Nat, nR: Nat, s: Nat, c: Nat, C: Nat, R: Nat, m: Nat) -> Real:
    return sum(sum(xka(s, d, D, R + U - T, m) * ERI(a, N, nR, s, pid(C, D, U), pid(c, d, T), R + psh(C, D, U) + 2 - psh(c, d, T)) if pid(C, D, U) < nP and T <= R + U and R + U < nD + T else 0 for D in range(nc1) for U in range(3)) if pid(c, d, T) < nP else 0 for d in range(nc1) for T in range(3))
def KK2(a: Real, N: Nat, nR: Nat, s: Nat, M: Nat, m: Nat) -> Real:
    return sum(xka(s, c, C, R, M) * KK1(a, N, nR, s, c, C, R, m) for c in range(nc1) for C in range(nc1) for R in range(nD))
def XT1(a: Real, N: Nat, nR: Nat, s: Nat, m: Nat, A: Nat, B: Nat, R: Nat, S: Nat) -> Real:
    return sum(DM(A, B, R + S * nD + T * (nD * nD)) * KK1(a, N, nR, s, ax(A, 2), ax(B, 2), T, m) for T in range(nD))
def XT2(a: Real, N: Nat, nR: Nat, s: Nat, v: Nat, c: Nat, C: Nat, R: Nat) -> Real:
    return sum(xc(s, v, k) * KK1(a, N, nR, s, c, C, R, xm(s, v, k)) for k in range(xv(s, v, 0)))
def exA(a: Real, N: Nat, nR: Nat, s: Nat, z: Nat) -> Real:
    return sum(XT2(a, N, nR, s, v, ax(A, 0), ax(B, 0), R) * sum(KK1(a, N, nR, s, ax(A, 1), ax(B, 1), S, xv(s, v, 1)) * XT1(a, N, nR, s, xv(s, v, 2), A, B, R, S) for S in range(nD)) for v in range(xV(s)) for A in range(nA) for B in range(nA) for R in range(nD))
def exB(a: Real, N: Nat, nR: Nat, s: Nat, z: Nat) -> Real:
    return sum(xc(s, v, k) * sum(KK2(a, N, nR, s, xv(s, V, 1), xv(s, v, 1)) * KK2(a, N, nR, s, xv(s, V, 2), xv(s, v, 2)) * sum(xc(s, V, K) * KK2(a, N, nR, s, xm(s, V, K), xm(s, v, k)) for K in range(xv(s, V, 0))) for V in range(xV(s))) for v in range(xV(s)) for k in range(xv(s, v, 0)))
# The same functions again, with local tables.
def two(a: Real, N: Nat, nR: Nat, s: Nat) -> Real:
    @table(NK, NK, 2 * nR + 9 + 2 * N, 5)
    def TG0_(i: Nat, j: Nat, z: Nat, k: Nat) -> Real:
        return Gk(a, k + 6, xk(i) - xk(j) - 5.84 * (real(z) - nR - 4 - N))
    @table(NK, NK, 2 * nR + 9, 5)
    def TG1_(i: Nat, j: Nat, z: Nat, k: Nat) -> Real:
        return sum(TG0_(i, j, z + n, k) for n in range(2 * N + 1))
    @table(nP, NK, 2 * nR + 5, 3)
    def TG2_(q: Nat, i: Nat, y: Nat, m: Nat) -> Real:
        return sum((-1) ** (M + 3) * sum(pj(q, J, M) * TG1_(i, pk(q, J) % NK, y + pk(q, J) // NK, m + M) for J in range(pn(q))) for M in range(3))
    @table(nP, nP, 2 * nR + 1)
    def ERI_(q: Nat, p: Nat, R: Nat) -> Real:
        return sum(pj(p, j, m) * TG2_(q, pk(p, j) % NK, R + (4 - pk(p, j) // NK), m) for j in range(pn(p)) for m in range(3))
    @table(nP, iof(0, nP))
    def HA1_(r: Nat, v: Nat) -> Real:
        return sum(DI(iof(1, v) + j) * ERI_(r, ipr(iof(1, v) + j, 2), 0) for j in range(iof(1, v + 1) - iof(1, v)))
    @table(ipar(26), nP)
    def HA2_(w: Nat, p: Nat) -> Real:
        return sum(ERI_(iof(3, w), iof(2, iof(0, p) + v), 0) * HA1_(iof(4, w), iof(0, p) + v) for v in range(iof(0, p + 1) - iof(0, p)))
    def hart_(z: Nat) -> Real:
        return sum(DI(k) * sum(ERI_(ipr(k, 0), p, 0) * HA2_(iof(5, k), p) for p in range(nP)) for k in range(nI))
    @table(nc1, nc1, nD, xrk(s))
    def KK1_(c: Nat, C: Nat, R: Nat, m: Nat) -> Real:
        return sum(sum(xka(s, d, D, R + U - T, m) * ERI_(pid(C, D, U), pid(c, d, T), R + psh(C, D, U) + 2 - psh(c, d, T)) if pid(C, D, U) < nP and T <= R + U and R + U < nD + T else 0 for D in range(nc1) for U in range(3)) if pid(c, d, T) < nP else 0 for d in range(nc1) for T in range(3))
    @table(xrk(s), xrk(s))
    def KK2_(M: Nat, m: Nat) -> Real:
        return sum(xka(s, c, C, R, M) * KK1_(c, C, R, m) for c in range(nc1) for C in range(nc1) for R in range(nD))
    @table(xrk(s), nA, nA, nD, nD)
    def XT1_(m: Nat, A: Nat, B: Nat, R: Nat, S: Nat) -> Real:
        return sum(DM(A, B, R + S * nD + T * (nD * nD)) * KK1_(ax(A, 2), ax(B, 2), T, m) for T in range(nD))
    @table(xV(s), nc1, nc1, nD)
    def XT2_(v: Nat, c: Nat, C: Nat, R: Nat) -> Real:
        return sum(xc(s, v, k) * KK1_(c, C, R, xm(s, v, k)) for k in range(xv(s, v, 0)))
    def exA_(z: Nat) -> Real:
        return sum(XT2_(v, ax(A, 0), ax(B, 0), R) * sum(KK1_(ax(A, 1), ax(B, 1), S, xv(s, v, 1)) * XT1_(xv(s, v, 2), A, B, R, S) for S in range(nD)) for v in range(xV(s)) for A in range(nA) for B in range(nA) for R in range(nD))
    def exB_(z: Nat) -> Real:
        return sum(xc(s, v, k) * sum(KK2_(xv(s, V, 1), xv(s, v, 1)) * KK2_(xv(s, V, 2), xv(s, v, 2)) * sum(xc(s, V, K) * KK2_(xm(s, V, K), xm(s, v, k)) for K in range(xv(s, V, 0))) for V in range(xV(s))) for v in range(xV(s)) for k in range(xv(s, v, 0)))
    return show(hart_(0) if nR == 0 else 2 * exA_(0) - exB_(0))
def oco(o: Nat, d: Nat) -> Real:
    return 2.92 * obit(o, d)
@table(gn(7), 5 * NK, 3, 2)
def VG0(s: Nat, i: Nat, m: Nat, o: Nat) -> Real:
    return GZ(ga(7, s), nim(7, s), m + 3, KX(i) - 2.92 * o)
@table(gn(7), nP, 2)
def VG1(s: Nat, p: Nat, o: Nat) -> Real:
    return sum(pj(p, j, m) * VG0(s, pk(p, j), m, o) for j in range(pn(p)) for m in range(3))
def oZ(o: Nat) -> Real:
    return real(1) + real(15) * oty(o)
tiny = 0.000000000000000000000000000001
Een = show(sum(oZ(o) * sum(gc(7, s) * sum(DI(k) * prod(VG1(s, ipr(k, d), obit(o, d)) for d in range(3)) for k in range(nI)) + abs(gc(7, s)) * tiny for s in range(gn(7))) for o in range(8)))
Enn = show(sum(oZ(o) * oZ(O) * sum(gc(6, s) * prod(GZ(ga(6, s), nim(6, s), 0, oco(o, d) - oco(O, d)) for d in range(3)) + abs(gc(6, s)) * tiny for s in range(gn(6))) for o in range(8) for O in range(8)))
Eee = show(sum(gc(6, s) * ((GZ(ga(6, s), nim(6, s), 0, 0) + tiny) ** 3 * (trW * trW)) if ga(6, s) < 0.03 and 0 <= gc(6, s) else gc(6, s) * two(ga(6, s), nim(6, s), 0, gn(8)) + abs(gc(6, s)) * tiny for s in range(gn(6))))
Eex = show(sum(gc(8, s) * two(ga(8, s), 0, nT + 1, s) for s in range(gn(8))))
def hsum(c: Real, t: Real) -> Real:
    return (c * GZ(1 / (4 * t), 40, 0, 0) ** 3 + abs(c) * tiny) / sqrt(pi / (1 / (4 * t))) ** 3
Elong = show(4 * pi * (hsum(2 * dip2 - 120000000000, 30) + hsum(120000000000, 29)))
upper = (show(occ * kinW) + 2 * occ * Een + (Enn - 518 * (Et(30, 0) + GS(6, 0))) / 2 + occ ** 2 * (2 * Eee - Eex + 2 * (1000 * supW * trW * (2 * pi * par(16) ** 2))) + Elong / 2) / 2
assert -404.404 < show(lower) and show(upper) < -397.885  # Fin
```

The certificate's arrays, by value or by size: cq = [[0.8000000000001819, 0.1750000000001819, 0.024999999999636202], [7.0, 8.975000000000364, 0.024999999999636202]]; cw = [[0.4453125, 0.49531249999999993, 22.8046875], [0.19531249999999997, 0.49531249999999993, 22.8046875]]; gn = [33, 33, 6, 6, 12, 18, 26, 35, 13]; ga: 9 × 35; gc: 9 × 35; bn = [399, 399, 400, 400, 1, 400, 400, 400, 400, 1]; bp: 10 × 401; bsub: 10 × 400; par: 17; spar = [[2.5, 4e-08, 0.004, 0.02], [1.6, 4e-09, 0.0004, 2.2]]; gr: 2 × 1962; gN = [[611, 611], [1811, 1960]]; xg: 2 × 96; xn = [95, 49]; flat: 14 × 2; nE = [[24, 22, 22, 22, 22, 22, 22], [40, 33, 30, 27, 27, 27, 26]]; al: 2 × 7 × 40; FD: 2 × 7 × 7 × 47 × 40; CD: 7 × 47 × 47; uD: 7 × 47 × 47; YC: 7 × 47 × 47; AD: 2 × 7 × 47 × 47; ED: 2 × 7 × 8 × 1960; k1: 2 × 7 × 1961; GK: 2 × 7 × 329 × 329; LA: 2 × 7 × 329 × 329; ksym: 8 × 8 × 16 × 7; kr: 55 × 3; fil: 4541; kg: 55 × 3 × 1264; kY: 55 × 7 × 1264; kbase: 55 × 25 × 25; ksz: 55; kny: 55; nF = [10, 9, 8, 7, 6, 5, 4]; sof = [0, 10, 19, 27, 34, 40, 45, 49]; om: 287; oa: 287; oix: 49 × 10; fx: 7 × 10; TT: 7 × 10 × 10; shl: 49; she: 49; zrow: 17995 × 3; CG: 2 × 2402 × 26 × 3 × 25; zpos: 5 × 2402 × 26 × 3; zsz: 5 × 26; zrk: 5 × 26; zof: 6 × 26 × 3; zdat: 6 × 4418626; zscale: 12964; rinfo: 5031 × 4; bro: 8 × 824 × 4; bact: 8 × 7 × 7; xk: 94; nk: 30; kn: 30 × 44; cf0: 30 × 44; pid: 30 × 30 × 3; psh: 30 × 30 × 3; pcs: 480 × 3; nim: 9 × 35; ax: 84 × 3; W0: 30 × 27 × 84; B0: 30 × 125 × 44; perron: 30; imap: 84 × 84 × 27; ipr: 16558 × 3; iof: 6 × 16558; xrk = [20, 32, 44, 52, 52, 44, 36, 30, 26, 22, 18, 14, 12, 0]; xV = [399, 499, 499, 499, 499, 499, 499, 499, 499, 483, 323, 195, 143, 0]; xv: 13 × 499 × 3; xm: 13 × 499 × 24; xc: 13 × 499 × 24; xka: 13 × 30 × 30 × 5 × 52; ipar = [95, 33, 47, 40, 1960, 8, 8, 4540, 6, 55, 49, 287, 39, 17995, 824, 989, 94, 30, 480, 84, 30, 3, 4, 16558, 22, 44, 3184].

The calls to `show` printed:

```text
[0.2824171698505273276757965 +/- 6.14e-27]
[0.2200000000000000011102230 +/- 2.47e-26]
[5.359650520166307867743564e-9 +/- 4.67e-32]
[0.0009310566850735999749314396 +/- 4.41e-29]
[1.022462653974101063141889e-7 +/- 3.89e-30]
[3.204403459719884494916187 +/- 3.33e-25]
[308.8432814041517677995974 +/- 2.14e-23]
[-90.99574041648146902840753 +/- 2.65e-24]
[19.00000000000004645901205 +/- 3.32e-24]
[3.352432808902913994660906e-19 +/- 2.76e-36]
[-2157.894578167911963831828 +/- 1.79e-17]
[51806216104118092136353.10 +/- 2.73e-3]
[99.30253659308866197917667 +/- 1.83e-9]
[213.8307481433831358582574 +/- 1.24e-7]
[1189.509260540949156083853 +/- 8.37e-3]
[514.4424678100956901919549 +/- 3.13e-6]
[61.68974928569596990677090 +/- 2.79e-10]
[41.30601202963719742954344 +/- 3.46e-11]
[25.99074511801465205837973 +/- 2.89e-12]
[14.70830235327892848397257 +/- 1.37e-13]
…
[7.124741633904895904931233e-23 +/- 3.15e-35]
[789.4633525502661704341475 +/- 5.18e-4]
[17.67616776678880623651403 +/- 8.04e-13]
[16.82125575735105825129665 +/- 1.62e-16]
[14.86814627120347393465798 +/- 3.73e-19]
[12.00439031992330295558999 +/- 2.28e-21]
[8.977619211417212526058117 +/- 2.07e-22]
[3.822552583028621219982988 +/- 4.04e-23]
[6.228806831071303120449940 +/- 8.38e-23]
[2.079082399801643582625432 +/- 1.89e-23]
[0.01057478993027732053106633 +/- 1.55e-25]
[0.07299673184929718285087978 +/- 7.80e-25]
[0.9372571105395166524323156 +/- 8.05e-24]
[0.3165453123661655730700973 +/- 2.74e-24]
[0.0006008885281438932997483337 +/- 1.23e-26]
[52.22930837418889223940843 +/- 1.37e-13]
[8.219501716143380339505869e-5 +/- 7.59e-27]
[799.8614046918480782312330 +/- 3.53e-23]
[-404.4019919190314577493272 +/- 2.44e-23]
[-397.9042270807238987021249 +/- 5.18e-4]
```

## Proof

Comments that start with `-->` or `/->` are Lean's own output: what is new in the first goal and its hypotheses before the next tactic, apart from very long entries. In them, … is a subterm that hasn't changed since that goal or hypothesis was last shown.

```lean
class FA : Prop where
  Y : (∀ «m» : ℕ, «m» < (49 : ℕ) → (∀ «M» : ℕ, «M» < (49 : ℕ) → (((∑ «t» ∈ Finset.range (Numerics.«yn» «m»), ((Numerics.«yc» «m» «t») * (∑ «T» ∈ Finset.range (Numerics.«yn» «M»), ((Numerics.«yc» «M» «T») * (∏ «d» ∈ Finset.range (3 : ℕ), (Numerics.«mom» ((Numerics.«ye» «m» «t» … (the rest restates the numerics in Lean)
lemma getFA (h : Facts) : FA := …  -- left out, as it's much like another proof
class FB : Prop where
  Ob : (((5 : ℕ) ≤ Numerics.«nac») ∧ ((Numerics.«nac» ≤ Numerics.«nob») ∧ ((∀ «p» : ℕ, «p» < Numerics.«nob» → (((Numerics.«om» «p») < (49 : ℕ)) ∧ (((Numerics.«oa» «p») < (Numerics.«nF» (Numerics.«yl» (Numerics.«om» «p»)))) ∧ ((Numerics.«oix» (Numerics.«om» «p») (Numerics.«oa» … (the rest restates the numerics in Lean)
lemma getFB (h : Facts) : FB := …  -- left out, as it's much like another proof
class FC : Prop where
  Hi : (((Numerics.«bp» (6 : ℕ) (0 : ℕ)) ≤ (0 : ℝ)) ∧ (((1 : ℝ) < (Numerics.«bend» (6 : ℕ))) ∧ ((∀ «gi» : ℕ, «gi» < (Numerics.«bn» (6 : ℕ)) → (∀ «gj» : ℕ, «gj» < ((Numerics.«bsub» (6 : ℕ) «gi») + (1 : ℕ)) → (((0 : ℝ) ≤ (Numerics.«pt» (6 : ℕ) «gi» «gj»)) ∧ ((((0 : ℝ) ≤ … (the rest restates the numerics in Lean)
lemma getFC (h : Facts) : FC := ⟨h.2.2.2.2.2.2.2.2.2.2.2.2.2.2.2.2.2.2.2.2.2.2.2.2.2.2.2.2.2.2.2.2.2.2.2.1, h.2.2.2.2.2.2.2.2.2.2.2.2.2.2.2.2.2.2.2.2.2.2.2.2.2.2.2.2.2.2.2.2.2.2.2.2.1, h.2.2.2.2.2.2.2.2.2.2.2.2.2.2.2.2.2.2.2.2.2.2.2.2.2.2.2.2.2.2.2.2.2.2.2.2.2.1, h.2.2.2.2.2.2.2.2.2.2.2.2.2.2.2.2.2.2.2.2.2.2.2.2.2.2.2.2.2.2.2.2.2.2.2.2.2.2.1, h.2.2.2.2.2.2.2.2.2.2.2.2.2.2.2.2.2.2.2.2.2.2.2.2.2.2.2.2.2.2.2.2.2.2.2.2.2.2.2.1, h.2.2.2.2.2.2.2.2.2.2.2.2.2.2.2.2.2.2.2.2.2.2.2.2.2.2.2.2.2.2.2.2.2.2.2.2.2.2.2.2.1, h.2.2.2.2.2.2.2.2.2.2.2.2.2.2.2.2.2.2.2.2.2.2.2.2.2.2.2.2.2.2.2.2.2.2.2.2.2.2.2.2.2.1, h.2.2.2.2.2.2.2.2.2.2.2.2.2.2.2.2.2.2.2.2.2.2.2.2.2.2.2.2.2.2.2.2.2.2.2.2.2.2.2.2.2.2.1, h.2.2.2.2.2.2.2.2.2.2.2.2.2.2.2.2.2.2.2.2.2.2.2.2.2.2.2.2.2.2.2.2.2.2.2.2.2.2.2.2.2.2.2.1, h.2.2.2.2.2.2.2.2.2.2.2.2.2.2.2.2.2.2.2.2.2.2.2.2.2.2.2.2.2.2.2.2.2.2.2.2.2.2.2.2.2.2.2.2.1, h.2.2.2.2.2.2.2.2.2.2.2.2.2.2.2.2.2.2.2.2.2.2.2.2.2.2.2.2.2.2.2.2.2.2.2.2.2.2.2.2.2.2.2.2.2.1⟩

/-! ## Base -/
section
open MeasureTheory Finset Real
noncomputable section

macro "sc" xs:(ppSpace colGt ident)* : tactic => do
  let ts ← xs.mapM fun (x : Lean.Ident) => `(tactic| refine Finset.sum_congr rfl fun $x $(Lean.mkIdent (x.getId.appendBefore "h")) => ?_)
  `(tactic| ($[$ts];*))
macro "ic" x:ident : tactic => `(tactic| (refine integral_congr_ae (Filter.Eventually.of_forall fun $x => ?_); try beta_reduce))
macro "sring" : tactic => `(tactic| ((repeat (first | refine Finset.sum_congr rfl fun _ _ => ?_ | (with_reducible refine integral_congr_ae (Filter.Eventually.of_forall fun _ => ?_)); try beta_reduce)); first | ring1 | (ring_nf; done)))

section
variable {α β γ δ R : Type*} [AddCommMonoid R] {s : Finset α} {t : Finset β} {u : Finset γ} {v : Finset δ}
lemma comm12 (f : α → β → γ → R) : ∑ a ∈ s, ∑ b ∈ t, ∑ c ∈ u, f a b c = ∑ b ∈ t, ∑ c ∈ u, ∑ a ∈ s, f a b c := by
  rw [sum_comm]; sc b; exact sum_comm
lemma comm13 (f : α → β → γ → δ → R) : ∑ a ∈ s, ∑ b ∈ t, ∑ c ∈ u, ∑ d ∈ v, f a b c d = ∑ b ∈ t, ∑ c ∈ u, ∑ d ∈ v, ∑ a ∈ s, f a b c d := by
  rw [comm12]; sc b c; exact sum_comm
lemma comm22 (f : α → β → γ → δ → R) : ∑ a ∈ s, ∑ b ∈ t, ∑ c ∈ u, ∑ d ∈ v, f a b c d = ∑ c ∈ u, ∑ d ∈ v, ∑ a ∈ s, ∑ b ∈ t, f a b c d := by
  rw [comm13, comm13]
end

section
variable {X Y : Type*} [MeasurableSpace X] [MeasurableSpace Y] {f g : X → ℝ}
def BM (f : X → ℝ) : Prop := Measurable f ∧ ∃ C, ∀ x, |f x| ≤ C
lemma BM.const (c : ℝ) : BM fun _ : X => c := ⟨measurable_const, _, fun _ => le_rfl⟩
lemma BM.add (hf : BM f) (hg : BM g) : BM fun x => f x + g x := …  -- left out, as it's much like another proof
lemma BM.mul (hf : BM f) (hg : BM g) : BM fun x => f x * g x := …  -- left out, as it's much like another proof
lemma BM.sub (hf : BM f) (hg : BM g) : BM fun x => f x - g x := by
  simpa [sub_eq_add_neg] using hf.add ((BM.const (-1)).mul hg)
lemma BM.sq (hf : BM f) : BM fun x => f x ^ 2 := by simpa [pow_two] using hf.mul hf
lemma BM.comp (hf : BM f) {h : Y → X} (m : Measurable h) : BM fun y => f (h y) :=
  ⟨hf.1.comp m, hf.2.imp fun _ k _ => k _⟩
lemma BM.sum {ι} (s : Finset ι) {f : ι → X → ℝ} (h : ∀ i ∈ s, BM (f i)) : BM fun x => ∑ i ∈ s, f i x := by
  rw [← Finset.sum_fn]; exact sum_induction _ BM (fun _ _ => BM.add) (BM.const 0) h
lemma BM.imul {μ : Measure X} (hf : BM f) (hg : Integrable g μ) : Integrable (fun x => f x * g x) μ :=
  hf.2.elim fun _ h => hg.bdd_mul hf.1.aestronglyMeasurable (.of_forall h)
lemma BM.muli {μ : Measure X} (hf : BM f) (hg : Integrable g μ) : Integrable (fun x => g x * f x) μ := by
  simpa [mul_comm] using hf.imul hg
lemma BM.ite {p : X → Prop} [DecidablePred p] (h : MeasurableSet {x | p x}) : BM fun x => if p x then 1 else 0 :=
  ⟨Measurable.ite h measurable_const measurable_const, 1, fun x => by beta_reduce; split_ifs <;> simp⟩
end

section
variable {X Y : Type} [NormedAddCommGroup X] [NormedAddCommGroup Y] {f g : X → ℝ}
def CC (f : X → ℝ) : Prop := Continuous f ∧ HasCompactSupport f
lemma CC.bd (h : CC f) : ∃ R, ∀ x, f x ≠ 0 → ‖x‖ ≤ R :=
  h.2.isBounded.exists_norm_le.imp fun _ k x hx => k x (subset_tsupport _ hx)
lemma CC.of [ProperSpace X] (c : Continuous f) (R : ℝ) (h : ∀ x, f x ≠ 0 → ‖x‖ ≤ R) : CC f := …  -- left out, as it's much like another proof
lemma CC.mul (h : CC f) (c : Continuous g) : CC fun x => f x * g x := ⟨h.1.mul c, h.2.mul_right⟩
lemma CC.lmul (h : CC f) (c : Continuous g) : CC fun x => g x * f x := ⟨c.mul h.1, h.2.mul_left⟩
lemma CC.add (h : CC f) (c : CC g) : CC fun x => f x + g x := ⟨h.1.add c.1, h.2.add c.2⟩
lemma CC.sq (h : CC f) : CC fun x => f x ^ 2 := by simpa [pow_two] using h.mul h.1
lemma CC.sum {ι} (s : Finset ι) {f : ι → X → ℝ} (h : ∀ i ∈ s, CC (f i)) : CC fun x => ∑ i ∈ s, f i x := …  -- left out, as it's much like another proof
lemma CC.comp [ProperSpace Y] (h : CC f) {k : Y → X} (c : Continuous k) (b : ∀ y, ‖y‖ ≤ ‖k y‖) : CC fun y => f (k y) :=
  h.bd.elim fun R r => .of (h.1.comp c) R fun y hy => (b y).trans (r _ hy)
lemma CC.sh (h : CC f) (z : X) : CC fun x => f (x - z) := ⟨h.1.comp (by fun_prop), h.2.comp_homeomorph (Homeomorph.subRight z)⟩
lemma CC.sha (h : CC f) (z : X) : CC fun x => f (x + z) := by simpa using h.sh (-z)
variable [MeasurableSpace X] [BorelSpace X]
lemma CC.bm (h : CC f) : BM f := ⟨h.1.measurable, h.1.bounded_above_of_compact_support h.2⟩
lemma CC.int {μ : Measure X} [IsFiniteMeasureOnCompacts μ] (h : CC f) : Integrable f μ := h.1.integrable_of_hasCompactSupport h.2
lemma int_mul_cont [ProperSpace X] {μ : Measure X} (h : Integrable f μ) {R} (b : ∀ x, f x ≠ 0 → ‖x‖ ≤ R) (c : Continuous g) : Integrable (fun x => f x * g x) μ :=
  (h.integrableOn.mul_continuousOn c.continuousOn (isCompact_closedBall 0 R)).integrable_of_forall_notMem_eq_zero fun x hx =>
    by_contra fun k => hx (by simpa using b x (left_ne_zero_of_mul k))
lemma CC.cint [ProperSpace X] [ProperSpace Y] {μ : Measure X} {F : Y × X → ℝ} (h : CC F) (i : Integrable g μ) : CC fun y => ∫ x, g x * F (y, x) ∂μ := by
  obtain ⟨R, r⟩ := h.bd
  --> R : ℝ;  r : ∀ (x : Y × X), F x ≠ 0 → ‖x‖ ≤ R
  obtain ⟨C, c⟩ := h.1.bounded_above_of_compact_support h.2
  --> C : ℝ;  c : ∀ (x : Y × X), ‖F x‖ ≤ C
  have := h.1
  --> this : Continuous F
  refine .of (continuous_of_dominated (bound := fun x => ‖g x‖ * C) (fun y => i.1.mul (Continuous.aestronglyMeasurable (by fun_prop)))
    (fun y => .of_forall fun x => by rw [norm_mul]; gcongr; apply c) (i.norm.mul_const _) (.of_forall fun x => by fun_prop)) R fun y hy => ?_
  --> y : Y;  hy : ∫ (x : X), g x * F (y, x) ∂μ ≠ 0  ⊢ ‖y‖ ≤ R
  obtain ⟨x, hx⟩ := exists_ne_zero_of_integral_ne_zero hy
  --> x : X;  hx : g x * F (y, x) ≠ 0
  exact (norm_fst_le (y, x)).trans (r _ (right_ne_zero_of_mul hx))
end

section
variable {X : Type} [MeasureSpace X] [SigmaFinite (volume : Measure X)] {n : ℕ}
def ins (i : Fin (n+1)) (y : X) (x : Fin n → X) : Fin (n+1) → X := Fin.insertNth i y x
lemma ins_int (i : Fin (n+1)) {F : (Fin (n+1) → X) → ℝ} : Integrable (fun p : X × (Fin n → X) => F (ins i p.1 p.2)) (volume.prod volume) ↔ Integrable F := …  -- left out, as it's much like another proof
lemma int_ins (i : Fin (n+1)) {F : (Fin (n+1) → X) → ℝ} (h : Integrable F) : ∫ x, F x = ∫ x, ∫ y, F (ins i y x) :=
  ((volume_preserving_piFinSuccAbove (fun _ => X) i).symm.integral_comp' F).symm.trans (integral_prod_symm _ ((ins_int i).2 h))
lemma perm_mp (σ : Equiv.Perm (Fin n)) : MeasurePreserving fun x : Fin n → X => x ∘ σ := (volume_measurePreserving_piCongrLeft (fun _ => X) σ).symm
lemma int_perm (σ : Equiv.Perm (Fin n)) (F : (Fin n → X) → ℝ) : ∫ x : Fin n → X, F (x ∘ σ) = ∫ x, F x :=
  (volume_measurePreserving_piCongrLeft (fun _ => X) σ).symm.integral_comp' F
@[simp] lemma ins_same (i : Fin (n+1)) (y : X) (x) : ins i y x i = y := by simp [ins]
@[simp] lemma ins_sa (i : Fin (n+1)) (y : X) (x j) : ins i y x (i.succAbove j) = x j := by simp [ins]
lemma ins0 (y : X) (x : Fin n → X) : ins 0 y x = Matrix.vecCons y x := Fin.insertNth_zero' _ _
def sg (σ : Equiv.Perm (Fin n)) : ℝ := (Equiv.Perm.sign σ : ℤ)
@[simp] lemma sg_mul (σ τ : Equiv.Perm (Fin n)) : sg (σ * τ) = sg σ * sg τ := by simp [sg]
@[simp] lemma sg_inv (σ : Equiv.Perm (Fin n)) : sg σ⁻¹ = sg σ := by simp [sg]
@[simp] lemma sg_sq (σ : Equiv.Perm (Fin n)) : sg σ * sg σ = 1 := by rcases Int.units_eq_one_or (Equiv.Perm.sign σ) with h | h <;> simp [sg, h]
def Anti (F : (Fin n → X) → ℝ) : Prop := ∀ (σ : Equiv.Perm (Fin n)) x, F (x ∘ σ) = sg σ * F x
end

section
variable {X : Type} [MeasurableSpace X] {μ : Measure X} {f g : X → ℝ} {a b : ℝ}
/-- `f` is integrable, with integral `a`. -/
def HI (μ : Measure X) (f : X → ℝ) (a : ℝ) : Prop := Integrable f μ ∧ ∫ x, f x ∂μ = a
lemma MeasureTheory.Integrable.hi (h : Integrable f μ) : HI μ f (∫ x, f x ∂μ) := ⟨h, rfl⟩
lemma HI.add (h : HI μ f a) (k : HI μ g b) : HI μ (fun x => f x + g x) (a + b) := ⟨h.1.add k.1, by rw [integral_add h.1 k.1, h.2, k.2]⟩
lemma HI.sub (h : HI μ f a) (k : HI μ g b) : HI μ (fun x => f x - g x) (a - b) := ⟨h.1.sub k.1, by rw [integral_sub h.1 k.1, h.2, k.2]⟩
lemma HI.cmul (h : HI μ f a) (c : ℝ) : HI μ (fun x => c * f x) (c * a) := ⟨h.1.const_mul c, by rw [integral_const_mul, h.2]⟩
lemma HI.mulc (h : HI μ f a) (c : ℝ) : HI μ (fun x => f x * c) (a * c) := ⟨h.1.mul_const c, by rw [integral_mul_const, h.2]⟩
lemma HI.sum {ι} (s : Finset ι) {f : ι → X → ℝ} {a : ι → ℝ} (h : ∀ i ∈ s, HI μ (f i) (a i)) : HI μ (fun x => ∑ i ∈ s, f i x) (∑ i ∈ s, a i) := …  -- left out, as it's much like another proof
lemma HI.cf (h : HI μ f a) (e : ∀ x, g x = f x) : HI μ g a := by rwa [funext e]
lemma HI.cg (h : HI μ f a) (e : ∀ x, g x = f x) (k : b = a) : HI μ g b := k ▸ h.cf e
lemma HI.le (h : HI μ f a) (k : HI μ g b) (e : ∀ x, f x ≤ g x) : a ≤ b := h.2 ▸ k.2 ▸ integral_mono h.1 k.1 e
lemma HI.ae (h : HI μ f a) (k : HI μ g b) (e : ∀ᵐ x ∂μ, f x ≤ g x) : a ≤ b := h.2 ▸ k.2 ▸ integral_mono_ae h.1 k.1 e
lemma HI.eq (h : HI μ f a) (k : HI μ g b) (e : ∀ x, f x = g x) : a = b := h.2.symm.trans (k.cf e).2
lemma HI.pos (h : HI μ f a) (e : ∀ x, 0 ≤ f x) : 0 ≤ a := h.2 ▸ integral_nonneg e
lemma HI.prod {Y : Type} [MeasurableSpace Y] {ν : Measure Y} [SFinite μ] [SFinite ν] {g : Y → ℝ} (h : HI μ f a) (k : HI ν g b) :
    HI (μ.prod ν) (fun p => f p.1 * g p.2) (a * b) := ⟨h.1.mul_prod k.1, by rw [integral_prod_mul, h.2, k.2]⟩
lemma HI.bil {ι κ} (s : Finset ι) (t : Finset κ) (c : ι → ℝ) (d : κ → ℝ) {f : ι → X → ℝ} {g : κ → X → ℝ} {a : ι → κ → ℝ}
    (h : ∀ i ∈ s, ∀ j ∈ t, HI μ (fun x => f i x * g j x) (a i j)) :
    HI μ (fun x => (∑ i ∈ s, c i * f i x) * ∑ j ∈ t, d j * g j x) (∑ i ∈ s, c i * ∑ j ∈ t, d j * a i j) := …  -- left out, as it's much like another proof
end
lemma HI.sh {f : Space → ℝ} {a} (h : HI volume f a) (z : Space) : HI volume (fun x => f (x - z)) a :=
  ⟨h.1.comp_sub_right z, by rw [integral_sub_right_eq_self, h.2]⟩
lemma HI.pi3 {f : Fin 3 → ℝ → ℝ} {a : Fin 3 → ℝ} (h : ∀ d, HI volume (f d) (a d)) : HI volume (fun x : Space => ∏ d, f d (x d)) (∏ d, a d) := by
  have m := EuclideanSpace.volume_preserving_symm_measurableEquiv_toLp (Fin 3)
  refine ⟨m.integrable_comp_of_integrable (Integrable.fintype_prod fun d => (h d).1), (m.integral_comp' fun x => ∏ d, f d (x d)).trans ?_⟩
  rw [integral_fintype_prod_volume_eq_prod]; simp only [(h _).2]
lemma nsq (x : Space) : ‖x‖ ^ 2 = ∑ d, x d ^ 2 := by simp [EuclideanSpace.norm_sq_eq]
lemma abs_co (x : Space) (d) : |x d| ≤ ‖x‖ := PiLp.norm_apply_le x d

def pd (i : Fin 3) (f : Space → ℝ) (x : Space) : ℝ := fderiv ℝ f x (EuclideanSpace.single i 1)
def gsq (f : Space → ℝ) (x : Space) : ℝ := ∑ i, pd i f x ^ 2
notation "C1" => ContDiff ℝ 1
section
variable {f g : Space → ℝ} {i : Fin 3} {x : Space}
lemma ContDiff.da (h : C1 f) : DifferentiableAt ℝ f x := h.differentiable one_ne_zero x
@[fun_prop] lemma pd_cont (h : C1 f) : Continuous (pd i f) := (h.continuous_fderiv one_ne_zero).clm_apply continuous_const
@[fun_prop] lemma gsq_cont (h : C1 f) : Continuous (gsq f) := by unfold gsq; fun_prop
lemma gsq_nn : 0 ≤ gsq f x := by unfold gsq; positivity
lemma pd_add (h : C1 f) (k : C1 g) : pd i (fun x => f x + g x) x = pd i f x + pd i g x := by simp [pd, fderiv_fun_add h.da k.da]
lemma pd_sub (h : C1 f) (k : C1 g) : pd i (fun x => f x - g x) x = pd i f x - pd i g x := by simp [pd, fderiv_fun_sub h.da k.da]
lemma pd_mul (h : C1 f) (k : C1 g) : pd i (fun x => f x * g x) x = f x * pd i g x + g x * pd i f x := by simp [pd, fderiv_fun_mul h.da k.da]
@[simp] lemma pd_const (c) : pd i (fun _ => c) x = 0 := by simp [pd]
lemma pd_cmul (c) (k : C1 g) : pd i (fun x => c * g x) x = c * pd i g x := by simp [pd_mul contDiff_const k]
lemma pd_sum {ι} (s : Finset ι) {f : ι → Space → ℝ} (h : ∀ j, C1 (f j)) : pd i (fun x => ∑ j ∈ s, f j x) x = ∑ j ∈ s, pd i (f j) x := by
  simp [pd, fderiv_fun_sum fun j _ => (h j).da]
lemma pd_co (j) : pd i (fun x => x j) x = if j = i then 1 else 0 := by
  have := (EuclideanSpace.proj j : Space →L[ℝ] ℝ).fderiv (x := x)
  unfold pd; erw [this]; simp
lemma pd_comp {h : ℝ → ℝ} {d} (k : C1 f) (e : HasDerivAt h d (f x)) : pd i (fun x => h (f x)) x = d * pd i f x := by
  unfold pd; erw [(e.comp_hasFDerivAt x k.da.hasFDerivAt).fderiv]; /-> ⊢ (d • fderiv ℝ f x) (EuclideanSpace.single i 1) = d * (fderiv ℝ f x) (EuclideanSpace.single i 1) -/ simp
lemma c1_nsq : C1 fun x : Space => ‖x‖ ^ 2 := contDiff_norm_sq ℝ
lemma pd_nsq : pd i (fun x => ‖x‖ ^ 2) x = 2 * x i := by simp [pd, EuclideanSpace.inner_single_right]
lemma pd_sha (z) : pd i (fun x => f (x + z)) x = pd i f (x + z) := by simp [pd, fderiv_comp_add_right]
lemma pd_sh (z) : pd i (fun x => f (x - z)) x = pd i f (x - z) := by simp only [sub_eq_add_neg, pd_sha]
lemma pd_ev (h : f =ᶠ[nhds x] g) : pd i f x = pd i g x := by simp only [pd, h.fderiv_eq]
lemma pd_cc (h : C1 f) (c : CC f) : CC (pd i f) := ⟨pd_cont h, c.2.fderiv_apply ℝ _⟩
lemma pd_hi (h : C1 f) (a : Integrable f) (b : Integrable (pd i f)) : HI volume (pd i f) 0 := by
  refine ⟨b, ?_⟩
  --> ⊢ ∫ (x : Space), pd i f x = 0
  have := integral_mul_fderiv_eq_neg_fderiv_mul_of_integrable (μ := volume) (f := fun _ => 1) (g := f) (v := EuclideanSpace.single i 1)
    (by simp) (b.const_mul 1) (by simpa) (by intros; fun_prop) (by intros; /-> x✝ : Space;  a✝ : x✝ ∈ tsupport fun x => 1  ⊢ DifferentiableAt ℝ f x✝ -/ exact h.da)
  --> this : ∫ (x : Space), 1 * (fderiv ℝ f x) (EuclideanSpace.single i 1) = -∫ (x : Space), (fderiv ℝ (fun x => 1) x) (EuclideanSpace.single i 1) * f x
  simpa [pd] using this
lemma ray (h : C1 f) (w : Space) (r : ℝ) : HasDerivAt (fun r : ℝ => f (r • w)) (∑ i, w i * pd i f (r • w)) r := by
  refine (h.da.hasFDerivAt.comp_hasDerivAt r ((hasDerivAt_id r).smul_const w)).congr_deriv ?_
  --> ⊢ (fderiv ℝ f (id r • w)) (1 • w) = ∑ i, w.ofLp i * pd i f (r • w)
  have : (1:ℝ) • w = ∑ i, w i • EuclideanSpace.single i (1:ℝ) := by ext i; /-> i : Fin 3  ⊢ (1 • w).ofLp i = (∑ i, w.ofLp i • EuclideanSpace.single i 1).ofLp i -/ simp [Pi.single_apply]
  rw [this]; /-> ⊢ (fderiv ℝ f (id r • w)) (∑ i, w.ofLp i • EuclideanSpace.single i 1) = ∑ i, w.ofLp i * pd i f (r • w) -/ simp [pd]
end
def ind (R r : ℝ) : ℝ := if r ≤ R then 1 else 0
lemma ind_nn (R r) : 0 ≤ ind R r := by unfold ind; positivity
lemma ind_bm (R) : BM (ind R) := BM.ite measurableSet_Iic
lemma ind_bm3 (R) : BM fun x : Space => ind R ‖x‖ := (ind_bm R).comp measurable_norm
lemma ind_ne {R r} (h : ind R r ≠ 0) : r ≤ R := by simpa [ind] using h
lemma ind_int (R) : Integrable fun x : Space => ind R ‖x‖ := by
  have := (integrable_indicator_iff measurableSet_closedBall).2 ((continuous_const (y := (1:ℝ))).continuousOn.integrableOn_compact (μ := volume) (isCompact_closedBall (0:Space) R))
  --> this : Integrable ((Metric.closedBall 0 R).indicator fun x => 1) volume
  exact (this.hi.cf fun x => by simp [ind, Set.indicator]).1
lemma ind_mul (R) {f : Space → ℝ} (c : Continuous f) : Integrable fun x : Space => ind R ‖x‖ * f x := int_mul_cont (ind_int R) (fun _ => ind_ne) c
end
end

/-! ## Sphere -/
section
open MeasureTheory Finset Real
noncomputable section
abbrev S2 := Metric.sphere (0:Space) 1
abbrev mS : Measure S2 := (volume : Measure Space).toSphere
abbrev mR : Measure ℝ := volume.restrict (Set.Ioi 0)
def SI (f : Space → ℝ) : ℝ := ∫ w, f w.1 ∂mS
section
variable {f g : Space → ℝ}
lemma SI_hi (h : Continuous f) : HI mS (fun w => f w.1) (SI f) := ((h.comp continuous_subtype_val).integrable_of_hasCompactSupport (.of_compactSpace _)).hi
lemma SI_add (h : Continuous f) (k : Continuous g) : SI (fun x => f x + g x) = SI f + SI g := ((SI_hi h).add (SI_hi k)).2
lemma SI_sub (h : Continuous f) (k : Continuous g) : SI (fun x => f x - g x) = SI f - SI g := ((SI_hi h).sub (SI_hi k)).2
lemma SI_cmul (c) : SI (fun x => c * f x) = c * SI f := integral_const_mul _ _
lemma SI_sum {ι} (s : Finset ι) {f : ι → Space → ℝ} (h : ∀ i, Continuous (f i)) : SI (fun x => ∑ i ∈ s, f i x) = ∑ i ∈ s, SI (f i) := (HI.sum s fun i _ => SI_hi (h i)).2
lemma SI_cg (h : ∀ x, ‖x‖ = 1 → f x = g x) : SI f = SI g := by unfold SI; ic x; exact h _ (by simp)
lemma SI_nn (h : ∀ x, ‖x‖ = 1 → 0 ≤ f x) : 0 ≤ SI f := integral_nonneg fun x => h _ (by simp)
@[simp] lemma SI_zero : SI (fun _ => 0) = 0 := by simp [SI]
@[fun_prop] lemma SI_cont {F : ℝ → Space → ℝ} (h : Continuous fun p : ℝ × Space => F p.1 p.2) : Continuous fun r => SI (F r) := by
  simpa [SI] using continuous_parametric_integral_of_continuous (μ := mS) (f := fun r w => F r w.1) (h.comp (continuous_id.prodMap continuous_subtype_val)) isCompact_univ
macro "sjoin" : tactic => `(tactic| simp (maxDischargeDepth := 4) (disch := intros; fun_prop) only [← SI_cmul, ← SI_add, ← SI_sub, ← SI_sum])
lemma HI.cr {f g : ℝ → ℝ} {a} (h : HI mR f a) (e : ∀ r, 0 < r → g r = f r) : HI mR g a :=
  have : f =ᵐ[mR] g := ae_restrict_of_forall_mem measurableSet_Ioi fun r hr => (e r hr).symm
  ⟨h.1.congr this, (integral_congr_ae this).symm.trans h.2⟩
lemma HI.lr {f g : ℝ → ℝ} {a b} (h : HI mR f a) (k : HI mR g b) (e : ∀ r, 0 < r → f r ≤ g r) : a ≤ b := h.ae k (ae_restrict_of_forall_mem measurableSet_Ioi e)
lemma HI.polar {a} (h : HI volume f a) : HI mR (fun r => r ^ 2 * SI fun w => f (r • w)) a := by
  have m := (volume : Measure Space).measurePreserving_homeomorphUnitSphereProd
  --> m : MeasurePreserving (⇑(homeomorphUnitSphereProd Space)) (Measure.comap Subtype.val volume) (volume.toSphere.prod (Measure.volumeIoiPow (Module.finrank ℝ Space - 1)))
  rw [show Module.finrank ℝ Space - 1 = 2 by simp] at m
  --> m : MeasurePreserving (⇑(homeomorphUnitSphereProd Space)) (Measure.comap Subtype.val volume) (volume.toSphere.prod (Measure.volumeIoiPow 2))
  let F (p : S2 × Set.Ioi (0:ℝ)) := f (p.2.1 • p.1.1)
  have e (x) : F (homeomorphUnitSphereProd Space x) = f x := by simp [F, smul_smul, norm_ne_zero_iff.2 x.2]
  have ms := (measurableSet_singleton (0:Space)).compl
  --> ms : MeasurableSet {0}ᶜ
  have i := (m.integrable_comp_emb (Homeomorph.measurableEmbedding _) (g := F)).1 (by
    --> ⊢ Integrable (F ∘ ⇑(homeomorphUnitSphereProd Space)) (Measure.comap Subtype.val volume)
    simp only [Function.comp_def, e]; /-> ⊢ Integrable (fun x => f ↑x) (Measure.comap Subtype.val volume) -/ exact (integrableOn_iff_comap_subtypeVal ms).1 h.1.integrableOn)
  --> i : Integrable F (volume.toSphere.prod (Measure.volumeIoiPow 2))
  have j := m.integral_comp (Homeomorph.measurableEmbedding _) F
  --> j : ∫ (x : ↑{0}ᶜ), F ((homeomorphUnitSphereProd Space) x) ∂Measure.comap Subtype.val volume = ∫ (y : ↑(Metric.sphere 0 1) × ↑(Set.Ioi 0)), F y ∂volume.toSphere.prod (Measure.volumeIoiPow 2)
  simp only [e] at j
  --> j : ∫ (x : ↑{0}ᶜ), f ↑x ∂Measure.comap Subtype.val volume = …
  rw [integral_subtype_comap ms, restrict_compl_singleton, h.2, integral_prod_symm _ i] at j
  --> j : a = ∫ (y : ↑(Set.Ioi 0)), ∫ (x : ↑S2), F (x, y) ∂volume.toSphere ∂Measure.volumeIoiPow 2
  replace i := i.integral_prod_right
  --> i : Integrable (fun y => ∫ (x : ↑S2), F (x, y) ∂volume.toSphere) (Measure.volumeIoiPow 2)
  simp only [Measure.volumeIoiPow, ENNReal.ofReal] at i j
  --> j : a = ∫ (y : ↑(Set.Ioi 0)), … ∂(Measure.comap Subtype.val volume).withDensity fun r => ↑(↑r ^ 2).toNNReal
  --> i : Integrable … ((Measure.comap Subtype.val volume).withDensity fun r => ↑(↑r ^ 2).toNNReal)
  rw [integral_withDensity_eq_integral_smul (by fun_prop)] at j
  --> j : a = ∫ (x : ↑(Set.Ioi 0)), (↑x ^ 2).toNNReal • ∫ (x_1 : ↑S2), F (x_1, x) ∂volume.toSphere ∂Measure.comap Subtype.val volume
  rw [integrable_withDensity_iff_integrable_smul (by fun_prop)] at i
  --> i : Integrable (fun x => (↑x ^ 2).toNNReal • ∫ (x_1 : ↑S2), F (x_1, x) ∂volume.toSphere) (Measure.comap Subtype.val volume)
  simp only [NNReal.smul_def, Real.coe_toNNReal _ (sq_nonneg _)] at i j
  --> i : Integrable (fun x => ↑x ^ 2 • ∫ (x_1 : ↑S2), F (x_1, x) ∂volume.toSphere) (Measure.comap Subtype.val volume)
  --> j : a = ∫ (x : ↑(Set.Ioi 0)), ↑x ^ 2 • … ∂Measure.comap Subtype.val volume
  exact ⟨(integrableOn_iff_comap_subtypeVal measurableSet_Ioi).2 i, (integral_subtype_comap measurableSet_Ioi _).symm.trans j.symm⟩
lemma nsm {r : ℝ} {w : Space} (h : 0 < r) (k : ‖w‖ = 1) : ‖r • w‖ = r := by simp [norm_smul, k, h.le]
lemma SI_der {F G : ℝ → Space → ℝ} (a : ∀ r, Continuous (F r)) (b : Continuous fun p : ℝ × Space => G p.1 p.2) (d : ∀ r w, HasDerivAt (F · w) (G r w) r) (r) :
    HasDerivAt (fun r => SI (F r)) (SI (G r)) r := …  -- left out, as it's proved elsewhere
def rp (f g : Space → ℝ) (r : ℝ) := SI fun w => f (r • w) * g w
def rp' (f g : Space → ℝ) (r : ℝ) := SI fun w => (∑ i, w i * pd i f (r • w)) * g w
@[fun_prop] lemma c1c (h : C1 f) : Continuous f := h.continuous
@[fun_prop] lemma c1co (i) : C1 fun x : Space => x i := (EuclideanSpace.proj i : Space →L[ℝ] ℝ).contDiff
@[fun_prop] lemma rp_c (h : Continuous f) (k : Continuous g) : Continuous (rp f g) := SI_cont (by fun_prop)
@[fun_prop] lemma rp'_c (h : C1 f) (k : Continuous g) : Continuous (rp' f g) := SI_cont (by fun_prop)
lemma rp_d (h : C1 f) (k : Continuous g) (r) : HasDerivAt (rp f g) (rp' f g r) r :=
  SI_der (fun r => by fun_prop) (by fun_prop) (fun r w => (ray h w r).mul_const _) r
lemma rad_cc {h : ℝ → ℝ} (c : CC h) : CC fun x : Space => h (‖x‖ ^ 2) := c.bd.elim fun R r =>
  .of (c.1.comp (by fun_prop)) (R + 1) fun x hx => by have := r _ hx; simp at this; /-> this : ‖x‖ ^ 2 ≤ R  ⊢ ‖x‖ ≤ R + 1 -/ nlinarith
lemma sdiv (k : C1 g) (i) : SI (pd i g) = SI fun w => (2 * g w + ∑ j, w j * pd j g w) * w i := by
  let B (r : ℝ) := r ^ 2 * rp (pd i g) (fun _ => 1) r - 2 * r * rp g (· i) r - r ^ 2 * rp' g (· i) r
  have cB : Continuous B := by fun_prop
  have z (h : ℝ → ℝ) (d : C1 h) (c : CC h) : HI mR (fun r => h (r ^ 2) * B r) 0 := by
    have dd (r) := (d.differentiable one_ne_zero r).hasDerivAt
    --> dd : ∀ (r : ℝ), HasDerivAt h (deriv h r) r
    have c3 := (rad_cc c).mul k.continuous
    --> c3 : CC fun x => h (‖x‖ ^ 2) * g x
    have d2 : C1 fun x : Space => h (‖x‖ ^ 2) := d.comp c1_nsq
    have a := (pd_hi (i := i) (d2.mul k) c3.int (pd_cc (d2.mul k) c3).int).polar
    --> a : HI mR (fun r => r ^ 2 * SI fun w => pd i (fun x => h (‖x‖ ^ 2) * g x) (r • w)) 0
    let F (r : ℝ) := h (r ^ 2) * (r ^ 2 * rp g (· i) r)
    have cF : CC F := CC.mul (c.bd.elim fun R r => .of (by fun_prop) (R + 1) fun x hx => by have := r _ hx; rw [norm_pow] at this; nlinarith) (by fun_prop)
    have dF (r) : HasDerivAt F _ r := ((dd _).comp r (hasDerivAt_pow 2 r)).fun_mul ((hasDerivAt_pow 2 r).fun_mul (rp_d k (g := (· i)) (by fun_prop) r))
    --> dF : ∀ (r : ℝ), HasDerivAt F (deriv h (r ^ 2) * (↑2 * r ^ (2 - 1)) * (r ^ 2 * rp g (fun x => x.ofLp i) r) + (h ∘ fun x => x ^ 2) r * (↑2 * r ^ (2 - 1) * rp g (fun x => x.ofLp i) r + r ^ 2 * rp' g (fun x => x.ofLp i) r)) r
    have sF : C1 F := contDiff_one_iff_deriv.2 ⟨fun r => (dF r).differentiableAt, by rw [funext fun r => (dF r).deriv]; /-> ⊢ Continuous fun r => deriv h (r ^ 2) * (↑2 * r ^ (2 - 1)) * (r ^ 2 * rp g (fun x => x.ofLp i) r) + (h ∘ fun x => x ^ 2) r * (↑2 * r ^ (2 - 1) * rp g (fun x => x.ofLp i) r + r ^ 2 * rp' g (fun x => x.ofLp i) r) -/ fun_prop⟩
    have b : HI mR (deriv F) 0 := ⟨CC.int ⟨by fun_prop, cF.2.deriv⟩, by rw [cF.2.integral_Ioi_deriv_eq sF]; /-> ⊢ -F 0 = 0 -/ simp [F]⟩
    refine sub_zero (0:ℝ) ▸ (a.sub b).cr fun r hr => ?_
    --> r : ℝ;  hr : 0 < r
    --> ⊢ h (r ^ 2) * B r = (r ^ 2 * SI fun w => pd i (fun x => h (‖x‖ ^ 2) * g x) (r • w)) - deriv F r
    have : SI (fun w => pd i (fun x => h (‖x‖ ^ 2) * g x) (r • w)) = h (r ^ 2) * rp (pd i g) (fun _ => 1) r + 2 * r * deriv h (r ^ 2) * rp g (· i) r := by
      unfold rp; sjoin; refine SI_cg fun w hw => ?_
      --> w : Space;  hw : ‖w‖ = 1
      --> ⊢ … = h (r ^ 2) * (pd i g (r • w) * 1) + 2 * r * deriv h (r ^ 2) * (g (r • w) * w.ofLp i)
      rw [pd_mul d2 k, pd_comp c1_nsq (dd _), pd_nsq, nsm hr hw]; simp; /-> ⊢ g (r • w) * (deriv h (r ^ 2) * (2 * (r * w.ofLp i))) = 2 * r * deriv h (r ^ 2) * (g (r • w) * w.ofLp i) -/ ring
    --> this : (SI fun w => pd i (fun x => h (‖x‖ ^ 2) * g x) (r • w)) = h (r ^ 2) * rp (pd i g) (fun x => 1) r + 2 * r * deriv h (r ^ 2) * rp g (fun x => x.ofLp i) r
    rw [this, (dF r).deriv]; simp [B]; /-> ⊢ h (r ^ 2) * (r ^ 2 * rp (pd i g) (fun x => 1) r - 2 * r * rp g (fun x => x.ofLp i) r - r ^ 2 * rp' g (fun x => x.ofLp i) r) = r ^ 2 * (h (r ^ 2) * rp (pd i g) (fun x => 1) r + 2 * r * deriv h (r ^ 2) * rp g (fun x => x.ofLp i) r) - (deriv h (r ^ 2) * (2 * r) * (r ^ 2 * rp g (fun x => x.ofLp i) r) + h (r ^ 2) * (2 * r * rp g (fun x => x.ofLp i) r + r ^ 2 * rp' g (fun x => x.ofLp i) r)) -/ ring
  have : B 1 = 0 := by
    by_contra n
    --> n : ¬B 1 = 0  ⊢ False
    obtain ⟨h, s, c, d, p, o⟩ := exists_contDiff_tsupport_subset (n := 1) (x := 1) ((isOpen_lt (f := fun _ => 0) (g := fun t => B √t * B 1) continuous_const (by fun_prop)).mem_nhds (show 0 < B √1 * B 1 by rw [sqrt_one]; /-> ⊢ 0 < B 1 * B 1 -/ exact mul_self_pos.2 n))
    --> h : ℝ → ℝ;  s : tsupport h ⊆ {b | 0 < B √b * B 1};  c : HasCompactSupport h;  d : ContDiff ℝ (↑1) h
    --> p : Set.range h ⊆ Set.Icc 0 1;  o : h 1 = 1
    have a := ((z h d ⟨d.continuous, c⟩).mulc (B 1)).cr (g := fun r => h (r ^ 2) * (B √(r ^ 2) * B 1)) fun r hr => by rw [sqrt_sq hr.le]; /-> r : ℝ;  hr : 0 < r  ⊢ h (r ^ 2) * (B r * B 1) = h (r ^ 2) * B r * B 1 -/ ring
    --> a : HI mR (fun r => h (r ^ 2) * (B √(r ^ 2) * B 1)) (0 * B 1)
    have := d.continuous
    --> this : Continuous h
    have := Measure.eqOn_open_of_ae_eq ((integral_eq_zero_iff_of_nonneg (fun r => by
      --> r : ℝ  ⊢ 0 r ≤ h (r ^ 2) * (B √(r ^ 2) * B 1)
      by_cases e : h (r ^ 2) = 0; /-> e : h (r ^ 2) = 0 -/ · simp [e]
      --> e : ¬h (r ^ 2) = 0
      exact mul_nonneg (p ⟨_, rfl⟩).1 (le_of_lt (s (subset_tsupport _ e)))) a.1).1 (a.2.trans (zero_mul _))) isOpen_Ioi (by fun_prop) continuousOn_const (one_pos (α := ℝ))
    --> this : (fun r => h (r ^ 2) * (B √(r ^ 2) * B 1)) 1 = 0 1
    simp [o, n] at this
    --> this : B √(1 ^ 2) = 0
    rw [one_pow, sqrt_one] at this; /-> this : B 1 = 0 -/ exact n this
  simp [B, rp, rp'] at this
  --> this : (((SI fun w => pd i g w) - 2 * SI fun w => g w * w.ofLp i) - SI fun w => (∑ x, w.ofLp x * pd x g w) * w.ofLp i) = 0
  rw [sub_sub, sub_eq_zero] at this
  --> this : (SI fun w => pd i g w) = (2 * SI fun w => g w * w.ofLp i) + SI fun w => (∑ x, w.ofLp x * pd x g w) * w.ofLp i
  refine this.trans ?_; sjoin; /-> ⊢ (SI fun x => 2 * (g x * x.ofLp i) + (∑ x_1, x.ofLp x_1 * pd x_1 g x) * x.ofLp i) = SI fun w => (2 * g w + ∑ x, w.ofLp x * pd x g w) * w.ofLp i -/ exact SI_cg fun w _ => by ring
def tg (f : Space → ℝ) (i) (w : Space) := pd i f w - w i * ∑ j, w j * pd j f w
@[fun_prop] lemma tg_c (h : C1 f) (i) : Continuous (tg f i) := by unfold tg; /-> ⊢ Continuous fun w => pd i f w - w.ofLp i * ∑ j, w.ofLp j * pd j f w -/ fun_prop
lemma tg_dot (f g) {w : Space} (h : ‖w‖ = 1) : ∑ i, tg f i w * tg g i w = ∑ i, pd i f w * pd i g w - (∑ j, w j * pd j f w) * ∑ j, w j * pd j g w := by
  have := nsq w; rw [h] at this
  --> this : 1 ^ 2 = ∑ d, w.ofLp d ^ 2
  linear_combination (norm := (simp only [tg, Fin.sum_univ_three]; ring1)) -((∑ j, w j * pd j f w) * ∑ j, w j * pd j g w) * this
def SB (f g : Space → ℝ) := SI fun w => ∑ i, tg f i w * tg g i w
def SP (f g : Space → ℝ) := SI fun w => f w * g w
lemma SB_comm : SB f g = SB g f := by simp [SB, mul_comm]
lemma SP_comm : SP f g = SP g f := by simp [SP, mul_comm]
open MvPolynomial
abbrev P3 := MvPolynomial (Fin 3) ℝ
def ev (P : P3) (x : Space) : ℝ := eval (fun i => x i) P
@[fun_prop] lemma ev_c1 (P) : C1 (ev P) := by
  unfold ev; induction P using MvPolynomial.induction_on <;> simp <;> fun_prop
@[fun_prop] lemma ev_c (P) : Continuous (ev P) := (ev_c1 P).continuous
lemma ev_add (P Q) : ev (P + Q) = fun x => ev P x + ev Q x := by ext; /-> x✝ : Space  ⊢ ev (P + Q) x✝ = ev P x✝ + ev Q x✝ -/ simp [ev]
lemma ev_mulX (P i) : ev (P * X i) = fun x => ev P x * x i := by ext; /-> x✝ : Space  ⊢ ev (P * X i) x✝ = ev P x✝ * x✝.ofLp i -/ simp [ev]
lemma pd_P (P i) : pd i (ev P) = ev (pderiv i P) := by
  ext x; induction P using MvPolynomial.induction_on with
  --> x : Space;  a : ℝ  ⊢ pd i (ev (C a)) x = ev ((pderiv i) (C a)) x
  | C a => unfold ev; /-> ⊢ pd i (fun x => (eval fun i => x.ofLp i) (C a)) x = (eval fun i => x.ofLp i) ((pderiv i) (C a)) -/ simp
  --> x : Space;  P Q : MvPolynomial (Fin 3) ℝ;  a : pd i (ev P) x = ev ((pderiv i) P) x
  --> b : pd i (ev Q) x = ev ((pderiv i) Q) x  ⊢ pd i (ev (P + Q)) x = ev ((pderiv i) (P + Q)) x
  | add P Q a b => simp [ev_add, pd_add, ev_c1, a, b]
  --> x : Space;  P : MvPolynomial (Fin 3) ℝ;  j : Fin 3;  a : pd i (ev P) x = ev ((pderiv i) P) x
  --> ⊢ pd i (ev (P * X j)) x = ev ((pderiv i) (P * X j)) x
  | mul_X P j a => rw [ev_mulX, pd_mul (ev_c1 _) (c1co _), a, pd_co]; /-> ⊢ (ev P x * if j = i then 1 else 0) + x.ofLp j * ev ((pderiv i) P) x = ev ((pderiv i) (P * X j)) x -/ split_ifs with h <;> simp [ev, h]
def lapP (P : P3) : P3 := ∑ i, pderiv i (pderiv i P)
lemma euler {P : P3} {d} (h : P.IsHomogeneous d) (w : Space) : ∑ i, w i * ev (pderiv i P) w = d * ev P w := by
  simpa [ev] using congrArg (ev · w) h.sum_X_mul_pderiv
lemma hom_zero {P : P3} (h : P.IsHomogeneous 0) : ∃ c, P = C c := ⟨_, totalDegree_eq_zero_iff_eq_C.1 (Nat.le_zero.1 h.totalDegree_le)⟩
lemma SB_hom {P : P3} {d} (h : P.IsHomogeneous d) (k : C1 f) : SB f (ev P) = d * (d+1) * SP f (ev P) - SP f (ev (lapP P)) := by
  have := sum_congr (s₁ := univ) rfl fun i _ => sdiv (k.mul (ev_c1 (pderiv i P))) i
  --> this : ∑ i, SI (pd i fun x => f x * ev ((pderiv i) P) x) = ∑ i, SI fun w => (2 * (f w * ev ((pderiv i) P) w) + ∑ j, w.ofLp j * pd j (fun x => f x * ev ((pderiv i) P) x) w) * w.ofLp i
  have e (i) : SI (pd i fun x => f x * ev (pderiv i P) x) = _ := SI_cg fun _ _ => pd_mul k (ev_c1 _)
  --> e : ∀ (i : Fin 3), SI (pd i fun x => f x * ev ((pderiv i) P) x) = SI fun x => f x * pd i (ev ((pderiv i) P)) x + ev ((pderiv i) P) x * pd i f x
  simp only [e, pd_mul k (ev_c1 _), pd_P] at this
  --> this : (∑ x, SI fun x_1 => f x_1 * ev ((pderiv x) ((pderiv x) P)) x_1 + ev ((pderiv x) P) x_1 * pd x f x_1) = ∑ x, SI fun w => (2 * (f w * ev ((pderiv x) P) w) + ∑ x_1, w.ofLp x_1 * (f w * ev ((pderiv x_1) ((pderiv x) P)) w + ev ((pderiv x) P) w * pd x_1 f w)) * w.ofLp x
  rw [← sub_eq_zero] at this ⊢; rw [← this]; unfold SB SP; sjoin
  --> this : ((∑ x, SI fun x_1 => f x_1 * ev ((pderiv x) ((pderiv x) P)) x_1 + ev ((pderiv x) P) x_1 * pd x f x_1) - ∑ x, SI fun w => (2 * (f w * ev ((pderiv x) P) w) + ∑ x_1, w.ofLp x_1 * (f w * ev ((pderiv x_1) ((pderiv x) P)) w + ev ((pderiv x) P) w * pd x_1 f w)) * w.ofLp x) = 0
  --> ⊢ (SI fun x => ∑ i, tg f i x * tg (ev P) i x - (↑d * (↑d + 1) * (f x * ev P x) - f x * ev (lapP P) x)) = SI fun x => ∑ i, (f x * ev ((pderiv i) ((pderiv i) P)) x + ev ((pderiv i) P) x * pd i f x) - ∑ i, (2 * (f x * ev ((pderiv i) P) x) + ∑ x_1, x.ofLp x_1 * (f x * ev ((pderiv x_1) ((pderiv i) P)) x + ev ((pderiv i) P) x * pd x_1 f x)) * x.ofLp i
  refine SI_cg fun w hw => ?_
  --> w : Space;  hw : ‖w‖ = 1
  --> ⊢ ∑ i, tg f i w * tg (ev P) i w - (↑d * (↑d + 1) * (f w * ev P w) - f w * ev (lapP P) w) = ∑ i, (f w * ev ((pderiv i) ((pderiv i) P)) w + ev ((pderiv i) P) w * pd i f w) - ∑ i, (2 * (f w * ev ((pderiv i) P) w) + ∑ x, w.ofLp x * (f w * ev ((pderiv x) ((pderiv i) P)) w + ev ((pderiv i) P) w * pd x f w)) * w.ofLp i
  have e2 (j) : ∑ i, w i * ev (pderiv i (pderiv j P)) w = (d - 1) * ev (pderiv j P) w := by
    cases d
    --> h : IsHomogeneous P 0
    --> ⊢ ∑ i, w.ofLp i * ev ((pderiv i) ((pderiv j) P)) w = (↑0 - 1) * ev ((pderiv j) P) w
    · obtain ⟨c, rfl⟩ := hom_zero h; simp [ev]
    --> h : IsHomogeneous P (n✝ + 1)
    --> ⊢ ∑ i, w.ofLp i * ev ((pderiv i) ((pderiv j) P)) w = (↑(n✝ + 1) - 1) * ev ((pderiv j) P) w
    · simp [euler h.pderiv]
  have e3 : ev (lapP P) w = ∑ i, ev (pderiv i (pderiv i P)) w := map_sum ..
  rw [tg_dot _ _ hw, e3]
  --> ⊢ ∑ i, pd i f w * pd i (ev P) w - (∑ j, w.ofLp j * pd j f w) * ∑ j, w.ofLp j * pd j (ev P) w - (↑d * (↑d + 1) * (f w * ev P w) - f w * ∑ i, ev ((pderiv i) ((pderiv i) P)) w) = …
  linear_combination (norm := (simp only [pd_P, Fin.sum_univ_three]; ring1)) f w * (w 0 * e2 0 + w 1 * e2 1 + w 2 * e2 2 + (d+1) * euler h w)
def SPL (k : C1 f) : P3 →ₗ[ℝ] ℝ where
  toFun P := SP f (ev P)
  map_add' P Q := by unfold SP; sjoin; /-> ⊢ (SI fun w => f w * ev (P + Q) w) = SI fun x => f x * ev P x + f x * ev Q x -/ simp [ev, mul_add]
  map_smul' c P := by simp [SP, ev, mul_left_comm _ c, SI_cmul]
def SBL (k : C1 f) : P3 →ₗ[ℝ] ℝ where
  toFun P := SB f (ev P)
  map_add' P Q := by unfold SB; sjoin; /-> ⊢ (SI fun w => ∑ i, tg f i w * tg (ev (P + Q)) i w) = SI fun x => ∑ i, tg f i x * tg (ev P) i x + ∑ i, tg f i x * tg (ev Q) i x -/ exact SI_cg fun _ _ => by simp [tg, pd_P, ev, Fin.sum_univ_three]; /-> x✝¹ : Space;  x✝ : ‖x✝¹‖ = 1  ⊢ (long) -/ ring
  map_smul' c P := by simp only [SB, smul_eq_mul]; sjoin; /-> ⊢ (SI fun w => ∑ i, tg f i w * tg (ev (c • P)) i w) = SI fun x => (RingHom.id ℝ) c * ∑ i, tg f i x * tg (ev P) i x -/ exact SI_cg fun _ _ => by simp [tg, pd_P, ev, Fin.sum_univ_three]; ring
def Eig (d : ℕ) : Submodule ℝ P3 := restrictTotalDegree _ _ d ⊓ ⨅ f, ⨅ k : C1 f, LinearMap.eqLocus (SBL k) ((d * (d+1) : ℝ) • SPL k)
lemma mem_eig {P d} : P ∈ Eig d ↔ P.totalDegree ≤ d ∧ ∀ f (k : C1 f), SBL k P = d * (d+1) * SPL k P := by simp [Eig, mem_restrictTotalDegree]
def Dec (P : P3) (n : ℕ) := ∃ E : ℕ → P3, (∀ k, E k ∈ Eig k) ∧ ∀ N ≥ n, ∀ w : Space, ‖w‖ = 1 → ev P w = ev (∑ k ∈ range N, E k) w
lemma dec_hom (d) {P : P3} (h : P.IsHomogeneous d) : Dec P (d+1) := by
  induction' d using Nat.strong_induction_on with d ih generalizing P
  --> ih : ∀ m < d, ∀ {P : P3}, IsHomogeneous P m → Dec P (m + 1)
  obtain ⟨E, a, b⟩ : Dec (lapP P) d := by
    match d with
    | 0 | 1 => exact ⟨0, by simp, by intros; rw [lapP, sum_eq_zero fun i _ => (hom_zero (h.pderiv (i := i))).elim fun c e => by simp [e]]; simp⟩
    | d+2 =>
      --> ih : ∀ m < d + 2, ∀ {P : P3}, IsHomogeneous P m → Dec P (m + 1);  h : IsHomogeneous P (d + 2)
      --> ⊢ Dec (lapP P) (d + 2)
      obtain ⟨E, a, b⟩ := ih d (by omega) (P := lapP P) (.sum _ _ _ fun i _ => h.pderiv.pderiv)
      --> E : ℕ → P3;  a : ∀ (k : ℕ), E k ∈ Eig k
      --> b : ∀ N ≥ d + 1, ∀ (w : Space), ‖w‖ = 1 → ev (lapP P) w = ev (∑ k ∈ range N, E k) w
      exact ⟨E, a, fun N _ => b N (by omega)⟩
  let F (k : ℕ) := (d * (d+1) - k * (k+1) : ℝ)⁻¹ • E k
  have m : P - ∑ k ∈ range d, F k ∈ Eig d := by
    refine mem_eig.2 ⟨(totalDegree_sub _ _).trans (max_le h.totalDegree_le (totalDegree_finsetSum_le fun k hk =>
      (mem_eig.1 (Submodule.smul_mem _ _ (a k))).1.trans (mem_range_le hk))), fun f k => ?_⟩
    --> f : Space → ℝ;  k : C1 f
    --> ⊢ (SBL k) (P - ∑ k ∈ range d, F k) = ↑d * (↑d + 1) * (SPL k) (P - ∑ k ∈ range d, F k)
    have e : SBL k P = _ * SPL k P - SPL k (lapP P) := SB_hom h k
    --> e : (SBL k) P = ↑d * (↑d + 1) * (SPL k) P - (SPL k) (lapP P)
    have e2 : SPL k (lapP P) = SPL k (∑ k ∈ range d, E k) := by simp only [SPL, LinearMap.coe_mk, AddHom.coe_mk, SP]; /-> ⊢ (SI fun w => f w * ev (lapP P) w) = SI fun w => f w * ev (∑ k ∈ range d, E k) w -/ exact SI_cg fun w hw => by rw [b d le_rfl w hw]
    simp only [map_sub, e, e2, map_sum, mul_sub, mul_sum, sub_sub, ← sum_add_distrib]; congr 1; sc j
    --> j : ℕ;  hj : j ∈ range d  ⊢ (SPL k) (E j) + (SBL k) (F j) = ↑d * (↑d + 1) * (SPL k) (F j)
    have : (j:ℝ) < d := by simpa using hj
    have : (d * (d+1) - j * (j+1) : ℝ) ≠ 0 := (sub_pos.2 (by gcongr)).ne'
    simp only [F, map_smul, smul_eq_mul, (mem_eig.1 (a j)).2]; field_simp; /-> ⊢ (SPL k) (E j) * (↑d * (↑d + 1) - ↑j * (↑j + 1) + ↑j * (↑j + 1)) = (SPL k) (E j) * ↑d * (↑d + 1) -/ ring
  refine ⟨fun k => if k < d then F k else if k = d then P - ∑ k ∈ range d, F k else 0, fun k => ?_, fun N hN w _ => ?_⟩
  --> k : ℕ  ⊢ (fun k => if k < d then F k else if k = d then P - ∑ k ∈ range d, F k else 0) k ∈ Eig k
  · beta_reduce; split_ifs with _ e
    --> _ : k < d  ⊢ F k ∈ Eig k
    exacts [Submodule.smul_mem _ _ (a k), e ▸ m, zero_mem _]
  --> N : ℕ;  hN : N ≥ d + 1;  w : Space;  x✝ : ‖w‖ = 1
  --> ⊢ ev P w = ev (∑ k ∈ range N, (fun k => if k < d then F k else if k = d then P - ∑ k ∈ range d, F k else 0) k) w
  · rw [← sum_subset (range_mono hN) (by intro x _ hx; simp at hx; simp [hx.ne', hx.not_gt]), sum_range_succ]
    --> ⊢ ev P w = ev ((∑ x ∈ range d, if x < d then F x else if x = d then P - ∑ k ∈ range d, F k else 0) + if d < d then F d else if d = d then P - ∑ k ∈ range d, F k else 0) w
    simp +contextual [sum_ite_of_true]
lemma dec_all (P : P3) : ∃ n, Dec P n := by
  induction P using MvPolynomial.induction_on' with
  --> u : Fin 3 →₀ ℕ;  a : ℝ  ⊢ ∃ n, Dec ((monomial u) a) n
  | monomial u a => exact ⟨_, dec_hom _ (isHomogeneous_monomial _ rfl)⟩
  | add P Q a b =>
    --> P Q : MvPolynomial (Fin 3) ℝ;  a : ∃ n, Dec P n;  b : ∃ n, Dec Q n  ⊢ ∃ n, Dec (P + Q) n
    obtain ⟨n, E, a, c⟩ := a; obtain ⟨m, F, b, d⟩ := b
    --> n : ℕ;  E : ℕ → P3;  a : ∀ (k : ℕ), E k ∈ Eig k
    --> c : ∀ N ≥ n, ∀ (w : Space), ‖w‖ = 1 → ev P w = ev (∑ k ∈ range N, E k) w;  m : ℕ;  F : ℕ → P3
    --> b : ∀ (k : ℕ), F k ∈ Eig k;  d : ∀ N ≥ m, ∀ (w : Space), ‖w‖ = 1 → ev Q w = ev (∑ k ∈ range N, F k) w
    exact ⟨n + m, E + F, fun k => add_mem (a k) (b k), fun N h w hw => by simp [sum_add_distrib, ev_add, c N (by omega) w hw, d N (by omega) w hw]⟩
lemma poly_dense (k : Continuous f) {ε : ℝ} (e : 0 < ε) : ∃ P, ∀ w : Space, ‖w‖ = 1 → |ev P w - f w| < ε := …  -- left out, as it's proved elsewhere
theorem poincare (k : C1 f) (n : ℕ) (o : ∀ P : P3, P.totalDegree < n → SP f (ev P) = 0) : n * (n+1) * SP f f ≤ SB f f := by
  set l : ℝ := n * (n+1)
  --> ⊢ l * SP f f ≤ SB f f
  have l0 : 0 ≤ l := by positivity
  have key (P) : l * (2 * SP f (ev P) - SP (ev P) (ev P)) ≤ SB f f := by
    obtain ⟨N, E, a, b⟩ := dec_all P
    --> N : ℕ;  E : ℕ → P3;  a : ∀ (k : ℕ), E k ∈ Eig k
    --> b : ∀ N_1 ≥ N, ∀ (w : Space), ‖w‖ = 1 → ev P w = ev (∑ k ∈ range N_1, E k) w
    simp only [mem_eig] at a
    --> a : ∀ (k : ℕ), totalDegree (E k) ≤ k ∧ ∀ (f : Space → ℝ) (k_1 : C1 f), (SBL k_1) (E k) = ↑k * (↑k + 1) * (SPL k_1) (E k)
    have s1 (P Q) : SPL (ev_c1 P) Q = SPL (ev_c1 Q) P := SP_comm
    have s2 (P Q) : SBL (ev_c1 P) Q = SBL (ev_c1 Q) P := SB_comm
    have or (i j) (h : j ≠ i) : SPL (ev_c1 (E i)) (E j) = 0 := by
      have := s2 (E i) (E j); rw [(a i).2, (a j).2, s1 (E j)] at this
      --> this : ↑j * (↑j + 1) * (SPL ⋯) (E j) = ↑i * (↑i + 1) * (SPL ⋯) (E j)
      refine (mul_eq_mul_right_iff.1 this).resolve_left fun e => ?_
      --> e : ↑j * (↑j + 1) = ↑i * (↑i + 1)  ⊢ False
      norm_cast at e; /-> e : j * (j + 1) = i * (i + 1) -/ rcases h.lt_or_gt with h | h <;> nlinarith
    have dg (c : ℕ → ℝ) (i) (hi : i ∈ range N) : SPL (ev_c1 (∑ j ∈ range N, c j • E j)) (E i) = c i * SPL (ev_c1 (E i)) (E i) := by
      rw [s1, map_sum, sum_eq_single_of_mem i hi fun j _ h => by simp [or i j h]]; /-> ⊢ (SPL ⋯) (c i • E i) = c i * (SPL ⋯) (E i) -/ simp
    have p (Q) : 2 * SBL k Q - SBL (ev_c1 Q) Q ≤ SB f f := by
      change 2 * SB _ _ - SB _ _ ≤ _
      --> ⊢ 2 * SB f (ev Q) - SB (ev Q) (ev Q) ≤ SB f f
      rw [← sub_nonneg]; unfold SB; sjoin; refine SI_nn fun w _ => ?_
      --> w : Space;  x✝ : ‖w‖ = 1
      --> ⊢ 0 ≤ ∑ i, tg f i w * tg f i w - (2 * ∑ i, tg f i w * tg (ev Q) i w - ∑ i, tg (ev Q) i w * tg (ev Q) i w)
      simp only [mul_sum, ← sum_sub_distrib]; /-> ⊢ 0 ≤ ∑ x, (tg f x w * tg f x w - (2 * (tg f x w * tg (ev Q) x w) - tg (ev Q) x w * tg (ev Q) x w)) -/ exact sum_nonneg fun i _ => by nlinarith [sq_nonneg (tg f i w - tg (ev Q) i w)]
    refine le_trans ?_ (p (∑ j ∈ range N, (if j < n then 0 else l / (j * (j+1))) • E j))
    --> ⊢ … ≤ 2 * (SBL k) (∑ j ∈ range N, (if j < n then 0 else l / (↑j * (↑j + 1))) • E j) - (SBL ⋯) (∑ j ∈ range N, (if j < n then 0 else l / (↑j * (↑j + 1))) • E j)
    have e1 : SP f (ev P) = SPL k (∑ j ∈ range N, (1:ℝ) • E j) := by simp only [SPL, LinearMap.coe_mk, AddHom.coe_mk, SP]; /-> ⊢ (SI fun w => f w * ev P w) = SI fun w => f w * ev (∑ j ∈ range N, 1 • E j) w -/ exact SI_cg fun w hw => by simp [b N le_rfl w hw]
    have e2 : SP (ev P) (ev P) = SPL (ev_c1 (∑ j ∈ range N, (1:ℝ) • E j)) (∑ j ∈ range N, E j) := by simp only [SPL, LinearMap.coe_mk, AddHom.coe_mk, SP]; /-> ⊢ (SI fun w => ev P w * ev P w) = SI fun w => ev (∑ j ∈ range N, 1 • E j) w * ev (∑ j ∈ range N, E j) w -/ exact SI_cg fun w hw => by simp [b N le_rfl w hw]
    simp only [e1, e2, map_sum, mul_sum, ← sum_sub_distrib]; refine sum_le_sum fun i hi => ?_
    --> i : ℕ;  hi : i ∈ range N
    --> ⊢ l * (2 * (SPL k) (1 • E i) - (SPL ⋯) (E i)) ≤ 2 * (SBL k) ((if i < n then 0 else l / (↑i * (↑i + 1))) • E i) - (SBL ⋯) ((if i < n then 0 else l / (↑i * (↑i + 1))) • E i)
    simp only [map_smul, smul_eq_mul, (a i).2, dg _ i hi]
    --> ⊢ l * (2 * (1 * (SPL k) (E i)) - 1 * (SPL ⋯) (E i)) ≤ 2 * (… * (↑i * (↑i + 1) * (SPL k) (E i))) - … * (↑i * (↑i + 1) * ((if i < n then 0 else l / (↑i * (↑i + 1))) * (SPL ⋯) (E i)))
    have z : 0 ≤ SPL (ev_c1 (E i)) (E i) := SI_nn fun _ _ => mul_self_nonneg _
    split_ifs with h
    --> h : i < n
    --> ⊢ … ≤ 2 * (0 * (↑i * (↑i + 1) * (SPL k) (E i))) - 0 * (↑i * (↑i + 1) * (0 * (SPL ⋯) (E i)))
    · rw [show SPL k (E i) = 0 from o _ ((a i).1.trans_lt h)]; /-> ⊢ l * (2 * (1 * 0) - 1 * (SPL ⋯) (E i)) ≤ 2 * (0 * (↑i * (↑i + 1) * 0)) - … -/ nlinarith
    --> h : ¬i < n
    --> ⊢ … ≤ 2 * (l / (↑i * (↑i + 1)) * (↑i * (↑i + 1) * (SPL k) (E i))) - l / (↑i * (↑i + 1)) * (↑i * (↑i + 1) * (l / (↑i * (↑i + 1)) * (SPL ⋯) (E i)))
    have li : l ≤ i * (i+1) := by simp only [l]; /-> ⊢ ↑n * (↑n + 1) ≤ ↑i * (↑i + 1) -/ gcongr <;> omega
    have t1 := div_le_one_of_le₀ li (l0.trans li)
    --> t1 : l / (↑i * (↑i + 1)) ≤ 1
    have t2 : l / (i * (i+1)) * (i * (i+1)) = l := div_mul_cancel_of_imp fun e => by linarith
    simp only [← mul_assoc (l / _) (_ * _), t2]; /-> ⊢ … ≤ 2 * (l * (SPL k) (E i)) - l * … -/ nlinarith [mul_nonneg l0 z]
  refine ge_of_tendsto (x := nhdsWithin (0:ℝ) (Set.Ioi 0)) (f := fun ε => SB f f + l * ε ^ 2 * SI fun _ => 1)
    (tendsto_nhdsWithin_of_tendsto_nhds (Continuous.tendsto' (by fun_prop) _ _ (by simp))) (eventually_nhdsWithin_of_forall fun ε e => ?_)
  --> ε : ℝ;  e : ε ∈ Set.Ioi 0  ⊢ l * SP f f ≤ SB f f + l * ε ^ 2 * SI fun x => 1
  obtain ⟨P, h⟩ := poly_dense k.continuous e
  --> P : P3;  h : ∀ (w : Space), ‖w‖ = 1 → |ev P w - f w| < ε
  have : 0 ≤ ε ^ 2 * SI (fun _ => 1) + 2 * SP f (ev P) - SP (ev P) (ev P) - SP f f := by
    unfold SP; sjoin; refine SI_nn fun w hw => ?_
    --> w : Space;  hw : ‖w‖ = 1  ⊢ 0 ≤ ε ^ 2 * 1 + 2 * (f w * ev P w) - ev P w * ev P w - f w * f w
    have := abs_lt.1 (h w hw); /-> this : -ε < ev P w - f w ∧ ev P w - f w < ε -/ nlinarith
  --> this : 0 ≤ (ε ^ 2 * SI fun x => 1) + 2 * SP f (ev P) - SP (ev P) (ev P) - SP f f
  nlinarith [key P]
end
end
end

/-! ## Gau -/
section
open MeasureTheory Finset Real Numerics
noncomputable section
lemma gau_pos (a r) : 0 < gau a r := exp_pos _
@[fun_prop] lemma gau_c (a) : Continuous (gau a) := by unfold gau; fun_prop
@[fun_prop] lemma GS_c (g) : Continuous (GS g) := by unfold GS; /-> ⊢ Continuous fun r => ∑ s ∈ range (gn g), gc g s * gau (ga g s) r -/ fun_prop
lemma gau_add (a b r) : gau (a + b) r = gau a r * gau b r := by simp only [gau, ← exp_add]; ring_nf
@[simp] lemma gau_zero (r) : gau 0 r = 1 := by simp [gau]
lemma gau_neg (a r) : gau (-a) r = (gau a r)⁻¹ := by simp [gau, exp_neg]
lemma gau_mono {a r s} (h : 0 ≤ a) (k : 0 ≤ r) (l : r ≤ s) : gau a s ≤ gau a r := by simp only [gau, neg_mul]; gcongr
lemma gau_le1 {a} (h : 0 ≤ a) (r) : gau a r ≤ 1 := by simp [gau]; positivity
lemma gau_bm {a} (h : 0 ≤ a) : BM (gau a) := ⟨(gau_c a).measurable, 1, fun r => by rw [abs_of_pos (gau_pos ..)]; /-> ⊢ gau a r ≤ 1 -/ exact gau_le1 h r⟩
lemma gau_d (a r) : HasDerivAt (gau a) (-2 * a * r * gau a r) r := ((hasDerivAt_pow 2 r).const_mul (-a)).exp.congr_deriv (by simp [gau]; ring)
lemma gau3 (a) (x : Space) : gau a ‖x‖ = ∏ d, gau a (x d) := by simp only [gau, nsq, mul_sum, exp_sum]
lemma gau_hi {a} (h : 0 < a) : HI volume (gau a) √(π / a) := ⟨integrable_exp_neg_mul_sq h, integral_gaussian a⟩
lemma gau3_hi {a} (h : 0 < a) : HI volume (fun x : Space => gau a ‖x‖) (√(π / a) ^ 3) := (HI.pi3 fun _ => gau_hi h).cg (gau3 a) (by simp only [Fin.prod_const])
@[fun_prop] lemma gau3_c1 (a) : C1 fun x : Space => gau a ‖x‖ := (contDiff_const.mul c1_nsq).exp
lemma pd_gau (a i x) : pd i (fun x => gau a ‖x‖) x = -2 * a * x i * gau a ‖x‖ :=
  (pd_comp c1_nsq ((hasDerivAt_id _).const_mul (-a)).exp).trans (by simp [pd_nsq, gau]; /-> ⊢ rexp (-(a * ‖x‖ ^ 2)) * a * (2 * x.ofLp i) = 2 * a * x.ofLp i * rexp (-(a * ‖x‖ ^ 2)) -/ ring)
lemma gau_int {a} (h : 0 < a) (n : ℕ) : Integrable fun r => r ^ n * gau a r := by
  simpa [gau] using integrable_rpow_mul_exp_neg_mul_sq h (s := n) (by linarith [n.cast_nonneg (α := ℝ)])
lemma erf_d (x) : HasDerivAt Numerics.erf (2 / √π * exp (-x ^ 2)) x := …  -- left out, as it's much like another proof
@[simp] lemma erf_0 : Numerics.erf 0 = 0 := by simp [Numerics.erf]
lemma rO_0 (a) : rO 0 a = fun R => √(π / a) / 2 * Numerics.erf (√a * R) := by ext; rw [rO, rRec]; /-> ⊢ (if 0 = 0 then √(π / a) / 2 * erf (√a * x✝) else if 0 = 1 then (1 - gau a x✝) / (2 * a) else ((↑0 - 1) * rRec (0 - 2) a x✝ (gau a x✝) - x✝ ^ (0 - 1) * gau a x✝) / (2 * a)) = √(π / a) / 2 * erf (√a * x✝) -/ simp
lemma rO_1 (a) : rO 1 a = fun R => (1 - gau a R) / (2 * a) := by ext; rw [rO, rRec]; /-> ⊢ (if 1 = 0 then √(π / a) / 2 * erf (√a * x✝) else if 1 = 1 then (1 - gau a x✝) / (2 * a) else ((↑1 - 1) * rRec (1 - 2) a x✝ (gau a x✝) - x✝ ^ (1 - 1) * gau a x✝) / (2 * a)) = (1 - gau a x✝) / (2 * a) -/ simp
lemma rO_2 (n a) : rO (n+2) a = fun R => ((n+1) * rO n a R - R ^ (n+1) * gau a R) / (2 * a) := by ext; rw [rO, rRec]; simp [rO]; /-> ⊢ ((↑n + 2 - 1) * rRec n a x✝ (gau a x✝) - x✝ ^ (n + 1) * gau a x✝) / (2 * a) = ((↑n + 1) * rRec n a x✝ (gau a x✝) - x✝ ^ (n + 1) * gau a x✝) / (2 * a) -/ ring
lemma rO_d {a} (h : 0 < a) (n r) : HasDerivAt (rO n a) (r ^ n * gau a r) r := by
  induction n using Nat.twoStepInduction with
  --> ⊢ HasDerivAt (rO 0 a) (r ^ 0 * gau a r) r
  | zero => rw [rO_0]; /-> ⊢ HasDerivAt (fun R => √(π / a) / 2 * erf (√a * R)) (r ^ 0 * gau a r) r -/ exact (((erf_d _).comp r ((hasDerivAt_id r).const_mul √a)).const_mul _).congr_deriv (by simp [gau, mul_pow, h.le]; /-> ⊢ √π / √a / 2 * (2 / √π * rexp (-(a * r ^ 2)) * √a) = rexp (-(a * r ^ 2)) -/ field_simp)
  --> ⊢ HasDerivAt (rO 1 a) (r ^ 1 * gau a r) r
  | one => rw [rO_1]; /-> ⊢ HasDerivAt (fun R => (1 - gau a R) / (2 * a)) (r ^ 1 * gau a r) r -/ exact (((gau_d a r).const_sub 1).div_const _).congr_deriv (by field_simp)
  --> ih : HasDerivAt (rO n a) (r ^ n * gau a r) r
  --> a✝ : HasDerivAt (rO (n + 1) a) (r ^ (n + 1) * gau a r) r
  --> ⊢ HasDerivAt (rO (n + 2) a) (r ^ (n + 2) * gau a r) r
  | more n ih _ => rw [rO_2]; /-> ⊢ HasDerivAt (fun R => ((↑n + 1) * rO n a R - R ^ (n + 1) * gau a R) / (2 * a)) (r ^ (n + 2) * gau a r) r -/ exact (((ih.const_mul _).fun_sub ((hasDerivAt_pow _ r).fun_mul (gau_d a r))).div_const _).congr_deriv (by simp; field_simp; /-> ⊢ gau a r * ((↑n + 1) * r ^ n - ((↑n + 1) * r ^ n + -(r ^ (n + 1) * 2 * a * r))) = gau a r * 2 * a * r ^ (n + 2) -/ ring)
lemma rO_z (n a) : rO n a 0 = 0 := by induction n using Nat.twoStepInduction <;> simp [rO_0, rO_1, rO_2, gau, *]
lemma ind_ioc {R} (h : 0 ≤ R) {f : ℝ → ℝ} {a} (k : HI (volume.restrict (Set.Ioc 0 R)) f a) : HI mR (fun r => ind R r * f r) a := by
  refine HI.cf (f := (Set.Iic R).indicator f) ?_ fun r => by simp [ind, Set.indicator]
  --> ⊢ HI mR ((Set.Iic R).indicator f) a
  rwa [HI, integrable_indicator_iff measurableSet_Iic, integral_indicator measurableSet_Iic, IntegrableOn, Measure.restrict_restrict measurableSet_Iic, Set.Iic_inter_Ioi]
abbrev mI (a b : ℝ) : Measure ℝ := volume.restrict (Set.Ioc a b)
lemma ftc {a b} (h : a ≤ b) {F f : ℝ → ℝ} (d : ∀ r, HasDerivAt F (f r) r) (c : Continuous f) : HI (mI a b) f (F b - F a) :=
  ⟨c.integrableOn_Ioc, by rw [← intervalIntegral.integral_of_le h, intervalIntegral.integral_eq_sub_of_hasDerivAt (fun r _ => d r) (c.intervalIntegrable _ _)]⟩
lemma rO_hi {a R} (h : 0 < a) (k : 0 ≤ R) (n) : HI mR (fun r => ind R r * (r ^ n * gau a r)) (rO n a R) := by
  simpa [rO_z] using ind_ioc k (ftc k (rO_d h n) (by fun_prop))
lemma pg_d (a) (n : ℕ) (r) : HasDerivAt (fun r => r ^ (n+1) * gau a r) ((n+1) * (r ^ n * gau a r) - 2 * a * (r ^ (n+2) * gau a r)) r :=
  ((hasDerivAt_pow _ r).fun_mul (gau_d a r)).congr_deriv (by simp; /-> ⊢ (↑n + 1) * r ^ n * gau a r + -(r ^ (n + 1) * (2 * a * r * gau a r)) = (↑n + 1) * (r ^ n * gau a r) - 2 * a * (r ^ (n + 2) * gau a r) -/ ring)
lemma rInf_hi {a} (h : 0 < a) (n) : HI mR (fun r => r ^ (2 * n) * gau a r) (rInf n a) := by
  refine ⟨(gau_int h _).restrict, ?_⟩
  --> ⊢ ∫ (x : ℝ), (fun r => r ^ (2 * n) * gau a r) x ∂mR = rInf n a
  induction' n with n ih <;> rw [rInf]
  --> ⊢ ∫ (x : ℝ), (fun r => r ^ (2 * 0) * gau a r) x ∂mR = if 0 = 0 then √(π / a) / 2 else ↑(2 * 0 - 1) * rInf (0 - 1) a / (2 * a)
  · simpa [gau] using integral_gaussian_Ioi a
  --> ih : ∫ (x : ℝ), (fun r => r ^ (2 * n) * gau a r) x ∂mR = rInf n a
  --> ⊢ ∫ (x : ℝ), (fun r => r ^ (2 * (n + 1)) * gau a r) x ∂mR = if n + 1 = 0 then √(π / a) / 2 else ↑(2 * (n + 1) - 1) * rInf (n + 1 - 1) a / (2 * a)
  have i (n) : HI mR _ _ := (gau_int h n).restrict.hi
  --> i : ∀ (n : ℕ), HI mR (fun r => r ^ n * gau a r) (∫ (x : ℝ) in Set.Ioi 0, x ^ n * gau a x)
  have j := ((i (2*n)).cmul ((2*n:ℕ)+1)).sub ((i (2*n+2)).cmul (2*a))
  --> j : HI mR (fun x => (↑(2 * n) + 1) * (x ^ (2 * n) * gau a x) - 2 * a * (x ^ (2 * n + 2) * gau a x)) (((↑(2 * n) + 1) * ∫ (x : ℝ) in Set.Ioi 0, x ^ (2 * n) * gau a x) - 2 * a * ∫ (x : ℝ) in Set.Ioi 0, x ^ (2 * n + 2) * gau a x)
  have := j.2.symm.trans (integral_Ioi_of_hasDerivAt_of_tendsto' (fun r _ => pg_d a _ r) j.1 (tendsto_zero_of_hasDerivAt_of_integrableOn_Ioi (fun r _ => pg_d a _ r) j.1 (i _).1))
  --> this : ((↑(2 * n) + 1) * ∫ (x : ℝ) in Set.Ioi 0, x ^ (2 * n) * gau a x) - 2 * a * ∫ (x : ℝ) in Set.Ioi 0, x ^ (2 * n + 2) * gau a x = 0 - 0 ^ (2 * n + 1) * gau a 0
  simp [ih, mul_add] at this ⊢; field_simp; /-> this : (2 * ↑n + 1) * rInf n a - 2 * a * ∫ (x : ℝ) in Set.Ioi 0, x ^ (2 * n + 2) * gau a x = 0  ⊢ (∫ (x : ℝ), x ^ (2 * n + 2) * gau a x ∂mR) * 2 * a = (2 * ↑n + 1) * rInf n a -/ linarith
lemma rInf_pos {a} (h : 0 < a) (n) : 0 < rInf n a := by
  induction' n with n ih <;> rw [rInf] <;> simp [mul_add] <;> positivity
lemma mom_hi {a} (h : 0 < a) (n) : HI volume (fun r => r ^ n * gau a r) (√π * mom n * (√a)⁻¹ ^ (n+1)) := by
  have i (n) := (gau_int h n).hi
  --> i : ∀ (n : ℕ), HI volume (fun r => r ^ n * gau a r) (∫ (x : ℝ), x ^ n * gau a x)
  refine ⟨(i n).1, ?_⟩
  --> ⊢ ∫ (x : ℝ), (fun r => r ^ n * gau a r) x = √π * mom n * (√a)⁻¹ ^ (n + 1)
  induction n using Nat.twoStepInduction with
  --> ⊢ ∫ (x : ℝ), (fun r => r ^ 0 * gau a r) x = √π * mom 0 * (√a)⁻¹ ^ (0 + 1)
  | zero => rw [mom]; /-> ⊢ … = (√π * if 0 = 0 then 1 else if 0 = 1 then 0 else (↑0 - 1) / 2 * mom (0 - 2)) * (√a)⁻¹ ^ (0 + 1) -/ simp [(gau_hi h).2, h.le, div_eq_mul_inv]
  | one =>
    --> ⊢ ∫ (x : ℝ), (fun r => r ^ 1 * gau a r) x = √π * mom 1 * (√a)⁻¹ ^ (1 + 1)
    have := integral_neg_eq_self (fun r => r * gau a r) volume
    --> this : ∫ (x : ℝ), -x * gau a (-x) = ∫ (x : ℝ), x * gau a x
    rw [mom]; simp [gau, integral_neg] at this ⊢; /-> this : -∫ (a_1 : ℝ), a_1 * rexp (-(a * a_1 ^ 2)) = ∫ (x : ℝ), x * rexp (-(a * x ^ 2))  ⊢ ∫ (x : ℝ), x * rexp (-(a * x ^ 2)) = 0 -/ linarith
  | more n ih _ =>
    --> ih : ∫ (x : ℝ), (fun r => r ^ n * gau a r) x = √π * mom n * (√a)⁻¹ ^ (n + 1)
    --> a✝ : ∫ (x : ℝ), (fun r => r ^ (n + 1) * gau a r) x = √π * mom (n + 1) * (√a)⁻¹ ^ (n + 1 + 1)
    --> ⊢ ∫ (x : ℝ), (fun r => r ^ (n + 2) * gau a r) x = √π * mom (n + 2) * (√a)⁻¹ ^ (n + 2 + 1)
    have j := ((i n).cmul (n+1)).sub ((i (n+2)).cmul (2*a))
    --> j : HI volume (fun x => (↑n + 1) * (x ^ n * gau a x) - 2 * a * (x ^ (n + 2) * gau a x)) (((↑n + 1) * ∫ (x : ℝ), x ^ n * gau a x) - 2 * a * ∫ (x : ℝ), x ^ (n + 2) * gau a x)
    have := j.2.symm.trans (integral_eq_zero_of_hasDerivAt_of_integrable (pg_d a _) j.1 (i _).1)
    --> this : ((↑n + 1) * ∫ (x : ℝ), x ^ n * gau a x) - 2 * a * ∫ (x : ℝ), x ^ (n + 2) * gau a x = 0
    rw [ih] at this
    --> this : (↑n + 1) * (√π * mom n * (√a)⁻¹ ^ (n + 1)) - 2 * a * ∫ (x : ℝ), x ^ (n + 2) * gau a x = 0
    rw [mom, show n+2+1 = n+1+2 from rfl, pow_add _ (n+1), inv_pow _ 2, sq_sqrt h.le]; simp [-inv_pow]
    --> ⊢ ∫ (x : ℝ), x ^ (n + 2) * gau a x = √π * ((↑n + 2 - 1) / 2 * mom n) * ((√a)⁻¹ ^ (n + 1) * a⁻¹)
    generalize (√a)⁻¹ = t at *; field_simp; /-> t : ℝ;  ih : ∫ (x : ℝ), (fun r => r ^ n * gau a r) x = √π * mom n * t ^ (n + 1);  a✝ : ∫ (x : ℝ), (fun r => r ^ (n + 1) * gau a r) x = √π * mom (n + 1) * t ^ (n + 1 + 1);  this : (↑n + 1) * (√π * mom n * t ^ (n + 1)) - 2 * a * ∫ (x : ℝ), x ^ (n + 2) * gau a x = 0  ⊢ (∫ (x : ℝ), x ^ (n + 2) * gau a x) * 2 * a = √π * (↑n + 2 - 1) * mom n * t ^ (n + 1) -/ linarith
lemma sum_rmul (n m : ℕ) (f : ℕ → ℝ) : ∑ k ∈ range (n * m), f k = ∑ c ∈ range n, ∑ i ∈ range m, f (c * m + i) := by
  induction n <;> simp [add_mul, sum_range_add, *]
lemma dm1 {m i} (h : i ∈ range m) (c) : (c * m + i) / m = c := by simp at h; rw [add_comm, Nat.add_mul_div_right _ _ (by omega), Nat.div_eq_of_lt h, zero_add]
lemma dm2 {m i} (h : i ∈ range m) (c) : (c * m + i) % m = i := Nat.mul_add_mod_of_lt (mem_range.1 h)
lemma cover (p : ℕ → ℝ) {n x} (a : p 0 ≤ x) (b : x < p n) : ∃ i < n, p i ≤ x ∧ x < p (i+1) := by
  induction' n with n ih; · linarith
  rcases lt_or_ge x (p n) with h | h
  exacts [(ih h).imp fun i k => ⟨by omega, k.2⟩, ⟨n, by omega, h, b⟩]
lemma grid {c x} (a : bp c 0 ≤ x) (b : x < bend c) : ∃ i < bn c, ∃ j < bsub c i + 1, pt c i j ≤ x ∧ x ≤ pt c i (j+1) := by
  obtain ⟨i, h, a, b⟩ := cover (bp c) a b
  --> i : ℕ;  h : i < bn c;  a : bp c i ≤ x;  b : x < bp c (i + 1)
  obtain ⟨j, k, a, b⟩ := cover (pt c i) (n := bsub c i + 1) (x := x) (by simpa [pt]) (by rw [pt, mul_div_cancel_right₀ _ (by positivity)]; /-> ⊢ x < bp c i + (bp c (i + 1) - bp c i) -/ linarith)
  --> j : ℕ;  k : j < bsub c i + 1;  a : pt c i j ≤ x;  b : x < pt c i (j + 1)
  exact ⟨i, h, j, k, a, b.le⟩
lemma glo_le (g) {a b r} (h : 0 ≤ a) (k : a ≤ r) (l : r ≤ b) : glo g a b ≤ GS g r := sum_le_sum fun s _ => by
  --> ⊢ gc g s * gau (ga g s) (if 0 ≤ gc g s * ga g s then b else a) ≤ gc g s * gau (ga g s) r
  have m {c a r s : ℝ} (h : 0 ≤ c * a) (k : 0 ≤ r) (l : r ≤ s) : c * gau a s ≤ c * gau a r := by
    rcases mul_nonneg_iff.1 h with h | h
    --> h : 0 ≤ c ∧ 0 ≤ a
    · exact mul_le_mul_of_nonneg_left (gau_mono h.2 k l) h.1
    --> h : c ≤ 0 ∧ a ≤ 0
    · exact mul_le_mul_of_nonpos_left (by unfold gau; gcongr; linarith) h.1
  split_ifs with e
  --> e : 0 ≤ gc g s * ga g s  ⊢ gc g s * gau (ga g s) b ≤ gc g s * gau (ga g s) r
  · exact m e (h.trans k) l
  --> e : ¬0 ≤ gc g s * ga g s  ⊢ gc g s * gau (ga g s) a ≤ gc g s * gau (ga g s) r
  · linarith [m (c := -gc g s) (a := ga g s) (by linarith) h k]
variable [FA]
lemma ga_pos {g s} (h : g < 9 ∧ g ≠ 5) (k : s ∈ range (gn g)) : 0 < ga g s := ((FA.G g h.1).2 s (mem_range.1 k)).2.1.resolve_left h.2
lemma gc_nn {g s} (h : g < 2 ∨ g = 8) (k : s ∈ range (gn g)) : 0 ≤ gc g s := ((FA.G g (by omega)).2 s (mem_range.1 k)).2.2.resolve_left (by omega)
lemma GS_nn {g} (h : g < 2 ∨ g = 8) (r) : 0 ≤ GS g r := sum_nonneg fun s k => mul_nonneg (gc_nn h k) (gau_pos ..).le
lemma GS_mono {g r s} (h : g < 2 ∨ g = 8) (a : 0 ≤ r) (b : r ≤ s) : GS g s ≤ GS g r :=
  sum_le_sum fun s k => mul_le_mul_of_nonneg_left (gau_mono (ga_pos (by omega) k).le a b) (gc_nn h k)
lemma GS_bm {g} (h : g < 9 ∧ g ≠ 5) : BM (GS g) := .sum _ fun s k => (BM.const _).mul (gau_bm (ga_pos h k).le)
lemma GS_int {g} (h : g < 9 ∧ g ≠ 5) : Integrable fun x : Space => GS g ‖x‖ := (HI.sum _ fun s k => (gau3_hi (ga_pos h k)).cmul _).1
lemma gau_dec {a b R r} (h : a ≤ b) (k : 0 ≤ R) (l : R ≤ r) : gau b r ≤ gau b R * (gau a r / gau a R) := by
  simp only [gau, ← exp_sub, ← exp_add, exp_le_exp]; /-> ⊢ -b * r ^ 2 ≤ -b * R ^ 2 + (-a * r ^ 2 - -a * R ^ 2) -/ nlinarith [pow_le_pow_left₀ k l 2]
lemma gtail_le {g R r} (h : g < 9) (k : 0 ≤ R) (l : R ≤ r) : gtail g R * (gau (ga g 0) r / gau (ga g 0) R) ≤ GS g r := by
  rw [gtail, sum_mul]; refine sum_le_sum fun s hs => ?_
  --> s : ℕ;  hs : s ∈ range (gn g)
  --> ⊢ (if s = 0 then gc g s else min 0 (gc g s)) * gau (ga g s) R * (gau (ga g 0) r / gau (ga g 0) R) ≤ gc g s * gau (ga g s) r
  split_ifs with e
  --> e : s = 0  ⊢ gc g s * gau (ga g s) R * (gau (ga g 0) r / gau (ga g 0) R) ≤ gc g s * gau (ga g s) r
  · rw [e, mul_assoc, mul_div_cancel₀ _ (gau_pos ..).ne']
  --> e : ¬s = 0
  --> ⊢ min 0 (gc g s) * gau (ga g s) R * (gau (ga g 0) r / gau (ga g 0) R) ≤ gc g s * gau (ga g s) r
  rw [mul_assoc]
  --> ⊢ min 0 (gc g s) * (gau (ga g s) R * (gau (ga g 0) r / gau (ga g 0) R)) ≤ gc g s * gau (ga g s) r
  exact (mul_le_mul_of_nonpos_left (gau_dec ((FA.G g h).2 s (mem_range.1 hs)).1 k l) (min_le_left ..)).trans (mul_le_mul_of_nonneg_right (min_le_right ..) (gau_pos ..).le)
lemma gtail_use {g R r x y} (h : g < 9) (k : 0 ≤ R) (l : R ≤ r) (a : y ≤ gtail g R) (b : x ≤ y * (gau (ga g 0) r / gau (ga g 0) R)) : x ≤ GS g r :=
  b.trans ((mul_le_mul_of_nonneg_right a (div_pos (gau_pos ..) (gau_pos ..)).le).trans (gtail_le h k l))
lemma GS_dec {g a R r} (h : g < 2 ∨ g = 8) (e : a ≤ ga g 0) (k : 0 ≤ R) (l : R ≤ r) : GS g r ≤ GS g R * (gau a r / gau a R) := by
  rw [GS, GS, sum_mul]; refine sum_le_sum fun s hs => ?_
  --> s : ℕ;  hs : s ∈ range (gn g)
  --> ⊢ gc g s * gau (ga g s) r ≤ gc g s * gau (ga g s) R * (gau a r / gau a R)
  rw [mul_assoc]; /-> ⊢ gc g s * gau (ga g s) r ≤ gc g s * (gau (ga g s) R * (gau a r / gau a R)) -/ exact mul_le_mul_of_nonneg_left (gau_dec (e.trans ((FA.G g (by omega)).2 s (mem_range.1 hs)).1) k l) (gc_nn h hs)
end
end

/-! ## Radial -/
section
open MeasureTheory Finset Real Numerics
noncomputable section
def Gd (f : ℝ → ℝ) : Prop := ∀ n : ℕ, Integrable (fun r => r ^ n * f r) mR
section
variable {f g : ℝ → ℝ}
lemma Gd.cg (h : Gd f) (e : ∀ r, g r = f r) : Gd g := by rwa [funext e]
lemma Gd.mul (h : Gd f) (k : BM g) : Gd fun r => f r * g r := fun n => by simpa only [mul_assoc] using k.muli (h n)
lemma Gd.lmul (h : Gd f) (k : BM g) : Gd fun r => g r * f r := (h.mul k).cg fun _ => mul_comm ..
lemma Gd.pow (h : Gd f) (m : ℕ) : Gd fun r => r ^ m * f r := fun n => by simpa only [pow_add, mul_assoc] using h (n+m)
lemma Gd.sum {ι} (s : Finset ι) (c : ι → ℝ) {f : ι → ℝ → ℝ} (h : ∀ i ∈ s, Gd (f i)) : Gd fun r => ∑ i ∈ s, c i * f i r := fun n => by
  --> ⊢ Integrable (fun r => r ^ n * (fun r => ∑ i ∈ s, c i * f i r) r) mR
  simp only [mul_sum]; /-> ⊢ Integrable (fun r => ∑ i ∈ s, r ^ n * (c i * f i r)) mR -/ exact integrable_finset_sum _ fun i hi => (h i hi).lmul (.const _) n
lemma gau_gd {a} (h : 0 < a) : Gd (gau a) := fun n => (gau_int h n).restrict
def rip (f g : ℝ → ℝ) := ∫ r, r ^ 2 * (f r * g r) ∂mR
lemma Gd.hi (h : Gd f) (k : BM g) : HI mR (fun r => r ^ 2 * (f r * g r)) (rip f g) := (h.mul k 2).hi
end
lemma amgm {w : ℝ} (h : 0 < w) (e y : ℝ) : 2 * e * y ≤ w * y ^ 2 + w⁻¹ * e ^ 2 := by
  have : 0 ≤ (w * y - e) ^ 2 / w := by positivity
  linear_combination (norm := (field_simp; ring_nf; rfl)) this
lemma cell_dev {y y' : ℝ → ℝ} (d : ∀ r, HasDerivAt y (y' r) r) (c : Continuous y') {a b} (h : 0 ≤ a) (k : a ≤ b) :
    a * b * (y b - y a) ^ 2 ≤ (b - a) * ∫ r, r ^ 2 * y' r ^ 2 ∂mI a b := by
  rcases h.eq_or_lt with rfl | h
  --> h : 0 ≤ 0;  k : 0 ≤ b  ⊢ 0 * b * (y b - y 0) ^ 2 ≤ (b - 0) * ∫ (r : ℝ), r ^ 2 * y' r ^ 2 ∂mI 0 b
  · simp; /-> ⊢ 0 ≤ b * ∫ (r : ℝ), r ^ 2 * y' r ^ 2 ∂mI 0 b -/ positivity
  --> h : 0 < a
  rcases k.eq_or_lt with rfl | k'; /-> k : a ≤ a  ⊢ a * a * (y a - y a) ^ 2 ≤ (a - a) * ∫ (r : ℝ), r ^ 2 * y' r ^ 2 ∂mI a a -/ · simp
  --> k' : a < b
  let t := a * b * (y b - y a) / (b - a)
  have D (r) (p : a ≤ r) : HasDerivAt (fun r => 2 * t * y r + t ^ 2 * r⁻¹) (2 * t * y' r + t ^ 2 * -(r ^ 2)⁻¹) r := ((d r).const_mul _).add ((hasDerivAt_inv (by linarith)).const_mul _)
  have := intervalIntegral.sub_le_integral_of_hasDeriv_right_of_le (φ := fun r => r ^ 2 * y' r ^ 2) k (fun r p => (D r p.1).continuousAt.continuousWithinAt)
    (fun r p => (D r p.1.le).hasDerivWithinAt) (Continuous.integrableOn_Icc (by fun_prop)) fun r p => by linarith [amgm (pow_pos (h.trans p.1) 2) t (y' r)]
  --> this : 2 * t * y b + t ^ 2 * b⁻¹ - (2 * t * y a + t ^ 2 * a⁻¹) ≤ ∫ (y : ℝ) in a..b, y ^ 2 * y' y ^ 2
  rw [intervalIntegral.integral_of_le k] at this
  --> this : 2 * t * y b + t ^ 2 * b⁻¹ - (2 * t * y a + t ^ 2 * a⁻¹) ≤ ∫ (x : ℝ) in Set.Ioc a b, x ^ 2 * y' x ^ 2 ∂volume
  refine le_trans (le_of_eq ?_) (mul_le_mul_of_nonneg_left this (sub_nonneg.2 k))
  --> ⊢ a * b * (y b - y a) ^ 2 = (b - a) * (2 * t * y b + t ^ 2 * b⁻¹ - (2 * t * y a + t ^ 2 * a⁻¹))
  have := sub_pos.2 k'; have := h.trans k'; simp only [t]; field_simp; /-> this✝ : 0 < b - a;  this : 0 < b  ⊢ (y b - y a) ^ 2 * (b - a) = (y b - y a) * (y b * (b - a) * 2 + a * (y b - y a) - (y a * (b - a) * 2 + b * (y b - y a))) -/ ring
lemma cell {y y' e F : ℝ → ℝ} (d : ∀ r, HasDerivAt y (y' r) r) (c : Continuous y') {a b t U k i B I : ℝ} (h : 0 ≤ a) (l : a < b)
    (hk : 0 ≤ k) (hU : 0 < U + k) (hi : 0 < i) (ht : 0 ≤ t - (1 / i + k) * (b - a) ^ 2 / 2)
    (hB : HI (mI a b) (fun r => r ^ 2 * e r) B) (hI : HI (mI a b) F I)
    (hF : ∀ r, a < r → r ≤ b → r ^ 2 * (t * y' r ^ 2 + U * y r ^ 2 - 2 * e r * y r + i * e r ^ 2) ≤ F r) :
    (t - (1 / i + k) * (b - a) ^ 2 / 2) * (a * b / (b - a)) * (y b - y a) ^ 2 + U * k / (U + k) * ((b ^ 3 - a ^ 3) / 3) * y b ^ 2 - 2 * y b * B ≤ I := by
  have E : HI (mI a b) (fun r => r ^ 2 * y' r ^ 2) _ := Integrable.hi (Continuous.integrableOn_Ioc (by fun_prop))
  --> E : HI (mI a b) (fun r => r ^ 2 * y' r ^ 2) (∫ (x : ℝ), x ^ 2 * y' x ^ 2 ∂mI a b)
  set x := ∫ r, r ^ 2 * y' r ^ 2 ∂mI a b
  have i1 := ftc l.le (F := fun r => r ^ 3 / 3) (f := fun r => r ^ 2) (fun r => ((hasDerivAt_pow 3 r).div_const 3).congr_deriv (by simp)) (by fun_prop)
  --> i1 : HI (mI a b) (fun r => r ^ 2) (b ^ 3 / 3 - a ^ 3 / 3)
  have i2 := ftc l.le (F := fun r => b * r - r ^ 2 / 2) (f := fun r => b - r) (fun r => (((hasDerivAt_id r).const_mul b).fun_sub ((hasDerivAt_pow 2 r).div_const 2)).congr_deriv (by simp)) (by fun_prop)
  --> i2 : HI (mI a b) (fun r => b - r) (b * b - b ^ 2 / 2 - (b * a - a ^ 2 / 2))
  have := ((((E.cmul t).add (i1.cmul (U * k / (U + k) * y b ^ 2))).sub (hB.cmul (2 * y b))).sub (i2.cmul ((1 / i + k) * x))).ae hI
    (ae_restrict_of_forall_mem measurableSet_Ioc fun r ⟨p, q⟩ => le_trans (by
      --> r : ℝ;  x✝ : r ∈ Set.Ioc a b;  p : a < r;  q : r ≤ b
      --> ⊢ t * (r ^ 2 * y' r ^ 2) + U * k / (U + k) * y b ^ 2 * r ^ 2 - 2 * y b * (r ^ 2 * e r) - (1 / i + k) * x * (b - r) ≤ r ^ 2 * (t * y' r ^ 2 + U * y r ^ 2 - 2 * e r * y r + i * e r ^ 2)
      have r0 := h.trans p.le
      --> r0 : 0 ≤ r
      have a1 : r * r * (y b - y r) ^ 2 ≤ (b - r) * x := le_trans (by gcongr) ((cell_dev d c r0 q).trans (mul_le_mul_of_nonneg_left
        (setIntegral_mono_set E.1 (.of_forall fun r => by positivity) (Set.Ioc_subset_Ioc_left p.le).eventuallyLE) (sub_nonneg.2 q)))
      have a2 := amgm hi (y r - y b) (e r)
      --> a2 : 2 * (y r - y b) * e r ≤ i * e r ^ 2 + i⁻¹ * (y r - y b) ^ 2
      have a3 := amgm hU (k * y b) (y r)
      --> a3 : 2 * (k * y b) * y r ≤ (U + k) * y r ^ 2 + (U + k)⁻¹ * (k * y b) ^ 2
      rw [show U * k / (U + k) = k - (U + k)⁻¹ * k ^ 2 by field_simp; /-> ⊢ U * k = k * (U + k - k) -/ ring]
      --> ⊢ t * (r ^ 2 * y' r ^ 2) + (k - (U + k)⁻¹ * k ^ 2) * y b ^ 2 * r ^ 2 - 2 * y b * (r ^ 2 * e r) - (1 / i + k) * x * (b - r) ≤ …
      linear_combination (1 / i + k) * a1 + r ^ 2 * a2 + r ^ 2 * a3) (hF r p q))
  --> this : t * x + U * k / (U + k) * y b ^ 2 * (b ^ 3 / 3 - a ^ 3 / 3) - 2 * y b * B - (1 / i + k) * x * (b * b - b ^ 2 / 2 - (b * a - a ^ 2 / 2)) ≤ I
  have a1 : a * b * (y b - y a) ^ 2 / (b - a) ≤ x := (div_le_iff₀' (sub_pos.2 l)).2 (cell_dev d c h l.le)
  linear_combination this + mul_le_mul_of_nonneg_left a1 ht
lemma tele {F : ℝ → ℝ} (I : Integrable F mR) (p : ℕ → ℝ) (z : p 0 = 0) (N) (m : ∀ i j, i ≤ j → j ≤ N → p i ≤ p j) (v : ℕ → ℝ)
    (h : ∀ n < N, ∀ x, HI (mI (p n) (p (n+1))) F x → v n ≤ x) : ∑ n ∈ range N, v n + ∫ r in Set.Ioi (p N), F r ≤ ∫ r, F r ∂mR := by
  induction' N with N ih; /-> m : ∀ (i j : ℕ), i ≤ j → j ≤ 0 → p i ≤ p j;  h : ∀ n < 0, ∀ (x : ℝ), HI (mI (p n) (p (n + 1))) F x → v n ≤ x  ⊢ ∑ n ∈ range 0, v n + ∫ (r : ℝ) in Set.Ioi (p 0), F r ≤ ∫ (r : ℝ), F r ∂mR -/ · simp [z]
  --> ih : (∀ (i j : ℕ), i ≤ j → j ≤ N → p i ≤ p j) → (∀ n < N, ∀ (x : ℝ), HI (mI (p n) (p (n + 1))) F x → v n ≤ x) → ∑ n ∈ range N, v n + ∫ (r : ℝ) in Set.Ioi (p N), F r ≤ ∫ (r : ℝ), F r ∂mR
  --> m : ∀ (i j : ℕ), i ≤ j → j ≤ N + 1 → p i ≤ p j
  --> h : ∀ n < N + 1, ∀ (x : ℝ), HI (mI (p n) (p (n + 1))) F x → v n ≤ x
  --> ⊢ ∑ n ∈ range (N + 1), v n + ∫ (r : ℝ) in Set.Ioi (p (N + 1)), F r ≤ ∫ (r : ℝ), F r ∂mR
  have a := ih (fun i j a b => m i j a (by omega)) fun n a => h n (by omega)
  --> a : ∑ n ∈ range N, v n + ∫ (r : ℝ) in Set.Ioi (p N), F r ≤ ∫ (r : ℝ), F r ∂mR
  have i (j) (h) := IntegrableOn.mono_set I (Set.Ioi_subset_Ioi (z ▸ m 0 j j.zero_le h))
  --> i : ∀ j ≤ N + 1, IntegrableOn F (Set.Ioi (p j)) volume
  have b := h N (by omega) _ (Integrable.hi ((i N (by omega)).mono_set Set.Ioc_subset_Ioi_self))
  --> b : v N ≤ ∫ (x : ℝ), F x ∂mI (p N) (p (N + 1))
  have l := m N (N+1) (by omega) le_rfl
  --> l : p N ≤ p (N + 1)
  rw [← Set.Ioc_union_Ioi_eq_Ioi l, setIntegral_union Set.Ioc_disjoint_Ioi_same measurableSet_Ioi ((i N (by omega)).mono_set Set.Ioc_subset_Ioi_self) (i _ le_rfl)] at a
  --> a : ∑ n ∈ range N, v n + (∫ (x : ℝ) in Set.Ioc (p N) (p (N + 1)), F x ∂volume + ∫ (x : ℝ) in Set.Ioi (p (N + 1)), F x ∂volume) ≤ ∫ (r : ℝ), F r ∂mR
  rw [sum_range_succ]; /-> ⊢ ∑ x ∈ range N, v x + v N + ∫ (r : ℝ) in Set.Ioi (p (N + 1)), F r ≤ ∫ (r : ℝ), F r ∂mR -/ linarith

def cut (S k : ℕ) (r : ℝ) := if k < 2 then ind (Rad S k) r else 1
def dic0 (S l j e : ℕ) (r : ℝ) := ∑ s ∈ range (mn S j), mc S j s * (r ^ (2 * (j % 2)) * gau (al S l e + ma S j s) r)
def dic (S l j e : ℕ) (r : ℝ) := r ^ l * dic0 S l j e r
def fn0 (S l c i : ℕ) (r : ℝ) := ∑ j ∈ range 3, ∑ e ∈ range (nE S l), fc S l c i j e * dic0 S l j e r
def fn (S l c i : ℕ) (r : ℝ) := r ^ l * (cut S (rho c) r * fn0 S l c i r)
def wgt (w : ℕ) (r : ℝ) := r ^ (2 * (w % 2)) * gau (if w = 2 then -bet else 0) r
lemma cut_bm (S k) : BM (cut S k) := by unfold cut; split_ifs; /-> h✝ : k < 2  ⊢ BM fun r => ind (Rad S k) r -/ exacts [ind_bm _, .const _]
lemma dic0_0 (S l e r) : dic0 S l 0 e r = gau (al S l e) r := by simp [dic0, mn, mc, ma]
lemma dic0_1 (S l e r) : dic0 S l 1 e r = r ^ 2 * gau (al S l e) r := by simp [dic0, mn, mc, ma]
lemma dic0_2 (S l e r) : dic0 S l 2 e r = GS S r * gau (al S l e) r := by simp [dic0, mn, mc, ma, GS, gau_add, sum_mul]; /-> ⊢ ∑ x ∈ range (gn S), gc S x * (gau (al S l e) r * gau (ga S x) r) = ∑ i ∈ range (gn S), gc S i * gau (ga S i) r * gau (al S l e) r -/ sring
lemma fn0_eq (S l c i r) : fn0 S l c i r = ∑ e ∈ range (nE S l), (fc S l c i 0 e + fc S l c i 1 e * r ^ 2 + fc S l c i 2 e * GS S r) * gau (al S l e) r := by
  rw [fn0, sum_comm]; sc e; simp only [sum_range_succ, sum_range_zero, dic0_0, dic0_1, dic0_2]; /-> e : ℕ;  he : e ∈ range (nE S l)  ⊢ 0 + fc S l c i 0 e * gau (al S l e) r + fc S l c i 1 e * (r ^ 2 * gau (al S l e) r) + fc S l c i 2 e * (GS S r * gau (al S l e) r) = … -/ ring
lemma HT2_eq (S l w k C I j e) : HT2 S l w k C I j e = HT S l w k C I j e := by unfold HT2 HT1; /-> ⊢ (if used S l w k = 0 then HT S l w k C I j e else if used S l w k = 0 then 0 else HT S l w k C I j e) = HT S l w k C I j e -/ split_ifs <;> rfl
lemma fnz_0 {S l c i} (h : fnz S l c i = 0) (f : ℕ → ℕ → ℝ) : ∑ j ∈ range 3, ∑ e ∈ range (nE S l), fc S l c i j e * f j e = 0 := by
  simp only [fnz, sum_eq_zero_iff, ite_eq_left_iff, one_ne_zero, imp_false, not_not] at h
  --> h : ∀ i_1 ∈ range (nE S l), FD S l (if 1 < c then c else 0) i i_1 = 0 ∧ (c ≠ 3 ∨ FD S l 1 i i_1 = 0)
  refine sum_eq_zero fun j _ => sum_eq_zero fun e k => mul_eq_zero_of_left ?_ _
  --> j : ℕ;  x✝ : j ∈ range 3;  e : ℕ;  k : e ∈ range (nE S l)  ⊢ fc S l c i j e = 0
  by_cases z : 1 < c <;> simp only [z, if_true, if_false] at h
  --> z : 1 < c;  h : ∀ i_1 ∈ range (nE S l), FD S l c i i_1 = 0 ∧ (c ≠ 3 ∨ FD S l 1 i i_1 = 0)
  · obtain ⟨a, b⟩ := h e k
    --> a : FD S l c i e = 0;  b : c ≠ 3 ∨ FD S l 1 i e = 0
    rw [fc, if_neg (by omega), if_neg (by omega)]; /-> ⊢ (if c = 3 then if j = 0 then FD S l 3 i e else if j = 1 then 0 else FD S l 1 i e else if (j = if c = 4 then 2 else 0) ∧ c ≠ 6 then FD S l c i e else 0) = 0 -/ split_ifs <;> first | rfl | simp_all
  --> z : ¬1 < c;  h : ∀ i_1 ∈ range (nE S l), FD S l 0 i i_1 = 0 ∧ (c ≠ 3 ∨ FD S l 1 i i_1 = 0)
  have p (a b) : pfix S l i a b = 0 := by rw [pfix, sum_eq_zero fun e k => by simp [(h e k).1], zero_div]
  interval_cases c <;> simp [fc, pc, p, (h e k).1]
lemma fnz_eq (S l c i) (f : ℕ → ℕ → ℝ) : (if fnz S l c i = 0 then 0 else ∑ j ∈ range 3, ∑ e ∈ range (nE S l), fc S l c i j e * f j e) = ∑ j ∈ range 3, ∑ e ∈ range (nE S l), fc S l c i j e * f j e :=
  ite_eq_right_iff.2 fun h => (fnz_0 h f).symm
variable [FA] {S l : ℕ} (hS : S < 2) (hl : l < 7)
lemma tau0_pos : 0 < tau0 := FA.Par.1
lemma eta1_pos : 0 < eta1 := FA.Par.2.1
lemma eout_pos : 0 < eout := FA.Par.2.2.1
lemma tauS_pos : 0 < tauS := FA.Par.2.2.2.2.2.1
lemma lamS_pos : 0 < lamS := FA.Par.2.2.2.2.2.2.1
lemma bet_pos : 0 < bet := FA.Par.2.2.2.2.2.2.2.1
lemma betS_pos : 0 < betS := FA.Par.2.2.2.2.2.2.2.2
include hS
lemma tD_pos : 0 < tD S := (FA.Gr S hS).1
lemma eta0_pos : 0 < eta0 S := (FA.Gr S hS).2.1
lemma gr_0 : gr S 0 = 0 := (FA.Gr S hS).2.2.2.2.1
lemma gN_le : gN S 0 ≤ gN S 1 := (FA.Gr S hS).2.2.2.2.2.1
lemma gr_mono (i j) (a : i ≤ j) (b : j ≤ gN S 1) : gr S i ≤ gr S j := by
  induction' a with j _ ih; /-> b : i ≤ gN S 1  ⊢ gr S i ≤ gr S i -/ rfl
  --> a✝ : i.le j;  ih : j ≤ gN S 1 → gr S i ≤ gr S j;  b : j.succ ≤ gN S 1  ⊢ gr S i ≤ gr S j.succ
  exact (ih (Nat.le_of_lt b)).trans ((FA.Gr S hS).2.2.2.2.2.2 j b).1.le
lemma gr_nn {j} (b : j ≤ gN S 1) : 0 ≤ gr S j := gr_0 hS ▸ gr_mono hS 0 j j.zero_le b
lemma Rad_le : Rad S 0 ≤ Rad S 1 := gr_mono hS _ _ (gN_le hS) le_rfl
lemma Rad_nn {k} (h : k < 2) : 0 ≤ Rad S k := by interval_cases k; /-> h : 0 < 2  ⊢ 0 ≤ Rad S 0 -/ exacts [gr_nn hS (gN_le hS), gr_nn hS le_rfl]
lemma GS_gd : Gd (GS S) := .sum _ _ fun s h => gau_gd (ga_pos (by omega) h)
lemma cut_min (a b r) : cut S (min a b) r = cut S a r * cut S b r := by
  wlog h : a ≤ b
  --> this : ∀ [FA] {S : ℕ}, S < 2 → ∀ (a b : ℕ) (r : ℝ), a ≤ b → cut S (min a b) r = cut S a r * cut S b r
  --> h : ¬a ≤ b
  · rw [min_comm, mul_comm]; /-> ⊢ cut S (min b a) r = cut S b r * cut S a r -/ exact this hS _ _ _ (by omega)
  --> h : a ≤ b
  rw [min_eq_left h]; by_cases k : b < 2; swap; /-> k : ¬b < 2  ⊢ cut S a r = cut S a r * cut S b r -/ · simp [cut, k]
  --> k : b < 2  ⊢ cut S a r = cut S a r * cut S b r
  have := Rad_le hS
  --> this : Rad S 0 ≤ Rad S 1
  interval_cases b <;> interval_cases a <;> simp +contextual [cut, ind] <;> grind
lemma rJ_hi {a} (h : 0 < a) (k n) : HI mR (fun r => cut S k r * (r ^ (2 * n) * gau a r)) (rJ S k n a) := by
  unfold cut rJ; split_ifs with e
  --> e : k < 2  ⊢ HI mR (fun r => ind (Rad S k) r * (r ^ (2 * n) * gau a r)) (rO (2 * n) a (Rad S k))
  exacts [rO_hi h (Rad_nn hS e) _, (rInf_hi h n).cf fun _ => one_mul _]
lemma ma_nn {j s} (h : s ∈ range (mn S j)) : 0 ≤ ma S j s := by
  unfold ma; split_ifs with e; /-> e : j = 2  ⊢ 0 ≤ ga S s -/ exacts [(ga_pos (by omega) (by simpa [mn, e] using h)).le, le_rfl]
include hl
lemma al_gt {e} (h : e ∈ range (nE S l)) : bet < 2 * al S l e := ((FA.Al S hS l hl).2.2 e (mem_range.1 h)).1
lemma al_pos {e} (h : e ∈ range (nE S l)) : 0 < al S l e := by linarith [al_gt hS hl h, bet_pos]
lemma fn_gd (c i) : Gd (fn S l c i) := by
  refine .pow (.lmul ?_ (cut_bm ..)) _; unfold fn0; simp only [← sum_product']
  --> ⊢ Gd fun r => ∑ x ∈ range 3 ×ˢ range (nE S l), fc S l c i x.1 x.2 * dic0 S l x.1 x.2 r
  exact .sum _ _ fun p h => .sum _ _ fun s k => .pow (gau_gd (add_pos_of_pos_of_nonneg (al_pos hS hl (mem_product.1 h).2) (ma_nn hS k))) _
lemma DH_hi (w k j J) {e E} (a : e ∈ range (nE S l)) (b : E ∈ range (nE S l)) :
    HI mR (fun r => cut S k r * r ^ 2 * wgt w r * (dic S l j e r * dic S l J E r)) (DH S l w k j e J E) := by
  have key (j J e E) (a : e ∈ range (nE S l)) (b : E ∈ range (nE S l)) (h : e ≤ E) :
      HI mR (fun r => cut S k r * r ^ 2 * wgt w r * (dic S l j e r * dic S l J E r)) (DG S l w k j e J E) := by
    rw [DG, if_pos ⟨h, mem_range.1 b⟩]
    --> ⊢ HI mR … (∑ s ∈ range (mn S j), mc S j s * ∑ t ∈ range (mn S J), mc S J t * rJ S k (l + 1 + j % 2 + J % 2 + w % 2) (al S l e + ma S j s + (al S l E + ma S J t) + if w = 2 then -bet else 0))
    refine (HI.sum _ fun s hs => (HI.sum _ fun t ht => (rJ_hi hS (by
      --> s : ℕ;  hs : s ∈ range (mn S j);  t : ℕ;  ht : t ∈ range (mn S J)
      --> ⊢ 0 < al S l e + ma S j s + (al S l E + ma S J t) + if w = 2 then -bet else 0
      split_ifs <;> linarith [al_gt hS hl a, al_gt hS hl b, bet_pos, ma_nn hS hs, ma_nn hS ht]) _ _).cmul _).cmul _).cf fun r => ?_
    --> r : ℝ
    --> ⊢ … = ∑ i ∈ range (mn S j), mc S j i * ∑ i_1 ∈ range (mn S J), mc S J i_1 * (cut S k r * (r ^ (2 * (l + 1 + j % 2 + J % 2 + w % 2)) * gau (al S l e + ma S j i + (al S l E + ma S J i_1) + if w = 2 then -bet else 0) r))
    simp only [dic, dic0, wgt, mul_sum, sum_mul, gau_add]; rw [sum_comm]; sring
  have z (j e J E) : DG2 S l w k j e J E = DG S l w k j e J E := by unfold DG2 DG1; /-> ⊢ (if used S l w k = 0 ∧ j + J = 4 then DG S l w k j e J E else if used S l w k = 0 ∧ j + J = 4 then 0 else DG S l w k j e J E) = DG S l w k j e J E -/ split_ifs <;> rfl
  simp only [DH, z]; split_ifs with h
  --> h : e ≤ E
  --> ⊢ HI mR (fun r => cut S k r * r ^ 2 * wgt w r * (dic S l j e r * dic S l J E r)) (DG S l w k j e J E)
  exacts [key _ _ _ _ a b h, (key _ _ _ _ b a (by omega)).cf fun r => by ring]
lemma FG_hi (w k c i C I) : HI mR (fun r => cut S k r * r ^ 2 * wgt w r * (fn S l c i r * fn S l C I r)) (FG S l w k c i C I) := by
  rw [FG, ite_eq_right_iff.2 (by rintro (h | h); exacts [(fnz_0 h _).symm, by simp [HT2_eq, HT, h]])]; simp only [HT2_eq, HT, fnz_eq]
  --> ⊢ HI mR … (∑ x ∈ range 3, ∑ x_1 ∈ range (nE S l), fc S l c i x x_1 * ∑ J ∈ range 3, ∑ E ∈ range (nE S l), fc S l C I J E * DH S l w (min k (min (rho c) (rho C))) x x_1 J E)
  refine (HI.sum _ fun j _ => HI.sum _ fun e a => (HI.sum _ fun J _ => HI.sum _ fun E b => (DH_hi hS hl w _ j J a b).cmul _).cmul _).cf fun r => ?_
  --> r : ℝ
  --> ⊢ … = ∑ i_1 ∈ range 3, ∑ i_2 ∈ range (nE S l), fc S l c i i_1 i_2 * ∑ i ∈ range 3, ∑ i_3 ∈ range (nE S l), fc S l C I i i_3 * (cut S (min k (min (rho c) (rho C))) r * r ^ 2 * wgt w r * (dic S l i_1 i_2 r * dic S l i i_3 r))
  rw [mul_comm (fn ..)]; simp only [fn, cut_min hS, dic]; rw [fn0.eq_1 S l c]; simp only [mul_sum]; simp only [fn0, mul_sum, sum_mul]; sring
lemma fn0_cell (c i) {n} (h : n < gN S 1) : HI (mI (gr S n) (gr S (n+1))) (fun r => r ^ 2 * (r ^ l * fn0 S l c i r))
    (∑ j ∈ range 3, ∑ e ∈ range (nE S l), fc S l c i j e * (CI S l (n+1) j e - CI S l n j e)) := by
  refine (HI.sum (range 3) fun j _ => HI.sum _ fun e a => (HI.sum (range (mn S j)) fun s b => (ftc (gr_mono hS n (n+1) (by omega) h)
    (rO_d (add_pos_of_pos_of_nonneg (al_pos hS hl a) (ma_nn hS b)) (l + 2 + 2 * (j % 2))) (by fun_prop)).cmul (mc S j s)).cmul (fc S l c i j e)).cg (fun r => ?_) ?_
  --> r : ℝ
  --> ⊢ r ^ 2 * (r ^ l * fn0 S l c i r) = ∑ i_1 ∈ range 3, ∑ i_2 ∈ range (nE S l), fc S l c i i_1 i_2 * ∑ i ∈ range (mn S i_1), mc S i_1 i * (r ^ (l + 2 + 2 * (i_1 % 2)) * gau (al S l i_2 + ma S i_1 i) r)
  · simp only [fn0, dic0, mul_sum]; /-> ⊢ ∑ x ∈ range 3, ∑ x_1 ∈ range (nE S l), ∑ i_1 ∈ range (mn S x), r ^ 2 * (r ^ l * (fc S l c i x x_1 * (mc S x i_1 * (r ^ (2 * (x % 2)) * gau (al S l x_1 + ma S x i_1) r)))) = ∑ x ∈ range 3, ∑ x_1 ∈ range (nE S l), ∑ i_1 ∈ range (mn S x), fc S l c i x x_1 * (mc S x i_1 * (r ^ (l + 2 + 2 * (x % 2)) * gau (al S l x_1 + ma S x i_1) r)) -/ sring
  --> ⊢ ∑ j ∈ range 3, … = ∑ i_1 ∈ range 3, ∑ i_2 ∈ range (nE S l), fc S l c i i_1 i_2 * ∑ i ∈ range (mn S i_1), mc S i_1 i * (rO (l + 2 + 2 * (i_1 % 2)) (al S l i_2 + ma S i_1 i) (gr S (n + 1)) - rO (l + 2 + 2 * (i_1 % 2)) (al S l i_2 + ma S i_1 i) (gr S n))
  · sc j e; rw [CI, CI, if_pos ⟨h, mem_range.1 he⟩, if_pos ⟨h.le, mem_range.1 he⟩]; simp only [← sum_sub_distrib, ← mul_sub]
end
end

/-! ## Lat -/
section
open MeasureTheory Finset Real Numerics
noncomputable section
abbrev Z3 := Fin 3 → ℤ
def vec (n : Z3) : Space := WithLp.toLp 2 fun d => (n d : ℝ)
@[simp] lemma vec_ap (n d) : vec n d = n d := rfl
def RR (j : Z3) : Space := (2.92:ℝ) • vec j
@[simp] lemma RR_ap (n d) : RR n d = 2.92 * n d := rfl
lemma RR_add (i j) : RR (i + j) = RR i + RR j := by ext; /-> i✝ : Fin 3  ⊢ (RR (i + j)).ofLp i✝ = (RR i + RR j).ofLp i✝ -/ simp [mul_add]
def ty (j : Z3) : ℕ := if j 0 % 2 = j 1 % 2 ∧ j 0 % 2 = j 2 % 2 then 1 else 0
lemma ty_lt (j) : ty j < 2 := by unfold ty; /-> ⊢ (if j 0 % 2 = j 1 % 2 ∧ j 0 % 2 = j 2 % 2 then 1 else 0) < 2 -/ split_ifs <;> omega
lemma ty_add {s} (h : ty s = 1) (j) : ty (j + s) = ty j := by simp [ty] at h; /-> h : s 0 % 2 = s 1 % 2 ∧ s 0 % 2 = s 2 % 2 -/ exact if_congr (by simp only [Pi.add_apply]; omega) rfl rfl
lemma theta {a h d x : ℝ} (N : ℕ) (w : ℤ → ℝ) (hw : ∀ n, 0 ≤ w n ∧ w n ≤ gau a (x - h * n)) (a0 : 0 ≤ a) (h0 : 0 ≤ h) (d0 : 0 ≤ d) (k : |x| + d ≤ h * (N+1)) (l : 1 ≤ 2 * a * d * h) :
    ∃ t, HasSum w (∑ n ∈ range (2*N+1), w (n - N) + t) ∧ 0 ≤ t ∧ t ≤ 4 * gau a d := by
  have key (x) (k : x + d ≤ h * (N+1)) (w : ℕ → ℝ) (hw : ∀ n, 0 ≤ w n ∧ w n ≤ gau a (h * (n+N+1) - x)) : ∃ t, HasSum w t ∧ 0 ≤ t ∧ t ≤ 2 * gau a d := by
    have g := hasSum_geometric_two.mul_right (gau a d)
    --> g : HasSum (fun i => (1 / 2) ^ i * gau a d) (2 * gau a d)
    have e (n : ℕ) : w n ≤ (1/2) ^ n * gau a d := by
      refine (hw n).2.trans ((gau_mono (r := h * n + d) a0 (by positivity) (by linarith)).trans (le_trans (b := exp (-1) ^ n * gau a d) ?_ ?_))
      --> ⊢ gau a (h * ↑n + d) ≤ rexp (-1) ^ n * gau a d
      · simp only [gau, ← exp_nat_mul, ← exp_add, exp_le_exp]; /-> ⊢ -a * (h * ↑n + d) ^ 2 ≤ ↑n * -1 + -a * d ^ 2 -/ linear_combination (n:ℝ) * l + a * sq_nonneg (h * n)
      --> ⊢ rexp (-1) ^ n * gau a d ≤ (1 / 2) ^ n * gau a d
      · gcongr; /-> ⊢ 0 ≤ gau a d -/ exacts [(gau_pos ..).le, exp_neg_one_lt_half.le]
    have s := (g.summable.of_nonneg_of_le (fun n => (hw n).1) e).hasSum
    --> s : HasSum w (∑' (b : ℕ), w b)
    exact ⟨_, s, s.nonneg fun n => (hw n).1, hasSum_le e s g⟩
  obtain ⟨t, p, q, r⟩ := key x (by linarith [le_abs_self x]) (fun n => w ((n + (2*N+1) : ℕ) - N)) fun n => ⟨(hw _).1, (hw _).2.trans_eq (by unfold gau; push_cast; /-> n : ℕ  ⊢ rexp (-a * (x - h * (↑n + (2 * ↑N + 1) - ↑N)) ^ 2) = rexp (-a * (h * (↑n + ↑N + 1) - x) ^ 2) -/ ring_nf)⟩
  --> t : ℝ;  p : HasSum (fun n => w (↑(n + (2 * N + 1)) - ↑N)) t;  q : 0 ≤ t;  r : t ≤ 2 * gau a d
  obtain ⟨T, P, Q, R⟩ := key (-x) (by linarith [neg_le_abs x]) (fun n => w (-(n+1) - N)) fun n => ⟨(hw _).1, (hw _).2.trans_eq (by unfold gau; push_cast; /-> n : ℕ  ⊢ rexp (-a * (x - h * (-(↑n + 1) - ↑N)) ^ 2) = rexp (-a * (h * (↑n + ↑N + 1) - -x) ^ 2) -/ ring_nf)⟩
  --> T : ℝ;  P : HasSum (fun n => w (-(↑n + 1) - ↑N)) T;  Q : 0 ≤ T;  R : T ≤ 2 * gau a d
  refine ⟨t + T, (Equiv.subRight (N:ℤ)).hasSum_iff.1 ?_, by linarith, by linarith⟩
  --> ⊢ HasSum (w ∘ ⇑(Equiv.subRight ↑N)) (∑ n ∈ range (2 * N + 1), w (↑n - ↑N) + (t + T))
  rw [← add_assoc]; /-> ⊢ HasSum (w ∘ ⇑(Equiv.subRight ↑N)) (∑ n ∈ range (2 * N + 1), w (↑n - ↑N) + t + T) -/ exact .of_nat_of_neg_add_one (p.sum_range_add (f := fun n => w (n - N))) P
lemma hs3 {f : Fin 3 → ℤ → ℝ} {a : Fin 3 → ℝ} (h : ∀ d, HasSum (f d) (a d)) : HasSum (fun j : Z3 => ∏ d, f d (j d)) (∏ d, a d) := …  -- left out, as it's proved elsewhere
lemma HasSum.cg {ι} {f g : ι → ℝ} {a b} (h : HasSum f a) (e : ∀ i, g i = f i) (k : b = a) : HasSum g b := by rwa [funext e, k]
def cls (n : ℤ) : ℕ := if n = 0 then 0 else 1 + (n % 2).toNat
lemma cls_p (n) : cls n < 3 ∧ (cls n = 0 ↔ n = 0) ∧ (cls n : ℤ) / 2 = n % 2 := by unfold cls; /-> ⊢ (if n = 0 then 0 else 1 + (n % 2).toNat) < 3 ∧ ((if n = 0 then 0 else 1 + (n % 2).toNat) = 0 ↔ n = 0) ∧ ↑(if n = 0 then 0 else 1 + (n % 2).toNat) / 2 = n % 2 -/ split_ifs <;> omega
def thu (a : ℝ) (o : ℕ) (x : ℝ) := ∑' n : ℤ, if cls n = o then gau a (x - 2.92 * n) else 0
lemma thu_abs (a o x) : thu a o |x| = thu a o x := by
  rcases abs_choice x with h | h <;> rw [h]
  --> h : |x| = -x  ⊢ thu a o (-x) = thu a o x
  rw [thu, ← (Equiv.neg ℤ).tsum_eq]; /-> ⊢ (∑' (c : ℤ), if cls ((Equiv.neg ℤ) c) = o then gau a (-x - 2.92 * ↑((Equiv.neg ℤ) c)) else 0) = thu a o x -/ exact tsum_congr fun n => if_congr (by simp [cls]) (by simp only [gau, Equiv.neg_apply, Int.cast_neg]; ring_nf) rfl
lemma thu_hs {a x : ℝ} (h : 0.005 ≤ a) (k : |x| ≤ 2.92) (o) : HasSum (fun n : ℤ => if cls n = o then gau a (x - 2.92 * n) else 0) (thu a o x) ∧
    ∀ p q, p ≤ x → x ≤ q → thB a o 0 p q ≤ thu a o x ∧ thu a o x ≤ thB a o 1 p q := by
  have a0 : 0 ≤ a := by linarith
  obtain ⟨t, s, t0, t1⟩ := theta (a := a) (h := 2.92) (d := 90) (x := x) 32 (fun n : ℤ => if cls n = o then gau a (x - 2.92 * n) else 0)
    (fun n => by split_ifs <;> simp [(gau_pos ..).le]) a0 (by norm_num) (by norm_num) (by push_cast; linarith) (by linarith)
  --> t : ℝ
  --> s : HasSum (fun n => if cls n = o then gau a (x - 2.92 * ↑n) else 0) ((∑ n ∈ range (2 * 32 + 1), if cls (↑n - ↑32) = o then gau a (x - 2.92 * ↑(↑n - ↑32)) else 0) + t)
  --> t0 : 0 ≤ t;  t1 : t ≤ 4 * gau a 90
  rw [thu, s.tsum_eq]; refine ⟨s, fun p q u v => ?_⟩
  --> p q : ℝ;  u : p ≤ x;  v : x ≤ q
  --> ⊢ thB a o 0 p q ≤ (∑ n ∈ range (2 * 32 + 1), if cls (↑n - ↑32) = o then gau a (x - 2.92 * ↑(↑n - ↑32)) else 0) + t ∧ (∑ n ∈ range (2 * 32 + 1), if cls (↑n - ↑32) = o then gau a (x - 2.92 * ↑(↑n - ↑32)) else 0) + t ≤ thB a o 1 p q
  have e (n : ℕ) : cls (n - 32) = if n = 32 then 0 else 1 + n % 2 := by unfold cls; /-> ⊢ (if ↑n - 32 = 0 then 0 else 1 + ((↑n - 32) % 2).toNat) = if n = 32 then 0 else 1 + n % 2 -/ split_ifs <;> omega
  have g (y) : gau a (x - y) = gau a |x - y| := by simp [gau]
  push_cast; simp only [thB, thn, e, g, if_true, one_ne_zero, if_false]
  refine ⟨le_add_of_le_of_nonneg ?_ t0, add_le_add ?_ t1⟩ <;> refine sum_le_sum fun n _ => ?_ <;>
    by_cases c : (if n = 32 then 0 else 1 + n % 2) = o <;> simp only [c, if_true, if_false, le_rfl] <;> refine gau_mono a0 (by positivity) ?_ <;>
    generalize (2.92:ℝ) * (n - 32) = y <;> clear * - u v <;> grind
lemma thu_bd {a x p q : ℝ} (h : 0.005 ≤ a) (k : |x| ≤ 2.92) (u : p ≤ |x|) (v : |x| ≤ q) (o) : thB a o 0 p q ≤ thu a o x ∧ thu a o x ≤ thB a o 1 p q :=
  thu_abs a o x ▸ (thu_hs h (by rwa [abs_abs]) o).2 p q u v
def LS (g : ℕ → ℝ → ℝ) (x : Space) (j : Z3) := g (ty j) ‖x - RR j‖
def LB (g : ℕ → ℝ → ℝ) (C : ℝ) := ∀ x, ∃ v, HasSum (LS g x) v ∧ v ≤ C
lemma LS_sh {s} (h : ty s = 1) (g x) : LS g x ∘ Equiv.addRight s = LS g (x - RR s) := by
  ext j; /-> j : Z3  ⊢ (LS g x ∘ ⇑(Equiv.addRight s)) j = LS g (x - RR s) j -/ simp [LS, ty_add h, RR_add, sub_add_eq_sub_sub_swap]
lemma LS_red {g} {P : ℝ → Prop} (h : ∀ x : Space, (∀ d, |x d| ≤ 2.92) → ∃ v, HasSum (LS g x) v ∧ P v) (x) : ∃ v, HasSum (LS g x) v ∧ P v := by
  obtain ⟨v, a, b⟩ := h (x - RR fun d => 2 * round (x d / 5.84)) fun d => by
    --> d : Fin 3  ⊢ |(x - RR fun d => 2 * round (x.ofLp d / 5.84)).ofLp d| ≤ 2.92
    have := abs_le.1 (abs_sub_round (x d / 5.84)); generalize e : round (x d / 5.84) = n at this
    --> n : ℤ;  e : round (x.ofLp d / 5.84) = n
    --> this : -(1 / 2) ≤ x.ofLp d / 5.84 - ↑n ∧ x.ofLp d / 5.84 - ↑n ≤ 1 / 2
    simp only [PiLp.sub_apply, RR_ap, e, abs_le]; norm_num at this ⊢; /-> this : ↑n ≤ x.ofLp d / (146 / 25) + 1 / 2 ∧ x.ofLp d / (146 / 25) ≤ 1 / 2 + ↑n  ⊢ 73 / 25 * (2 * ↑n) ≤ x.ofLp d + 73 / 25 ∧ x.ofLp d ≤ 73 / 25 + 73 / 25 * (2 * ↑n) -/ constructor <;> linarith
  --> v : ℝ;  a : HasSum (LS g (x - RR fun d => 2 * round (x.ofLp d / 5.84))) v;  b : P v
  rw [← LS_sh (by simp [ty]), Equiv.hasSum_iff] at a; /-> a : HasSum (LS g x) v -/ exact ⟨v, a, b⟩
lemma flat_gen {a p q : ℝ} (h : 0.005 ≤ a) (p0 : 0 ≤ p) (k : ∀ x, |x| ≤ 2.92 → p ≤ ∑ o ∈ range 3, thu a o x ∧ ∑ o ∈ range 3, thu a o x ≤ q) :
    ∀ x, ∃ v, HasSum (LS (fun _ => gau a) x) v ∧ p ^ 3 ≤ v ∧ v ≤ q ^ 3 := LS_red fun x b => by
  --> ⊢ ∃ v, HasSum (LS (fun x => gau a) x) v ∧ p ^ 3 ≤ v ∧ v ≤ q ^ 3
  refine ⟨_, (hs3 fun d => hasSum_sum (s := range 3) fun o _ => (thu_hs h (b d) o).1).cg (fun j => by simp [LS, gau3, (cls_p _).1]) rfl, ?_⟩
  --> ⊢ p ^ 3 ≤ ∏ d, ∑ i ∈ range 3, thu a i (x.ofLp d) ∧ ∏ d, ∑ i ∈ range 3, thu a i (x.ofLp d) ≤ q ^ 3
  simp only [← Fin.prod_const]
  --> ⊢ ∏ _i, p ≤ ∏ x_1, ∑ x_2 ∈ range 3, thu a x_2 (x.ofLp x_1) ∧ ∏ x_1, ∑ x_2 ∈ range 3, thu a x_2 (x.ofLp x_1) ≤ ∏ _i, q
  exact ⟨prod_le_prod (fun _ _ => p0) fun d _ => (k _ (b d)).1, prod_le_prod (fun d _ => p0.trans (k _ (b d)).1) fun d _ => (k _ (b d)).2⟩
lemma LB.fin {g C} (h : LB g C) (p : ∀ S < 2, ∀ r, 0 ≤ r → 0 ≤ g S r) (x s) : ∑ j ∈ s, LS g x j ≤ C :=
  (h x).elim fun _ k => (sum_le_hasSum s (fun j _ => p _ (ty_lt j) _ (norm_nonneg _)) k.1).trans k.2
lemma LB.of {g C} (p : ∀ S < 2, ∀ r, 0 ≤ r → 0 ≤ g S r) (h : ∀ x s, ∑ j ∈ s, LS g x j ≤ C) : LB g C := fun x =>
  have s := (summable_of_sum_le (fun j => p _ (ty_lt j) _ (norm_nonneg _)) (h x)).hasSum
  ⟨_, s, hasSum_le_of_sum_le s (h x)⟩
lemma sep_ij {i j : Z3} (h : i ≠ j) : 2.92 ≤ ‖RR i - RR j‖ ∧ (ty i = 1 → ty j = 1 → 5.05 ≤ ‖RR i - RR j‖) := by
  have e : ‖RR i - RR j‖ ^ 2 = 2.92 ^ 2 * ((i 0 - j 0) ^ 2 + (i 1 - j 1) ^ 2 + (i 2 - j 2) ^ 2 : ℤ) := by simp [nsq, Fin.sum_univ_three]; /-> ⊢ (2.92 * ↑(i 0) - 2.92 * ↑(j 0)) ^ 2 + (2.92 * ↑(i 1) - 2.92 * ↑(j 1)) ^ 2 + (2.92 * ↑(i 2) - 2.92 * ↑(j 2)) ^ 2 = 2.92 ^ 2 * ((↑(i 0) - ↑(j 0)) ^ 2 + (↑(i 1) - ↑(j 1)) ^ 2 + (↑(i 2) - ↑(j 2)) ^ 2) -/ ring
  have q (n : ℤ) : 2 * n - 1 ≤ n ^ 2 ∧ -2 * n - 1 ≤ n ^ 2 ∧ 0 ≤ n ^ 2 := ⟨by nlinarith [sq_nonneg (n-1)], by nlinarith [sq_nonneg (n+1)], sq_nonneg n⟩
  have n : ¬(i 0 = j 0 ∧ i 1 = j 1 ∧ i 2 = j 2) := fun k => h (by ext d; /-> k : i 0 = j 0 ∧ i 1 = j 1 ∧ i 2 = j 2;  d : Fin 3  ⊢ i d = j d -/ fin_cases d <;> simp [k])
  have a := q (i 0 - j 0); have b := q (i 1 - j 1); have c := q (i 2 - j 2)
  --> a : 2 * (i 0 - j 0) - 1 ≤ (i 0 - j 0) ^ 2 ∧ -2 * (i 0 - j 0) - 1 ≤ (i 0 - j 0) ^ 2 ∧ 0 ≤ (i 0 - j 0) ^ 2
  --> b : 2 * (i 1 - j 1) - 1 ≤ (i 1 - j 1) ^ 2 ∧ -2 * (i 1 - j 1) - 1 ≤ (i 1 - j 1) ^ 2 ∧ 0 ≤ (i 1 - j 1) ^ 2
  --> c : 2 * (i 2 - j 2) - 1 ≤ (i 2 - j 2) ^ 2 ∧ -2 * (i 2 - j 2) - 1 ≤ (i 2 - j 2) ^ 2 ∧ 0 ≤ (i 2 - j 2) ^ 2
  generalize (i 0 - j 0) ^ 2 = A, (i 1 - j 1) ^ 2 = B, (i 2 - j 2) ^ 2 = C at *
  --> A B C : ℤ;  e : ‖RR i - RR j‖ ^ 2 = 2.92 ^ 2 * ↑(A + B + C)
  --> a : 2 * (i 0 - j 0) - 1 ≤ A ∧ -2 * (i 0 - j 0) - 1 ≤ A ∧ 0 ≤ A
  --> b : 2 * (i 1 - j 1) - 1 ≤ B ∧ -2 * (i 1 - j 1) - 1 ≤ B ∧ 0 ≤ B
  --> c : 2 * (i 2 - j 2) - 1 ≤ C ∧ -2 * (i 2 - j 2) - 1 ≤ C ∧ 0 ≤ C
  refine ⟨?_, fun u v => ?_⟩ <;> refine le_of_sq_le_sq ?_ (norm_nonneg _)
  --> ⊢ 2.92 ^ 2 ≤ ‖RR i - RR j‖ ^ 2
  · have : (1:ℝ) ≤ (A + B + C : ℤ) := by norm_cast; /-> ⊢ 1 ≤ A + B + C -/ omega
    linarith
  --> u : ty i = 1;  v : ty j = 1  ⊢ 5.05 ^ 2 ≤ ‖RR i - RR j‖ ^ 2
  · have : (3:ℝ) ≤ (A + B + C : ℤ) := by simp [ty] at u v; norm_cast; /-> u : i 0 % 2 = i 1 % 2 ∧ i 0 % 2 = i 2 % 2;  v : j 0 % 2 = j 1 % 2 ∧ j 0 % 2 = j 2 % 2  ⊢ 3 ≤ A + B + C -/ omega
    linarith
def Dj (R : ℕ → ℝ) := ∀ x i j, ‖x - RR i‖ ≤ R (ty i) → ‖x - RR j‖ ≤ R (ty j) → i = j
lemma tri (x y z : Space) : ‖y - z‖ ≤ ‖x - y‖ + ‖x - z‖ := by simpa only [dist_eq_norm] using dist_triangle_left y z x
lemma Dj.of {R : ℕ → ℝ} (a : R 1 < 2.525) (b : R 0 < 1.46) (c : R 0 + R 1 < 2.92) : Dj R := fun x i j p q => by
  --> ⊢ i = j
  by_contra h; obtain ⟨u, v⟩ := sep_ij h
  --> h : ¬i = j;  u : 2.92 ≤ ‖RR i - RR j‖;  v : ty i = 1 → ty j = 1 → 5.05 ≤ ‖RR i - RR j‖  ⊢ False
  have := tri x (RR i) (RR j); have := ty_lt i; have := ty_lt j
  --> this✝¹ : ‖RR i - RR j‖ ≤ ‖x - RR i‖ + ‖x - RR j‖;  this✝ : ty i < 2;  this : ty j < 2
  interval_cases ty i <;> interval_cases ty j <;> first | linarith | linarith [v rfl rfl]
lemma Dj.lb {R} (h : Dj R) : LB (fun S => ind (R S)) 1 := .of (fun _ _ _ _ => ind_nn ..) fun x s => by
  --> ⊢ ∑ j ∈ s, LS (fun S => ind (R S)) x j ≤ 1
  simp only [LS, ind, sum_boole]; norm_cast; /-> ⊢ #({x_1 ∈ s | ‖x - RR x_1‖ ≤ R (ty x_1)}) ≤ 1 -/ exact card_le_one.2 fun i a j b => h x i j (mem_filter.1 a).2 (mem_filter.1 b).2
variable [FA]
lemma flat_hs {s} (h : s < gn 4 + 2) : ∀ x, ∃ v, HasSum (LS (fun _ => gau (fla s)) x) v ∧ flat s 0 ^ 3 ≤ v ∧ v ≤ flat s 1 ^ 3 := by
  obtain ⟨a, b, c⟩ := FA.Flat; obtain ⟨c, d, e⟩ := c s h
  --> a : bp 4 0 ≤ 0;  b : 2.92 < bend 4
  --> c✝ : ∀ s < gn 4 + 2, 5e-3 ≤ fla s ∧ 0 ≤ flat s 0 ∧ ∀ gi < bn 4, ∀ gj < bsub 4 gi + 1, flat s 0 ≤ ∑ o ∈ range 3, thB (fla s) o 0 (pt 4 gi gj) (pt 4 gi (gj + 1)) ∧ ∑ o ∈ range 3, thB (fla s) o 1 (pt 4 gi gj) (pt 4 gi (gj + 1)) ≤ flat s 1
  --> c : 5e-3 ≤ fla s;  d : 0 ≤ flat s 0
  --> e : ∀ gi < bn 4, ∀ gj < bsub 4 gi + 1, flat s 0 ≤ ∑ o ∈ range 3, thB (fla s) o 0 (pt 4 gi gj) (pt 4 gi (gj + 1)) ∧ ∑ o ∈ range 3, thB (fla s) o 1 (pt 4 gi gj) (pt 4 gi (gj + 1)) ≤ flat s 1
  refine flat_gen c d fun x k => ?_
  --> x : ℝ;  k : |x| ≤ 2.92
  --> ⊢ flat s 0 ≤ ∑ o ∈ range 3, thu (fla s) o x ∧ ∑ o ∈ range 3, thu (fla s) o x ≤ flat s 1
  obtain ⟨i, p, j, q, u, v⟩ := grid (a.trans (abs_nonneg x)) (k.trans_lt b)
  --> i : ℕ;  p : i < bn 4;  j : ℕ;  q : j < bsub 4 i + 1;  u : pt 4 i j ≤ |x|;  v : |x| ≤ pt 4 i (j + 1)
  exact ⟨(e i p j q).1.trans (sum_le_sum fun o _ => (thu_bd c k u v o).1), (sum_le_sum fun o _ => (thu_bd c k u v o).2).trans (e i p j q).2⟩
lemma lb_o : LB (fun _ => gau bet) osup := fun x => (flat_hs (s := gn 4) (by omega) x).imp fun v h => ⟨by simpa [fla] using h.1, h.2.2⟩
lemma lb_s : LB (fun _ => gau betS) ssup := fun x => (flat_hs (s := gn 4 + 1) (by omega) x).imp fun v h => ⟨by simpa [fla] using h.1, h.2.2⟩
lemma lb_w : LB (fun _ => GS 4) wsup := fun x => by
  --> ⊢ ∃ v, HasSum (LS (fun x => GS 4) x) v ∧ v ≤ wsup
  choose! v a b c using fun s (h : s ∈ range (gn 4)) => flat_hs (s := s) (by simp at h; omega) x
  --> v : ℕ → ℝ;  a : ∀ s ∈ range (gn 4), HasSum (LS (fun x => gau (fla s)) x) (v s)
  --> b : ∀ s ∈ range (gn 4), flat s 0 ^ 3 ≤ v s;  c : ∀ s ∈ range (gn 4), v s ≤ flat s 1 ^ 3
  refine ⟨_, (hasSum_sum fun s h => (a s h).mul_left (gc 4 s)).cg (fun j => by unfold LS GS; sc s; simp [fla, mem_range.1 hs]) rfl, sum_le_sum fun s h => ?_⟩
  --> s : ℕ;  h : s ∈ range (gn 4)  ⊢ gc 4 s * v s ≤ max (gc 4 s * flat s 0 ^ 3) (gc 4 s * flat s 1 ^ 3)
  rcases le_total 0 (gc 4 s) with k | k
  --> k : 0 ≤ gc 4 s
  exacts [le_max_of_le_right (mul_le_mul_of_nonneg_left (c s h) k), le_max_of_le_left (mul_le_mul_of_nonpos_left (b s h) k)]
lemma lat_box {k} (h : k < 2) {x : Space} (b : ∀ d, |x d| ≤ 2.92) : ∃ (i : Fin 3 → ℕ) (v : ℝ), (∀ d, i d < xn k ∧ xg k (i d) ^ 2 ≤ x d ^ 2 ∧ x d ^ 2 ≤ xg k (i d + 1) ^ 2) ∧
    HasSum (fun j => if k = 0 ∧ j = 0 then 0 else GS (2 * k + ty j) ‖x - RR j‖) v ∧
    lat3 k 0 0 (i 0) (i 1) (i 2) - lat3 k 1 1 (i 0) (i 1) (i 2) ≤ v ∧ v ≤ lat3 k 0 1 (i 0) (i 1) (i 2) - lat3 k 1 0 (i 0) (i 1) (i 2) := by
  obtain ⟨g1, g2, g3, g4, g5⟩ := FA.X k h
  --> g1 : gn (2 * k + 1) = gn (2 * k)
  --> g2 : ∀ s < gn (2 * k), ga (2 * k + 1) s = ga (2 * k) s ∧ 5e-3 ≤ ga (2 * k) s;  g3 : xg k 0 ≤ 0
  --> g4 : ∀ i < xn k, 0 ≤ xg k i;  g5 : 2.92 < xg k (xn k)
  choose i p q r using fun d => cover (xg k) (g3.trans (abs_nonneg _)) ((b d).trans_lt g5)
  --> i : Fin 3 → ℕ;  p : ∀ (d : Fin 3), i d < xn k;  q : ∀ (d : Fin 3), xg k (i d) ≤ |x.ofLp d|
  --> r : ∀ (d : Fin 3), |x.ofLp d| < xg k (i d + 1)
  refine ⟨i, _, fun d => ⟨p d, by rw [← sq_abs (x d)]; /-> d : Fin 3  ⊢ xg k (i d) ^ 2 ≤ |x.ofLp d| ^ 2 ∧ |x.ofLp d| ^ 2 ≤ xg k (i d + 1) ^ 2 -/ exact ⟨pow_le_pow_left₀ (g4 _ (p d)) (q d) 2, pow_le_pow_left₀ (abs_nonneg _) (r d).le 2⟩⟩,
    (hasSum_sum fun s hs => hasSum_sum (s := range 3) fun A _ => hasSum_sum (s := range 3) fun B _ => hasSum_sum (s := range 3) fun C _ =>
      (hs3 fun d => (thu_hs (g2 s (mem_range.1 hs)).2 (b d) (![A,B,C] d)).1).mul_left (lcf k s A B C)).cg (fun j => ?_) rfl, ?_⟩
  --> j : Z3
  --> ⊢ (if k = 0 ∧ j = 0 then 0 else GS (2 * k + ty j) ‖x - RR j‖) = ∑ i ∈ range (gn (2 * k)), ∑ i_1 ∈ range 3, ∑ i_2 ∈ range 3, ∑ i_3 ∈ range 3, lcf k i i_1 i_2 i_3 * ∏ d, if cls (j d) = ![i_1, i_2, i_3] d then gau (ga (2 * k) i) (x.ofLp d - 2.92 * ↑(j d)) else 0
  · have a := cls_p (j 0); have b := cls_p (j 1); have c := cls_p (j 2)
    --> a : cls (j 0) < 3 ∧ (cls (j 0) = 0 ↔ j 0 = 0) ∧ ↑(cls (j 0)) / 2 = j 0 % 2
    --> b : cls (j 1) < 3 ∧ (cls (j 1) = 0 ↔ j 1 = 0) ∧ ↑(cls (j 1)) / 2 = j 1 % 2
    --> c : cls (j 2) < 3 ∧ (cls (j 2) = 0 ↔ j 2 = 0) ∧ ↑(cls (j 2)) / 2 = j 2 % 2
    have z : j = 0 ↔ j 0 = 0 ∧ j 1 = 0 ∧ j 2 = 0 := by simp [funext_iff, Fin.forall_fin_succ]
    have e (s) : lcf k s (cls (j 0)) (cls (j 1)) (cls (j 2)) = if k = 0 ∧ j = 0 then 0 else gc (2 * k + ty j) s :=
      if_congr (by rw [z]; omega) rfl (congrArg (fun t => gc (2 * k + t) s) (by unfold ty; /-> s : ℕ  ⊢ (if cls (j 0) / 2 = cls (j 1) / 2 ∧ cls (j 0) / 2 = cls (j 2) / 2 then 1 else 0) = if j 0 % 2 = j 1 % 2 ∧ j 0 % 2 = j 2 % 2 then 1 else 0 -/ split_ifs <;> omega))
    rw [sum_congr rfl (g := fun s => lcf k s (cls (j 0)) (cls (j 1)) (cls (j 2)) * ∏ d, gau (ga (2*k) s) (x d - 2.92 * j d)) fun s _ => by
      --> s : ℕ;  x✝ : s ∈ range (gn (2 * k))
      --> ⊢ (∑ i ∈ range 3, ∑ i_1 ∈ range 3, ∑ i_2 ∈ range 3, lcf k s i i_1 i_2 * ∏ d, if cls (j d) = ![i, i_1, i_2] d then gau (ga (2 * k) s) (x.ofLp d - 2.92 * ↑(j d)) else 0) = lcf k s (cls (j 0)) (cls (j 1)) (cls (j 2)) * ∏ d, gau (ga (2 * k) s) (x.ofLp d - 2.92 * ↑(j d))
      rw [sum_eq_single_of_mem _ (mem_range.2 a.1), sum_eq_single_of_mem _ (mem_range.2 b.1), sum_eq_single_of_mem _ (mem_range.2 c.1)]
      --> ⊢ (… * ∏ d, if cls (j d) = ![cls (j 0), cls (j 1), cls (j 2)] d then … else 0) = lcf k s (cls (j 0)) (cls (j 1)) (cls (j 2)) * ∏ d, gau (ga (2 * k) s) (x.ofLp d - 2.92 * ↑(j d))
      · simp [Fin.prod_univ_three]
      --> ⊢ ∀ b ∈ range 3, b ≠ cls (j 2) → (lcf k s (cls (j 0)) (cls (j 1)) b * ∏ d, if cls (j d) = ![cls (j 0), cls (j 1), b] d then … else 0) = 0
      all_goals intro _ _ h; simp [Fin.prod_univ_three, h.symm]]
    --> ⊢ … = ∑ s ∈ range (gn (2 * k)), lcf k s (cls (j 0)) (cls (j 1)) (cls (j 2)) * ∏ d, gau (ga (2 * k) s) (x.ofLp d - 2.92 * ↑(j d))
    simp only [e]; split_ifs; /-> h✝ : k = 0 ∧ j = 0  ⊢ 0 = ∑ x_1 ∈ range (gn (2 * k)), 0 * ∏ x_2, gau (ga (2 * k) x_1) (x.ofLp x_2 - 2.92 * ↑(j x_2)) -/ · simp
    --> h✝ : ¬(k = 0 ∧ j = 0)
    --> ⊢ GS (2 * k + ty j) ‖x - RR j‖ = ∑ x_1 ∈ range (gn (2 * k)), gc (2 * k + ty j) x_1 * ∏ x_2, gau (ga (2 * k) x_1) (x.ofLp x_2 - 2.92 * ↑(j x_2))
    have := ty_lt j
    --> this : ty j < 2
    refine sum_congr (by interval_cases ty j <;> simp [g1]) fun s hs => ?_
    --> s : ℕ;  hs : s ∈ range (gn (2 * k))
    --> ⊢ gc (2 * k + ty j) s * gau (ga (2 * k + ty j) s) ‖x - RR j‖ = gc (2 * k + ty j) s * ∏ x_1, gau (ga (2 * k) s) (x.ofLp x_1 - 2.92 * ↑(j x_1))
    interval_cases ty j <;> simp only [(g2 s (mem_range.1 hs)).1, gau3, Fin.prod_univ_three] <;> rfl
  --> ⊢ … ≤ ∑ i ∈ range (gn (2 * k)), ∑ i_1 ∈ range 3, ∑ i_2 ∈ range 3, ∑ i_3 ∈ range 3, lcf k i i_1 i_2 i_3 * ∏ d, thu (ga (2 * k) i) (![i_1, i_2, i_3] d) (x.ofLp d) ∧ ∑ i ∈ range (gn (2 * k)), ∑ i_1 ∈ range 3, ∑ i_2 ∈ range 3, ∑ i_3 ∈ range 3, lcf k i i_1 i_2 i_3 * ∏ d, thu (ga (2 * k) i) (![i_1, i_2, i_3] d) (x.ofLp d) ≤ …
  have key {c l m u : ℝ} (a : l ≤ m ∧ m ≤ u) : max 0 c * l - max 0 (-c) * u ≤ c * m ∧ c * m ≤ max 0 c * u - max 0 (-c) * l := by
    rcases le_total 0 c with h | h <;> simp [h] <;> constructor <;> nlinarith
  have e (s) (hs : s ∈ range (gn (2 * k))) (o : Fin 3 → ℕ) : ∏ d, thT k 0 (i d) s (o d) ≤ ∏ d, thu (ga (2*k) s) (o d) (x d) ∧ ∏ d, thu (ga (2*k) s) (o d) (x d) ≤ ∏ d, thT k 1 (i d) s (o d) := by
    have t (d) := thu_bd (g2 s (mem_range.1 hs)).2 (b d) (q d) (r d).le (o d)
    --> t : ∀ (d : Fin 3), thB (ga (2 * k) s) (o d) 0 (xg k (i d)) (xg k (i d + 1)) ≤ thu (ga (2 * k) s) (o d) (x.ofLp d) ∧ thu (ga (2 * k) s) (o d) (x.ofLp d) ≤ thB (ga (2 * k) s) (o d) 1 (xg k (i d)) (xg k (i d + 1))
    have z (d) : 0 ≤ thT k 0 (i d) s (o d) := by simp only [thT, thB, thn, gau, if_true]; /-> ⊢ 0 ≤ ∑ n ∈ range 65, if (if n = 32 then 0 else 1 + n % 2) = o d then rexp (-ga (2 * k) s * max 0 (|(xg k (i d) + xg k (i d + 1)) / 2 - 2.92 * (↑n - 32)| + (xg k (i d + 1) - xg k (i d)) / 2) ^ 2) else 0 -/ positivity
    exact ⟨prod_le_prod (fun d _ => z d) fun d _ => (t d).1, prod_le_prod (fun d _ => (z d).trans (t d).1) fun d _ => (t d).2⟩
  simp only [lat3, lat2, mul_sum, ← sum_sub_distrib, if_true, one_ne_zero, if_false]
  constructor <;> refine sum_le_sum fun s hs => sum_le_sum fun A _ => sum_le_sum fun B _ => sum_le_sum fun C _ => ?_ <;>
    have := key (c := lcf k s A B C) (e s hs ![A,B,C]) <;> simp only [Fin.prod_univ_three, Matrix.cons_val] at this ⊢ <;> linarith
lemma lb_m : LB (fun S => GS (2 + S)) msup := LS_red fun x b => by
  --> ⊢ ∃ v, HasSum (LS (fun S => GS (2 + S)) x) v ∧ v ≤ msup
  obtain ⟨i, v, p, q, -, r⟩ := lat_box one_lt_two b
  --> i : Fin 3 → ℕ;  v : ℝ
  --> p : ∀ (d : Fin 3), i d < xn 1 ∧ xg 1 (i d) ^ 2 ≤ x.ofLp d ^ 2 ∧ x.ofLp d ^ 2 ≤ xg 1 (i d + 1) ^ 2
  --> q : HasSum (fun j => if 1 = 0 ∧ j = 0 then 0 else GS (2 * 1 + ty j) ‖x - RR j‖) v
  --> r : v ≤ lat3 1 0 1 (i 0) (i 1) (i 2) - lat3 1 1 0 (i 0) (i 1) (i 2)
  exact ⟨v, q.cg (by simp [LS]) rfl, r.trans (FA.Msup _ (p 0).1 _ (p 1).1 _ (p 2).1)⟩
lemma m_ge {S r} (h : S < 2) (k : 0 ≤ r) : (1 - ind (Rad S 1) r) * ((1 + tD S) * GS S r) ≤ GS (2 + S) r := by
  obtain ⟨a, b, c, d, e⟩ := FA.M S h
  --> a : bp (2 + S) 0 ≤ 0;  b : 0 < bend (2 + S)
  --> c : ∀ gi < bn (2 + S), ∀ gj < bsub (2 + S) gi + 1, 0 ≤ pt (2 + S) gi gj ∧ (if pt (2 + S) gi (gj + 1) ≤ Rad S 1 then 0 else (1 + tD S) * GS S (pt (2 + S) gi gj)) ≤ glo (2 + S) (pt (2 + S) gi gj) (pt (2 + S) gi (gj + 1))
  --> d : (1 + tD S) * GS S (bend (2 + S)) ≤ gtail (2 + S) (bend (2 + S));  e : ga (2 + S) 0 ≤ ga S 0
  have := tD_pos h; have := GS_nn (.inl h) r
  --> this✝ : 0 < tD S;  this : 0 ≤ GS S r
  have w : (1 - ind (Rad S 1) r) * ((1 + tD S) * GS S r) ≤ (1 + tD S) * GS S r := mul_le_of_le_one_left (by positivity) (sub_le_self _ (ind_nn ..))
  rcases lt_or_ge r (bend (2 + S)) with l | l
  --> l : r < bend (2 + S)
  · obtain ⟨i, p, j, q, u, v⟩ := grid (a.trans k) l
    --> i : ℕ;  p : i < bn (2 + S);  j : ℕ;  q : j < bsub (2 + S) i + 1;  u : pt (2 + S) i j ≤ r
    --> v : r ≤ pt (2 + S) i (j + 1)
    obtain ⟨p, q⟩ := c i p j q
    --> p : 0 ≤ pt (2 + S) i j
    --> q : (if pt (2 + S) i (j + 1) ≤ Rad S 1 then 0 else (1 + tD S) * GS S (pt (2 + S) i j)) ≤ glo (2 + S) (pt (2 + S) i j) (pt (2 + S) i (j + 1))
    refine le_trans ?_ (q.trans (glo_le _ p u v)); split_ifs with z
    --> z : pt (2 + S) i (j + 1) ≤ Rad S 1  ⊢ (1 - ind (Rad S 1) r) * ((1 + tD S) * GS S r) ≤ 0
    · simp [ind, v.trans z]
    --> z : ¬pt (2 + S) i (j + 1) ≤ Rad S 1
    --> ⊢ (1 - ind (Rad S 1) r) * ((1 + tD S) * GS S r) ≤ (1 + tD S) * GS S (pt (2 + S) i j)
    · exact w.trans (by gcongr; /-> ⊢ GS S r ≤ GS S (pt (2 + S) i j) -/ exact GS_mono (.inl h) p u)
  --> l : bend (2 + S) ≤ r
  · exact w.trans (gtail_use (by omega) b.le l d (by rw [mul_assoc]; gcongr; /-> ⊢ GS S r ≤ GS S (bend (2 + S)) * (gau (ga (2 + S) 0) r / gau (ga (2 + S) 0) (bend (2 + S))) -/ exact GS_dec (.inl h) e b.le l))
lemma out_nn {S} (h : S < 2) (r) : 0 ≤ (1 - ind (Rad S 1) r) * ((1 + tD S) * GS S r) := by
  have := tD_pos h; have := GS_nn (.inl h) r; /-> this✝ : 0 < tD S;  this : 0 ≤ GS S r -/ exact mul_nonneg (by unfold ind; split_ifs <;> simp) (by positivity)
lemma lb_out : LB (fun S r => (1 - ind (Rad S 1) r) * ((1 + tD S) * GS S r)) msup := .of (fun S h r _ => out_nn h r) fun x s =>
  (sum_le_sum fun j _ => m_ge (ty_lt j) (norm_nonneg _)).trans (lb_m.fin (fun S h r k => (out_nn h r).trans (m_ge h k)) x s)
lemma lb_V : ∃ C, LB GS C := by
  let K := ∑ S ∈ range 2, GS S 0 / gau bet (Rad S 1)
  have k0 (S) (h : S ∈ range 2) := div_nonneg (GS_nn (.inl (mem_range.1 h)) 0) (gau_pos bet (Rad S 1)).le
  --> k0 : ∀ S ∈ range 2, 0 ≤ GS S 0 / gau bet (Rad S 1)
  refine ⟨_, .of (fun S h r _ => GS_nn (.inl h) r) fun x s => le_trans ?_ (add_le_add (lb_out.fin (fun S h r _ => out_nn h r) x s)
    (mul_le_mul_of_nonneg_left (lb_o.fin (fun _ _ _ _ => (gau_pos ..).le) x s) (sum_nonneg k0)))⟩
  --> x : Space;  s : Finset Z3
  --> ⊢ ∑ j ∈ s, LS GS x j ≤ ∑ j ∈ s, LS (fun S r => (1 - ind (Rad S 1) r) * ((1 + tD S) * GS S r)) x j + (∑ i ∈ range 2, GS i 0 / gau bet (Rad i 1)) * ∑ j ∈ s, LS (fun x => gau bet) x j
  rw [mul_sum, ← sum_add_distrib]; refine sum_le_sum fun j _ => ?_
  --> j : Z3;  x✝ : j ∈ s  ⊢ LS GS x j ≤ … + … * LS (fun x => gau bet) x j
  unfold LS; have h := ty_lt j; have r0 := norm_nonneg (x - RR j); generalize ty j = S, ‖x - RR j‖ = r at *
  --> S : ℕ;  r : ℝ;  h : S < 2;  r0 : 0 ≤ r  ⊢ GS S r ≤ … S r + … * (fun x => gau bet) S r
  have g := gau_pos bet r; have t := tD_pos h; have v := GS_nn (.inl h) r; have k := k0 S (mem_range.2 h)
  --> g : 0 < gau bet r;  t : 0 < tD S;  v : 0 ≤ GS S r;  k : 0 ≤ GS S 0 / gau bet (Rad S 1)
  grw [← single_le_sum k0 (mem_range.2 h)]; simp only [ind]; split_ifs with e
  --> e : r ≤ Rad S 1  ⊢ GS S r ≤ (1 - 1) * ((1 + tD S) * GS S r) + GS S 0 / gau bet (Rad S 1) * gau bet r
  · grw [← gau_mono bet_pos.le r0 e]; /-> ⊢ GS S r ≤ (1 - 1) * ((1 + tD S) * GS S r) + GS S 0 / gau bet (Rad S 1) * gau bet (Rad S 1) -/ simpa [(gau_pos ..).ne'] using GS_mono (.inl h) le_rfl r0
  --> e : ¬r ≤ Rad S 1  ⊢ GS S r ≤ (1 - 0) * ((1 + tD S) * GS S r) + GS S 0 / gau bet (Rad S 1) * gau bet r
  · nlinarith
omit [FA] in
def Vper (x : Space) := ∑' j, LS GS x j
lemma Vper_hs (x) : HasSum (LS GS x) (Vper x) := lb_V.elim fun _ h => (h x).elim fun _ h => h.1.summable.hasSum
lemma Vper_sh {s} (h : ty s = 1) (x) : Vper (x + RR s) = Vper x := by
  rw [Vper, ← (Equiv.addRight s).tsum_eq]; /-> ⊢ ∑' (c : Z3), LS GS (x + RR s) ((Equiv.addRight s) c) = Vper x -/ exact tsum_congr fun j => by simpa using congrFun (LS_sh h GS (x + RR s)) j
lemma Vper_bm : BM Vper := lb_V.elim fun C h => ⟨Measurable.tsum fun j => Continuous.measurable (by unfold LS; fun_prop), C, fun x => by
  --> ⊢ |Vper x| ≤ C
  obtain ⟨v, a, b⟩ := h x
  --> v : ℝ;  a : HasSum (LS GS x) v;  b : v ≤ C
  rwa [(Vper_hs x).unique a, abs_of_nonneg (a.nonneg fun j => GS_nn (.inl (ty_lt j)) _)]⟩
lemma Rb_le : Rad 1 1 ≤ 2.52 := FA.R.2.2.2.2
lemma Vper_near {x : Space} (h : ‖x‖ ≤ Rad 1 0) : |Vper x - GS 1 ‖x‖ - (v0 + v1 * ‖x‖ ^ 2)| ≤ dv0 + dv1 * ‖x‖ ^ 4 := by
  obtain ⟨i, v, p, q, a, b⟩ := lat_box two_pos (x := x) fun d => by linarith [abs_co x d, Rb_le, Rad_le one_lt_two]
  --> i : Fin 3 → ℕ;  v : ℝ
  --> p : ∀ (d : Fin 3), i d < xn 0 ∧ xg 0 (i d) ^ 2 ≤ x.ofLp d ^ 2 ∧ x.ofLp d ^ 2 ≤ xg 0 (i d + 1) ^ 2
  --> q : HasSum (fun j => if 0 = 0 ∧ j = 0 then 0 else GS (2 * 0 + ty j) ‖x - RR j‖) v
  --> a : lat3 0 0 0 (i 0) (i 1) (i 2) - lat3 0 1 1 (i 0) (i 1) (i 2) ≤ v
  --> b : v ≤ lat3 0 0 1 (i 0) (i 1) (i 2) - lat3 0 1 0 (i 0) (i 1) (i 2)
  rw [(Vper_hs x).unique ((q.add (hasSum_ite_eq 0 (GS 1 ‖x‖))).cg (fun j => by by_cases e : j = 0 <;> simp [LS, e, ty, show RR 0 = 0 by ext; simp]) rfl)]
  --> ⊢ |v + GS 1 ‖x‖ - GS 1 ‖x‖ - (v0 + v1 * ‖x‖ ^ 2)| ≤ dv0 + dv1 * ‖x‖ ^ 4
  have u : xr (i 0) (i 1) (i 2) ≤ ‖x‖ ^ 2 ∧ ‖x‖ ^ 2 ≤ xr (i 0 + 1) (i 1 + 1) (i 2 + 1) := by
    simp only [xr, nsq, Fin.sum_univ_three]; /-> ⊢ xg 0 (i 0) ^ 2 + xg 0 (i 1) ^ 2 + xg 0 (i 2) ^ 2 ≤ x.ofLp 0 ^ 2 + x.ofLp 1 ^ 2 + x.ofLp 2 ^ 2 ∧ x.ofLp 0 ^ 2 + x.ofLp 1 ^ 2 + x.ofLp 2 ^ 2 ≤ xg 0 (i 0 + 1) ^ 2 + xg 0 (i 1 + 1) ^ 2 + xg 0 (i 2 + 1) ^ 2 -/ constructor <;> linarith [(p 0).2, (p 1).2, (p 2).2]
  obtain ⟨c, d⟩ := max_le_iff.1 ((FA.Rest _ (p 0).1 _ (p 1).1 _ (p 2).1).resolve_left (u.1.trans (by gcongr)).not_gt)
  --> c : lat3 0 0 1 (i 0) (i 1) (i 2) - lat3 0 1 0 (i 0) (i 1) (i 2) - v0 - v1 * xr (i 0) (i 1) (i 2) ≤ dv0 + dv1 * xr (i 0) (i 1) (i 2) ^ 2
  --> d : v0 + v1 * xr (i 0 + 1) (i 1 + 1) (i 2 + 1) - lat3 0 0 0 (i 0) (i 1) (i 2) + lat3 0 1 1 (i 0) (i 1) (i 2) ≤ dv0 + dv1 * xr (i 0) (i 1) (i 2) ^ 2
  obtain ⟨-, -, -, v1, d1, -⟩ := FA.Par
  --> v1 : 0 ≤ Numerics.v1;  d1 : 0 ≤ dv1
  have := mul_le_mul_of_nonneg_left (pow_le_pow_left₀ (by unfold xr; positivity) u.1 2) d1
  --> this : dv1 * xr (i 0) (i 1) (i 2) ^ 2 ≤ dv1 * (‖x‖ ^ 2) ^ 2
  rw [abs_le]; /-> ⊢ -(dv0 + dv1 * ‖x‖ ^ 4) ≤ v + GS 1 ‖x‖ - GS 1 ‖x‖ - (v0 + Numerics.v1 * ‖x‖ ^ 2) ∧ v + GS 1 ‖x‖ - GS 1 ‖x‖ - (v0 + Numerics.v1 * ‖x‖ ^ 2) ≤ dv0 + dv1 * ‖x‖ ^ 4 -/ constructor <;> linarith [mul_le_mul_of_nonneg_left u.1 v1, mul_le_mul_of_nonneg_left u.2 v1]
end
end

/-! ## Chan -/
section
open MeasureTheory Finset Real Numerics
noncomputable section
def thf (S : ℕ) (r : ℝ) := tha * ind (Rad S 0) r + thb * S * ind (Rad S 1) r
def wf (S : ℕ) (r : ℝ) := ind (Rad S 1) r * (-(1 + tD S) * GS S r)
def Qy (S l : ℕ) (y y' : ℝ → ℝ) (r : ℝ) := thf S r * (r ^ 2 * y' r ^ 2 + l * (l + 1) * y r ^ 2) + r ^ 2 * wf S r * y r ^ 2
def qf (n : ℕ) (A : ℕ → ℕ → ℝ) (x y : ℕ → ℝ) := ∑ i ∈ range n, ∑ j ∈ range n, x i * A i j * y j
def mv (A : ℕ → ℕ → ℝ) (x : ℕ → ℝ) (i : ℕ) := ∑ j ∈ range nf, A i j * x j
def chi (S l : ℕ) (c : ℕ → ℝ) (r : ℝ) := ∑ i ∈ range nf, c i * fn S l 0 i r
lemma qf_mv (A B x) : qf nf A (mv B x) (mv B x) = qf nf (fun j J => ∑ i ∈ range nf, B i j * ∑ I ∈ range nf, A i I * B I J) x x := by
  simp only [qf, mv, mul_sum, sum_mul]; rw [comm22, sum_comm]; /-> ⊢ ∑ y ∈ range nf, ∑ x_1 ∈ range nf, ∑ a ∈ range nf, ∑ b ∈ range nf, B a y * x y * A a b * (B b x_1 * x x_1) = ∑ x_1 ∈ range nf, ∑ x_2 ∈ range nf, ∑ x_3 ∈ range nf, ∑ i ∈ range nf, x x_1 * (B x_3 x_1 * (A x_3 i * B i x_2)) * x x_2 -/ sring
lemma sq_sum (m n) (B : ℕ → ℕ → ℝ) (x : ℕ → ℝ) : ∑ i ∈ range m, (∑ j ∈ range n, B i j * x j) ^ 2 = qf n (fun j J => ∑ i ∈ range m, B i j * B i J) x x := by
  simp only [qf, sq, mul_sum, sum_mul]; rw [comm12]; /-> ⊢ ∑ b ∈ range n, ∑ c ∈ range n, ∑ a ∈ range m, B a c * x c * (B a b * x b) = ∑ x_1 ∈ range n, ∑ x_2 ∈ range n, ∑ i ∈ range m, x x_1 * (B i x_1 * B i x_2) * x x_2 -/ sring
lemma qf_add (n A B x y) : qf n (fun i j => A i j + B i j) x y = qf n A x y + qf n B x y := by simp only [qf, mul_add, add_mul, sum_add_distrib]
lemma qf_sub (n A B x y) : qf n (fun i j => A i j - B i j) x y = qf n A x y - qf n B x y := by simp only [qf, mul_sub, sub_mul, sum_sub_distrib]
lemma qf_cmul (n c A x y) : qf n (fun i j => c * A i j) x y = c * qf n A x y := by simp only [qf, mul_sum]; sring
lemma qf_div (n c A x y) : qf n (fun i j => A i j / c) x y = qf n A x y / c := by simp only [div_eq_inv_mul, qf_cmul]
lemma qf_neg (n A x y) : qf n (fun i j => -A i j) x y = -qf n A x y := by simp [qf]
lemma qf_zero (n x y) : qf n (fun i j => 0) x y = 0 := by simp [qf]
lemma qf_diag (n) (d : ℕ → ℝ) (x) : qf n (fun i j => if i = j then d i else 0) x x = ∑ i ∈ range n, d i * x i ^ 2 := by
  unfold qf; sc i; simp [mem_range.1 hi]; ring
lemma qf_mv1 (A x y) : qf nf A x y = ∑ i ∈ range nf, mv A y i * x i := by simp only [qf, mv, sum_mul]; /-> ⊢ ∑ i ∈ range nf, ∑ j ∈ range nf, x i * A i j * y j = ∑ i ∈ range nf, ∑ i_1 ∈ range nf, A i i_1 * y i_1 * x i -/ sring
lemma HI.qf {X : Type} [MeasurableSpace X] {μ : Measure X} (n) (x y : ℕ → ℝ) {f : ℕ → ℕ → X → ℝ} {A : ℕ → ℕ → ℝ}
    (h : ∀ i ∈ range n, ∀ j ∈ range n, HI μ (f i j) (A i j)) : HI μ (fun r => qf n (fun i j => f i j r) x y) (qf n A x y) :=
  .sum _ fun i a => .sum _ fun j b => ((h i a j b).cmul _).mulc _
lemma qf_one (n) (a b x y : ℕ → ℝ) : qf n (fun i j => a i * b j) x y = (∑ i ∈ range n, x i * a i) * ∑ i ∈ range n, y i * b i := by
  rw [qf, sum_mul_sum]; sring
lemma HI.cae {μ : Measure ℝ} {f g : ℝ → ℝ} {a} (h : HI μ f a) (e : f =ᵐ[μ] g) : HI μ g a := ⟨h.1.congr e, (integral_congr_ae e).symm.trans h.2⟩
variable [FA] {S l : ℕ} (hS : S < 2) (hl : l < 7) {φ y y' : ℝ → ℝ}
include hS
lemma Qy_int (a : Continuous y) (b : Continuous y') : Integrable (Qy S l y y') mR := by
  have i (k) (h : k < 2) (f : ℝ → ℝ) (c : Continuous f) := ind_ioc (Rad_nn hS h) (Integrable.hi c.integrableOn_Ioc)
  --> i : ∀ k < 2, ∀ (f : ℝ → ℝ), Continuous f → HI mR (fun r => ind (Rad S k) r * f r) (∫ (x : ℝ) in Set.Ioc 0 (Rad S k), f x)
  exact (((i 0 (by omega) (fun r => tha * (r ^ 2 * y' r ^ 2 + l * (l + 1) * y r ^ 2)) (by fun_prop)).add
    (i 1 (by omega) (fun r => thb * S * (r ^ 2 * y' r ^ 2 + l * (l + 1) * y r ^ 2) - r ^ 2 * (1 + tD S) * GS S r * y r ^ 2) (by fun_prop))).cf fun r => by unfold Qy thf wf; ring).1
lemma KG_qf (z : ℕ → ℝ) : qf (gN S 1) (KG S l) (fun n => z (n+1)) (fun n => z (n+1)) = ∑ n ∈ range (gN S 1), (kaa S l n * (z (n+1) - z n) ^ 2 + dgg S l n * z (n+1) ^ 2) +
    ∑ i ∈ range (ipar 5), (∑ n ∈ range (gN S 1), ED S l i n * z (n+1)) ^ 2 := by
  unfold KG; rw [qf_add, qf_sub, qf_diag, sq_sum]; congr 1
  --> ⊢ (∑ i ∈ range (gN S 1), ((dgg S l i + if 0 < i then kaa S l i else 0) + if i + 1 < gN S 1 then kaa S l (i + 1) else 0) * z (i + 1) ^ 2 - qf (gN S 1) (fun n N => if n + 1 = N then 2 * kaa S l N else 0) (fun n => z (n + 1)) fun n => z (n + 1)) = …
  have : kaa S l 0 = 0 := by simp [kaa, gr_0 hS]
  simp only [qf, mul_ite, ite_mul, mul_zero, zero_mul, sum_ite_eq, mem_range, add_mul, sum_add_distrib]
  rcases gN S 1 with _ | N; /-> ⊢ (((∑ x ∈ range 0, dgg S l x * z (x + 1) ^ 2 + ∑ x ∈ range 0, if 0 < x then kaa S l x * z (x + 1) ^ 2 else 0) + ∑ x ∈ range 0, if x + 1 < 0 then kaa S l (x + 1) * z (x + 1) ^ 2 else 0) - ∑ x ∈ range 0, if x + 1 < 0 then z (x + 1) * (2 * kaa S l (x + 1)) * z (x + 1 + 1) else 0) = ∑ x ∈ range 0, kaa S l x * (z (x + 1) - z x) ^ 2 + ∑ x ∈ range 0, dgg S l x * z (x + 1) ^ 2 -/ · simp
  --> N : ℕ
  --> ⊢ (((∑ x ∈ range (N + 1), dgg S l x * z (x + 1) ^ 2 + ∑ x ∈ range (N + 1), if 0 < x then kaa S l x * z (x + 1) ^ 2 else 0) + ∑ x ∈ range (N + 1), if x + 1 < N + 1 then kaa S l (x + 1) * z (x + 1) ^ 2 else 0) - ∑ x ∈ range (N + 1), if x + 1 < N + 1 then z (x + 1) * (2 * kaa S l (x + 1)) * z (x + 1 + 1) else 0) = ∑ x ∈ range (N + 1), kaa S l x * (z (x + 1) - z x) ^ 2 + ∑ x ∈ range (N + 1), dgg S l x * z (x + 1) ^ 2
  have e (f : ℕ → ℝ) : ∑ x ∈ range (N+1), (if x + 1 < N + 1 then f x else 0) = ∑ x ∈ range N, f x := by
    rw [sum_range_succ, sum_ite_of_true (by simp)]; /-> ⊢ (∑ x ∈ range N, f x + if N + 1 < N + 1 then f N else 0) = ∑ x ∈ range N, f x -/ simp
  simp only [e]; simp only [sum_range_succ', this, lt_irrefl, if_false, Nat.succ_pos, if_true]
  --> ⊢ ∑ k ∈ range N, dgg S l (k + 1) * z (k + 1 + 1) ^ 2 + dgg S l 0 * z (0 + 1) ^ 2 + (∑ x ∈ range N, kaa S l (x + 1) * z (x + 1 + 1) ^ 2 + 0) + ∑ x ∈ range N, kaa S l (x + 1) * z (x + 1) ^ 2 - ∑ x ∈ range N, … = ∑ k ∈ range N, kaa S l (k + 1) * (z (k + 1 + 1) - z (k + 1)) ^ 2 + 0 * (z (0 + 1) - z 0) ^ 2 + (∑ k ∈ range N, dgg S l (k + 1) * z (k + 1 + 1) ^ 2 + dgg S l 0 * z (0 + 1) ^ 2)
  rw [show ∑ k ∈ range N, kaa S l (k+1) * (z (k+1+1) - z (k+1)) ^ 2 = ∑ k ∈ range N, (kaa S l (k+1) * z (k+1+1) ^ 2 + kaa S l (k+1) * z (k+1) ^ 2 - z (k+1) * (2 * kaa S l (k+1)) * z (k+1+1)) by sring, sum_sub_distrib, sum_add_distrib]; /-> ⊢ … = ∑ x ∈ range N, kaa S l (x + 1) * z (x + 1 + 1) ^ 2 + ∑ x ∈ range N, kaa S l (x + 1) * z (x + 1) ^ 2 - ∑ x ∈ range N, z (x + 1) * (2 * kaa S l (x + 1)) * z (x + 1 + 1) + 0 * (z (0 + 1) - z 0) ^ 2 + … -/ ring
lemma ind_cell {n r} (h : n < gN S 1) (a : gr S n < r) (b : r ≤ gr S (n+1)) : ind (Rad S 1) r = 1 ∧ ind (Rad S 0) r = (if n < gN S 0 then 1 else 0) ∧ thf S r = thc S n := by
  have p : ind (Rad S 1) r = 1 := if_pos (b.trans (gr_mono hS _ _ h le_rfl))
  have q : ind (Rad S 0) r = (if n < gN S 0 then 1 else 0) := by
    split_ifs with e
    --> e : n < gN S 0  ⊢ ind (Rad S 0) r = 1
    exacts [if_pos (b.trans (gr_mono hS _ _ e (gN_le hS))), if_neg ((gr_mono hS _ _ (not_lt.1 e) h.le).trans_lt a).not_ge]
  simp [thf, thc, p, q]
lemma ind_out {r} (a : Rad S 1 < r) : ind (Rad S 1) r = 0 ∧ thf S r = 0 := by
  simp [thf, ind, a.not_ge, ((Rad_le hS).trans_lt a).not_ge]
lemma thf_ok {r} (a : 0 < r) : 0 ≤ thf S r ∧ 0 ≤ 56 * thf S r + r ^ 2 * wf S r := by
  refine ⟨by have := FA.R.1; have := FA.R.2.1; unfold thf ind; positivity, ?_⟩
  --> ⊢ 0 ≤ 56 * thf S r + r ^ 2 * wf S r
  rcases lt_or_ge (Rad S 1) r with h | h
  --> h : Rad S 1 < r
  · simp [wf, ind_out hS h]
  --> h : r ≤ Rad S 1
  obtain ⟨n, h, p, q⟩ : ∃ n < gN S 1, gr S n < r ∧ r ≤ gr S (n+1) := by
    obtain ⟨n, h, p, q⟩ := cover (fun n => if gr S n < r then 0 else 1) (n := gN S 1) (x := 0) (by simp [gr_0 hS, a]) (by simp [show ¬ gr S (gN S 1) < r from h.not_gt])
    --> n : ℕ;  h : n < gN S 1;  p : (if gr S n < r then 0 else 1) ≤ 0
    --> q : 0 < if gr S (n + 1) < r then 0 else 1
    exact ⟨n, h, by grind⟩
  have u := ((FA.Gr S hS).2.2.2.2.2.2 n h).2
  --> u : (1 + tD S) * GS S (gr S n) * gr S (n + 1) ^ 2 ≤ 56 * thc S n
  have := tD_pos hS; have := GS_nn (.inl hS) (gr S n); have := GS_mono (.inl hS) (gr_nn hS h.le) p.le
  --> this✝¹ : 0 < tD S;  this✝ : 0 ≤ GS S (gr S n);  this : GS S r ≤ GS S (gr S n)
  have : (1 + tD S) * GS S r * r ^ 2 ≤ 56 * thc S n := le_trans (by gcongr) u
  simp only [wf, ind_cell hS h p q]; /-> ⊢ 0 ≤ 56 * thc S n + r ^ 2 * (1 * (-(1 + tD S) * GS S r)) -/ linarith
include hl
lemma chan1 (bφ : BM φ) (b : BM y) (d : ∀ r, HasDerivAt y (y' r) r) (c : Continuous y') (x : ℕ → ℝ) :
    2 * ∑ k ∈ range (7 * nf), x k * (cA (k / nf) * rip (fn S l (k / nf) (k % nf)) φ + cB S (k / nf) * rip (fn S l (k / nf) (k % nf)) y +
      ∑ n ∈ range (gN S 1), (if k / nf = 6 ∧ k % nf < ipar 5 then ED S l (k % nf) n else 0) * y (gr S (n+1))) ≤
    (∫ r, Qy S l y y' r ∂mR) + eta0 S * rip (gau bet) (φ · ^ 2) + eout * rip (gau bet) (y · ^ 2) + qf (7 * nf) (GG S l) x x +
      ∑ i ∈ range (ipar 5), (∑ n ∈ range (gN S 1), ED S l i n * y (gr S (n+1))) ^ 2 := by
  let f (k) := fn S l (k / nf) (k % nf)
  let p (r) := ∑ k ∈ range (7 * nf), x k * (cA (k / nf) * f k r)
  let e (r) := ∑ k ∈ range (7 * nf), x k * (cB S (k / nf) * f k r)
  have i1 : HI mR (fun r => r ^ 2 * (p r * φ r + e r * y r)) _ := (HI.sum (range (7 * nf)) fun k _ =>
    ((((fn_gd hS hl (k / nf) (k % nf)).hi bφ).cmul (cA (k / nf))).add (((fn_gd hS hl (k / nf) (k % nf)).hi b).cmul (cB S (k / nf)))).cmul (x k)).cf fun r => by
      --> r : ℝ
      --> ⊢ r ^ 2 * (p r * φ r + e r * y r) = ∑ i ∈ range (7 * nf), x i * (cA (i / nf) * (r ^ 2 * (fn S l (i / nf) (i % nf) r * φ r)) + cB S (i / nf) * (r ^ 2 * (fn S l (i / nf) (i % nf) r * y r)))
      simp only [p, e, f, sum_mul, ← sum_add_distrib, mul_sum]; /-> ⊢ ∑ i ∈ range (7 * nf), r ^ 2 * (x i * (cA (i / nf) * fn S l (i / nf) (i % nf) r) * φ r + x i * (cB S (i / nf) * fn S l (i / nf) (i % nf) r) * y r) = … -/ sring
  --> i1 : HI mR (fun r => r ^ 2 * (p r * φ r + e r * y r)) (∑ i ∈ range (7 * nf), x i * (cA (i / nf) * rip (fn S l (i / nf) (i % nf)) φ + cB S (i / nf) * rip (fn S l (i / nf) (i % nf)) y))
  have i2 : HI mR (fun r => r ^ 2 * (eta0 S * gau bet r)⁻¹ * (p r * p r) + r ^ 2 * (ind (Rad S 1) r * iot S r + (1 - ind (Rad S 1) r) * (eout * gau bet r)⁻¹) * (e r * e r))
      (qf (7 * nf) (fun k K => GB S l (k / nf) (k % nf) (K / nf) (K % nf)) x x) := by
    simp only [p, e, ← qf_one, ← qf_cmul, ← qf_add]
    --> ⊢ HI mR (fun r => qf (7 * nf) (fun i j => r ^ 2 * (eta0 S * gau bet r)⁻¹ * (cA (i / nf) * f i r * (cA (j / nf) * f j r)) + … * (cB S (i / nf) * f i r * (cB S (j / nf) * f j r))) x x) …
    refine HI.qf _ _ _ fun k _ K _ => ?_
    --> k : ℕ;  x✝¹ : k ∈ range (7 * nf);  K : ℕ;  x✝ : K ∈ range (7 * nf)
    --> ⊢ HI mR (fun r => r ^ 2 * (eta0 S * gau bet r)⁻¹ * (cA (k / nf) * f k r * (cA (K / nf) * f K r)) + … * (cB S (k / nf) * f k r * (cB S (K / nf) * f K r))) (GB S l (k / nf) (k % nf) (K / nf) (K % nf))
    have F (w j) := FG_hi hS hl w j (k / nf) (k % nf) (K / nf) (K % nf)
    --> F : ∀ (w j : ℕ), HI mR (fun r => cut S j r * r ^ 2 * wgt w r * (fn S l (k / nf) (k % nf) r * fn S l (K / nf) (K % nf) r)) (FG S l w j (k / nf) (k % nf) (K / nf) (K % nf))
    refine (((F 2 2).cmul _).add (((((F 0 1).cmul _).add ((F 1 1).cmul _)).add (((F 2 2).sub (F 2 1)).mulc eout⁻¹)).cmul _)).cf fun r => ?_
    --> r : ℝ  ⊢ (long)
    simp [cut, wgt, gau_neg, iot, f]; ring
  have I := ((((Qy_int hS (l := l) (continuous_iff_continuousAt.2 fun r => (d r).continuousAt) c).hi.add (((gau_gd bet_pos).hi bφ.sq).cmul (eta0 S))).add
    (((gau_gd bet_pos).hi b.sq).cmul eout)).add i2).sub (i1.cmul 2)
  have A1 (r) := amgm (mul_pos (eta0_pos hS) (gau_pos bet r)) (p r) (φ r)
  --> A1 : ∀ (r : ℝ), 2 * p r * φ r ≤ eta0 S * gau bet r * φ r ^ 2 + (eta0 S * gau bet r)⁻¹ * p r ^ 2
  have A2 (r) := amgm (mul_pos eout_pos (gau_pos bet r))
  --> A2 : ∀ (r e y : ℝ), 2 * e * y ≤ eout * gau bet r * y ^ 2 + (eout * gau bet r)⁻¹ * e ^ 2
  let B (k n) := BB0 S l k n - if k / nf = 6 ∧ k % nf < ipar 5 then ED S l (k % nf) n else 0
  have T := (le_add_of_nonneg_right (setIntegral_nonneg measurableSet_Ioi fun r hr => by
    --> r : ℝ;  hr : r ∈ Set.Ioi (gr S (gN S 1))
    --> ⊢ 0 ≤ Qy S l y y' r + eta0 S * (r ^ 2 * (gau bet r * φ r ^ 2)) + eout * (r ^ 2 * (gau bet r * y r ^ 2)) + (r ^ 2 * (eta0 S * gau bet r)⁻¹ * (p r * p r) + r ^ 2 * (ind (Rad S 1) r * iot S r + (1 - ind (Rad S 1) r) * (eout * gau bet r)⁻¹) * (e r * e r)) - 2 * (r ^ 2 * (p r * φ r + e r * y r))
    simp only [Qy, wf, ind_out hS hr]; linear_combination r ^ 2 * A1 r + r ^ 2 * A2 r (e r) (y r))).trans (tele I.1 (gr S) (gr_0 hS) _ (gr_mono hS)
    (fun n => kaa S l n * (y (gr S (n+1)) - y (gr S n)) ^ 2 + dgg S l n * y (gr S (n+1)) ^ 2 - 2 * y (gr S (n+1)) * ∑ k ∈ range (7 * nf), x k * B k n) fun n h z hz => by
    --> n : ℕ;  h : n < gN S 1;  z : ℝ
    --> hz : HI (mI (gr S n) (gr S (n + 1))) (fun x => Qy S l y y' x + eta0 S * (x ^ 2 * (gau bet x * φ x ^ 2)) + eout * (x ^ 2 * (gau bet x * y x ^ 2)) + (x ^ 2 * (eta0 S * gau bet x)⁻¹ * (p x * p x) + x ^ 2 * (ind (Rad S 1) x * iot S x + (1 - ind (Rad S 1) x) * (eout * gau bet x)⁻¹) * (e x * e x)) - 2 * (x ^ 2 * (p x * φ x + e x * y x))) z
    --> ⊢ kaa S l n * (y (gr S (n + 1)) - y (gr S n)) ^ 2 + dgg S l n * y (gr S (n + 1)) ^ 2 - 2 * y (gr S (n + 1)) * ∑ k ∈ range (7 * nf), x k * B k n ≤ z
    obtain ⟨k1, k2, k3⟩ := FA.Kap S hS l hl n h
    --> k1 : 0 ≤ kap S l n;  k2 : 0 ≤ Numerics.k1 S l n;  k3 : 0 < UU S l n + Numerics.k1 S l n
    obtain ⟨t0, -, s1, s2, -, -, g⟩ := FA.Gr S hS
    --> t0 : 0 < tD S;  s1 : 0 < spar S 1;  s2 : 0 ≤ spar S 2
    --> g : ∀ j < gN S 1, gr S j < gr S (j + 1) ∧ (1 + tD S) * GS S (gr S j) * gr S (j + 1) ^ 2 ≤ 56 * thc S j
    have g0 := gr_nn hS h.le
    --> g0 : 0 ≤ gr S n
    refine cell (e := e) d c g0 (g n h).1 k2 k3 (show 0 < iot S (gr S n) by unfold iot; positivity) k1 ?_ hz fun r u v => ?_
    --> ⊢ HI (mI (gr S n) (gr S (n + 1))) (fun r => r ^ 2 * e r) (∑ k ∈ range (7 * nf), x k * B k n)
    · simp only [e, mul_sum]; refine .sum _ fun k _ => ?_
      --> k : ℕ;  x✝ : k ∈ range (7 * nf)
      --> ⊢ HI (mI (gr S n) (gr S (n + 1))) (fun r => r ^ 2 * (x k * (cB S (k / nf) * f k r))) (x k * B k n)
      simp only [B, BB0, fnz_eq, add_sub_cancel_right]
      --> ⊢ HI (mI (gr S n) (gr S (n + 1))) … (x k * ((cB S (k / nf) * if rho (k / nf) = 0 ∧ gN S 0 ≤ n then 0 else 1) * ∑ j ∈ range 3, ∑ e ∈ range (nE S l), fc S l (k / nf) (k % nf) j e * (CI S l (n + 1) j e - CI S l n j e)))
      refine HI.cae (((fn0_cell hS hl _ _ h).cmul _).cmul _)
        (ae_restrict_of_forall_mem measurableSet_Ioc fun r hr => ?_)
      --> r : ℝ;  hr : r ∈ Set.Ioc (gr S n) (gr S (n + 1))
      --> ⊢ (fun x_1 => x k * (… * (x_1 ^ 2 * (x_1 ^ l * fn0 S l (k / nf) (k % nf) x_1)))) r = (fun r => r ^ 2 * (x k * (cB S (k / nf) * f k r))) r
      simp only [f, fn, cut]
      --> ⊢ x k * (… * (r ^ 2 * (r ^ l * fn0 S l (k / nf) (k % nf) r))) = r ^ 2 * (x k * (cB S (k / nf) * (r ^ l * ((if rho (k / nf) < 2 then ind (Rad S (rho (k / nf))) r else 1) * fn0 S l (k / nf) (k % nf) r))))
      rcases rho (k / nf) with _ | _ | _ <;> simp [ind_cell hS h hr.1 hr.2, -mul_eq_mul_left_iff] <;> grind
    --> r : ℝ;  u : gr S n < r;  v : r ≤ gr S (n + 1)
    --> ⊢ r ^ 2 * (thc S n * y' r ^ 2 + UU S l n * y r ^ 2 - 2 * e r * y r + iot S (gr S n) * e r ^ 2) ≤ Qy S l y y' r + eta0 S * (r ^ 2 * (gau bet r * φ r ^ 2)) + eout * (r ^ 2 * (gau bet r * y r ^ 2)) + (r ^ 2 * (eta0 S * gau bet r)⁻¹ * (p r * p r) + r ^ 2 * (ind (Rad S 1) r * iot S r + (1 - ind (Rad S 1) r) * (eout * gau bet r)⁻¹) * (e r * e r)) - 2 * (r ^ 2 * (p r * φ r + e r * y r))
    have r0 := g0.trans_lt u
    --> r0 : 0 < r
    have a1 : iot S (gr S n) ≤ iot S r := by unfold iot; /-> ⊢ spar S 1 + spar S 2 * gr S n ^ 2 ≤ spar S 1 + spar S 2 * r ^ 2 -/ gcongr
    have a2 := GS_mono (.inl hS) g0 u.le
    --> a2 : GS S r ≤ GS S (gr S n)
    have a3 : r ^ 2 / gr S (n+1) ^ 2 ≤ 1 := div_le_one_of_le₀ (by gcongr) (by positivity)
    have a4 := (thf_ok hS r0).1
    --> a4 : 0 ≤ thf S r
    simp only [Qy, wf, ind_cell hS h u v, UU] at a4 ⊢; push_cast
    --> a4 : 0 ≤ thc S n
    --> ⊢ r ^ 2 * (thc S n * y' r ^ 2 + (thc S n * (↑l * (↑l + 1)) / gr S (n + 1) ^ 2 - (1 + tD S) * GS S (gr S n)) * y r ^ 2 - 2 * e r * y r + iot S (gr S n) * e r ^ 2) ≤ thc S n * (r ^ 2 * y' r ^ 2 + ↑l * (↑l + 1) * y r ^ 2) + r ^ 2 * (1 * (-(1 + tD S) * GS S r)) * y r ^ 2 + … + … + (… + r ^ 2 * (1 * iot S r + (1 - 1) * (eout * gau bet r)⁻¹) * (e r * e r)) - …
    linear_combination r ^ 2 * A1 r + r ^ 2 * A2 r 0 (y r) + r ^ 2 * e r ^ 2 * a1 + r ^ 2 * y r ^ 2 * (1 + tD S) * a2 + thc S n * l * (l+1) * y r ^ 2 * a3)
  rw [I.2, sum_sub_distrib] at T
  have P := FA.P1.2 S hS l hl fun i => if i < gN S 1 then y (gr S (i+1)) else x (i - gN S 1)
  --> P : 0 ≤ ∑ i ∈ range (gN S 1 + 7 * nf), ∑ j ∈ range (gN S 1 + 7 * nf), (if i < gN S 1 then y (gr S (i + 1)) else x (i - gN S 1)) * (fun i j => P1 S l (gN S 1) i j) i j * if j < gN S 1 then y (gr S (j + 1)) else x (j - gN S 1)
  have K := KG_qf hS (l := l) fun n => y (gr S n)
  --> K : (qf (gN S 1) (KG S l) (fun n => y (gr S (n + 1))) fun n => y (gr S (n + 1))) = ∑ n ∈ range (gN S 1), (kaa S l n * (y (gr S (n + 1)) - y (gr S n)) ^ 2 + dgg S l n * y (gr S (n + 1)) ^ 2) + ∑ i ∈ range (ipar 5), (∑ n ∈ range (gN S 1), ED S l i n * y (gr S (n + 1))) ^ 2
  replace P : 0 ≤ qf (gN S 1) (KG S l) (fun n => y (gr S (n+1))) (fun n => y (gr S (n+1))) + (∑ k ∈ range (7 * nf), ∑ n ∈ range (gN S 1), x k * (-2 * BB0 S l k n) * y (gr S (n+1)) + qf (7 * nf) (GK S l) x x) := by
    refine P.trans_eq ?_; rw [sum_range_add, qf, qf, ← sum_add_distrib]
    congr 1 <;> sc i <;> rw [sum_range_add]
    --> i : ℕ;  hi : i ∈ range (gN S 1)  ⊢ (long)
    · simp [P1, mem_range.1 hi]; sc j; /-> j : ℕ;  hj : j ∈ range (gN S 1)  ⊢ (if j < gN S 1 then if j < gN S 1 then y (gr S (i + 1)) * KG S l i j * y (gr S (j + 1)) else 0 else if j < gN S 1 then y (gr S (i + 1)) * KG S l i j * x (j - gN S 1) else 0) = y (gr S (i + 1)) * KG S l i j * y (gr S (j + 1)) -/ simp [mem_range.1 hj]
    --> i : ℕ;  hi : i ∈ range (7 * nf)  ⊢ (long)
    · simp [P1, -neg_mul]; sc j; /-> j : ℕ;  hj : j ∈ range (gN S 1)  ⊢ (if j < gN S 1 then if j < gN S 1 then x i * (-2 * BB0 S l i j) * y (gr S (j + 1)) else x i * GK S l i (j - gN S 1) * y (gr S (j + 1)) else if j < gN S 1 then x i * (-2 * BB0 S l i j) * x (j - gN S 1) else x i * GK S l i (j - gN S 1) * x (j - gN S 1)) = x i * (-2 * BB0 S l i j) * y (gr S (j + 1)) -/ simp [mem_range.1 hj]
  have Z : ∑ n ∈ range (gN S 1), 2 * y (gr S (n+1)) * ∑ k ∈ range (7 * nf), x k * B k n = -∑ k ∈ range (7 * nf), ∑ n ∈ range (gN S 1), x k * (-2 * BB0 S l k n) * y (gr S (n+1)) -
      2 * ∑ k ∈ range (7 * nf), x k * ∑ n ∈ range (gN S 1), (if k / nf = 6 ∧ k % nf < ipar 5 then ED S l (k % nf) n else 0) * y (gr S (n+1)) := by
    simp only [mul_sum, ← sum_neg_distrib, ← sum_sub_distrib, B]; rw [sum_comm]; /-> ⊢ ∑ y_1 ∈ range (7 * nf), ∑ x_1 ∈ range (gN S 1), 2 * y (gr S (x_1 + 1)) * (x y_1 * (BB0 S l y_1 x_1 - if y_1 / nf = 6 ∧ y_1 % nf < ipar 5 then ED S l (y_1 % nf) x_1 else 0)) = ∑ x_1 ∈ range (7 * nf), ∑ x_2 ∈ range (gN S 1), (-(x x_1 * (-2 * BB0 S l x_1 x_2) * y (gr S (x_2 + 1))) - 2 * (x x_1 * ((if x_1 / nf = 6 ∧ x_1 % nf < ipar 5 then ED S l (x_1 % nf) x_2 else 0) * y (gr S (x_2 + 1))))) -/ sring
  unfold GG; rw [qf_add]
  --> ⊢ … ≤ … + (qf (7 * nf) (fun k K => GB S l (k / nf) (k % nf) (K / nf) (K % nf)) x x + qf (7 * nf) (GK S l) x x) + …
  conv_lhs => enter [2, 2, k]; rw [mul_add]
  --> ⊢ 2 * ∑ k ∈ range (7 * nf), (x k * (… + …) + x k * …) ≤ …
  rw [sum_add_distrib]; /-> ⊢ 2 * (∑ x_1 ∈ range (7 * nf), x x_1 * (cA (x_1 / nf) * rip (fn S l (x_1 / nf) (x_1 % nf)) φ + cB S (x_1 / nf) * rip (fn S l (x_1 / nf) (x_1 % nf)) y) + ∑ x_1 ∈ range (7 * nf), x x_1 * ∑ n ∈ range (gN S 1), (if x_1 / nf = 6 ∧ x_1 % nf < ipar 5 then ED S l (x_1 % nf) n else 0) * y (gr S (n + 1))) ≤ … -/ linarith
lemma fn_4 (i r) : fn S l 4 i r = GS S r * ∑ e ∈ range (nE S l), FD S l 4 i e * dic S l 0 e r := by
  simp [fn, fn0_eq, fc, cut, rho, dic, dic0_0, mul_sum]; /-> ⊢ ∑ i_1 ∈ range (nE S l), r ^ l * (FD S l 4 i i_1 * GS S r * gau (al S l i_1) r) = ∑ i_1 ∈ range (nE S l), GS S r * (FD S l 4 i i_1 * (r ^ l * gau (al S l i_1) r)) -/ sring
lemma chanV (b : BM y) : let x := fun i => rip (fn S l 4 i) y
    ∑ i ∈ range nf, 2 * x i ^ 2 - qf nf (VG S l) x x ≤ rip (GS S) (y · ^ 2) := by
  intro x
  --> x : ℕ → ℝ  ⊢ ∑ i ∈ range nf, 2 * x i ^ 2 - qf nf (VG S l) x x ≤ rip (GS S) fun x => y x ^ 2
  let ξ (i r) := ∑ e ∈ range (nE S l), FD S l 4 i e * dic S l 0 e r
  have a (i I) : HI mR (fun r => r ^ 2 * GS S r * (ξ i r * ξ I r)) (VG S l i I) :=
    (HI.sum _ fun e a => (HI.sum _ fun E b => (DH_hi hS hl 0 2 2 0 a b).cmul _).cmul _).cf fun r => by
      --> i I : ℕ;  r : ℝ
      --> ⊢ r ^ 2 * GS S r * (ξ i r * ξ I r) = ∑ i_1 ∈ range (nE S l), FD S l 4 i i_1 * ∑ i ∈ range (nE S l), FD S l 4 I i * (cut S 2 r * r ^ 2 * wgt 0 r * (dic S l 2 i_1 r * dic S l 0 i r))
      simp [ξ, cut, wgt, dic, dic0_0, dic0_2, mul_sum, sum_mul]; rw [sum_comm]; /-> ⊢ ∑ y ∈ range (nE S l), ∑ x ∈ range (nE S l), r ^ 2 * GS S r * (FD S l 4 i y * (r ^ l * gau (al S l y) r) * (FD S l 4 I x * (r ^ l * gau (al S l x) r))) = ∑ x ∈ range (nE S l), ∑ i_1 ∈ range (nE S l), FD S l 4 i x * (FD S l 4 I i_1 * (r ^ 2 * (r ^ l * (GS S r * gau (al S l x) r) * (r ^ l * gau (al S l i_1) r)))) -/ sring
  refine le_trans (le_of_eq ?_) ((((HI.sum (range nf) fun i _ => ((fn_gd hS hl 4 i).hi b).cmul (x i)).cmul 2).sub (HI.qf nf x x fun i _ j _ => a i j)).le ((GS_gd hS).hi b.sq) fun r => ?_)
  --> ⊢ … = 2 * ∑ i ∈ range nf, x i * rip (fn S l 4 i) y - qf nf (VG S l) x x
  · simp only [mul_sum, sq, x]
  --> r : ℝ
  --> ⊢ 2 * ∑ i ∈ range nf, x i * (r ^ 2 * (fn S l 4 i r * y r)) - qf nf (fun i j => r ^ 2 * GS S r * (ξ i r * ξ j r)) x x ≤ r ^ 2 * (GS S r * y r ^ 2)
  have : ∑ i ∈ range nf, x i * (r ^ 2 * (fn S l 4 i r * y r)) = r ^ 2 * GS S r * y r * ∑ i ∈ range nf, x i * ξ i r := by
    rw [mul_sum]; simp only [fn_4 hS hl, ξ]; /-> ⊢ ∑ x_1 ∈ range nf, x x_1 * (r ^ 2 * ((GS S r * ∑ e ∈ range (nE S l), FD S l 4 x_1 e * dic S l 0 e r) * y r)) = ∑ x_1 ∈ range nf, r ^ 2 * GS S r * y r * (x x_1 * ∑ e ∈ range (nE S l), FD S l 4 x_1 e * dic S l 0 e r) -/ sring
  rw [qf_cmul, qf_one, this]; have := GS_nn (.inl hS) r
  --> this : 0 ≤ GS S r
  --> ⊢ 2 * (r ^ 2 * GS S r * y r * ∑ i ∈ range nf, x i * ξ i r) - r ^ 2 * GS S r * ((∑ i ∈ range nf, x i * ξ i r) * ∑ i ∈ range nf, x i * ξ i r) ≤ r ^ 2 * (GS S r * y r ^ 2)
  linear_combination r ^ 2 * GS S r * sq_nonneg (y r - ∑ i ∈ range nf, x i * ξ i r)
omit hS hl in
def mo (S l c : ℕ) (y : ℝ → ℝ) (i : ℕ) := rip (fn S l c i) y
theorem chan (bφ : BM φ) (b : BM y) (d : ∀ r, HasDerivAt y (y' r) r) (c : Continuous y') (w z : ℕ → ℝ)
    (hw : ∀ i, mo S l 0 φ i + mo S l 0 y i + mv (fun i => FG S l 0 2 0 i 0) (mv (CM S l) w) i = w i)
    (hz : ∀ i, mo S l 2 φ i + mo S l 2 y i + mv (fun i => FG S l 0 2 2 i 0) (mv (CM S l) w) i = z i) :
    qf nf (AD S l) (mo S l 3 φ) (mo S l 3 φ) ≤ (∫ r, Qy S l y y' r ∂mR) + eta0 S * rip (gau bet) (φ · ^ 2) + eout * rip (gau bet) (y · ^ 2) +
      (tD S)⁻¹ * rip (GS S) (fun r => (φ r - tD S * y r) ^ 2) + ∑ i ∈ range nf, mo S l 5 y i ^ 2 +
      (2 * ∑ i ∈ range nf, mv (CM S l) w i * (mo S l 1 φ i + mo S l 1 y i) + qf nf (Hpp S l) (mv (CM S l) w) (mv (CM S l) w)) +
      S * (qf nf (uD l) z z + ∑ i ∈ range nf, mv (YC l) w i ^ 2) := by
  let u (c i) := cA c * rip (fn S l c i) φ + cB S c * rip (fn S l c i) y + ∑ n ∈ range (gN S 1), (if c = 6 ∧ i < ipar 5 then ED S l i n else 0) * y (gr S (n+1))
  obtain ⟨v, hv⟩ : ∃ v : ℕ → ℕ → ℝ, ∀ c i, v c i = u c i + cC c * mv (fun i => FG S l 0 2 c i 0) (mv (CM S l) w) i := ⟨_, fun _ _ => rfl⟩
  have v0 : v 0 = w := by ext i; /-> i : ℕ  ⊢ v 0 i = w i -/ simp [hv, u, cA, cB, cC, ← hw i, mo]
  have v1 : v 1 = fun i => mo S l 1 φ i + mo S l 1 y i := by ext i; /-> i : ℕ  ⊢ v 1 i = mo S l 1 φ i + mo S l 1 y i -/ simp [hv, u, cA, cB, cC, mo]
  have v2 : v 2 = z := by ext i; /-> i : ℕ  ⊢ v 2 i = z i -/ simp [hv, u, cA, cB, cC, ← hz i, mo]
  have v3 : v 3 = mo S l 3 φ := by ext i; /-> i : ℕ  ⊢ v 3 i = mo S l 3 φ i -/ simp [hv, u, cA, cB, cC, mo]
  have v4 : v 4 = fun i => rip (fn S l 4 i) fun r => φ r - tD S * y r := by
    ext i; /-> i : ℕ  ⊢ v 4 i = rip (fn S l 4 i) fun r => φ r - tD S * y r -/ exact ((((fn_gd hS hl 4 i).hi bφ).sub (((fn_gd hS hl 4 i).hi b).cmul (tD S))).cg (fun r => by ring) (by simp [hv, u, cA, cB, cC]; ring)).2.symm
  have v5 : v 5 = mo S l 5 y := by ext i; /-> i : ℕ  ⊢ v 5 i = mo S l 5 y i -/ simp [hv, u, cA, cB, cC, mo]
  have v6 : ∑ i ∈ range nf, v 6 i ^ 2 = ∑ i ∈ range (ipar 5), (∑ n ∈ range (gN S 1), ED S l i n * y (gr S (n+1))) ^ 2 := by
    symm; refine sum_subset_zero_on_sdiff (range_mono FA.P1.1) (fun i h => ?_) fun i h => ?_
    --> i : ℕ;  h : i ∈ range nf \ range (ipar 5)  ⊢ v 6 i ^ 2 = 0
    · simp [hv, u, cA, cC, rip, fn, fn0, fc, mt mem_range.2 (mem_sdiff.1 h).2]
    --> i : ℕ;  h : i ∈ range (ipar 5)
    --> ⊢ (∑ n ∈ range (gN S 1), ED S l i n * y (gr S (n + 1))) ^ 2 = v 6 i ^ 2
    · simp [hv, u, cA, cC, rip, fn, fn0, fc, mem_range.1 h]
  let V (k) := v (k / nf) (k % nf)
  let x (q) := ∑ k ∈ range (7 * nf), LA S l q k * V k
  have h1 := chan1 hS hl bφ b d c x
  have h2 := chanV hS hl (bφ.sub ((BM.const (tD S)).mul b))
  --> h2 : have x := fun i => rip (fn S l 4 i) fun x => φ x - tD S * y x; ∑ i ∈ range nf, 2 * x i ^ 2 - qf nf (VG S l) x x ≤ rip (GS S) fun x => (φ x - tD S * y x) ^ 2
  rw [← v4] at h2
  --> h2 : have x := v 4; ∑ i ∈ range nf, 2 * x i ^ 2 - qf nf (VG S l) x x ≤ rip (GS S) fun x => (φ x - tD S * y x) ^ 2
  have P : 0 ≤ qf _ _ V V := FA.P2 S hS l hl V
  --> P : 0 ≤ qf (7 * nf) (fun k K => OB S l (k / nf) (k % nf) (K / nf) (K % nf) + ∑ q ∈ range (7 * nf), LA S l q k * GL1 S l q K) V V
  rw [qf_add] at P
  --> P : 0 ≤ qf (7 * nf) (fun k K => …) V V + qf (7 * nf) (fun k K => …) V V
  have e0 (q) (h : q ∈ range (7 * nf)) : ∑ K ∈ range (7 * nf), GL1 S l q K * V K = 2 * u (q / nf) (q % nf) - ∑ k ∈ range (7 * nf), GG S l q k * x k := by
    simp only [GL1, sub_mul, sum_sub_distrib]; congr 1
    --> ⊢ ∑ x ∈ range (7 * nf), ↑(if q = x then 2 else 0) * V x - ∑ x ∈ range (7 * nf), (if x / nf = 0 then 2 * JJ S l q (x % nf) else 0) * V x = 2 * u (q / nf) (q % nf)
    · conv_lhs => enter [2]; rw [sum_rmul]; simp +contextual only [V, dm1, dm2]
      --> ⊢ … - ∑ x ∈ range 7, ∑ x_1 ∈ range nf, (if x = 0 then 2 * JJ S l q x_1 else 0) * v x x_1 = 2 * u (q / nf) (q % nf)
      simp [mem_range.1 h, v0]; simp only [V, hv, mul_add, add_sub_assoc, add_eq_left, sub_eq_zero, JJ, mv, mul_sum, sum_mul]; rw [sum_comm]; /-> ⊢ ∑ y ∈ range nf, ∑ x ∈ range nf, 2 * (cC (q / nf) * (FG S l 0 2 (q / nf) (q % nf) 0 x * (CM S l x y * w y))) = ∑ x ∈ range nf, ∑ i ∈ range nf, 2 * (cC (q / nf) * (CM S l i x * FG S l 0 2 (q / nf) (q % nf) 0 i)) * w x -/ sring
    --> ⊢ ∑ x ∈ range (7 * nf), (∑ q_1 ∈ range (7 * nf), GG S l q q_1 * LA S l q_1 x) * V x = …
    · simp only [x, mul_sum, sum_mul]; rw [sum_comm]; /-> ⊢ ∑ y ∈ range (7 * nf), ∑ x ∈ range (7 * nf), GG S l q y * LA S l y x * V x = ∑ x ∈ range (7 * nf), ∑ i ∈ range (7 * nf), GG S l q x * (LA S l x i * V i) -/ sring
  have e1 : qf (7 * nf) (fun k K => ∑ q ∈ range (7 * nf), LA S l q k * GL1 S l q K) V V = 2 * ∑ q ∈ range (7 * nf), x q * u (q / nf) (q % nf) - qf (7 * nf) (GG S l) x x := by
    trans ∑ q ∈ range (7 * nf), x q * ∑ K ∈ range (7 * nf), GL1 S l q K * V K
    --> ⊢ … = ∑ q ∈ range (7 * nf), x q * ∑ K ∈ range (7 * nf), GL1 S l q K * V K
    · simp only [x, sum_mul_sum]; simp only [qf, mul_sum, sum_mul]; rw [← comm12]; /-> ⊢ ∑ a ∈ range (7 * nf), ∑ b ∈ range (7 * nf), ∑ c ∈ range (7 * nf), V b * (LA S l a b * GL1 S l a c) * V c = ∑ x ∈ range (7 * nf), ∑ i ∈ range (7 * nf), ∑ j ∈ range (7 * nf), LA S l x i * V i * (GL1 S l x j * V j) -/ sring
    --> ⊢ ∑ q ∈ range (7 * nf), x q * ∑ K ∈ range (7 * nf), GL1 S l q K * V K = …
    rw [qf, mul_sum, ← sum_sub_distrib]; sc q; rw [e0 q hq, mul_sub, mul_sum, mul_left_comm]; /-> q : ℕ;  hq : q ∈ range (7 * nf)  ⊢ 2 * (x q * u (q / nf) (q % nf)) - ∑ i ∈ range (7 * nf), x q * (GG S l q i * x i) = 2 * (x q * u (q / nf) (q % nf)) - ∑ j ∈ range (7 * nf), x q * GG S l q j * x j -/ simp only [mul_assoc]
  have e2 : qf (7 * nf) (fun k K => OB S l (k / nf) (k % nf) (K / nf) (K % nf)) V V = ∑ c ∈ range 7, ∑ C ∈ range 7, qf nf (fun i I => OB S l c i C I) (v c) (v C) := by
    rw [qf, sum_rmul]; sc c; unfold qf; conv_rhs => rw [sum_comm]
    --> c : ℕ;  hc : c ∈ range 7
    --> ⊢ ∑ i ∈ range nf, ∑ j ∈ range (7 * nf), V (c * nf + i) * OB S l ((c * nf + i) / nf) ((c * nf + i) % nf) (j / nf) (j % nf) * V j = ∑ y ∈ range nf, ∑ x ∈ range 7, ∑ j ∈ range nf, v c y * (fun i I => OB S l c i x I) y j * v x j
    sc i; rw [sum_rmul]; sc C I; /-> i : ℕ;  hi : i ∈ range nf;  C : ℕ;  hC : C ∈ range 7;  I : ℕ;  hI : I ∈ range nf  ⊢ V (c * nf + i) * OB S l ((c * nf + i) / nf) ((c * nf + i) % nf) ((C * nf + I) / nf) ((C * nf + I) % nf) * V (C * nf + I) = v c i * (fun i I => OB S l c i C I) i I * v C I -/ simp only [V, dm1 hi, dm2 hi, dm1 hI, dm2 hI]
  rw [e1, e2] at P
  --> P : 0 ≤ ∑ c ∈ range 7, ∑ C ∈ range 7, qf nf (fun i I => OB S l c i C I) (v c) (v C) + (2 * ∑ q ∈ range (7 * nf), x q * u (q / nf) (q % nf) - qf (7 * nf) (GG S l) x x)
  simp only [sum_range_succ, sum_range_zero, OB, Nat.reduceEqDiff, if_true, if_false, and_true, and_false, false_and, true_and, qf_zero, qf_cmul, qf_neg, qf_div, qf_sub, Nat.cast_ite, Nat.cast_zero, Nat.cast_ofNat, qf_diag, v0, v1, v2, v3, v5, one_mul, neg_mul, sum_neg_distrib, v6] at P
  unfold Hww at P; rw [qf_add, qf_cmul, ← sq_sum, ← qf_mv, qf_mv1 (CM S l)] at P
  have := tD_pos hS
  --> this : 0 < tD S
  simp only [u] at P h2; rw [show ∑ i ∈ range nf, mv (YC l) w i ^ 2 = ∑ i ∈ range nf, (∑ j ∈ range nf, YC l i j * w j) ^ 2 from rfl]
  --> h2 : ∑ i ∈ range nf, 2 * v 4 i ^ 2 - qf nf (VG S l) (v 4) (v 4) ≤ rip (GS S) fun x => (φ x - tD S * y x) ^ 2
  --> ⊢ … ≤ … + ↑S * (qf nf (uD l) z z + ∑ i ∈ range nf, (∑ j ∈ range nf, YC l i j * w j) ^ 2)
  linear_combination P + h1 + (tD S)⁻¹ * h2
end
end

/-! ## Ydat -/
section
open MeasureTheory Finset Real Numerics MvPolynomial
noncomputable section
def Y0 (m : ℕ) : P3 := ∑ t ∈ range (yn m), C (yc m t) * ∏ d : Fin 3, X d ^ ye m t d
def Y1 (m : ℕ) : P3 := (((List.range (yn m)).map (yk m)).map fun k : ℕ => (((k / 512 : ℕ) : P3) - 1000) * (X 0 ^ (k % 8) * X 1 ^ (k / 8 % 8) * X 2 ^ (k / 64 % 8))).sum
lemma Y01 (m) : Y0 m = Y1 m := by
  rw [Y1, List.map_map]; change _ = ∑ t ∈ range (yn m), _
  --> ⊢ Y0 m = ∑ t ∈ range (yn m), ((fun k => (↑(k / 512) - 1000) * (X 0 ^ (k % 8) * X 1 ^ (k / 8 % 8) * X 2 ^ (k / 64 % 8))) ∘ yk m) t
  simp [Y0, yc, ye, Fin.prod_univ_three, map_ofNat]
lemma pd_num (i : Fin 3) (n : ℕ) [n.AtLeastTwo] : pderiv i (ofNat(n) : P3) = 0 := (pderiv i).map_natCast n
lemma Y0_0 : Y0 0 = (1) := by
  rw [Y01, Y1, show (List.range (yn 0)).map (yk 0) = [512512] from rfl]; /-> ⊢ (List.map (fun k => (↑(k / 512) - 1000) * (X 0 ^ (k % 8) * X 1 ^ (k / 8 % 8) * X 2 ^ (k / 64 % 8))) [512512]).sum = 1 -/ norm_num <;> ring
lemma Y0_1 : Y0 1 = (1) * X 2 ^ 1 := by
  rw [Y01, Y1, show (List.range (yn 1)).map (yk 1) = [512576] from rfl]; /-> ⊢ (List.map (fun k => (↑(k / 512) - 1000) * (X 0 ^ (k % 8) * X 1 ^ (k / 8 % 8) * X 2 ^ (k / 64 % 8))) [512576]).sum = 1 * X 2 ^ 1 -/ norm_num <;> ring
lemma Y0_2 : Y0 2 = (1) * X 0 ^ 1 := by
  rw [Y01, Y1, show (List.range (yn 2)).map (yk 2) = [512513] from rfl]; norm_num <;> ring
lemma Y0_3 : Y0 3 = (1) * X 1 ^ 1 := by
  rw [Y01, Y1, show (List.range (yn 3)).map (yk 3) = [512520] from rfl]; norm_num <;> ring
lemma Y0_4 : Y0 4 = (-1) * X 0 ^ 2 + (-1) * X 1 ^ 2 + (2) * X 2 ^ 2 := by
  rw [Y01, Y1, show (List.range (yn 4)).map (yk 4) = [511490, 511504, 513152] from rfl]; /-> ⊢ (List.map (fun k => (↑(k / 512) - 1000) * (X 0 ^ (k % 8) * X 1 ^ (k / 8 % 8) * X 2 ^ (k / 64 % 8))) [511490, 511504, 513152]).sum = … -/ norm_num <;> ring
lemma Y0_5 : Y0 5 = (1) * X 0 ^ 1 * X 2 ^ 1 := by
  rw [Y01, Y1, show (List.range (yn 5)).map (yk 5) = [512577] from rfl]; /-> ⊢ (List.map (fun k => (↑(k / 512) - 1000) * (X 0 ^ (k % 8) * X 1 ^ (k / 8 % 8) * X 2 ^ (k / 64 % 8))) [512577]).sum = 1 * X 0 ^ 1 * X 2 ^ 1 -/ norm_num <;> ring
lemma Y0_6 : Y0 6 = (1) * X 1 ^ 1 * X 2 ^ 1 := by
  rw [Y01, Y1, show (List.range (yn 6)).map (yk 6) = [512584] from rfl]; norm_num <;> ring
lemma Y0_7 : Y0 7 = (1) * X 0 ^ 2 + (-1) * X 1 ^ 2 := by
  rw [Y01, Y1, show (List.range (yn 7)).map (yk 7) = [512514, 511504] from rfl]; /-> ⊢ (List.map (fun k => (↑(k / 512) - 1000) * (X 0 ^ (k % 8) * X 1 ^ (k / 8 % 8) * X 2 ^ (k / 64 % 8))) [512514, 511504]).sum = 1 * X 0 ^ 2 + -1 * X 1 ^ 2 -/ norm_num <;> ring
lemma Y0_8 : Y0 8 = (1) * X 0 ^ 1 * X 1 ^ 1 := by
  rw [Y01, Y1, show (List.range (yn 8)).map (yk 8) = [512521] from rfl]; norm_num <;> ring
lemma Y0_9 : Y0 9 = (-3) * X 0 ^ 2 * X 2 ^ 1 + (-3) * X 1 ^ 2 * X 2 ^ 1 + (2) * X 2 ^ 3 := by
  rw [Y01, Y1, show (List.range (yn 9)).map (yk 9) = [510530, 510544, 513216] from rfl]; /-> ⊢ (List.map (fun k => (↑(k / 512) - 1000) * (X 0 ^ (k % 8) * X 1 ^ (k / 8 % 8) * X 2 ^ (k / 64 % 8))) [510530, 510544, 513216]).sum = … -/ norm_num <;> ring
lemma Y0_10 : Y0 10 = (-1) * X 0 ^ 3 + (-1) * X 0 ^ 1 * X 1 ^ 2 + (4) * X 0 ^ 1 * X 2 ^ 2 := …  -- left out, as it's much like another proof
lemma Y0_11 : Y0 11 = (-1) * X 0 ^ 2 * X 1 ^ 1 + (-1) * X 1 ^ 3 + (4) * X 1 ^ 1 * X 2 ^ 2 := …  -- left out, as it's much like another proof
lemma Y0_12 : Y0 12 = (1) * X 0 ^ 2 * X 2 ^ 1 + (-1) * X 1 ^ 2 * X 2 ^ 1 := …  -- left out, as it's much like another proof
lemma Y0_13 : Y0 13 = (1) * X 0 ^ 1 * X 1 ^ 1 * X 2 ^ 1 := by
  rw [Y01, Y1, show (List.range (yn 13)).map (yk 13) = [512585] from rfl]; norm_num <;> ring
lemma Y0_14 : Y0 14 = (1) * X 0 ^ 3 + (-3) * X 0 ^ 1 * X 1 ^ 2 := …  -- left out, as it's much like another proof
lemma Y0_15 : Y0 15 = (3) * X 0 ^ 2 * X 1 ^ 1 + (-1) * X 1 ^ 3 := …  -- left out, as it's much like another proof
lemma Y0_16 : Y0 16 = (3) * X 0 ^ 4 + (6) * X 0 ^ 2 * X 1 ^ 2 + (-24) * X 0 ^ 2 * X 2 ^ 2 + (3) * X 1 ^ 4 + (-24) * X 1 ^ 2 * X 2 ^ 2 + (8) * X 2 ^ 4 := by
  rw [Y01, Y1, show (List.range (yn 16)).map (yk 16) = [513540, 515090, 499842, 513568, 499856, 516352] from rfl]; /-> ⊢ (List.map (fun k => (↑(k / 512) - 1000) * (X 0 ^ (k % 8) * X 1 ^ (k / 8 % 8) * X 2 ^ (k / 64 % 8))) [513540, 515090, 499842, 513568, 499856, 516352]).sum = … -/ norm_num <;> ring
lemma Y0_17 : Y0 17 = (-3) * X 0 ^ 3 * X 2 ^ 1 + (-3) * X 0 ^ 1 * X 1 ^ 2 * X 2 ^ 1 + (4) * X 0 ^ 1 * X 2 ^ 3 := …  -- left out, as it's much like another proof
lemma Y0_18 : Y0 18 = (-3) * X 0 ^ 2 * X 1 ^ 1 * X 2 ^ 1 + (-3) * X 1 ^ 3 * X 2 ^ 1 + (4) * X 1 ^ 1 * X 2 ^ 3 := …  -- left out, as it's much like another proof
lemma Y0_19 : Y0 19 = (-1) * X 0 ^ 4 + (6) * X 0 ^ 2 * X 2 ^ 2 + (1) * X 1 ^ 4 + (-6) * X 1 ^ 2 * X 2 ^ 2 := by
  rw [Y01, Y1, show (List.range (yn 19)).map (yk 19) = [511492, 515202, 512544, 509072] from rfl]; /-> ⊢ (List.map (fun k => (↑(k / 512) - 1000) * (X 0 ^ (k % 8) * X 1 ^ (k / 8 % 8) * X 2 ^ (k / 64 % 8))) [511492, 515202, 512544, 509072]).sum = … -/ norm_num <;> ring

-- Left out here: 17 repetitive declarations (Y0_20, Y0_21, Y0_22, …, Y0_36).
lemma Y0_37 : Y0 37 = (5) * X 0 ^ 5 * X 2 ^ 1 + (10) * X 0 ^ 3 * X 1 ^ 2 * X 2 ^ 1 + (-20) * X 0 ^ 3 * X 2 ^ 3 + (5) * X 0 ^ 1 * X 1 ^ 4 * X 2 ^ 1 + (-20) * X 0 ^ 1 * X 1 ^ 2 * X 2 ^ 3 + (8) * X 0 ^ 1 * X 2 ^ 5 := by
  rw [Y01, Y1, show (List.range (yn 37)).map (yk 37) = [514629, 517203, 501955, 514657, 501969, 516417] from rfl]; /-> ⊢ (List.map (fun k => (↑(k / 512) - 1000) * (X 0 ^ (k % 8) * X 1 ^ (k / 8 % 8) * X 2 ^ (k / 64 % 8))) [514629, 517203, 501955, 514657, 501969, 516417]).sum = … -/ norm_num <;> ring

-- Left out here: 11 repetitive declarations (Y0_38, Y0_39, Y0_40, …, Y0_48).
macro "ysimp" : tactic => `(tactic| simp only [Y0_0, Y0_1, Y0_2, Y0_3, Y0_4, Y0_5, Y0_6, Y0_7, Y0_8, Y0_9, Y0_10, Y0_11, Y0_12, Y0_13, Y0_14, Y0_15, Y0_16, Y0_17, Y0_18, Y0_19, Y0_20, Y0_21, Y0_22, Y0_23, Y0_24, Y0_25, Y0_26, Y0_27, Y0_28, Y0_29, Y0_30, Y0_31, Y0_32, Y0_33, Y0_34, Y0_35, Y0_36, Y0_37, Y0_38, Y0_39, Y0_40, Y0_41, Y0_42, Y0_43, Y0_44, Y0_45, Y0_46, Y0_47, Y0_48])
set_option maxHeartbeats 4000000 in
lemma Y0_harm (m) (h : m < 49) : lapP (Y0 m) = 0 := by
  interval_cases m <;> ysimp <;> simp [lapP, Fin.sum_univ_three, pd_num, -mul_eq_zero] <;> ring
set_option maxHeartbeats 4000000 in
lemma Y0_add (l) (h : l < 7) (p q : Space) : ∑ i ∈ range (2*l+1), ev (Y0 (l*l+i)) p * ev (Y0 (l*l+i)) q / yq (l*l+i) = leg l (∑ d, p d * q d) ((∑ d, p d ^ 2) * ∑ d, q d ^ 2) := by
  interval_cases l <;> simp only [Nat.reduceMul, Nat.reduceAdd, sum_range_succ, sum_range_zero] <;> ysimp <;> simp [ev, leg, yq, Fin.sum_univ_three] <;> ring
set_option maxHeartbeats 4000000 in
lemma Y0_span (i j k : ℕ) (h : i + j + k < 7) : ∃ L : List (ℝ × ℕ), L.all (·.2 < 49) ∧ ∀ w : Space, w 0 ^ 2 + w 1 ^ 2 + w 2 ^ 2 = 1 → w 0 ^ i * w 1 ^ j * w 2 ^ k = (L.map fun p => p.1 * ev (Y0 p.2) w).sum := by
  have a : i < 7 := by omega
  have b : j < 7 - i := by omega
  have c : k < 7 - i - j := by omega
  interval_cases i <;> interval_cases j <;> interval_cases k
  --> a : 0 < 7;  b : 0 < 7 - 0;  h : 0 + 0 + 0 < 7;  c : 0 < 7 - 0 - 0
  --> ⊢ ∃ L, … ∧ ∀ (w : Space), … → w.ofLp 0 ^ 0 * w.ofLp 1 ^ 0 * w.ofLp 2 ^ 0 = …
  · exact ⟨[(1, 0)], rfl, fun w e => by linear_combination (norm := skip) (0) * e; simp only [List.map]; ysimp; /-> w : Space;  e : w.ofLp 0 ^ 2 + w.ofLp 1 ^ 2 + w.ofLp 2 ^ 2 = 1  ⊢ … + 0 * 1 - ([1 * ev 1 w].sum + 0 * (w.ofLp 0 ^ 2 + w.ofLp 1 ^ 2 + w.ofLp 2 ^ 2)) = 0 -/ simp [ev, -mul_eq_zero] <;> ring⟩
  --> a : 0 < 7;  b : 0 < 7 - 0;  h : 0 + 0 + 1 < 7;  c : 1 < 7 - 0 - 0
  --> ⊢ ∃ L, … ∧ ∀ (w : Space), … → w.ofLp 0 ^ 0 * w.ofLp 1 ^ 0 * w.ofLp 2 ^ 1 = …
  · exact ⟨[(1, 1)], rfl, fun w e => by linear_combination (norm := skip) (0) * e; simp only [List.map]; ysimp; /-> w : Space;  e : w.ofLp 0 ^ 2 + w.ofLp 1 ^ 2 + w.ofLp 2 ^ 2 = 1  ⊢ … + 0 * 1 - ([1 * ev (1 * X 2 ^ 1) w].sum + 0 * (w.ofLp 0 ^ 2 + w.ofLp 1 ^ 2 + w.ofLp 2 ^ 2)) = 0 -/ simp [ev, -mul_eq_zero] <;> ring⟩
  --> a : 0 < 7;  b : 0 < 7 - 0;  h : 0 + 0 + 2 < 7;  c : 2 < 7 - 0 - 0
  --> ⊢ ∃ L, … ∧ ∀ (w : Space), … → w.ofLp 0 ^ 0 * w.ofLp 1 ^ 0 * w.ofLp 2 ^ 2 = …
  · exact ⟨[(1/3, 0), (1/3, 4)], rfl, fun w e => by linear_combination (norm := skip) (1/3) * e; simp only [List.map]; ysimp; /-> w : Space;  e : w.ofLp 0 ^ 2 + w.ofLp 1 ^ 2 + w.ofLp 2 ^ 2 = 1  ⊢ … + 1 / 3 * 1 - ([1 / 3 * ev 1 w, 1 / 3 * ev (-1 * X 0 ^ 2 + -1 * X 1 ^ 2 + 2 * X 2 ^ 2) w].sum + 1 / 3 * (w.ofLp 0 ^ 2 + w.ofLp 1 ^ 2 + w.ofLp 2 ^ 2)) = 0 -/ simp [ev, -mul_eq_zero] <;> ring⟩
  --> a : 0 < 7;  b : 0 < 7 - 0;  h : 0 + 0 + 3 < 7;  c : 3 < 7 - 0 - 0
  --> ⊢ ∃ L, … ∧ ∀ (w : Space), … → w.ofLp 0 ^ 0 * w.ofLp 1 ^ 0 * w.ofLp 2 ^ 3 = …
  · exact ⟨[(3/5, 1), (1/5, 9)], rfl, fun w e => by linear_combination (norm := skip) (3*w 2/5) * e; simp only [List.map]; ysimp; /-> w : Space;  e : w.ofLp 0 ^ 2 + w.ofLp 1 ^ 2 + w.ofLp 2 ^ 2 = 1  ⊢ … + 3 * w.ofLp 2 / 5 * 1 - ([3 / 5 * ev (1 * X 2 ^ 1) w, 1 / 5 * ev (-3 * X 0 ^ 2 * X 2 ^ 1 + -3 * X 1 ^ 2 * X 2 ^ 1 + 2 * X 2 ^ 3) w].sum + 3 * w.ofLp 2 / 5 * (w.ofLp 0 ^ 2 + w.ofLp 1 ^ 2 + w.ofLp 2 ^ 2)) = 0 -/ simp [ev, -mul_eq_zero] <;> ring⟩
  --> a : 0 < 7;  b : 0 < 7 - 0;  h : 0 + 0 + 4 < 7;  c : 4 < 7 - 0 - 0
  --> ⊢ ∃ L, … ∧ ∀ (w : Space), … → w.ofLp 0 ^ 0 * w.ofLp 1 ^ 0 * w.ofLp 2 ^ 4 = …
  · exact ⟨[(1/5, 0), (2/7, 4), (1/35, 16)], rfl, fun w e => by linear_combination (norm := skip) (-3*w 0^2/35 - 3*w 1^2/35 + 27*w 2^2/35 + 1/5) * e; simp only [List.map]; ysimp; /-> w : Space;  e : w.ofLp 0 ^ 2 + w.ofLp 1 ^ 2 + w.ofLp 2 ^ 2 = 1  ⊢ (long) -/ simp [ev, -mul_eq_zero] <;> ring⟩
  --> a : 0 < 7;  b : 0 < 7 - 0;  h : 0 + 0 + 5 < 7;  c : 5 < 7 - 0 - 0
  --> ⊢ ∃ L, … ∧ ∀ (w : Space), … → w.ofLp 0 ^ 0 * w.ofLp 1 ^ 0 * w.ofLp 2 ^ 5 = …
  · exact ⟨[(3/7, 1), (2/9, 9), (1/63, 25)], rfl, fun w e => by linear_combination (norm := skip) (-5*w 0^2*w 2/21 - 5*w 1^2*w 2/21 + 55*w 2^3/63 + 3*w 2/7) * e; simp only [List.map]; ysimp; simp [ev, -mul_eq_zero] <;> ring⟩
  --> a : 0 < 7;  b : 0 < 7 - 0;  h : 0 + 0 + 6 < 7;  c : 6 < 7 - 0 - 0
  --> ⊢ ∃ L, … ∧ ∀ (w : Space), … → w.ofLp 0 ^ 0 * w.ofLp 1 ^ 0 * w.ofLp 2 ^ 6 = …
  · exact ⟨[(1/7, 0), (5/21, 4), (3/77, 16), (1/231, 36)], rfl, fun w e => by linear_combination (norm := skip) (5*w 0^4/231 + 10*w 0^2*w 1^2/231 - 95*w 0^2*w 2^2/231 - 2*w 0^2/21 + 5*w 1^4/231 - 95*w 1^2*w 2^2/231 - 2*w 1^2/21 + 215*w 2^4/231 + 13*w 2^2/21 + 1/7) * e; simp only [List.map]; ysimp; simp [ev, -mul_eq_zero] <;> ring⟩
  --> a : 0 < 7;  b : 1 < 7 - 0;  h : 0 + 1 + 0 < 7;  c : 0 < 7 - 0 - 1
  --> ⊢ ∃ L, … ∧ ∀ (w : Space), … → w.ofLp 0 ^ 0 * w.ofLp 1 ^ 1 * w.ofLp 2 ^ 0 = …
  · exact ⟨[(1, 3)], rfl, fun w e => by linear_combination (norm := skip) (0) * e; simp only [List.map]; ysimp; /-> w : Space;  e : w.ofLp 0 ^ 2 + w.ofLp 1 ^ 2 + w.ofLp 2 ^ 2 = 1  ⊢ … + 0 * 1 - ([1 * ev (1 * X 1 ^ 1) w].sum + 0 * (w.ofLp 0 ^ 2 + w.ofLp 1 ^ 2 + w.ofLp 2 ^ 2)) = 0 -/ simp [ev, -mul_eq_zero] <;> ring⟩
  --> a : 0 < 7;  b : 1 < 7 - 0;  h : 0 + 1 + 1 < 7;  c : 1 < 7 - 0 - 1
  --> ⊢ ∃ L, … ∧ ∀ (w : Space), … → w.ofLp 0 ^ 0 * w.ofLp 1 ^ 1 * w.ofLp 2 ^ 1 = …
  · exact ⟨[(1, 6)], rfl, fun w e => by linear_combination (norm := skip) (0) * e; simp only [List.map]; ysimp; /-> w : Space;  e : w.ofLp 0 ^ 2 + w.ofLp 1 ^ 2 + w.ofLp 2 ^ 2 = 1  ⊢ … + 0 * 1 - ([1 * ev (1 * X 1 ^ 1 * X 2 ^ 1) w].sum + 0 * (w.ofLp 0 ^ 2 + w.ofLp 1 ^ 2 + w.ofLp 2 ^ 2)) = 0 -/ simp [ev, -mul_eq_zero] <;> ring⟩
  --> a : 0 < 7;  b : 1 < 7 - 0;  h : 0 + 1 + 2 < 7;  c : 2 < 7 - 0 - 1
  --> ⊢ ∃ L, … ∧ ∀ (w : Space), … → w.ofLp 0 ^ 0 * w.ofLp 1 ^ 1 * w.ofLp 2 ^ 2 = …
  · exact ⟨[(1/5, 3), (1/5, 11)], rfl, fun w e => by linear_combination (norm := skip) (w 1/5) * e; simp only [List.map]; ysimp; /-> w : Space;  e : w.ofLp 0 ^ 2 + w.ofLp 1 ^ 2 + w.ofLp 2 ^ 2 = 1  ⊢ … + w.ofLp 1 / 5 * 1 - ([1 / 5 * ev (1 * X 1 ^ 1) w, 1 / 5 * ev (-1 * X 0 ^ 2 * X 1 ^ 1 + -1 * X 1 ^ 3 + 4 * X 1 ^ 1 * X 2 ^ 2) w].sum + w.ofLp 1 / 5 * (w.ofLp 0 ^ 2 + w.ofLp 1 ^ 2 + w.ofLp 2 ^ 2)) = 0 -/ simp [ev, -mul_eq_zero] <;> ring⟩
  --> a : 0 < 7;  b : 1 < 7 - 0;  h : 0 + 1 + 3 < 7;  c : 3 < 7 - 0 - 1
  --> ⊢ ∃ L, … ∧ ∀ (w : Space), … → w.ofLp 0 ^ 0 * w.ofLp 1 ^ 1 * w.ofLp 2 ^ 3 = …
  · exact ⟨[(3/7, 6), (1/7, 18)], rfl, fun w e => by linear_combination (norm := skip) (3*w 1*w 2/7) * e; simp only [List.map]; ysimp; /-> w : Space;  e : w.ofLp 0 ^ 2 + w.ofLp 1 ^ 2 + w.ofLp 2 ^ 2 = 1  ⊢ … + 3 * w.ofLp 1 * w.ofLp 2 / 7 * 1 - ([3 / 7 * ev (1 * X 1 ^ 1 * X 2 ^ 1) w, 1 / 7 * ev (-3 * X 0 ^ 2 * X 1 ^ 1 * X 2 ^ 1 + -3 * X 1 ^ 3 * X 2 ^ 1 + 4 * X 1 ^ 1 * X 2 ^ 3) w].sum + 3 * w.ofLp 1 * w.ofLp 2 / 7 * (w.ofLp 0 ^ 2 + w.ofLp 1 ^ 2 + w.ofLp 2 ^ 2)) = 0 -/ simp [ev, -mul_eq_zero] <;> ring⟩
  --> a : 0 < 7;  b : 1 < 7 - 0;  h : 0 + 1 + 4 < 7;  c : 4 < 7 - 0 - 1
  --> ⊢ ∃ L, … ∧ ∀ (w : Space), … → w.ofLp 0 ^ 0 * w.ofLp 1 ^ 1 * w.ofLp 2 ^ 4 = …
  · exact ⟨[(3/35, 3), (2/15, 11), (1/21, 27)], rfl, fun w e => by linear_combination (norm := skip) (-w 0^2*w 1/21 - w 1^3/21 + 13*w 1*w 2^2/21 + 3*w 1/35) * e; simp only [List.map]; ysimp; simp [ev, -mul_eq_zero] <;> ring⟩
  --> a : 0 < 7;  b : 1 < 7 - 0;  h : 0 + 1 + 5 < 7;  c : 5 < 7 - 0 - 1
  --> ⊢ ∃ L, … ∧ ∀ (w : Space), … → w.ofLp 0 ^ 0 * w.ofLp 1 ^ 1 * w.ofLp 2 ^ 5 = …
  · exact ⟨[(5/21, 6), (10/77, 18), (1/33, 38)], rfl, fun w e => by linear_combination (norm := skip) (-5*w 0^2*w 1*w 2/33 - 5*w 1^3*w 2/33 + 25*w 1*w 2^3/33 + 5*w 1*w 2/21) * e; simp only [List.map]; ysimp; simp [ev, -mul_eq_zero] <;> ring⟩
  --> a : 0 < 7;  b : 2 < 7 - 0;  h : 0 + 2 + 0 < 7;  c : 0 < 7 - 0 - 2
  --> ⊢ ∃ L, … ∧ ∀ (w : Space), … → w.ofLp 0 ^ 0 * w.ofLp 1 ^ 2 * w.ofLp 2 ^ 0 = …
  · exact ⟨[(1/3, 0), (-1/6, 4), (-1/2, 7)], rfl, fun w e => by linear_combination (norm := skip) (1/3) * e; simp only [List.map]; ysimp; /-> w : Space;  e : w.ofLp 0 ^ 2 + w.ofLp 1 ^ 2 + w.ofLp 2 ^ 2 = 1  ⊢ … + 1 / 3 * 1 - ([1 / 3 * ev 1 w, -1 / 6 * ev (-1 * X 0 ^ 2 + -1 * X 1 ^ 2 + 2 * X 2 ^ 2) w, -1 / 2 * ev (1 * X 0 ^ 2 + -1 * X 1 ^ 2) w].sum + 1 / 3 * (w.ofLp 0 ^ 2 + w.ofLp 1 ^ 2 + w.ofLp 2 ^ 2)) = 0 -/ simp [ev, -mul_eq_zero] <;> ring⟩
  --> a : 0 < 7;  b : 2 < 7 - 0;  h : 0 + 2 + 1 < 7;  c : 1 < 7 - 0 - 2
  --> ⊢ ∃ L, … ∧ ∀ (w : Space), … → w.ofLp 0 ^ 0 * w.ofLp 1 ^ 2 * w.ofLp 2 ^ 1 = …
  · exact ⟨[(1/5, 1), (-1/10, 9), (-1/2, 12)], rfl, fun w e => by linear_combination (norm := skip) (w 2/5) * e; simp only [List.map]; ysimp; /-> w : Space;  e : w.ofLp 0 ^ 2 + w.ofLp 1 ^ 2 + w.ofLp 2 ^ 2 = 1  ⊢ … + w.ofLp 2 / 5 * 1 - ([1 / 5 * ev (1 * X 2 ^ 1) w, -1 / 10 * ev (-3 * X 0 ^ 2 * X 2 ^ 1 + -3 * X 1 ^ 2 * X 2 ^ 1 + 2 * X 2 ^ 3) w, -1 / 2 * ev (1 * X 0 ^ 2 * X 2 ^ 1 + -1 * X 1 ^ 2 * X 2 ^ 1) w].sum + w.ofLp 2 / 5 * (w.ofLp 0 ^ 2 + w.ofLp 1 ^ 2 + w.ofLp 2 ^ 2)) = 0 -/ simp [ev, -mul_eq_zero] <;> ring⟩
  --> a : 0 < 7;  b : 2 < 7 - 0;  h : 0 + 2 + 2 < 7;  c : 2 < 7 - 0 - 2
  --> ⊢ ∃ L, … ∧ ∀ (w : Space), … → w.ofLp 0 ^ 0 * w.ofLp 1 ^ 2 * w.ofLp 2 ^ 2 = …
  · exact ⟨[(1/15, 0), (1/42, 4), (-1/14, 7), (-1/70, 16), (-1/14, 19)], rfl, fun w e => by linear_combination (norm := skip) (-w 0^2/35 + 4*w 1^2/35 + 4*w 2^2/35 + 1/15) * e; simp only [List.map]; ysimp; simp [ev, -mul_eq_zero] <;> ring⟩
  --> a : 0 < 7;  b : 2 < 7 - 0;  h : 0 + 2 + 3 < 7;  c : 3 < 7 - 0 - 2
  --> ⊢ ∃ L, … ∧ ∀ (w : Space), … → w.ofLp 0 ^ 0 * w.ofLp 1 ^ 2 * w.ofLp 2 ^ 3 = …
  · exact ⟨[(3/35, 1), (-1/90, 9), (-1/6, 12), (-1/126, 25), (-1/6, 28)], rfl, fun w e => by linear_combination (norm := skip) (-w 0^2*w 2/21 + 2*w 1^2*w 2/7 + 4*w 2^3/63 + 3*w 2/35) * e; simp only [List.map]; ysimp; simp [ev, -mul_eq_zero] <;> ring⟩
  --> a : 0 < 7;  b : 2 < 7 - 0;  h : 0 + 2 + 4 < 7;  c : 4 < 7 - 0 - 2
  --> ⊢ ∃ L, … ∧ ∀ (w : Space), … → w.ofLp 0 ^ 0 * w.ofLp 1 ^ 2 * w.ofLp 2 ^ 4 = …
  · exact ⟨[(1/35, 0), (1/42, 4), (-1/42, 7), (-2/385, 16), (-3/77, 19), (-1/462, 36), (-1/66, 39)], rfl, fun w e => by linear_combination (norm := skip) (w 0^4/231 - 5*w 0^2*w 1^2/231 - 4*w 0^2*w 2^2/77 - 2*w 0^2/105 - 2*w 1^4/77 + 107*w 1^2*w 2^2/231 + w 1^2/35 + 8*w 2^4/231 + 8*w 2^2/105 + 1/35) * e; simp only [List.map]; ysimp; simp [ev, -mul_eq_zero] <;> ring⟩
  --> a : 0 < 7;  b : 3 < 7 - 0;  h : 0 + 3 + 0 < 7;  c : 0 < 7 - 0 - 3
  --> ⊢ ∃ L, … ∧ ∀ (w : Space), … → w.ofLp 0 ^ 0 * w.ofLp 1 ^ 3 * w.ofLp 2 ^ 0 = …
  · exact ⟨[(3/5, 3), (-3/20, 11), (-1/4, 15)], rfl, fun w e => by linear_combination (norm := skip) (3*w 1/5) * e; simp only [List.map]; ysimp; /-> w : Space;  e : w.ofLp 0 ^ 2 + w.ofLp 1 ^ 2 + w.ofLp 2 ^ 2 = 1  ⊢ … + 3 * w.ofLp 1 / 5 * 1 - ([3 / 5 * ev (1 * X 1 ^ 1) w, -3 / 20 * ev (-1 * X 0 ^ 2 * X 1 ^ 1 + -1 * X 1 ^ 3 + 4 * X 1 ^ 1 * X 2 ^ 2) w, -1 / 4 * ev (3 * X 0 ^ 2 * X 1 ^ 1 + -1 * X 1 ^ 3) w].sum + 3 * w.ofLp 1 / 5 * (w.ofLp 0 ^ 2 + w.ofLp 1 ^ 2 + w.ofLp 2 ^ 2)) = 0 -/ simp [ev, -mul_eq_zero] <;> ring⟩
  --> a : 0 < 7;  b : 3 < 7 - 0;  h : 0 + 3 + 1 < 7;  c : 1 < 7 - 0 - 3
  --> ⊢ ∃ L, … ∧ ∀ (w : Space), … → w.ofLp 0 ^ 0 * w.ofLp 1 ^ 3 * w.ofLp 2 ^ 1 = …
  · exact ⟨[(3/7, 6), (-3/28, 18), (-1/4, 22)], rfl, fun w e => by linear_combination (norm := skip) (3*w 1*w 2/7) * e; simp only [List.map]; ysimp; /-> w : Space;  e : w.ofLp 0 ^ 2 + w.ofLp 1 ^ 2 + w.ofLp 2 ^ 2 = 1  ⊢ … + 3 * w.ofLp 1 * w.ofLp 2 / 7 * 1 - ([3 / 7 * ev (1 * X 1 ^ 1 * X 2 ^ 1) w, -3 / 28 * ev (-3 * X 0 ^ 2 * X 1 ^ 1 * X 2 ^ 1 + -3 * X 1 ^ 3 * X 2 ^ 1 + 4 * X 1 ^ 1 * X 2 ^ 3) w, -1 / 4 * ev (3 * X 0 ^ 2 * X 1 ^ 1 * X 2 ^ 1 + -1 * X 1 ^ 3 * X 2 ^ 1) w].sum + 3 * w.ofLp 1 * w.ofLp 2 / 7 * (w.ofLp 0 ^ 2 + w.ofLp 1 ^ 2 + w.ofLp 2 ^ 2)) = 0 -/ simp [ev, -mul_eq_zero] <;> ring⟩
  --> a : 0 < 7;  b : 3 < 7 - 0;  h : 0 + 3 + 2 < 7;  c : 2 < 7 - 0 - 3
  --> ⊢ ∃ L, … ∧ ∀ (w : Space), … → w.ofLp 0 ^ 0 * w.ofLp 1 ^ 3 * w.ofLp 2 ^ 2 = …
  · exact ⟨[(3/35, 3), (1/20, 11), (-1/36, 15), (-1/28, 27), (-1/36, 31)], rfl, fun w e => by linear_combination (norm := skip) (-w 0^2*w 1/21 + 4*w 1^3/63 + 2*w 1*w 2^2/7 + 3*w 1/35) * e; simp only [List.map]; ysimp; simp [ev, -mul_eq_zero] <;> ring⟩
  --> a : 0 < 7;  b : 3 < 7 - 0;  h : 0 + 3 + 3 < 7;  c : 3 < 7 - 0 - 3
  --> ⊢ ∃ L, … ∧ ∀ (w : Space), … → w.ofLp 0 ^ 0 * w.ofLp 1 ^ 3 * w.ofLp 2 ^ 3 = …
  · exact ⟨[(1/7, 6), (3/308, 18), (-3/44, 22), (-1/44, 38), (-1/44, 42)], rfl, fun w e => by linear_combination (norm := skip) (-w 0^2*w 1*w 2/11 + 2*w 1^3*w 2/11 + 2*w 1*w 2^3/11 + w 1*w 2/7) * e; simp only [List.map]; ysimp; simp [ev, -mul_eq_zero] <;> ring⟩
  --> a : 0 < 7;  b : 4 < 7 - 0;  h : 0 + 4 + 0 < 7;  c : 0 < 7 - 0 - 4
  --> ⊢ ∃ L, … ∧ ∀ (w : Space), … → w.ofLp 0 ^ 0 * w.ofLp 1 ^ 4 * w.ofLp 2 ^ 0 = …
  · exact ⟨[(1/5, 0), (-1/7, 4), (-3/7, 7), (3/280, 16), (1/14, 19), (1/8, 23)], rfl, fun w e => by linear_combination (norm := skip) (-3*w 0^2/35 + 27*w 1^2/35 - 3*w 2^2/35 + 1/5) * e; simp only [List.map]; ysimp; simp [ev, -mul_eq_zero] <;> ring⟩
  --> a : 0 < 7;  b : 4 < 7 - 0;  h : 0 + 4 + 1 < 7;  c : 1 < 7 - 0 - 4
  --> ⊢ ∃ L, … ∧ ∀ (w : Space), … → w.ofLp 0 ^ 0 * w.ofLp 1 ^ 4 * w.ofLp 2 ^ 1 = …
  · exact ⟨[(3/35, 1), (-1/15, 9), (-1/3, 12), (1/168, 25), (1/6, 28), (1/8, 32)], rfl, fun w e => by linear_combination (norm := skip) (-w 0^2*w 2/21 + 13*w 1^2*w 2/21 - w 2^3/21 + 3*w 2/35) * e; simp only [List.map]; ysimp; simp [ev, -mul_eq_zero] <;> ring⟩
  --> a : 0 < 7;  b : 4 < 7 - 0;  h : 0 + 4 + 2 < 7;  c : 2 < 7 - 0 - 4
  --> ⊢ ∃ L, … ∧ ∀ (w : Space), … → w.ofLp 0 ^ 0 * w.ofLp 1 ^ 4 * w.ofLp 2 ^ 2 = …
  · exact ⟨[(1/35, 0), (-1/21, 7), (-3/440, 16), (-5/154, 19), (1/88, 23), (1/616, 36), (1/66, 39), (1/88, 43)], rfl, fun w e => by linear_combination (norm := skip) (w 0^4/231 - 4*w 0^2*w 1^2/77 - 5*w 0^2*w 2^2/231 - 2*w 0^2/105 + 8*w 1^4/231 + 107*w 1^2*w 2^2/231 + 8*w 1^2/105 - 2*w 2^4/77 + w 2^2/35 + 1/35) * e; simp only [List.map]; ysimp; simp [ev, -mul_eq_zero] <;> ring⟩
  --> a : 0 < 7;  b : 5 < 7 - 0;  h : 0 + 5 + 0 < 7;  c : 0 < 7 - 0 - 5
  --> ⊢ ∃ L, … ∧ ∀ (w : Space), … → w.ofLp 0 ^ 0 * w.ofLp 1 ^ 5 * w.ofLp 2 ^ 0 = …
  · exact ⟨[(3/7, 3), (-1/6, 11), (-5/18, 15), (5/168, 27), (5/144, 31), (1/16, 35)], rfl, fun w e => by linear_combination (norm := skip) (-5*w 0^2*w 1/21 + 55*w 1^3/63 - 5*w 1*w 2^2/21 + 3*w 1/7) * e; simp only [List.map]; ysimp; simp [ev, -mul_eq_zero] <;> ring⟩
  --> a : 0 < 7;  b : 5 < 7 - 0;  h : 0 + 5 + 1 < 7;  c : 1 < 7 - 0 - 5
  --> ⊢ ∃ L, … ∧ ∀ (w : Space), … → w.ofLp 0 ^ 0 * w.ofLp 1 ^ 5 * w.ofLp 2 ^ 1 = …
  · exact ⟨[(5/21, 6), (-15/154, 18), (-5/22, 22), (5/264, 38), (5/176, 42), (1/16, 46)], rfl, fun w e => by linear_combination (norm := skip) (-5*w 0^2*w 1*w 2/33 + 25*w 1^3*w 2/33 - 5*w 1*w 2^3/33 + 5*w 1*w 2/21) * e; simp only [List.map]; ysimp; simp [ev, -mul_eq_zero] <;> ring⟩
  --> a : 0 < 7;  b : 6 < 7 - 0;  h : 0 + 6 + 0 < 7;  c : 0 < 7 - 0 - 6
  --> ⊢ ∃ L, … ∧ ∀ (w : Space), … → w.ofLp 0 ^ 0 * w.ofLp 1 ^ 6 * w.ofLp 2 ^ 0 = …
  · exact ⟨[(1/7, 0), (-5/42, 4), (-5/14, 7), (9/616, 16), (15/154, 19), (15/88, 23), (-5/3696, 36), (-5/352, 39), (-3/176, 43), (-1/32, 47)], rfl, fun w e => by linear_combination (norm := skip) (5*w 0^4/231 - 95*w 0^2*w 1^2/231 + 10*w 0^2*w 2^2/231 - 2*w 0^2/21 + 215*w 1^4/231 - 95*w 1^2*w 2^2/231 + 13*w 1^2/21 + 5*w 2^4/231 - 2*w 2^2/21 + 1/7) * e; simp only [List.map]; ysimp; simp [ev, -mul_eq_zero] <;> ring⟩
  --> a : 1 < 7;  b : 0 < 7 - 1;  h : 1 + 0 + 0 < 7;  c : 0 < 7 - 1 - 0
  --> ⊢ ∃ L, … ∧ ∀ (w : Space), … → w.ofLp 0 ^ 1 * w.ofLp 1 ^ 0 * w.ofLp 2 ^ 0 = …
  · exact ⟨[(1, 2)], rfl, fun w e => by linear_combination (norm := skip) (0) * e; simp only [List.map]; ysimp; /-> w : Space;  e : w.ofLp 0 ^ 2 + w.ofLp 1 ^ 2 + w.ofLp 2 ^ 2 = 1  ⊢ … + 0 * 1 - ([1 * ev (1 * X 0 ^ 1) w].sum + 0 * (w.ofLp 0 ^ 2 + w.ofLp 1 ^ 2 + w.ofLp 2 ^ 2)) = 0 -/ simp [ev, -mul_eq_zero] <;> ring⟩
  --> a : 1 < 7;  b : 0 < 7 - 1;  h : 1 + 0 + 1 < 7;  c : 1 < 7 - 1 - 0
  --> ⊢ ∃ L, … ∧ ∀ (w : Space), … → w.ofLp 0 ^ 1 * w.ofLp 1 ^ 0 * w.ofLp 2 ^ 1 = …
  · exact ⟨[(1, 5)], rfl, fun w e => by linear_combination (norm := skip) (0) * e; simp only [List.map]; ysimp; /-> w : Space;  e : w.ofLp 0 ^ 2 + w.ofLp 1 ^ 2 + w.ofLp 2 ^ 2 = 1  ⊢ … + 0 * 1 - ([1 * ev (1 * X 0 ^ 1 * X 2 ^ 1) w].sum + 0 * (w.ofLp 0 ^ 2 + w.ofLp 1 ^ 2 + w.ofLp 2 ^ 2)) = 0 -/ simp [ev, -mul_eq_zero] <;> ring⟩
  --> a : 1 < 7;  b : 0 < 7 - 1;  h : 1 + 0 + 2 < 7;  c : 2 < 7 - 1 - 0
  --> ⊢ ∃ L, … ∧ ∀ (w : Space), … → w.ofLp 0 ^ 1 * w.ofLp 1 ^ 0 * w.ofLp 2 ^ 2 = …
  · exact ⟨[(1/5, 2), (1/5, 10)], rfl, fun w e => by linear_combination (norm := skip) (w 0/5) * e; simp only [List.map]; ysimp; /-> w : Space;  e : w.ofLp 0 ^ 2 + w.ofLp 1 ^ 2 + w.ofLp 2 ^ 2 = 1  ⊢ … + w.ofLp 0 / 5 * 1 - ([1 / 5 * ev (1 * X 0 ^ 1) w, 1 / 5 * ev (-1 * X 0 ^ 3 + -1 * X 0 ^ 1 * X 1 ^ 2 + 4 * X 0 ^ 1 * X 2 ^ 2) w].sum + w.ofLp 0 / 5 * (w.ofLp 0 ^ 2 + w.ofLp 1 ^ 2 + w.ofLp 2 ^ 2)) = 0 -/ simp [ev, -mul_eq_zero] <;> ring⟩
  --> a : 1 < 7;  b : 0 < 7 - 1;  h : 1 + 0 + 3 < 7;  c : 3 < 7 - 1 - 0
  --> ⊢ ∃ L, … ∧ ∀ (w : Space), … → w.ofLp 0 ^ 1 * w.ofLp 1 ^ 0 * w.ofLp 2 ^ 3 = …
  · exact ⟨[(3/7, 5), (1/7, 17)], rfl, fun w e => by linear_combination (norm := skip) (3*w 0*w 2/7) * e; simp only [List.map]; ysimp; /-> w : Space;  e : w.ofLp 0 ^ 2 + w.ofLp 1 ^ 2 + w.ofLp 2 ^ 2 = 1  ⊢ … + 3 * w.ofLp 0 * w.ofLp 2 / 7 * 1 - ([3 / 7 * ev (1 * X 0 ^ 1 * X 2 ^ 1) w, 1 / 7 * ev (-3 * X 0 ^ 3 * X 2 ^ 1 + -3 * X 0 ^ 1 * X 1 ^ 2 * X 2 ^ 1 + 4 * X 0 ^ 1 * X 2 ^ 3) w].sum + 3 * w.ofLp 0 * w.ofLp 2 / 7 * (w.ofLp 0 ^ 2 + w.ofLp 1 ^ 2 + w.ofLp 2 ^ 2)) = 0 -/ simp [ev, -mul_eq_zero] <;> ring⟩
  --> a : 1 < 7;  b : 0 < 7 - 1;  h : 1 + 0 + 4 < 7;  c : 4 < 7 - 1 - 0
  --> ⊢ ∃ L, … ∧ ∀ (w : Space), … → w.ofLp 0 ^ 1 * w.ofLp 1 ^ 0 * w.ofLp 2 ^ 4 = …
  · exact ⟨[(3/35, 2), (2/15, 10), (1/21, 26)], rfl, fun w e => by linear_combination (norm := skip) (-w 0^3/21 - w 0*w 1^2/21 + 13*w 0*w 2^2/21 + 3*w 0/35) * e; simp only [List.map]; ysimp; simp [ev, -mul_eq_zero] <;> ring⟩
  --> a : 1 < 7;  b : 0 < 7 - 1;  h : 1 + 0 + 5 < 7;  c : 5 < 7 - 1 - 0
  --> ⊢ ∃ L, … ∧ ∀ (w : Space), … → w.ofLp 0 ^ 1 * w.ofLp 1 ^ 0 * w.ofLp 2 ^ 5 = …
  · exact ⟨[(5/21, 5), (10/77, 17), (1/33, 37)], rfl, fun w e => by linear_combination (norm := skip) (-5*w 0^3*w 2/33 - 5*w 0*w 1^2*w 2/33 + 25*w 0*w 2^3/33 + 5*w 0*w 2/21) * e; simp only [List.map]; ysimp; simp [ev, -mul_eq_zero] <;> ring⟩
  --> a : 1 < 7;  b : 1 < 7 - 1;  h : 1 + 1 + 0 < 7;  c : 0 < 7 - 1 - 1
  --> ⊢ ∃ L, … ∧ ∀ (w : Space), … → w.ofLp 0 ^ 1 * w.ofLp 1 ^ 1 * w.ofLp 2 ^ 0 = …
  · exact ⟨[(1, 8)], rfl, fun w e => by linear_combination (norm := skip) (0) * e; simp only [List.map]; ysimp; /-> w : Space;  e : w.ofLp 0 ^ 2 + w.ofLp 1 ^ 2 + w.ofLp 2 ^ 2 = 1  ⊢ … + 0 * 1 - ([1 * ev (1 * X 0 ^ 1 * X 1 ^ 1) w].sum + 0 * (w.ofLp 0 ^ 2 + w.ofLp 1 ^ 2 + w.ofLp 2 ^ 2)) = 0 -/ simp [ev, -mul_eq_zero] <;> ring⟩
  --> a : 1 < 7;  b : 1 < 7 - 1;  h : 1 + 1 + 1 < 7;  c : 1 < 7 - 1 - 1
  --> ⊢ ∃ L, … ∧ ∀ (w : Space), … → w.ofLp 0 ^ 1 * w.ofLp 1 ^ 1 * w.ofLp 2 ^ 1 = …
  · exact ⟨[(1, 13)], rfl, fun w e => by linear_combination (norm := skip) (0) * e; simp only [List.map]; ysimp; /-> w : Space;  e : w.ofLp 0 ^ 2 + w.ofLp 1 ^ 2 + w.ofLp 2 ^ 2 = 1  ⊢ … + 0 * 1 - ([1 * ev (1 * X 0 ^ 1 * X 1 ^ 1 * X 2 ^ 1) w].sum + 0 * (w.ofLp 0 ^ 2 + w.ofLp 1 ^ 2 + w.ofLp 2 ^ 2)) = 0 -/ simp [ev, -mul_eq_zero] <;> ring⟩
  --> a : 1 < 7;  b : 1 < 7 - 1;  h : 1 + 1 + 2 < 7;  c : 2 < 7 - 1 - 1
  --> ⊢ ∃ L, … ∧ ∀ (w : Space), … → w.ofLp 0 ^ 1 * w.ofLp 1 ^ 1 * w.ofLp 2 ^ 2 = …
  · exact ⟨[(1/7, 8), (1/7, 20)], rfl, fun w e => by linear_combination (norm := skip) (w 0*w 1/7) * e; simp only [List.map]; ysimp; /-> w : Space;  e : w.ofLp 0 ^ 2 + w.ofLp 1 ^ 2 + w.ofLp 2 ^ 2 = 1  ⊢ … + w.ofLp 0 * w.ofLp 1 / 7 * 1 - ([1 / 7 * ev (1 * X 0 ^ 1 * X 1 ^ 1) w, 1 / 7 * ev (-1 * X 0 ^ 3 * X 1 ^ 1 + -1 * X 0 ^ 1 * X 1 ^ 3 + 6 * X 0 ^ 1 * X 1 ^ 1 * X 2 ^ 2) w].sum + w.ofLp 0 * w.ofLp 1 / 7 * (w.ofLp 0 ^ 2 + w.ofLp 1 ^ 2 + w.ofLp 2 ^ 2)) = 0 -/ simp [ev, -mul_eq_zero] <;> ring⟩
  --> a : 1 < 7;  b : 1 < 7 - 1;  h : 1 + 1 + 3 < 7;  c : 3 < 7 - 1 - 1
  --> ⊢ ∃ L, … ∧ ∀ (w : Space), … → w.ofLp 0 ^ 1 * w.ofLp 1 ^ 1 * w.ofLp 2 ^ 3 = …
  · exact ⟨[(1/3, 13), (1/3, 29)], rfl, fun w e => by linear_combination (norm := skip) (w 0*w 1*w 2/3) * e; simp only [List.map]; ysimp; /-> w : Space;  e : w.ofLp 0 ^ 2 + w.ofLp 1 ^ 2 + w.ofLp 2 ^ 2 = 1  ⊢ … + w.ofLp 0 * w.ofLp 1 * w.ofLp 2 / 3 * 1 - ([1 / 3 * ev (1 * X 0 ^ 1 * X 1 ^ 1 * X 2 ^ 1) w, 1 / 3 * ev (-1 * X 0 ^ 3 * X 1 ^ 1 * X 2 ^ 1 + -1 * X 0 ^ 1 * X 1 ^ 3 * X 2 ^ 1 + 2 * X 0 ^ 1 * X 1 ^ 1 * X 2 ^ 3) w].sum + w.ofLp 0 * w.ofLp 1 * w.ofLp 2 / 3 * (w.ofLp 0 ^ 2 + w.ofLp 1 ^ 2 + w.ofLp 2 ^ 2)) = 0 -/ simp [ev, -mul_eq_zero] <;> ring⟩
  --> a : 1 < 7;  b : 1 < 7 - 1;  h : 1 + 1 + 4 < 7;  c : 4 < 7 - 1 - 1
  --> ⊢ ∃ L, … ∧ ∀ (w : Space), … → w.ofLp 0 ^ 1 * w.ofLp 1 ^ 1 * w.ofLp 2 ^ 4 = …
  · exact ⟨[(1/21, 8), (6/77, 20), (1/33, 40)], rfl, fun w e => by linear_combination (norm := skip) (-w 0^3*w 1/33 - w 0*w 1^3/33 + 17*w 0*w 1*w 2^2/33 + w 0*w 1/21) * e; simp only [List.map]; ysimp; simp [ev, -mul_eq_zero] <;> ring⟩
  --> a : 1 < 7;  b : 2 < 7 - 1;  h : 1 + 2 + 0 < 7;  c : 0 < 7 - 1 - 2
  --> ⊢ ∃ L, … ∧ ∀ (w : Space), … → w.ofLp 0 ^ 1 * w.ofLp 1 ^ 2 * w.ofLp 2 ^ 0 = …
  · exact ⟨[(1/5, 2), (-1/20, 10), (-1/4, 14)], rfl, fun w e => by linear_combination (norm := skip) (w 0/5) * e; simp only [List.map]; ysimp; /-> w : Space;  e : w.ofLp 0 ^ 2 + w.ofLp 1 ^ 2 + w.ofLp 2 ^ 2 = 1  ⊢ … + w.ofLp 0 / 5 * 1 - ([1 / 5 * ev (1 * X 0 ^ 1) w, -1 / 20 * ev (-1 * X 0 ^ 3 + -1 * X 0 ^ 1 * X 1 ^ 2 + 4 * X 0 ^ 1 * X 2 ^ 2) w, -1 / 4 * ev (1 * X 0 ^ 3 + -3 * X 0 ^ 1 * X 1 ^ 2) w].sum + w.ofLp 0 / 5 * (w.ofLp 0 ^ 2 + w.ofLp 1 ^ 2 + w.ofLp 2 ^ 2)) = 0 -/ simp [ev, -mul_eq_zero] <;> ring⟩
  --> a : 1 < 7;  b : 2 < 7 - 1;  h : 1 + 2 + 1 < 7;  c : 1 < 7 - 1 - 2
  --> ⊢ ∃ L, … ∧ ∀ (w : Space), … → w.ofLp 0 ^ 1 * w.ofLp 1 ^ 2 * w.ofLp 2 ^ 1 = …
  · exact ⟨[(1/7, 5), (-1/28, 17), (-1/4, 21)], rfl, fun w e => by linear_combination (norm := skip) (w 0*w 2/7) * e; simp only [List.map]; ysimp; /-> w : Space;  e : w.ofLp 0 ^ 2 + w.ofLp 1 ^ 2 + w.ofLp 2 ^ 2 = 1  ⊢ … + w.ofLp 0 * w.ofLp 2 / 7 * 1 - ([1 / 7 * ev (1 * X 0 ^ 1 * X 2 ^ 1) w, -1 / 28 * ev (-3 * X 0 ^ 3 * X 2 ^ 1 + -3 * X 0 ^ 1 * X 1 ^ 2 * X 2 ^ 1 + 4 * X 0 ^ 1 * X 2 ^ 3) w, -1 / 4 * ev (1 * X 0 ^ 3 * X 2 ^ 1 + -3 * X 0 ^ 1 * X 1 ^ 2 * X 2 ^ 1) w].sum + w.ofLp 0 * w.ofLp 2 / 7 * (w.ofLp 0 ^ 2 + w.ofLp 1 ^ 2 + w.ofLp 2 ^ 2)) = 0 -/ simp [ev, -mul_eq_zero] <;> ring⟩
  --> a : 1 < 7;  b : 2 < 7 - 1;  h : 1 + 2 + 2 < 7;  c : 2 < 7 - 1 - 2
  --> ⊢ ∃ L, … ∧ ∀ (w : Space), … → w.ofLp 0 ^ 1 * w.ofLp 1 ^ 2 * w.ofLp 2 ^ 2 = …
  · exact ⟨[(1/35, 2), (1/60, 10), (-1/36, 14), (-1/84, 26), (-1/36, 30)], rfl, fun w e => by linear_combination (norm := skip) (-w 0^3/63 + 2*w 0*w 1^2/21 + 2*w 0*w 2^2/21 + w 0/35) * e; simp only [List.map]; ysimp; simp [ev, -mul_eq_zero] <;> ring⟩
  --> a : 1 < 7;  b : 2 < 7 - 1;  h : 1 + 2 + 3 < 7;  c : 3 < 7 - 1 - 2
  --> ⊢ ∃ L, … ∧ ∀ (w : Space), … → w.ofLp 0 ^ 1 * w.ofLp 1 ^ 2 * w.ofLp 2 ^ 3 = …
  · exact ⟨[(1/21, 5), (1/308, 17), (-3/44, 21), (-1/132, 37), (-1/44, 41)], rfl, fun w e => by linear_combination (norm := skip) (-w 0^3*w 2/33 + 8*w 0*w 1^2*w 2/33 + 2*w 0*w 2^3/33 + w 0*w 2/21) * e; simp only [List.map]; ysimp; simp [ev, -mul_eq_zero] <;> ring⟩
  --> a : 1 < 7;  b : 3 < 7 - 1;  h : 1 + 3 + 0 < 7;  c : 0 < 7 - 1 - 3
  --> ⊢ ∃ L, … ∧ ∀ (w : Space), … → w.ofLp 0 ^ 1 * w.ofLp 1 ^ 3 * w.ofLp 2 ^ 0 = …
  · exact ⟨[(3/7, 8), (-1/14, 20), (-1/2, 24)], rfl, fun w e => by linear_combination (norm := skip) (3*w 0*w 1/7) * e; simp only [List.map]; ysimp; /-> w : Space;  e : w.ofLp 0 ^ 2 + w.ofLp 1 ^ 2 + w.ofLp 2 ^ 2 = 1  ⊢ … + 3 * w.ofLp 0 * w.ofLp 1 / 7 * 1 - ([3 / 7 * ev (1 * X 0 ^ 1 * X 1 ^ 1) w, -1 / 14 * ev (-1 * X 0 ^ 3 * X 1 ^ 1 + -1 * X 0 ^ 1 * X 1 ^ 3 + 6 * X 0 ^ 1 * X 1 ^ 1 * X 2 ^ 2) w, -1 / 2 * ev (1 * X 0 ^ 3 * X 1 ^ 1 + -1 * X 0 ^ 1 * X 1 ^ 3) w].sum + 3 * w.ofLp 0 * w.ofLp 1 / 7 * (w.ofLp 0 ^ 2 + w.ofLp 1 ^ 2 + w.ofLp 2 ^ 2)) = 0 -/ simp [ev, -mul_eq_zero] <;> ring⟩
  --> a : 1 < 7;  b : 3 < 7 - 1;  h : 1 + 3 + 1 < 7;  c : 1 < 7 - 1 - 3
  --> ⊢ ∃ L, … ∧ ∀ (w : Space), … → w.ofLp 0 ^ 1 * w.ofLp 1 ^ 3 * w.ofLp 2 ^ 1 = …
  · exact ⟨[(1/3, 13), (-1/6, 29), (-1/2, 33)], rfl, fun w e => by linear_combination (norm := skip) (w 0*w 1*w 2/3) * e; simp only [List.map]; ysimp; simp [ev, -mul_eq_zero] <;> ring⟩
  --> a : 1 < 7;  b : 3 < 7 - 1;  h : 1 + 3 + 2 < 7;  c : 2 < 7 - 1 - 3
  --> ⊢ ∃ L, … ∧ ∀ (w : Space), … → w.ofLp 0 ^ 1 * w.ofLp 1 ^ 3 * w.ofLp 2 ^ 2 = …
  · exact ⟨[(1/21, 8), (5/154, 20), (-1/22, 24), (-1/66, 40), (-1/22, 44)], rfl, fun w e => by linear_combination (norm := skip) (-w 0^3*w 1/33 + 2*w 0*w 1^3/33 + 8*w 0*w 1*w 2^2/33 + w 0*w 1/21) * e; simp only [List.map]; ysimp; simp [ev, -mul_eq_zero] <;> ring⟩
  --> a : 1 < 7;  b : 4 < 7 - 1;  h : 1 + 4 + 0 < 7;  c : 0 < 7 - 1 - 4
  --> ⊢ ∃ L, … ∧ ∀ (w : Space), … → w.ofLp 0 ^ 1 * w.ofLp 1 ^ 4 * w.ofLp 2 ^ 0 = …
  · exact ⟨[(3/35, 2), (-1/30, 10), (-1/6, 14), (1/168, 26), (1/48, 30), (1/16, 34)], rfl, fun w e => by linear_combination (norm := skip) (-w 0^3/21 + 13*w 0*w 1^2/21 - w 0*w 2^2/21 + 3*w 0/35) * e; simp only [List.map]; ysimp; simp [ev, -mul_eq_zero] <;> ring⟩
  --> a : 1 < 7;  b : 4 < 7 - 1;  h : 1 + 4 + 1 < 7;  c : 1 < 7 - 1 - 4
  --> ⊢ ∃ L, … ∧ ∀ (w : Space), … → w.ofLp 0 ^ 1 * w.ofLp 1 ^ 4 * w.ofLp 2 ^ 1 = …
  · exact ⟨[(1/21, 5), (-3/154, 17), (-3/22, 21), (1/264, 37), (3/176, 41), (1/16, 45)], rfl, fun w e => by linear_combination (norm := skip) (-w 0^3*w 2/33 + 17*w 0*w 1^2*w 2/33 - w 0*w 2^3/33 + w 0*w 2/21) * e; simp only [List.map]; ysimp; simp [ev, -mul_eq_zero] <;> ring⟩
  --> a : 1 < 7;  b : 5 < 7 - 1;  h : 1 + 5 + 0 < 7;  c : 0 < 7 - 1 - 5
  --> ⊢ ∃ L, … ∧ ∀ (w : Space), … → w.ofLp 0 ^ 1 * w.ofLp 1 ^ 5 * w.ofLp 2 ^ 0 = …
  · exact ⟨[(5/21, 8), (-5/77, 20), (-5/11, 24), (5/528, 40), (1/22, 44), (1/16, 48)], rfl, fun w e => by linear_combination (norm := skip) (-5*w 0^3*w 1/33 + 25*w 0*w 1^3/33 - 5*w 0*w 1*w 2^2/33 + 5*w 0*w 1/21) * e; simp only [List.map]; ysimp; simp [ev, -mul_eq_zero] <;> ring⟩
  --> a : 2 < 7;  b : 0 < 7 - 2;  h : 2 + 0 + 0 < 7;  c : 0 < 7 - 2 - 0
  --> ⊢ ∃ L, … ∧ ∀ (w : Space), … → w.ofLp 0 ^ 2 * w.ofLp 1 ^ 0 * w.ofLp 2 ^ 0 = …
  · exact ⟨[(1/3, 0), (-1/6, 4), (1/2, 7)], rfl, fun w e => by linear_combination (norm := skip) (1/3) * e; simp only [List.map]; ysimp; /-> w : Space;  e : w.ofLp 0 ^ 2 + w.ofLp 1 ^ 2 + w.ofLp 2 ^ 2 = 1  ⊢ … + 1 / 3 * 1 - ([1 / 3 * ev 1 w, -1 / 6 * ev (-1 * X 0 ^ 2 + -1 * X 1 ^ 2 + 2 * X 2 ^ 2) w, 1 / 2 * ev (1 * X 0 ^ 2 + -1 * X 1 ^ 2) w].sum + 1 / 3 * (w.ofLp 0 ^ 2 + w.ofLp 1 ^ 2 + w.ofLp 2 ^ 2)) = 0 -/ simp [ev, -mul_eq_zero] <;> ring⟩
  --> a : 2 < 7;  b : 0 < 7 - 2;  h : 2 + 0 + 1 < 7;  c : 1 < 7 - 2 - 0
  --> ⊢ ∃ L, … ∧ ∀ (w : Space), … → w.ofLp 0 ^ 2 * w.ofLp 1 ^ 0 * w.ofLp 2 ^ 1 = …
  · exact ⟨[(1/5, 1), (-1/10, 9), (1/2, 12)], rfl, fun w e => by linear_combination (norm := skip) (w 2/5) * e; simp only [List.map]; ysimp; /-> w : Space;  e : w.ofLp 0 ^ 2 + w.ofLp 1 ^ 2 + w.ofLp 2 ^ 2 = 1  ⊢ … + w.ofLp 2 / 5 * 1 - ([1 / 5 * ev (1 * X 2 ^ 1) w, -1 / 10 * ev (-3 * X 0 ^ 2 * X 2 ^ 1 + -3 * X 1 ^ 2 * X 2 ^ 1 + 2 * X 2 ^ 3) w, 1 / 2 * ev (1 * X 0 ^ 2 * X 2 ^ 1 + -1 * X 1 ^ 2 * X 2 ^ 1) w].sum + w.ofLp 2 / 5 * (w.ofLp 0 ^ 2 + w.ofLp 1 ^ 2 + w.ofLp 2 ^ 2)) = 0 -/ simp [ev, -mul_eq_zero] <;> ring⟩
  --> a : 2 < 7;  b : 0 < 7 - 2;  h : 2 + 0 + 2 < 7;  c : 2 < 7 - 2 - 0
  --> ⊢ ∃ L, … ∧ ∀ (w : Space), … → w.ofLp 0 ^ 2 * w.ofLp 1 ^ 0 * w.ofLp 2 ^ 2 = …
  · exact ⟨[(1/15, 0), (1/42, 4), (1/14, 7), (-1/70, 16), (1/14, 19)], rfl, fun w e => by linear_combination (norm := skip) (4*w 0^2/35 - w 1^2/35 + 4*w 2^2/35 + 1/15) * e; simp only [List.map]; ysimp; simp [ev, -mul_eq_zero] <;> ring⟩
  --> a : 2 < 7;  b : 0 < 7 - 2;  h : 2 + 0 + 3 < 7;  c : 3 < 7 - 2 - 0
  --> ⊢ ∃ L, … ∧ ∀ (w : Space), … → w.ofLp 0 ^ 2 * w.ofLp 1 ^ 0 * w.ofLp 2 ^ 3 = …
  · exact ⟨[(3/35, 1), (-1/90, 9), (1/6, 12), (-1/126, 25), (1/6, 28)], rfl, fun w e => by linear_combination (norm := skip) (2*w 0^2*w 2/7 - w 1^2*w 2/21 + 4*w 2^3/63 + 3*w 2/35) * e; simp only [List.map]; ysimp; simp [ev, -mul_eq_zero] <;> ring⟩
  --> a : 2 < 7;  b : 0 < 7 - 2;  h : 2 + 0 + 4 < 7;  c : 4 < 7 - 2 - 0
  --> ⊢ ∃ L, … ∧ ∀ (w : Space), … → w.ofLp 0 ^ 2 * w.ofLp 1 ^ 0 * w.ofLp 2 ^ 4 = …
  · exact ⟨[(1/35, 0), (1/42, 4), (1/42, 7), (-2/385, 16), (3/77, 19), (-1/462, 36), (1/66, 39)], rfl, fun w e => by linear_combination (norm := skip) (-2*w 0^4/77 - 5*w 0^2*w 1^2/231 + 107*w 0^2*w 2^2/231 + w 0^2/35 + w 1^4/231 - 4*w 1^2*w 2^2/77 - 2*w 1^2/105 + 8*w 2^4/231 + 8*w 2^2/105 + 1/35) * e; simp only [List.map]; ysimp; simp [ev, -mul_eq_zero] <;> ring⟩
  --> a : 2 < 7;  b : 1 < 7 - 2;  h : 2 + 1 + 0 < 7;  c : 0 < 7 - 2 - 1
  --> ⊢ ∃ L, … ∧ ∀ (w : Space), … → w.ofLp 0 ^ 2 * w.ofLp 1 ^ 1 * w.ofLp 2 ^ 0 = …
  · exact ⟨[(1/5, 3), (-1/20, 11), (1/4, 15)], rfl, fun w e => by linear_combination (norm := skip) (w 1/5) * e; simp only [List.map]; ysimp; /-> w : Space;  e : w.ofLp 0 ^ 2 + w.ofLp 1 ^ 2 + w.ofLp 2 ^ 2 = 1  ⊢ … + w.ofLp 1 / 5 * 1 - ([1 / 5 * ev (1 * X 1 ^ 1) w, -1 / 20 * ev (-1 * X 0 ^ 2 * X 1 ^ 1 + -1 * X 1 ^ 3 + 4 * X 1 ^ 1 * X 2 ^ 2) w, 1 / 4 * ev (3 * X 0 ^ 2 * X 1 ^ 1 + -1 * X 1 ^ 3) w].sum + w.ofLp 1 / 5 * (w.ofLp 0 ^ 2 + w.ofLp 1 ^ 2 + w.ofLp 2 ^ 2)) = 0 -/ simp [ev, -mul_eq_zero] <;> ring⟩
  --> a : 2 < 7;  b : 1 < 7 - 2;  h : 2 + 1 + 1 < 7;  c : 1 < 7 - 2 - 1
  --> ⊢ ∃ L, … ∧ ∀ (w : Space), … → w.ofLp 0 ^ 2 * w.ofLp 1 ^ 1 * w.ofLp 2 ^ 1 = …
  · exact ⟨[(1/7, 6), (-1/28, 18), (1/4, 22)], rfl, fun w e => by linear_combination (norm := skip) (w 1*w 2/7) * e; simp only [List.map]; ysimp; /-> w : Space;  e : w.ofLp 0 ^ 2 + w.ofLp 1 ^ 2 + w.ofLp 2 ^ 2 = 1  ⊢ … + w.ofLp 1 * w.ofLp 2 / 7 * 1 - ([1 / 7 * ev (1 * X 1 ^ 1 * X 2 ^ 1) w, -1 / 28 * ev (-3 * X 0 ^ 2 * X 1 ^ 1 * X 2 ^ 1 + -3 * X 1 ^ 3 * X 2 ^ 1 + 4 * X 1 ^ 1 * X 2 ^ 3) w, 1 / 4 * ev (3 * X 0 ^ 2 * X 1 ^ 1 * X 2 ^ 1 + -1 * X 1 ^ 3 * X 2 ^ 1) w].sum + w.ofLp 1 * w.ofLp 2 / 7 * (w.ofLp 0 ^ 2 + w.ofLp 1 ^ 2 + w.ofLp 2 ^ 2)) = 0 -/ simp [ev, -mul_eq_zero] <;> ring⟩
  --> a : 2 < 7;  b : 1 < 7 - 2;  h : 2 + 1 + 2 < 7;  c : 2 < 7 - 2 - 1
  --> ⊢ ∃ L, … ∧ ∀ (w : Space), … → w.ofLp 0 ^ 2 * w.ofLp 1 ^ 1 * w.ofLp 2 ^ 2 = …
  · exact ⟨[(1/35, 3), (1/60, 11), (1/36, 15), (-1/84, 27), (1/36, 31)], rfl, fun w e => by linear_combination (norm := skip) (2*w 0^2*w 1/21 - w 1^3/63 + 2*w 1*w 2^2/21 + w 1/35) * e; simp only [List.map]; ysimp; simp [ev, -mul_eq_zero] <;> ring⟩
  --> a : 2 < 7;  b : 1 < 7 - 2;  h : 2 + 1 + 3 < 7;  c : 3 < 7 - 2 - 1
  --> ⊢ ∃ L, … ∧ ∀ (w : Space), … → w.ofLp 0 ^ 2 * w.ofLp 1 ^ 1 * w.ofLp 2 ^ 3 = …
  · exact ⟨[(1/21, 6), (1/308, 18), (3/44, 22), (-1/132, 38), (1/44, 42)], rfl, fun w e => by linear_combination (norm := skip) (8*w 0^2*w 1*w 2/33 - w 1^3*w 2/33 + 2*w 1*w 2^3/33 + w 1*w 2/21) * e; simp only [List.map]; ysimp; simp [ev, -mul_eq_zero] <;> ring⟩
  --> a : 2 < 7;  b : 2 < 7 - 2;  h : 2 + 2 + 0 < 7;  c : 0 < 7 - 2 - 2
  --> ⊢ ∃ L, … ∧ ∀ (w : Space), … → w.ofLp 0 ^ 2 * w.ofLp 1 ^ 2 * w.ofLp 2 ^ 0 = …
  · exact ⟨[(1/15, 0), (-1/21, 4), (1/280, 16), (-1/8, 23)], rfl, fun w e => by linear_combination (norm := skip) (4*w 0^2/35 + 4*w 1^2/35 - w 2^2/35 + 1/15) * e; simp only [List.map]; ysimp; simp [ev, -mul_eq_zero] <;> ring⟩
  --> a : 2 < 7;  b : 2 < 7 - 2;  h : 2 + 2 + 1 < 7;  c : 1 < 7 - 2 - 2
  --> ⊢ ∃ L, … ∧ ∀ (w : Space), … → w.ofLp 0 ^ 2 * w.ofLp 1 ^ 2 * w.ofLp 2 ^ 1 = …
  · exact ⟨[(1/35, 1), (-1/45, 9), (1/504, 25), (-1/8, 32)], rfl, fun w e => by linear_combination (norm := skip) (2*w 0^2*w 2/21 + 2*w 1^2*w 2/21 - w 2^3/63 + w 2/35) * e; simp only [List.map]; ysimp; simp [ev, -mul_eq_zero] <;> ring⟩
  --> a : 2 < 7;  b : 2 < 7 - 2;  h : 2 + 2 + 2 < 7;  c : 2 < 7 - 2 - 2
  --> ⊢ ∃ L, … ∧ ∀ (w : Space), … → w.ofLp 0 ^ 2 * w.ofLp 1 ^ 2 * w.ofLp 2 ^ 2 = …
  · exact ⟨[(1/105, 0), (-1/440, 16), (-1/88, 23), (1/1848, 36), (-1/88, 43)], rfl, fun w e => by linear_combination (norm := skip) (-2*w 0^4/231 + 17*w 0^2*w 1^2/231 + 17*w 0^2*w 2^2/231 + w 0^2/105 - 2*w 1^4/231 + 17*w 1^2*w 2^2/231 + w 1^2/105 - 2*w 2^4/231 + w 2^2/105 + 1/105) * e; simp only [List.map]; ysimp; simp [ev, -mul_eq_zero] <;> ring⟩
  --> a : 2 < 7;  b : 3 < 7 - 2;  h : 2 + 3 + 0 < 7;  c : 0 < 7 - 2 - 3
  --> ⊢ ∃ L, … ∧ ∀ (w : Space), … → w.ofLp 0 ^ 2 * w.ofLp 1 ^ 3 * w.ofLp 2 ^ 0 = …
  · exact ⟨[(3/35, 3), (-1/30, 11), (1/18, 15), (1/168, 27), (-1/144, 31), (-1/16, 35)], rfl, fun w e => by linear_combination (norm := skip) (2*w 0^2*w 1/7 + 4*w 1^3/63 - w 1*w 2^2/21 + 3*w 1/35) * e; simp only [List.map]; ysimp; simp [ev, -mul_eq_zero] <;> ring⟩
  --> a : 2 < 7;  b : 3 < 7 - 2;  h : 2 + 3 + 1 < 7;  c : 1 < 7 - 2 - 3
  --> ⊢ ∃ L, … ∧ ∀ (w : Space), … → w.ofLp 0 ^ 2 * w.ofLp 1 ^ 3 * w.ofLp 2 ^ 1 = …
  · exact ⟨[(1/21, 6), (-3/154, 18), (1/22, 22), (1/264, 38), (-1/176, 42), (-1/16, 46)], rfl, fun w e => by linear_combination (norm := skip) (8*w 0^2*w 1*w 2/33 + 2*w 1^3*w 2/33 - w 1*w 2^3/33 + w 1*w 2/21) * e; simp only [List.map]; ysimp; simp [ev, -mul_eq_zero] <;> ring⟩
  --> a : 2 < 7;  b : 4 < 7 - 2;  h : 2 + 4 + 0 < 7;  c : 0 < 7 - 2 - 4
  --> ⊢ ∃ L, … ∧ ∀ (w : Space), … → w.ofLp 0 ^ 2 * w.ofLp 1 ^ 4 * w.ofLp 2 ^ 0 = …
  · exact ⟨[(1/35, 0), (-1/42, 4), (-1/42, 7), (9/3080, 16), (1/154, 19), (-5/88, 23), (-1/3696, 36), (-1/1056, 39), (1/176, 43), (1/32, 47)], rfl, fun w e => by linear_combination (norm := skip) (-2*w 0^4/77 + 107*w 0^2*w 1^2/231 - 5*w 0^2*w 2^2/231 + w 0^2/35 + 8*w 1^4/231 - 4*w 1^2*w 2^2/77 + 8*w 1^2/105 + w 2^4/231 - 2*w 2^2/105 + 1/35) * e; simp only [List.map]; ysimp; simp [ev, -mul_eq_zero] <;> ring⟩
  --> a : 3 < 7;  b : 0 < 7 - 3;  h : 3 + 0 + 0 < 7;  c : 0 < 7 - 3 - 0
  --> ⊢ ∃ L, … ∧ ∀ (w : Space), … → w.ofLp 0 ^ 3 * w.ofLp 1 ^ 0 * w.ofLp 2 ^ 0 = …
  · exact ⟨[(3/5, 2), (-3/20, 10), (1/4, 14)], rfl, fun w e => by linear_combination (norm := skip) (3*w 0/5) * e; simp only [List.map]; ysimp; /-> w : Space;  e : w.ofLp 0 ^ 2 + w.ofLp 1 ^ 2 + w.ofLp 2 ^ 2 = 1  ⊢ … + 3 * w.ofLp 0 / 5 * 1 - ([3 / 5 * ev (1 * X 0 ^ 1) w, -3 / 20 * ev (-1 * X 0 ^ 3 + -1 * X 0 ^ 1 * X 1 ^ 2 + 4 * X 0 ^ 1 * X 2 ^ 2) w, 1 / 4 * ev (1 * X 0 ^ 3 + -3 * X 0 ^ 1 * X 1 ^ 2) w].sum + 3 * w.ofLp 0 / 5 * (w.ofLp 0 ^ 2 + w.ofLp 1 ^ 2 + w.ofLp 2 ^ 2)) = 0 -/ simp [ev, -mul_eq_zero] <;> ring⟩
  --> a : 3 < 7;  b : 0 < 7 - 3;  h : 3 + 0 + 1 < 7;  c : 1 < 7 - 3 - 0
  --> ⊢ ∃ L, … ∧ ∀ (w : Space), … → w.ofLp 0 ^ 3 * w.ofLp 1 ^ 0 * w.ofLp 2 ^ 1 = …
  · exact ⟨[(3/7, 5), (-3/28, 17), (1/4, 21)], rfl, fun w e => by linear_combination (norm := skip) (3*w 0*w 2/7) * e; simp only [List.map]; ysimp; /-> w : Space;  e : w.ofLp 0 ^ 2 + w.ofLp 1 ^ 2 + w.ofLp 2 ^ 2 = 1  ⊢ … + 3 * w.ofLp 0 * w.ofLp 2 / 7 * 1 - ([3 / 7 * ev (1 * X 0 ^ 1 * X 2 ^ 1) w, -3 / 28 * ev (-3 * X 0 ^ 3 * X 2 ^ 1 + -3 * X 0 ^ 1 * X 1 ^ 2 * X 2 ^ 1 + 4 * X 0 ^ 1 * X 2 ^ 3) w, 1 / 4 * ev (1 * X 0 ^ 3 * X 2 ^ 1 + -3 * X 0 ^ 1 * X 1 ^ 2 * X 2 ^ 1) w].sum + 3 * w.ofLp 0 * w.ofLp 2 / 7 * (w.ofLp 0 ^ 2 + w.ofLp 1 ^ 2 + w.ofLp 2 ^ 2)) = 0 -/ simp [ev, -mul_eq_zero] <;> ring⟩
  --> a : 3 < 7;  b : 0 < 7 - 3;  h : 3 + 0 + 2 < 7;  c : 2 < 7 - 3 - 0
  --> ⊢ ∃ L, … ∧ ∀ (w : Space), … → w.ofLp 0 ^ 3 * w.ofLp 1 ^ 0 * w.ofLp 2 ^ 2 = …
  · exact ⟨[(3/35, 2), (1/20, 10), (1/36, 14), (-1/28, 26), (1/36, 30)], rfl, fun w e => by linear_combination (norm := skip) (4*w 0^3/63 - w 0*w 1^2/21 + 2*w 0*w 2^2/7 + 3*w 0/35) * e; simp only [List.map]; ysimp; simp [ev, -mul_eq_zero] <;> ring⟩
  --> a : 3 < 7;  b : 0 < 7 - 3;  h : 3 + 0 + 3 < 7;  c : 3 < 7 - 3 - 0
  --> ⊢ ∃ L, … ∧ ∀ (w : Space), … → w.ofLp 0 ^ 3 * w.ofLp 1 ^ 0 * w.ofLp 2 ^ 3 = …
  · exact ⟨[(1/7, 5), (3/308, 17), (3/44, 21), (-1/44, 37), (1/44, 41)], rfl, fun w e => by linear_combination (norm := skip) (2*w 0^3*w 2/11 - w 0*w 1^2*w 2/11 + 2*w 0*w 2^3/11 + w 0*w 2/7) * e; simp only [List.map]; ysimp; simp [ev, -mul_eq_zero] <;> ring⟩
  --> a : 3 < 7;  b : 1 < 7 - 3;  h : 3 + 1 + 0 < 7;  c : 0 < 7 - 3 - 1
  --> ⊢ ∃ L, … ∧ ∀ (w : Space), … → w.ofLp 0 ^ 3 * w.ofLp 1 ^ 1 * w.ofLp 2 ^ 0 = …
  · exact ⟨[(3/7, 8), (-1/14, 20), (1/2, 24)], rfl, fun w e => by linear_combination (norm := skip) (3*w 0*w 1/7) * e; simp only [List.map]; ysimp; /-> w : Space;  e : w.ofLp 0 ^ 2 + w.ofLp 1 ^ 2 + w.ofLp 2 ^ 2 = 1  ⊢ … + 3 * w.ofLp 0 * w.ofLp 1 / 7 * 1 - ([3 / 7 * ev (1 * X 0 ^ 1 * X 1 ^ 1) w, -1 / 14 * ev (-1 * X 0 ^ 3 * X 1 ^ 1 + -1 * X 0 ^ 1 * X 1 ^ 3 + 6 * X 0 ^ 1 * X 1 ^ 1 * X 2 ^ 2) w, 1 / 2 * ev (1 * X 0 ^ 3 * X 1 ^ 1 + -1 * X 0 ^ 1 * X 1 ^ 3) w].sum + 3 * w.ofLp 0 * w.ofLp 1 / 7 * (w.ofLp 0 ^ 2 + w.ofLp 1 ^ 2 + w.ofLp 2 ^ 2)) = 0 -/ simp [ev, -mul_eq_zero] <;> ring⟩
  --> a : 3 < 7;  b : 1 < 7 - 3;  h : 3 + 1 + 1 < 7;  c : 1 < 7 - 3 - 1
  --> ⊢ ∃ L, … ∧ ∀ (w : Space), … → w.ofLp 0 ^ 3 * w.ofLp 1 ^ 1 * w.ofLp 2 ^ 1 = …
  · exact ⟨[(1/3, 13), (-1/6, 29), (1/2, 33)], rfl, fun w e => by linear_combination (norm := skip) (w 0*w 1*w 2/3) * e; simp only [List.map]; ysimp; simp [ev, -mul_eq_zero] <;> ring⟩
  --> a : 3 < 7;  b : 1 < 7 - 3;  h : 3 + 1 + 2 < 7;  c : 2 < 7 - 3 - 1
  --> ⊢ ∃ L, … ∧ ∀ (w : Space), … → w.ofLp 0 ^ 3 * w.ofLp 1 ^ 1 * w.ofLp 2 ^ 2 = …
  · exact ⟨[(1/21, 8), (5/154, 20), (1/22, 24), (-1/66, 40), (1/22, 44)], rfl, fun w e => by linear_combination (norm := skip) (2*w 0^3*w 1/33 - w 0*w 1^3/33 + 8*w 0*w 1*w 2^2/33 + w 0*w 1/21) * e; simp only [List.map]; ysimp; simp [ev, -mul_eq_zero] <;> ring⟩
  --> a : 3 < 7;  b : 2 < 7 - 3;  h : 3 + 2 + 0 < 7;  c : 0 < 7 - 3 - 2
  --> ⊢ ∃ L, … ∧ ∀ (w : Space), … → w.ofLp 0 ^ 3 * w.ofLp 1 ^ 2 * w.ofLp 2 ^ 0 = …
  · exact ⟨[(3/35, 2), (-1/30, 10), (-1/18, 14), (1/168, 26), (1/144, 30), (-1/16, 34)], rfl, fun w e => by linear_combination (norm := skip) (4*w 0^3/63 + 2*w 0*w 1^2/7 - w 0*w 2^2/21 + 3*w 0/35) * e; simp only [List.map]; ysimp; simp [ev, -mul_eq_zero] <;> ring⟩
  --> a : 3 < 7;  b : 2 < 7 - 3;  h : 3 + 2 + 1 < 7;  c : 1 < 7 - 3 - 2
  --> ⊢ ∃ L, … ∧ ∀ (w : Space), … → w.ofLp 0 ^ 3 * w.ofLp 1 ^ 2 * w.ofLp 2 ^ 1 = …
  · exact ⟨[(1/21, 5), (-3/154, 17), (-1/22, 21), (1/264, 37), (1/176, 41), (-1/16, 45)], rfl, fun w e => by linear_combination (norm := skip) (2*w 0^3*w 2/33 + 8*w 0*w 1^2*w 2/33 - w 0*w 2^3/33 + w 0*w 2/21) * e; simp only [List.map]; ysimp; simp [ev, -mul_eq_zero] <;> ring⟩
  --> a : 3 < 7;  b : 3 < 7 - 3;  h : 3 + 3 + 0 < 7;  c : 0 < 7 - 3 - 3
  --> ⊢ ∃ L, … ∧ ∀ (w : Space), … → w.ofLp 0 ^ 3 * w.ofLp 1 ^ 3 * w.ofLp 2 ^ 0 = …
  · exact ⟨[(1/7, 8), (-3/77, 20), (1/176, 40), (-1/16, 48)], rfl, fun w e => by linear_combination (norm := skip) (2*w 0^3*w 1/11 + 2*w 0*w 1^3/11 - w 0*w 1*w 2^2/11 + w 0*w 1/7) * e; simp only [List.map]; ysimp; simp [ev, -mul_eq_zero] <;> ring⟩
  --> a : 4 < 7;  b : 0 < 7 - 4;  h : 4 + 0 + 0 < 7;  c : 0 < 7 - 4 - 0
  --> ⊢ ∃ L, … ∧ ∀ (w : Space), … → w.ofLp 0 ^ 4 * w.ofLp 1 ^ 0 * w.ofLp 2 ^ 0 = …
  · exact ⟨[(1/5, 0), (-1/7, 4), (3/7, 7), (3/280, 16), (-1/14, 19), (1/8, 23)], rfl, fun w e => by linear_combination (norm := skip) (27*w 0^2/35 - 3*w 1^2/35 - 3*w 2^2/35 + 1/5) * e; simp only [List.map]; ysimp; simp [ev, -mul_eq_zero] <;> ring⟩
  --> a : 4 < 7;  b : 0 < 7 - 4;  h : 4 + 0 + 1 < 7;  c : 1 < 7 - 4 - 0
  --> ⊢ ∃ L, … ∧ ∀ (w : Space), … → w.ofLp 0 ^ 4 * w.ofLp 1 ^ 0 * w.ofLp 2 ^ 1 = …
  · exact ⟨[(3/35, 1), (-1/15, 9), (1/3, 12), (1/168, 25), (-1/6, 28), (1/8, 32)], rfl, fun w e => by linear_combination (norm := skip) (13*w 0^2*w 2/21 - w 1^2*w 2/21 - w 2^3/21 + 3*w 2/35) * e; simp only [List.map]; ysimp; simp [ev, -mul_eq_zero] <;> ring⟩
  --> a : 4 < 7;  b : 0 < 7 - 4;  h : 4 + 0 + 2 < 7;  c : 2 < 7 - 4 - 0
  --> ⊢ ∃ L, … ∧ ∀ (w : Space), … → w.ofLp 0 ^ 4 * w.ofLp 1 ^ 0 * w.ofLp 2 ^ 2 = …
  · exact ⟨[(1/35, 0), (1/21, 7), (-3/440, 16), (5/154, 19), (1/88, 23), (1/616, 36), (-1/66, 39), (1/88, 43)], rfl, fun w e => by linear_combination (norm := skip) (8*w 0^4/231 - 4*w 0^2*w 1^2/77 + 107*w 0^2*w 2^2/231 + 8*w 0^2/105 + w 1^4/231 - 5*w 1^2*w 2^2/231 - 2*w 1^2/105 - 2*w 2^4/77 + w 2^2/35 + 1/35) * e; simp only [List.map]; ysimp; simp [ev, -mul_eq_zero] <;> ring⟩
  --> a : 4 < 7;  b : 1 < 7 - 4;  h : 4 + 1 + 0 < 7;  c : 0 < 7 - 4 - 1
  --> ⊢ ∃ L, … ∧ ∀ (w : Space), … → w.ofLp 0 ^ 4 * w.ofLp 1 ^ 1 * w.ofLp 2 ^ 0 = …
  · exact ⟨[(3/35, 3), (-1/30, 11), (1/6, 15), (1/168, 27), (-1/48, 31), (1/16, 35)], rfl, fun w e => by linear_combination (norm := skip) (13*w 0^2*w 1/21 - w 1^3/21 - w 1*w 2^2/21 + 3*w 1/35) * e; simp only [List.map]; ysimp; simp [ev, -mul_eq_zero] <;> ring⟩
  --> a : 4 < 7;  b : 1 < 7 - 4;  h : 4 + 1 + 1 < 7;  c : 1 < 7 - 4 - 1
  --> ⊢ ∃ L, … ∧ ∀ (w : Space), … → w.ofLp 0 ^ 4 * w.ofLp 1 ^ 1 * w.ofLp 2 ^ 1 = …
  · exact ⟨[(1/21, 6), (-3/154, 18), (3/22, 22), (1/264, 38), (-3/176, 42), (1/16, 46)], rfl, fun w e => by linear_combination (norm := skip) (17*w 0^2*w 1*w 2/33 - w 1^3*w 2/33 - w 1*w 2^3/33 + w 1*w 2/21) * e; simp only [List.map]; ysimp; simp [ev, -mul_eq_zero] <;> ring⟩
  --> a : 4 < 7;  b : 2 < 7 - 4;  h : 4 + 2 + 0 < 7;  c : 0 < 7 - 4 - 2
  --> ⊢ ∃ L, … ∧ ∀ (w : Space), … → w.ofLp 0 ^ 4 * w.ofLp 1 ^ 2 * w.ofLp 2 ^ 0 = …
  · exact ⟨[(1/35, 0), (-1/42, 4), (1/42, 7), (9/3080, 16), (-1/154, 19), (-5/88, 23), (-1/3696, 36), (1/1056, 39), (1/176, 43), (-1/32, 47)], rfl, fun w e => by linear_combination (norm := skip) (8*w 0^4/231 + 107*w 0^2*w 1^2/231 - 4*w 0^2*w 2^2/77 + 8*w 0^2/105 - 2*w 1^4/77 - 5*w 1^2*w 2^2/231 + w 1^2/35 + w 2^4/231 - 2*w 2^2/105 + 1/35) * e; simp only [List.map]; ysimp; simp [ev, -mul_eq_zero] <;> ring⟩
  --> a : 5 < 7;  b : 0 < 7 - 5;  h : 5 + 0 + 0 < 7;  c : 0 < 7 - 5 - 0
  --> ⊢ ∃ L, … ∧ ∀ (w : Space), … → w.ofLp 0 ^ 5 * w.ofLp 1 ^ 0 * w.ofLp 2 ^ 0 = …
  · exact ⟨[(3/7, 2), (-1/6, 10), (5/18, 14), (5/168, 26), (-5/144, 30), (1/16, 34)], rfl, fun w e => by linear_combination (norm := skip) (55*w 0^3/63 - 5*w 0*w 1^2/21 - 5*w 0*w 2^2/21 + 3*w 0/7) * e; simp only [List.map]; ysimp; simp [ev, -mul_eq_zero] <;> ring⟩
  --> a : 5 < 7;  b : 0 < 7 - 5;  h : 5 + 0 + 1 < 7;  c : 1 < 7 - 5 - 0
  --> ⊢ ∃ L, … ∧ ∀ (w : Space), … → w.ofLp 0 ^ 5 * w.ofLp 1 ^ 0 * w.ofLp 2 ^ 1 = …
  · exact ⟨[(5/21, 5), (-15/154, 17), (5/22, 21), (5/264, 37), (-5/176, 41), (1/16, 45)], rfl, fun w e => by linear_combination (norm := skip) (25*w 0^3*w 2/33 - 5*w 0*w 1^2*w 2/33 - 5*w 0*w 2^3/33 + 5*w 0*w 2/21) * e; simp only [List.map]; ysimp; simp [ev, -mul_eq_zero] <;> ring⟩
  --> a : 5 < 7;  b : 1 < 7 - 5;  h : 5 + 1 + 0 < 7;  c : 0 < 7 - 5 - 1
  --> ⊢ ∃ L, … ∧ ∀ (w : Space), … → w.ofLp 0 ^ 5 * w.ofLp 1 ^ 1 * w.ofLp 2 ^ 0 = …
  · exact ⟨[(5/21, 8), (-5/77, 20), (5/11, 24), (5/528, 40), (-1/22, 44), (1/16, 48)], rfl, fun w e => by linear_combination (norm := skip) (25*w 0^3*w 1/33 - 5*w 0*w 1^3/33 - 5*w 0*w 1*w 2^2/33 + 5*w 0*w 1/21) * e; simp only [List.map]; ysimp; simp [ev, -mul_eq_zero] <;> ring⟩
  --> a : 6 < 7;  b : 0 < 7 - 6;  h : 6 + 0 + 0 < 7;  c : 0 < 7 - 6 - 0
  --> ⊢ ∃ L, … ∧ ∀ (w : Space), … → w.ofLp 0 ^ 6 * w.ofLp 1 ^ 0 * w.ofLp 2 ^ 0 = …
  · exact ⟨[(1/7, 0), (-5/42, 4), (5/14, 7), (9/616, 16), (-15/154, 19), (15/88, 23), (-5/3696, 36), (5/352, 39), (-3/176, 43), (1/32, 47)], rfl, fun w e => by linear_combination (norm := skip) (215*w 0^4/231 - 95*w 0^2*w 1^2/231 - 95*w 0^2*w 2^2/231 + 13*w 0^2/21 + 5*w 1^4/231 + 10*w 1^2*w 2^2/231 - 2*w 1^2/21 + 5*w 2^4/231 - 2*w 2^2/21 + 1/7) * e; simp only [List.map]; ysimp; simp [ev, -mul_eq_zero] <;> ring⟩
end
end

/-! ## Harm -/
section
open MeasureTheory Finset Real Numerics MvPolynomial
noncomputable section
lemma yl_lt (m) : yl m < 7 := by unfold yl; /-> ⊢ (if m < 1 then 0 else if m < 4 then 1 else if m < 9 then 2 else if m < 16 then 3 else if m < 25 then 4 else if m < 36 then 5 else 6) < 7 -/ split_ifs <;> omega
lemma yl_eq : ∀ l < 7, ∀ i ∈ range (2*l+1), yl (l*l+i) = l ∧ l*l+i < 49 := by decide +kernel
lemma ye_sum : ∀ m < 49, 0 < yq m ∧ ∀ t ∈ range (yn m), ∑ d : Fin 3, ye m t d = yl m := by decide +kernel
def YP (m : ℕ) : P3 := (ynorm m : ℝ) • Y0 m
def YY (m) := ev (YP m)
@[fun_prop] lemma YY_c1 (m) : C1 (YY m) := ev_c1 _
@[fun_prop] lemma YY_c (m) : Continuous (YY m) := ev_c _
lemma YY_0 (m x) : YY m x = ynorm m * ev (Y0 m) x := by simp [YY, YP, ev]
lemma Y0_ev (m x) : ev (Y0 m) x = ∑ t ∈ range (yn m), yc m t * ∏ d : Fin 3, x d ^ ye m t d := by simp [Y0, ev]
lemma YP_hom {m} (h : m < 49) : (YP m).IsHomogeneous (yl m) := by
  rw [YP, smul_eq_C_mul]
  --> ⊢ (C (ynorm m) * Y0 m).IsHomogeneous (yl m)
  exact .C_mul (.sum _ _ _ fun t ht => .C_mul ((ye_sum m h).2 t ht ▸ .prod _ _ _ fun d _ => isHomogeneous_X_pow ..) _) _
lemma YP_harm {m} (h : m < 49) : lapP (YP m) = 0 := by
  have := Y0_harm m h; simp only [lapP] at this; /-> this : ∑ i, (pderiv i) ((pderiv i) (Y0 m)) = 0 -/ simp only [lapP, YP, Derivation.map_smul, ← smul_sum, this, smul_zero]
lemma YY_smul {m} (h : m < 49) (r : ℝ) (x) : YY m (r • x) = r ^ yl m * YY m x := by
  simp only [YY_0, Y0_ev, mul_sum]; sc t
  --> t : ℕ;  ht : t ∈ range (yn m)
  --> ⊢ ynorm m * (yc m t * ∏ x_1, (r • x).ofLp x_1 ^ ye m t ↑x_1) = r ^ yl m * (ynorm m * (yc m t * ∏ x_1, x.ofLp x_1 ^ ye m t ↑x_1))
  simp only [PiLp.smul_apply, smul_eq_mul, mul_pow, prod_mul_distrib, prod_pow_eq_pow_sum, (ye_sum m h).2 t ht]; /-> ⊢ ynorm m * (yc m t * (r ^ yl m * ∏ x_1, x.ofLp x_1 ^ ye m t ↑x_1)) = … -/ ring
lemma lw_pos (l) : 0 < lw l := by have := rInf_pos one_pos (l+1); unfold lw; /-> this : 0 < rInf (l + 1) 1  ⊢ 0 < rInf (l + 1) 1 * 2 ^ l / √π ^ 3 -/ positivity
lemma ynorm_sq (m) : ynorm m * ynorm m = lw (yl m) / yq m := mul_self_sqrt (by have := lw_pos (yl m); /-> this : 0 < lw (yl m)  ⊢ 0 ≤ lw (yl m) / ↑(yq m) -/ positivity)
lemma sum49 (f : ℕ → ℝ) : ∑ m ∈ range 49, f m = ∑ l ∈ range 7, ∑ i ∈ range (2*l+1), f (l*l+i) := by
  have this (n) : ∑ m ∈ range (n*n), f m = ∑ l ∈ range n, ∑ i ∈ range (2*l+1), f (l*l+i) := by
    induction' n with n ih; /-> ⊢ ∑ m ∈ range (0 * 0), f m = ∑ l ∈ range 0, ∑ i ∈ range (2 * l + 1), f (l * l + i) -/ rfl
    --> ih : ∑ m ∈ range (n * n), f m = ∑ l ∈ range n, ∑ i ∈ range (2 * l + 1), f (l * l + i)
    --> ⊢ ∑ m ∈ range ((n + 1) * (n + 1)), f m = ∑ l ∈ range (n + 1), ∑ i ∈ range (2 * l + 1), f (l * l + i)
    rw [sum_range_succ _ n, ← ih, ← sum_range_add]; congr 2; /-> ⊢ (n + 1) * (n + 1) = n * n + (2 * n + 1) -/ ring
  exact this 7
lemma YY_add (f : ℕ → ℝ) (p q : Space) : ∑ m ∈ range 49, f (yl m) * (YY m p * YY m q) = ∑ l ∈ range 7, f l * lw l * leg l (∑ d, p d * q d) ((∑ d, p d ^ 2) * ∑ d, q d ^ 2) := by
  rw [sum49]; sc l; rw [← Y0_add l (mem_range.1 hl), mul_sum]; sc i
  --> l : ℕ;  hl : l ∈ range 7;  i : ℕ;  hi : i ∈ range (2 * l + 1)
  --> ⊢ f (yl (l * l + i)) * (YY (l * l + i) p * YY (l * l + i) q) = f l * lw l * (ev (Y0 (l * l + i)) p * ev (Y0 (l * l + i)) q / ↑(yq (l * l + i)))
  rw [YY_0, YY_0, mul_mul_mul_comm, ynorm_sq, (yl_eq l (mem_range.1 hl) i hi).1]; /-> ⊢ f l * (lw l / ↑(yq (l * l + i)) * (ev (Y0 (l * l + i)) p * ev (Y0 (l * l + i)) q)) = … -/ ring
lemma poly_int {a} (h : 0 < a) (P) : Integrable fun x => ev P x * gau a ‖x‖ := by
  induction P using MvPolynomial.induction_on' with
  --> u : Fin 3 →₀ ℕ;  c : ℝ  ⊢ Integrable (fun x => ev ((monomial u) c) x * gau a ‖x‖) volume
  | monomial u c => exact (((HI.pi3 fun d => mom_hi h (u d)).cmul c).cf fun x => by simp [ev, eval_monomial, gau3, prod_mul_distrib, mul_assoc]).1
  --> h : 0 < a✝;  P Q : MvPolynomial (Fin 3) ℝ;  a : Integrable (fun x => ev P x * gau a✝ ‖x‖) volume
  --> b : Integrable (fun x => ev Q x * gau a✝ ‖x‖) volume
  --> ⊢ Integrable (fun x => ev (P + Q) x * gau a✝ ‖x‖) volume
  | add P Q a b => simp only [ev_add, add_mul]; /-> ⊢ Integrable (fun x => ev P x * gau a✝ ‖x‖ + ev Q x * gau a✝ ‖x‖) volume -/ exact a.add b
lemma pd_comm (i j) (P : P3) : pderiv i (pderiv j P) = pderiv j (pderiv i P) := by
  induction P using MvPolynomial.induction_on <;> simp [*, Pi.single_apply, apply_ite]
  split_ifs <;> simp_all <;> ring
lemma hecke (w : ℕ → Space → ℝ) (c : Space) {a : ℝ} (h : 0 < a) (s : ∀ k, C1 (w k)) (I : ∀ k P, Integrable fun x => ev P x * w k x)
    (d : ∀ k i x, pd i (w k) x = -2 * a * (x i * w k x - c i * w (k+1) x)) {l} {P : P3} (o : P.IsHomogeneous l) (z : lapP P = 0) (k) :
    HI volume (fun x => ev P x * w k x) (ev P c * ∫ x, w (k+l) x) := by
  induction' l with l ih generalizing P k
  --> o : IsHomogeneous P 0  ⊢ HI volume (fun x => ev P x * w k x) (ev P c * ∫ (x : Space), w (k + 0) x)
  · obtain ⟨c, rfl⟩ := hom_zero o; /-> d : ∀ (k : ℕ) (i : Fin 3) (x : Space), pd i (w k) x = -2 * a * (x.ofLp i * w k x - c✝.ofLp i * w (k + 1) x);  c : ℝ;  o : (C c).IsHomogeneous 0;  z : lapP (C c) = 0  ⊢ HI volume (fun x => ev (C c) x * w k x) (ev (C c) c✝ * ∫ (x : Space), w (k + 0) x) -/ exact ⟨I _ _, by simp [ev, integral_const_mul]⟩
  --> ih : ∀ {P : P3}, IsHomogeneous P l → lapP P = 0 → ∀ (k : ℕ), HI volume (fun x => ev P x * w k x) (ev P c * ∫ (x : Space), w (k + l) x)
  --> o : IsHomogeneous P (l + 1)
  --> ⊢ HI volume (fun x => ev P x * w k x) (ev P c * ∫ (x : Space), w (k + (l + 1)) x)
  have e (i) : HI volume (fun x => ev (pderiv i (pderiv i P)) x * w k x - 2 * a * (x i * ev (pderiv i P) x * w k x)) (-2 * a * c i * ev (pderiv i P) c * ∫ x, w (k+1+l) x) := by
    have u := ih (o.pderiv (i := i)) (by simpa [lapP, pd_comm i] using congrArg (pderiv i) z) (k+1)
    --> u : HI volume (fun x => ev ((pderiv i) P) x * w (k + 1) x) (ev ((pderiv i) P) c * ∫ (x : Space), w (k + 1 + l) x)
    have e (x) := pd_mul (ev_c1 (pderiv i P)) (s k) (i := i) (x := x)
    --> e : ∀ (x : Space), pd i (fun x => ev ((pderiv i) P) x * w k x) x = ev ((pderiv i) P) x * pd i (w k) x + w k x * pd i (ev ((pderiv i) P)) x
    have v := pd_hi (i := i) ((ev_c1 (pderiv i P)).mul (s k)) (I _ _) (((I k (pderiv i (pderiv i P) - C (2*a) * X i * pderiv i P)).hi.add (u.cmul (2 * a * c i))).cf fun x => by
      --> x : Space
      --> ⊢ pd i (fun x => ev ((pderiv i) P) x * w k x) x = ev ((pderiv i) ((pderiv i) P) - C (2 * a) * X i * (pderiv i) P) x * w k x + 2 * a * c.ofLp i * (ev ((pderiv i) P) x * w (k + 1) x)
      rw [e, d, pd_P]; simp [ev]; ring).1
    --> v : HI volume (pd i fun x => ev ((pderiv i) P) x * w k x) 0
    exact (v.sub (u.cmul (2 * a * c i))).cg (fun x => by rw [e, d, pd_P]; ring) (by ring)
  refine ((HI.sum univ fun i _ => e i).cmul (-(2 * a * (l+1))⁻¹)).cg (fun x => ?_) ?_
  --> x : Space
  --> ⊢ ev P x * w k x = -(2 * a * (↑l + 1))⁻¹ * ∑ i, (ev ((pderiv i) ((pderiv i) P)) x * w k x - 2 * a * (x.ofLp i * ev ((pderiv i) P) x * w k x))
  · have : ∑ i, ev (pderiv i (pderiv i P)) x = 0 := by simpa [ev, lapP] using congrArg (ev · x) z
    simp only [sum_sub_distrib, ← mul_sum, ← sum_mul, euler o, this]; push_cast; field_simp; /-> ⊢ ev P x * w k x * 2 * a * (↑l + 1) = -(w k x * (0 - ev P x * 2 * a * (↑l + 1))) -/ ring
  --> ⊢ ev P c * ∫ (x : Space), w (k + (l + 1)) x = -(2 * a * (↑l + 1))⁻¹ * ∑ i, -2 * a * c.ofLp i * ev ((pderiv i) P) c * ∫ (x : Space), w (k + 1 + l) x
  · simp only [mul_assoc (-2 * a), ← mul_sum, ← sum_mul, euler o]; rw [show k+1+l = k+(l+1) by ring]; push_cast; /-> ⊢ … = -(2 * a * (↑l + 1))⁻¹ * (-2 * a * ((↑l + 1) * ev P c * ∫ (x : Space), w (k + (l + 1)) x)) -/ field_simp
def dot (p x : Space) : ℝ := ∑ d, p d * x d
@[fun_prop] lemma dot_c1 (p) : C1 (dot p) := by unfold dot; /-> ⊢ C1 fun x => ∑ d, p.ofLp d * x.ofLp d -/ fun_prop
@[fun_prop] lemma dot_c (p) : Continuous (dot p) := by unfold dot; fun_prop
lemma dot_add (p x y) : dot p (x + y) = dot p x + dot p y := by simp [dot, mul_add, sum_add_distrib]
lemma pd_cos (p t i x) : pd i (fun x => cos (dot p x + t)) x = p i * cos (dot p x + (t + π / 2)) := by
  rw [pd_comp (dot_c1 p) ((hasDerivAt_id' _).add_const t).cos, ← add_assoc, cos_add_pi_div_two]; unfold dot
  --> ⊢ -sin (∑ d, p.ofLp d * x.ofLp d + t) * 1 * pd i (fun x => ∑ d, p.ofLp d * x.ofLp d) x = p.ofLp i * -sin (∑ d, p.ofLp d * x.ofLp d + t)
  rw [pd_sum _ (by fun_prop)]; simp [pd_cmul _ (c1co _), pd_co]; /-> ⊢ sin (∑ x_1, p.ofLp x_1 * x.ofLp x_1 + t) * p.ofLp i = p.ofLp i * sin (∑ x_1, p.ofLp x_1 * x.ofLp x_1 + t) -/ ring
lemma cos_bm (p t) : BM fun x => cos (dot p x + t) := ⟨Continuous.measurable (by fun_prop), 1, fun _ => abs_cos_le_one _⟩
lemma gau_cos {a} (h : 0 < a) (p t) : HI volume (fun x => gau a ‖x‖ * cos (dot p x + t)) (gft 0 a (‖p‖ ^ 2) * cos t) := by
  refine ⟨(cos_bm p t).muli (gau3_hi h).1, ?_⟩
  --> ⊢ ∫ (x : Space), (fun x => gau a ‖x‖ * cos (dot p x + t)) x = gft 0 a (‖p‖ ^ 2) * cos t
  have := integral_re ((GaussianFourier.integrable_cexp_neg_mul_sq_norm_add (b := a) h Complex.I p).mul_const (Complex.exp (t * Complex.I)))
  --> this : ∫ (x : Space), RCLike.re (Complex.exp (-↑a * ↑‖x‖ ^ 2 + Complex.I * ↑(inner ℝ p x)) * Complex.exp (↑t * Complex.I)) = RCLike.re (∫ (x : Space), Complex.exp (-↑a * ↑‖x‖ ^ 2 + Complex.I * ↑(inner ℝ p x)) * Complex.exp (↑t * Complex.I))
  rw [integral_mul_const, GaussianFourier.integral_cexp_neg_mul_sq_norm_add (by exact h)] at this
  --> this : … = RCLike.re ((↑π / ↑a) ^ (↑(Module.finrank ℝ Space) / 2) * Complex.exp (Complex.I ^ 2 * ↑‖p‖ ^ 2 / (4 * ↑a)) * Complex.exp (↑t * Complex.I))
  have e : (π / a : ℂ) ^ (Module.finrank ℝ Space / 2 : ℂ) = (√(π / a) ^ 3 : ℝ) := by
    rw [sqrt_eq_rpow, ← rpow_mul_natCast (by positivity), Complex.ofReal_cpow (by positivity)]; /-> ⊢ (↑π / ↑a) ^ (↑(Module.finrank ℝ Space) / 2) = ↑(π / a) ^ ↑(1 / 2 * ↑3) -/ norm_num
  have e2 : Complex.I ^ 2 * ‖p‖ ^ 2 / (4 * a) = (-‖p‖ ^ 2 / (4 * a) : ℝ) := by simp
  rw [e, e2, ← Complex.ofReal_exp, ← Complex.ofReal_mul] at this
  --> this : … = RCLike.re (↑(√(π / a) ^ 3 * rexp (-‖p‖ ^ 2 / (4 * a))) * Complex.exp (↑t * Complex.I))
  simp only [RCLike.re_to_complex, Complex.re_ofReal_mul, ← Complex.exp_add, Complex.exp_re, ← Complex.ofReal_pow] at this
  --> this : ∫ (x : Space), rexp (-↑a * ↑(‖x‖ ^ 2) + Complex.I * ↑(inner ℝ p x) + ↑t * Complex.I).re * cos (-↑a * ↑(‖x‖ ^ 2) + Complex.I * ↑(inner ℝ p x) + ↑t * Complex.I).im = √(π / a) ^ 3 * rexp (-‖p‖ ^ 2 / (4 * a)) * (rexp (t * Complex.I.re) * cos (↑t * Complex.I).im)
  simpa [gft, gau, dot, PiLp.inner_apply, mul_comm, -Complex.ofReal_pow] using this
lemma YY_ft {a m} (h : 0 < a) (k : m < 49) (p t) : HI volume (fun x => YY m x * (gau a ‖x‖ * cos (dot p x + t))) (YY m p * gft (yl m) a (‖p‖ ^ 2) * cos (t + yl m * (π / 2))) := by
  refine (hecke (fun k x => gau a ‖x‖ * cos (dot p x + (t + k * (π / 2)))) ((2*a)⁻¹ • p) h (fun k => (gau3_c1 a).mul (by fun_prop))
    (fun k P => by simp only [← mul_assoc]; exact (cos_bm ..).muli (poly_int h P)) (fun k i x => ?_) (YP_hom k) (YP_harm k) 0).cg (by simp [YY]) ?_
  --> k : ℕ;  i : Fin 3;  x : Space
  --> ⊢ pd i (fun x => gau a ‖x‖ * cos (dot p x + (t + ↑k * (π / 2)))) x = -2 * a * (x.ofLp i * (gau a ‖x‖ * cos (dot p x + (t + ↑k * (π / 2)))) - ((2 * a)⁻¹ • p).ofLp i * (gau a ‖x‖ * cos (dot p x + (t + ↑(k + 1) * (π / 2)))))
  · rw [pd_mul (gau3_c1 a) (by fun_prop), pd_gau, pd_cos, add_assoc t, ← add_one_mul]; simp; field_simp; /-> ⊢ gau a ‖x‖ * (p.ofLp i * cos ((dot p x * 2 + (t * 2 + (↑k + 1) * π)) / 2) + -(2 * cos ((dot p x * 2 + (t * 2 + ↑k * π)) / 2) * a * x.ofLp i)) = -(gau a ‖x‖ * (2 * cos ((dot p x * 2 + (t * 2 + ↑k * π)) / 2) * a * x.ofLp i - p.ofLp i * cos ((dot p x * 2 + (t * 2 + (↑k + 1) * π)) / 2))) -/ ring
  --> ⊢ YY m p * gft (yl m) a (‖p‖ ^ 2) * cos (t + ↑(yl m) * (π / 2)) = ev (YP m) ((2 * a)⁻¹ • p) * ∫ (x : Space), gau a ‖x‖ * cos (dot p x + (t + ↑(0 + yl m) * (π / 2)))
  · rw [(gau_cos h ..).2, ← YY, YY_smul k, inv_pow]; simp [gft]; /-> ⊢ YY m p * (√(π / a) ^ 3 * rexp (-‖p‖ ^ 2 / (4 * a)) / (2 * a) ^ yl m) * cos (t + ↑(yl m) * (π / 2)) = ((2 * a) ^ yl m)⁻¹ * YY m p * (√(π / a) ^ 3 * rexp (-‖p‖ ^ 2 / (4 * a)) * cos (t + ↑(yl m) * (π / 2))) -/ ring
lemma YY_mean {a m} (h : 0 < a) (k : m < 49) (c) : HI volume (fun x => YY m x * gau a ‖x - c‖) (YY m c * √(π / a) ^ 3) := by
  rw [← ((gau3_hi h).sh c).2]
  --> ⊢ HI volume (fun x => YY m x * gau a ‖x - c‖) (YY m c * ∫ (x : Space), (fun x => gau a ‖x - c‖) x)
  refine hecke (fun k x => gau a ‖x - c‖) c h (fun k => (gau3_c1 a).comp (f := (· - c)) (by fun_prop)) (fun k P => ?_) (fun k i x => ?_) (YP_hom k) (YP_harm k) 0
  --> k : ℕ;  P : P3  ⊢ Integrable (fun x => ev P x * gau a ‖x - c‖) volume
  · refine (((poly_int h (aeval (fun i => X i + C (c i)) P)).hi.sh c).cf fun x => ?_).1
    --> x : Space
    --> ⊢ ev P x * gau a ‖x - c‖ = ev ((aeval fun i => X i + C (c.ofLp i)) P) (x - c) * gau a ‖x - c‖
    congr 1; /-> ⊢ ev P x = ev ((aeval fun i => X i + C (c.ofLp i)) P) (x - c) -/ induction P using MvPolynomial.induction_on <;> simp_all [ev]
  --> k : ℕ;  i : Fin 3;  x : Space
  --> ⊢ pd i (fun x => gau a ‖x - c‖) x = -2 * a * (x.ofLp i * gau a ‖x - c‖ - c.ofLp i * gau a ‖x - c‖)
  · rw [pd_sh (f := fun x => gau a ‖x‖), pd_gau]; simp; /-> ⊢ 2 * a * (x.ofLp i - c.ofLp i) * gau a ‖x - c‖ = 2 * a * (x.ofLp i * gau a ‖x - c‖ - c.ofLp i * gau a ‖x - c‖) -/ ring
variable [FA] {f : Space → ℝ}
lemma YY_on {m M} (h : m < 49) (k : M < 49) : SP (YY m) (YY M) = if m = M then 1 else 0 := by
  have a : HI volume (fun x => YY m x * YY M x * gau 1 ‖x‖) (ynorm m * ynorm M * √π ^ 3 * ((if m = M then yq m else 0 : ℕ) / 2 ^ yl m)) := by
    rw [← FA.Y m h M k, Nat.cast_pow, Nat.cast_ofNat, mul_div_cancel_right₀ _ (by positivity)]
    --> ⊢ HI volume … (ynorm m * ynorm M * √π ^ 3 * ∑ t ∈ range (yn m), yc m t * ∑ T ∈ range (yn M), yc M T * ∏ d ∈ range 3, mom (ye m t d + ye M T d))
    refine ((HI.sum (range (yn m)) fun t _ => (HI.sum (range (yn M)) fun T _ => (HI.pi3 fun d => mom_hi one_pos (ye m t d + ye M T d)).cmul (yc M T)).cmul (yc m t)).cmul (ynorm m * ynorm M)).cg (fun x => ?_) ?_
    --> x : Space
    --> ⊢ YY m x * YY M x * gau 1 ‖x‖ = ynorm m * ynorm M * ∑ i ∈ range (yn m), yc m i * ∑ i_1 ∈ range (yn M), yc M i_1 * ∏ d, x.ofLp d ^ (ye m i ↑d + ye M i_1 ↑d) * gau 1 (x.ofLp d)
    · simp only [YY_0, Y0_ev, gau3, pow_add, prod_mul_distrib, mul_sum, sum_mul]; rw [sum_comm]; /-> ⊢ ∑ y ∈ range (yn m), ∑ x_1 ∈ range (yn M), ynorm m * (yc m y * ∏ x_2, x.ofLp x_2 ^ ye m y ↑x_2) * (ynorm M * (yc M x_1 * ∏ x_2, x.ofLp x_2 ^ ye M x_1 ↑x_2)) * ∏ x_2, gau 1 (x.ofLp x_2) = ∑ x_1 ∈ range (yn m), ∑ i ∈ range (yn M), ynorm m * ynorm M * (yc m x_1 * (yc M i * (((∏ x_2, x.ofLp x_2 ^ ye m x_1 ↑x_2) * ∏ x_2, x.ofLp x_2 ^ ye M i ↑x_2) * ∏ x_2, gau 1 (x.ofLp x_2)))) -/ sring
    --> ⊢ ynorm m * ynorm M * √π ^ 3 * … = ynorm m * ynorm M * ∑ i ∈ range (yn m), yc m i * ∑ i_1 ∈ range (yn M), yc M i_1 * ∏ d, √π * mom (ye m i ↑d + ye M i_1 ↑d) * (√1)⁻¹ ^ (ye m i ↑d + ye M i_1 ↑d + 1)
    · simp only [sqrt_one, inv_one, one_pow, mul_sum, prod_range, Fin.prod_univ_three]; /-> ⊢ ∑ x ∈ range (yn m), ∑ i ∈ range (yn M), ynorm m * ynorm M * √π ^ 3 * (yc m x * (yc M i * (mom (ye m x ↑0 + ye M i ↑0) * mom (ye m x ↑1 + ye M i ↑1) * mom (ye m x ↑2 + ye M i ↑2)))) = ∑ x ∈ range (yn m), ∑ i ∈ range (yn M), ynorm m * ynorm M * (yc m x * (yc M i * (√π * mom (ye m x ↑0 + ye M i ↑0) * 1 * (√π * mom (ye m x ↑1 + ye M i ↑1) * 1) * (√π * mom (ye m x ↑2 + ye M i ↑2) * 1)))) -/ sring
  have b := a.polar.cr (g := fun r => r ^ (yl m + yl M + 2) * gau 1 r * SP (YY m) (YY M)) fun r hr => by
    --> r : ℝ;  hr : 0 < r
    --> ⊢ r ^ (yl m + yl M + 2) * gau 1 r * SP (YY m) (YY M) = r ^ 2 * SI fun w => YY m (r • w) * YY M (r • w) * gau 1 ‖r • w‖
    unfold SP; simp only [← SI_cmul]; /-> ⊢ (SI fun x => r ^ (yl m + yl M + 2) * gau 1 r * (YY m x * YY M x)) = SI fun x => r ^ 2 * (YY m (r • x) * YY M (r • x) * gau 1 ‖r • x‖) -/ exact SI_cg fun w hw => by rw [YY_smul h, YY_smul k, nsm hr hw]; /-> w : Space;  hw : ‖w‖ = 1  ⊢ r ^ (yl m + yl M + 2) * gau 1 r * (YY m w * YY M w) = r ^ 2 * (r ^ yl m * YY m w * (r ^ yl M * YY M w) * gau 1 r) -/ ring
  --> b : HI mR (fun r => r ^ (yl m + yl M + 2) * gau 1 r * SP (YY m) (YY M)) (ynorm m * ynorm M * √π ^ 3 * (↑(if m = M then yq m else 0) / 2 ^ yl m))
  have c := b.2; rw [integral_mul_const] at c
  --> c : (∫ (a : ℝ), a ^ (yl m + yl M + 2) * gau 1 a ∂mR) * SP (YY m) (YY M) = ynorm m * ynorm M * √π ^ 3 * (↑(if m = M then yq m else 0) / 2 ^ yl m)
  have p : 0 < ∫ r, r ^ (yl m + yl M + 2) * gau 1 r ∂mR := by
    have q (r) (h : r ∈ Set.Ioi (0:ℝ)) := mul_pos (pow_pos h (yl m + yl M + 2)) (gau_pos 1 r)
    --> q : ∀ r ∈ Set.Ioi 0, 0 < r ^ (yl m + yl M + 2) * gau 1 r
    rw [setIntegral_pos_iff_support_of_nonneg_ae (ae_restrict_of_forall_mem measurableSet_Ioi fun r h => (q r h).le) (gau_int one_pos _).restrict, Set.inter_eq_right.2 fun r h => Function.mem_support.2 (q r h).ne']; /-> ⊢ 0 < volume (Set.Ioi 0) -/ simp
  refine mul_left_cancel₀ p.ne' (c.trans ?_); split_ifs with e
  --> e : m = M
  --> ⊢ ynorm m * ynorm M * √π ^ 3 * (↑(yq m) / 2 ^ yl m) = (∫ (r : ℝ), r ^ (yl m + yl M + 2) * gau 1 r ∂mR) * 1
  · subst e; have := (ye_sum m h).1
    --> k : m < 49
    --> a : HI volume (fun x => YY m x * YY m x * gau 1 ‖x‖) (ynorm m * ynorm m * √π ^ 3 * (↑(if m = m then yq m else 0) / 2 ^ yl m))
    --> b : HI mR (fun r => r ^ (yl m + yl m + 2) * gau 1 r * SP (YY m) (YY m)) (ynorm m * ynorm m * √π ^ 3 * (↑(if m = m then yq m else 0) / 2 ^ yl m))
    --> c : (∫ (a : ℝ), a ^ (yl m + yl m + 2) * gau 1 a ∂mR) * SP (YY m) (YY m) = ynorm m * ynorm m * √π ^ 3 * (↑(if m = m then yq m else 0) / 2 ^ yl m)
    --> p : 0 < ∫ (r : ℝ), r ^ (yl m + yl m + 2) * gau 1 r ∂mR;  this : 0 < yq m
    --> ⊢ ynorm m * ynorm m * √π ^ 3 * (↑(yq m) / 2 ^ yl m) = (∫ (r : ℝ), r ^ (yl m + yl m + 2) * gau 1 r ∂mR) * 1
    rw [show yl m + yl m + 2 = 2 * (yl m + 1) by ring, (rInf_hi one_pos _).2, ynorm_sq, lw]; /-> ⊢ rInf (yl m + 1) 1 * 2 ^ yl m / √π ^ 3 / ↑(yq m) * √π ^ 3 * (↑(yq m) / 2 ^ yl m) = rInf (yl m + 1) 1 * 1 -/ field_simp
  --> e : ¬m = M
  --> ⊢ ynorm m * ynorm M * √π ^ 3 * (↑0 / 2 ^ yl m) = (∫ (r : ℝ), r ^ (yl m + yl M + 2) * gau 1 r ∂mR) * 0
  · simp
lemma YY_eig {m} (h : m < 49) (k : C1 f) : SB f (YY m) = yl m * (yl m + 1) * SP f (YY m) := by
  rw [YY, SB_hom (YP_hom h) k, YP_harm h]; /-> ⊢ ↑(yl m) * (↑(yl m) + 1) * SP f (ev (YP m)) - SP f (ev 0) = ↑(yl m) * (↑(yl m) + 1) * SP f (ev (YP m)) -/ simp [SP, ev]
lemma YY_span (k : C1 f) (o : ∀ m < 49, SP f (YY m) = 0) (P : P3) (h : P.totalDegree < 7) : SPL k P = 0 := by
  rw [P.as_sum, map_sum]; refine sum_eq_zero fun u hu => ?_
  --> u : Fin 3 →₀ ℕ;  hu : u ∈ support P  ⊢ (SPL k) ((monomial u) (coeff u P)) = 0
  obtain ⟨L, a, b⟩ := Y0_span (u 0) (u 1) (u 2) (by simpa [Finsupp.sum_fintype, Fin.sum_univ_three] using (le_totalDegree hu).trans_lt h)
  --> L : List (ℝ × ℕ);  a : (L.all fun x => decide (x.2 < 49)) = true
  --> b : ∀ (w : Space), w.ofLp 0 ^ 2 + w.ofLp 1 ^ 2 + w.ofLp 2 ^ 2 = 1 → w.ofLp 0 ^ u 0 * w.ofLp 1 ^ u 1 * w.ofLp 2 ^ u 2 = (List.map (fun p => p.1 * ev (Y0 p.2) w) L).sum
  trans SPL k (P.coeff u • (L.map fun p => p.1 • Y0 p.2).sum)
  --> ⊢ (SPL k) ((monomial u) (coeff u P)) = (SPL k) (coeff u P • (List.map (fun p => p.1 • Y0 p.2) L).sum)
  · simp only [SPL, LinearMap.coe_mk, AddHom.coe_mk, SP]; refine SI_cg fun w hw => ?_
    --> w : Space;  hw : ‖w‖ = 1
    --> ⊢ f w * ev ((monomial u) (coeff u P)) w = f w * ev (coeff u P • (List.map (fun p => p.1 • Y0 p.2) L).sum) w
    have := b w (by simpa [hw, Fin.sum_univ_three] using (nsq w).symm)
    --> this : w.ofLp 0 ^ u 0 * w.ofLp 1 ^ u 1 * w.ofLp 2 ^ u 2 = (List.map (fun p => p.1 * ev (Y0 p.2) w) L).sum
    simp [ev, eval_monomial, Fin.prod_univ_three, this, map_list_sum, Function.comp_def]
  --> ⊢ (SPL k) (coeff u P • (List.map (fun p => p.1 • Y0 p.2) L).sum) = 0
  rw [map_smul, map_list_sum, List.sum_eq_zero, smul_zero]
  --> ⊢ ∀ x ∈ List.map (⇑(SPL k)) (List.map (fun p => p.1 • Y0 p.2) L), x = 0
  simp only [List.forall_mem_map]; intro p hp
  --> p : ℝ × ℕ;  hp : p ∈ L  ⊢ (SPL k) (p.1 • Y0 p.2) = 0
  have l : p.2 < 49 := by simpa using List.all_eq_true.1 a p hp
  have e : SPL k (ynorm p.2 • Y0 p.2) = 0 := o _ l
  have := (ye_sum _ l).1; have := lw_pos (yl p.2)
  --> this✝ : 0 < yq p.2;  this : 0 < lw (yl p.2)
  rw [map_smul] at e ⊢; /-> e : ynorm p.2 • (SPL k) (Y0 p.2) = 0  ⊢ p.1 • (SPL k) (Y0 p.2) = 0 -/ rw [(smul_eq_zero.1 e).resolve_left (by unfold ynorm; positivity), smul_zero]
lemma sph_bessel (k : C1 f) {t w : ℝ} (a : 0 ≤ t) (b : 0 ≤ 56 * t + w) :
    ∑ m ∈ range 49, (t * (yl m * (yl m + 1)) + w) * SP f (YY m) ^ 2 ≤ t * SB f f + w * SP f f := by
  obtain ⟨P, hP⟩ : ∃ P, P = ∑ m ∈ range 49, SP f (YY m) • YP m := ⟨_, rfl⟩
  have e1 {g} (k : C1 g) : SP g (ev P) = ∑ m ∈ range 49, SP f (YY m) * SP g (YY m) := by
    change SPL k P = _; simp only [hP, map_sum, map_smul]; sc m; /-> m : ℕ;  hm : m ∈ range 49  ⊢ SP f (YY m) • (SPL k) (YP m) = SP f (YY m) * SP g (YY m) -/ rfl
  have e2 {g} (k : C1 g) : SB g (ev P) = ∑ m ∈ range 49, SP f (YY m) * (yl m * (yl m + 1) * SP g (YY m)) := by
    change SBL k P = _; simp only [hP, map_sum, map_smul]; sc m; rw [← YY_eig (mem_range.1 hm) k]; /-> m : ℕ;  hm : m ∈ range 49  ⊢ SP f (YY m) • (SBL k) (YP m) = SP f (YY m) * SB g (YY m) -/ rfl
  have e3 (m) (h : m ∈ range 49) : SP (ev P) (YY m) = SP f (YY m) := by
    rw [SP_comm, e1 (YY_c1 m), sum_congr rfl fun M k => by rw [YY_on (mem_range.1 h) (mem_range.1 k)]]; /-> ⊢ (∑ M ∈ range 49, SP f (YY M) * if m = M then 1 else 0) = SP f (YY m) -/ simp [mem_range.1 h]
  have k2 := k.sub (ev_c1 P)
  --> k2 : C1 fun x => f x - ev P x
  have p := poincare k2 7 (YY_span k2 fun m h => by
    --> m : ℕ;  h : m < 49  ⊢ SP (fun x => f x - ev P x) (YY m) = 0
    rw [← sub_eq_zero.2 (e3 m (mem_range.2 h)).symm]; unfold SP; rw [← SI_sub (by fun_prop) (by fun_prop)]; /-> ⊢ (SI fun w => (fun x => f x - ev P x) w * YY m w) = SI fun x => f x * YY m x - ev P x * YY m x -/ simp only [sub_mul])
  --> p : (↑7 * (↑7 + 1) * SP (fun x => f x - ev P x) fun x => f x - ev P x) ≤ SB (fun x => f x - ev P x) fun x => f x - ev P x
  have q : 0 ≤ SP (fun x => f x - ev P x) fun x => f x - ev P x := SI_nn fun _ _ => mul_self_nonneg _
  have r1 : SP (fun x => f x - ev P x) (fun x => f x - ev P x) = SP f f - 2 * SP f (ev P) + SP (ev P) (ev P) := by
    unfold SP; sjoin; /-> ⊢ (SI fun w => (f w - ev P w) * (f w - ev P w)) = SI fun x => f x * f x - 2 * (f x * ev P x) + ev P x * ev P x -/ exact SI_cg fun _ _ => by ring
  have r2 : SB (fun x => f x - ev P x) (fun x => f x - ev P x) = SB f f - 2 * SB f (ev P) + SB (ev P) (ev P) := by
    unfold SB; sjoin; /-> ⊢ (SI fun w => ∑ i, tg (fun x => f x - ev P x) i w * tg (fun x => f x - ev P x) i w) = SI fun x => ∑ i, tg f i x * tg f i x - 2 * ∑ i, tg f i x * tg (ev P) i x + ∑ i, tg (ev P) i x * tg (ev P) i x -/ exact SI_cg fun _ _ => by simp only [tg, pd_sub k (ev_c1 P), Fin.sum_univ_three]; ring
  have s1 : SP (ev P) (ev P) = SP f (ev P) := by rw [e1 k, e1 (ev_c1 P)]; sc m; /-> m : ℕ;  hm : m ∈ range 49  ⊢ SP f (YY m) * SP (ev P) (YY m) = SP f (YY m) * SP f (YY m) -/ rw [e3 m hm]
  have s2 : SB (ev P) (ev P) = SB f (ev P) := by rw [e2 k, e2 (ev_c1 P)]; sc m; /-> m : ℕ;  hm : m ∈ range 49  ⊢ SP f (YY m) * (↑(yl m) * (↑(yl m) + 1) * SP (ev P) (YY m)) = SP f (YY m) * (↑(yl m) * (↑(yl m) + 1) * SP f (YY m)) -/ rw [e3 m hm]
  refine le_trans (b := t * SB f (ev P) + w * SP f (ev P)) (le_of_eq ?_) ?_
  --> ⊢ ∑ m ∈ range 49, (t * (↑(yl m) * (↑(yl m) + 1)) + w) * SP f (YY m) ^ 2 = t * SB f (ev P) + w * SP f (ev P)
  · simp only [e1 k, e2 k, mul_sum, ← sum_add_distrib]; /-> ⊢ … = ∑ x ∈ range 49, (t * (SP f (YY x) * (↑(yl x) * (↑(yl x) + 1) * SP f (YY x))) + w * (SP f (YY x) * SP f (YY x))) -/ sring
  --> ⊢ t * SB f (ev P) + w * SP f (ev P) ≤ t * SB f f + w * SP f f
  rw [r1, s1] at p q; rw [r2, s2] at p; push_cast at p; /-> p : 7 * (7 + 1) * (SP f f - 2 * SP f (ev P) + SP f (ev P)) ≤ SB f f - 2 * SB f (ev P) + SB f (ev P);  q : 0 ≤ SP f f - 2 * SP f (ev P) + SP f (ev P) -/ nlinarith [mul_nonneg b q]
lemma sph_b0 (k : Continuous f) : ∑ m ∈ range 49, SP f (YY m) ^ 2 ≤ SP f f := by
  have a := HI.bil (μ := mS) (range 49) (range 49) (fun m => SP f (YY m)) (fun m => SP f (YY m)) (a := fun m M => if m = M then 1 else 0)
    fun m h M k => ⟨(SI_hi ((YY_c m).mul (YY_c M))).1, YY_on (mem_range.1 h) (mem_range.1 k)⟩
  --> a : HI mS (fun x => (∑ i ∈ range 49, SP f (YY i) * YY i ↑x) * ∑ j ∈ range 49, SP f (YY j) * YY j ↑x) (∑ i ∈ range 49, SP f (YY i) * ∑ j ∈ range 49, SP f (YY j) * if i = j then 1 else 0)
  have b := (((SI_hi (k.mul k)).add a).sub ((HI.sum (range 49) fun m _ => (SI_hi (k.mul (YY_c m))).cmul (SP f (YY m))).cmul 2)).pos fun w => by
    --> w : ↑S2
    --> ⊢ 0 ≤ (f * f) ↑w + (∑ i ∈ range 49, SP f (YY i) * YY i ↑w) * ∑ j ∈ range 49, SP f (YY j) * YY j ↑w - 2 * ∑ i ∈ range 49, SP f (YY i) * (f * YY i) ↑w
    simp only [Pi.mul_apply, mul_left_comm _ (f _), ← mul_sum]; /-> ⊢ 0 ≤ f ↑w * f ↑w + … * ∑ i ∈ range 49, SP f (YY i) * YY i ↑w - f ↑w * (2 * ∑ i ∈ range 49, SP f (YY i) * YY i ↑w) -/ nlinarith [sq_nonneg (f w - ∑ m ∈ range 49, SP f (YY m) * YY m w)]
  --> b : 0 ≤ (SI (f * f) + ∑ i ∈ range 49, SP f (YY i) * ∑ j ∈ range 49, SP f (YY j) * if i = j then 1 else 0) - 2 * ∑ i ∈ range 49, SP f (YY i) * SI (f * YY i)
  have e (g) : SI (f * g) = SP f g := rfl
  simp +contextual [e, sq, sum_ite_of_true] at b ⊢; /-> b : 2 * ∑ x ∈ range 49, SP f (YY x) * SP f (YY x) ≤ SP f f + ∑ x ∈ range 49, SP f (YY x) * SP f (YY x)  ⊢ ∑ x ∈ range 49, SP f (YY x) * SP f (YY x) ≤ SP f f -/ linarith
lemma sph_full (k : C1 f) {t w r : ℝ} (a : 0 ≤ t) (b : 0 ≤ 56 * t + r ^ 2 * w) :
    ∑ m ∈ range 49, (t * (r ^ 2 * rp' f (YY m) r ^ 2 + yl m * (yl m + 1) * rp f (YY m) r ^ 2) + r ^ 2 * w * rp f (YY m) r ^ 2) ≤
      r ^ 2 * SI fun x => t * gsq f (r • x) + w * f (r • x) ^ 2 := by
  have k2 : C1 fun x => f (r • x) := by fun_prop
  have p := add_le_add (sph_bessel k2 a b) (mul_le_mul_of_nonneg_left (sph_b0 (f := fun w => ∑ i, w i * pd i f (r • w)) (by fun_prop)) (mul_nonneg a (sq_nonneg r)))
  --> p : ∑ m ∈ range 49, (t * (↑(yl m) * (↑(yl m) + 1)) + r ^ 2 * w) * SP (fun x => f (r • x)) (YY m) ^ 2 + t * r ^ 2 * ∑ m ∈ range 49, SP (fun w => ∑ i, w.ofLp i * pd i f (r • w)) (YY m) ^ 2 ≤ ((t * SB (fun x => f (r • x)) fun x => f (r • x)) + r ^ 2 * w * SP (fun x => f (r • x)) fun x => f (r • x)) + t * r ^ 2 * SP (fun w => ∑ i, w.ofLp i * pd i f (r • w)) fun w => ∑ i, w.ofLp i * pd i f (r • w)
  refine (le_of_eq ?_).trans (p.trans_eq ?_)
  --> ⊢ … = ∑ m ∈ range 49, (t * (↑(yl m) * (↑(yl m) + 1)) + r ^ 2 * w) * SP (fun x => f (r • x)) (YY m) ^ 2 + t * r ^ 2 * ∑ m ∈ range 49, SP (fun w => ∑ i, w.ofLp i * pd i f (r • w)) (YY m) ^ 2
  · rw [mul_sum, ← sum_add_distrib]; simp only [SP, rp, rp']; /-> ⊢ ∑ m ∈ range 49, (t * (r ^ 2 * (SI fun w => (∑ x, w.ofLp x * pd x f (r • w)) * YY m w) ^ 2 + ↑(yl m) * (↑(yl m) + 1) * (SI fun w => f (r • w) * YY m w) ^ 2) + r ^ 2 * w * (SI fun w => f (r • w) * YY m w) ^ 2) = ∑ x ∈ range 49, ((t * (↑(yl x) * (↑(yl x) + 1)) + r ^ 2 * w) * (SI fun w => f (r • w) * YY x w) ^ 2 + t * r ^ 2 * (SI fun w => (∑ x, w.ofLp x * pd x f (r • w)) * YY x w) ^ 2) -/ sring
  --> ⊢ (((t * SB (fun x => f (r • x)) fun x => f (r • x)) + r ^ 2 * w * SP (fun x => f (r • x)) fun x => f (r • x)) + t * r ^ 2 * SP (fun w => ∑ i, w.ofLp i * pd i f (r • w)) fun w => ∑ i, w.ofLp i * pd i f (r • w)) = …
  have e (i x) : pd i (fun x => f (r • x)) x = r * pd i f (r • x) := by simp [pd, fderiv_comp_smul]
  unfold SB SP; sjoin; refine SI_cg fun x hx => ?_
  --> x : Space;  hx : ‖x‖ = 1
  --> ⊢ t * ∑ i, tg (fun x => f (r • x)) i x * tg (fun x => f (r • x)) i x + r ^ 2 * w * (f (r • x) * f (r • x)) + t * r ^ 2 * ((∑ x_1, x.ofLp x_1 * pd x_1 f (r • x)) * ∑ x_1, x.ofLp x_1 * pd x_1 f (r • x)) = r ^ 2 * (t * gsq f (r • x) + w * f (r • x) ^ 2)
  rw [tg_dot _ _ hx]; simp only [e, gsq, Fin.sum_univ_three]; ring
end
end

/-! ## Site -/
section
open MeasureTheory Finset Real Numerics
noncomputable section
section
variable {f g : Space → ℝ}
lemma green (k : C1 g) {R} (h : 0 ≤ R) (z : ∀ x, ‖x‖ = R → g x = 0) (i) : HI volume (fun x => ind R ‖x‖ * pd i g x) 0 := by
  have a := (ind_mul R (pd_cont (i := i) k)).hi
  --> a : HI volume (fun x => ind R ‖x‖ * pd i g x) (∫ (x : Space), ind R ‖x‖ * pd i g x)
  have b := ind_ioc h (ftc h (fun r => (hasDerivAt_pow 2 r).fun_mul (rp_d k (g := (· i)) (by fun_prop) r)) (by fun_prop))
  --> b : HI mR (fun r => ind R r * (↑2 * r ^ (2 - 1) * rp g (fun x => x.ofLp i) r + r ^ 2 * rp' g (fun x => x.ofLp i) r)) (R ^ 2 * rp g (fun x => x.ofLp i) R - 0 ^ 2 * rp g (fun x => x.ofLp i) 0)
  refine ⟨a.1, a.polar.2.symm.trans ((b.cr fun r hr => ?_).2.trans ?_)⟩
  --> r : ℝ;  hr : 0 < r
  --> ⊢ (r ^ 2 * SI fun w => ind R ‖r • w‖ * pd i g (r • w)) = ind R r * (↑2 * r ^ (2 - 1) * rp g (fun x => x.ofLp i) r + r ^ 2 * rp' g (fun x => x.ofLp i) r)
  · have s := sdiv (g := fun x => g (r • x)) (by fun_prop) i
    --> s : SI (pd i fun x => g (r • x)) = SI fun w => (2 * g (r • w) + ∑ j, w.ofLp j * pd j (fun x => g (r • x)) w) * w.ofLp i
    have e (i) : pd i (fun x => g (r • x)) = fun x => r * pd i g (r • x) := by ext; /-> x✝ : Space  ⊢ pd i (fun x => g (r • x)) x✝ = r * pd i g (r • x✝) -/ simp [pd, fderiv_comp_smul]
    simp only [e] at s
    --> s : (SI fun x => r * pd i g (r • x)) = SI fun w => (2 * g (r • w) + ∑ x, w.ofLp x * (r * pd x g (r • w))) * w.ofLp i
    refine Eq.trans ?_ ((congrArg (ind R r * r * ·) s).trans ?_)
    --> ⊢ (r ^ 2 * SI fun w => ind R ‖r • w‖ * pd i g (r • w)) = ind R r * r * SI fun x => r * pd i g (r • x)
    · sjoin; /-> ⊢ (SI fun x => r ^ 2 * (ind R ‖r • x‖ * pd i g (r • x))) = SI fun x => ind R r * r * (r * pd i g (r • x)) -/ exact SI_cg fun w hw => by rw [nsm hr hw]; /-> w : Space;  hw : ‖w‖ = 1  ⊢ r ^ 2 * (ind R r * pd i g (r • w)) = ind R r * r * (r * pd i g (r • w)) -/ ring
    --> ⊢ (ind R r * r * SI fun w => (2 * g (r • w) + ∑ x, w.ofLp x * (r * pd x g (r • w))) * w.ofLp i) = …
    · unfold rp rp'; sjoin; /-> ⊢ (SI fun x => ind R r * r * ((2 * g (r • x) + ∑ x_1, x.ofLp x_1 * (r * pd x_1 g (r • x))) * x.ofLp i)) = SI fun x => ind R r * (↑2 * r ^ (2 - 1) * (g (r • x) * x.ofLp i) + r ^ 2 * ((∑ x_1, x.ofLp x_1 * pd x_1 g (r • x)) * x.ofLp i)) -/ exact SI_cg fun w hw => by simp [Fin.sum_univ_three]; /-> w : Space;  hw : ‖w‖ = 1  ⊢ ind R r * r * ((2 * g (r • w) + (w.ofLp 0 * (r * pd 0 g (r • w)) + w.ofLp 1 * (r * pd 1 g (r • w)) + w.ofLp 2 * (r * pd 2 g (r • w)))) * w.ofLp i) = ind R r * (2 * r * (g (r • w) * w.ofLp i) + r ^ 2 * ((w.ofLp 0 * pd 0 g (r • w) + w.ofLp 1 * pd 1 g (r • w) + w.ofLp 2 * pd 2 g (r • w)) * w.ofLp i)) -/ ring
  --> ⊢ R ^ 2 * rp g (fun x => x.ofLp i) R - 0 ^ 2 * rp g (fun x => x.ofLp i) 0 = 0
  · rw [rp, SI_cg (g := fun _ => 0) fun w hw => by rw [z _ (by simp [norm_smul, hw, h]), zero_mul]]; /-> ⊢ (R ^ 2 * SI fun x => 0) - 0 ^ 2 * rp g (fun x => x.ofLp i) 0 = 0 -/ simp
lemma glue (k : C1 g) {R} (z : ∀ x, ‖x‖ = R → g x = 0 ∧ ∀ i, pd i g x = 0) : C1 (fun x => ind R ‖x‖ * g x) ∧ ∀ i x, pd i (fun x => ind R ‖x‖ * g x) x = ind R ‖x‖ * pd i g x := by
  have z2 (x) (h : ‖x‖ = R) : fderiv ℝ g x = 0 := ContinuousLinearMap.coe_injective ((EuclideanSpace.basisFun _ _).toBasis.ext fun i => by simpa [pd] using (z x h).2 i)
  have d (x) : HasFDerivAt (fun x => ind R ‖x‖ * g x) (if ‖x‖ ≤ R then fderiv ℝ g x else 0) x := by
    rcases lt_trichotomy ‖x‖ R with h | h | h
    --> h : ‖x‖ < R
    · rw [if_pos h.le]; /-> ⊢ HasFDerivAt (fun x => ind R ‖x‖ * g x) (fderiv ℝ g x) x -/ exact k.da.hasFDerivAt.congr_of_eventuallyEq (((continuous_norm.tendsto x).eventually_le_const h).mono fun y e => by simp [ind, e])
    --> h : ‖x‖ = R
    · have := (k.da (x := x)).hasFDerivAt.isLittleO
      --> this : (fun x' => g x' - g x - (fderiv ℝ g x) (x' - x)) =o[nhds x] fun x' => x' - x
      refine .of_isLittleO ((Asymptotics.isBigO_of_le _ fun y => ?_).trans_isLittleO this)
      --> y : Space  ⊢ ‖ind R ‖y‖ * g y - ind R ‖x‖ * g x - … (y - x)‖ ≤ ‖g y - g x - (fderiv ℝ g x) (y - x)‖
      simp [z2 x h, z x h, ind]; /-> ⊢ |if ‖y‖ ≤ R then g y else 0| ≤ |g y| -/ split_ifs <;> simp
    --> h : R < ‖x‖
    · rw [if_neg h.not_ge]; /-> ⊢ HasFDerivAt (fun x => ind R ‖x‖ * g x) 0 x -/ exact (hasFDerivAt_const 0 x).congr_of_eventuallyEq (((continuous_norm.tendsto x).eventually_const_lt h).mono fun y e => by simp [ind, e.not_ge])
  refine ⟨contDiff_one_iff_hasFDerivAt.2 ⟨_, (k.continuous_fderiv one_ne_zero).if_le continuous_const continuous_norm continuous_const z2, d⟩, fun i x => ?_⟩
  --> i : Fin 3;  x : Space
  rw [pd, (d x).fderiv, ind]; /-> ⊢ (if ‖x‖ ≤ R then fderiv ℝ g x else 0) (EuclideanSpace.single i 1) = (if ‖x‖ ≤ R then 1 else 0) * pd i g x -/ split_ifs <;> simp [pd]
lemma rp_bm (c : Continuous f) (b : BM f) (k : Continuous g) : BM (rp f g) := b.2.elim fun C h => ⟨(rp_c c k).measurable, _, fun r =>
  norm_integral_le_of_norm_le (f := fun w : S2 => f (r • w.1) * g w.1) ((SI_hi k).1.norm.const_mul C) (.of_forall fun w => by rw [norm_mul]; gcongr; /-> ⊢ ‖f (r • ↑w)‖ ≤ C -/ apply h)⟩
lemma bessel3 [FA] {w : ℝ → ℝ} (a : Gd w) (i : Integrable fun x : Space => w ‖x‖) (p : ∀ r, 0 ≤ w r) (c : Continuous f) (b : BM f) :
    ∑ m ∈ range 49, rip w (rp f (YY m) · ^ 2) ≤ ∫ x, w ‖x‖ * f x ^ 2 :=
  (HI.sum _ fun m _ => a.hi (rp_bm c b (YY_c m)).sq).lr (b.sq.muli i).hi.polar fun r hr => by
    --> ⊢ ∑ i ∈ range 49, r ^ 2 * (w r * rp f (YY i) r ^ 2) ≤ r ^ 2 * SI fun w_1 => w ‖r • w_1‖ * f (r • w_1) ^ 2
    simp only [← mul_sum]; gcongr
    --> ⊢ w r * ∑ i ∈ range 49, rp f (YY i) r ^ 2 ≤ SI fun w_1 => w ‖r • w_1‖ * f (r • w_1) ^ 2
    refine (mul_le_mul_of_nonneg_left (sph_b0 (f := fun w => f (r • w)) (by fun_prop)) (p r)).trans_eq ?_
    --> ⊢ (w r * SP (fun w => f (r • w)) fun w => f (r • w)) = SI fun w_1 => w ‖r • w_1‖ * f (r • w_1) ^ 2
    rw [SP, ← SI_cmul]; /-> ⊢ (SI fun x => w r * (f (r • x) * f (r • x))) = SI fun w_1 => w ‖r • w_1‖ * f (r • w_1) ^ 2 -/ exact SI_cg fun w hw => by rw [nsm hr hw, sq]
def hk (t r : ℝ) := (√(π / (1 / (4 * t))) ^ 3)⁻¹ * gau (1 / (4 * t)) r
lemma hk_hi {t} (h : 0 < t) : HI volume (fun x : Space => hk t ‖x‖) 1 := ((gau3_hi (by positivity)).cmul _).cg (fun _ => rfl) (inv_mul_cancel₀ (by positivity)).symm
def heat (t : ℝ) (f : Space → ℝ) (x : Space) := ∫ z, hk t ‖z‖ * f (x - z)
lemma heat_c {t} (h : 0 < t) (c : Continuous f) (b : BM f) : Continuous (heat t f) ∧ BM (heat t f) := by
  obtain ⟨C, k⟩ := b.2
  --> C : ℝ;  k : ∀ (x : Space), |f x| ≤ C
  have e (x z) : ‖hk t ‖z‖ * f (x - z)‖ ≤ ‖hk t ‖z‖‖ * C := by rw [norm_mul]; gcongr; /-> ⊢ ‖f (x - z)‖ ≤ C -/ apply k
  have i := (hk_hi h).1.norm.mul_const C
  --> i : Integrable (fun x => ‖hk t ‖x‖‖ * C) volume
  have : Continuous (heat t f) := continuous_of_dominated (fun x => ((b.comp (by fun_prop)).muli (hk_hi h).1).1) (fun x => .of_forall (e x)) i (.of_forall fun _ => by fun_prop)
  exact ⟨this, this.measurable, _, fun x => norm_integral_le_of_norm_le i (.of_forall (e x))⟩
lemma heat_adj {t} (h : 0 < t) (b : BM f) (i : Integrable g) : ∫ x, g x * heat t f x = ∫ u, (∫ x, g x * hk t ‖x - u‖) * f u := by
  have := (b.comp measurable_fst).muli (i.convolution_integrand (ContinuousLinearMap.mul ℝ ℝ) (hk_hi h).1)
  --> this : Integrable (fun x => ((ContinuousLinearMap.mul ℝ ℝ) (g x.2)) (hk t ‖x.1 - x.2‖) * f x.1) (volume.prod volume)
  simp only [← integral_mul_const]; rw [integral_integral_swap (by simpa [Function.uncurry_def, norm_sub_rev] using this)]
  --> ⊢ ∫ (x : Space), g x * heat t f x = ∫ (y : Space) (x : Space), g y * hk t ‖y - x‖ * f x
  ic x; rw [heat, ← integral_const_mul, ← integral_sub_left_eq_self _ _ x]; /-> x : Space  ⊢ ∫ (x_1 : Space), g x * (hk t ‖x - x_1‖ * f (x - (x - x_1))) ∂volume = ∫ (x_1 : Space), g x * hk t ‖x - x_1‖ * f x_1 -/ simp [mul_assoc]
lemma gau_prod {a b} (h : a + b ≠ 0) (x u : Space) : gau a ‖x‖ * gau b ‖x - u‖ = gau (a + b) ‖x - (b / (a + b)) • u‖ * gau (a * b / (a + b)) ‖u‖ := by
  simp only [gau, ← exp_add, nsq, Fin.sum_univ_three]; congr 1; simp; field_simp; /-> ⊢ (-(a * (x.ofLp 0 ^ 2 + x.ofLp 1 ^ 2 + x.ofLp 2 ^ 2)) + -(b * ((x.ofLp 0 - u.ofLp 0) ^ 2 + (x.ofLp 1 - u.ofLp 1) ^ 2 + (x.ofLp 2 - u.ofLp 2) ^ 2))) * (a + b) ^ 2 = (-b + -a) * ((x.ofLp 0 * (a + b) - b * u.ofLp 0) ^ 2 + (x.ofLp 1 * (a + b) - b * u.ofLp 1) ^ 2 + (x.ofLp 2 * (a + b) - b * u.ofLp 2) ^ 2) + -(a * b * (a + b) * (u.ofLp 0 ^ 2 + u.ofLp 1 ^ 2 + u.ofLp 2 ^ 2)) -/ ring
lemma sep3 {w : ℝ → ℝ} {m} (h : m < 49) (i : Integrable fun x => YY m x * w ‖x‖ * f x) : ∫ x, YY m x * w ‖x‖ * f x = rip (fun r => r ^ yl m * w r) (rp f (YY m)) :=
  (i.hi.polar.cr fun r hr => by simp only [rp, ← SI_cmul]; exact SI_cg fun w hw => by rw [nsm hr hw, YY_smul h]; ring).2.symm
end
def F3 (S c m i : ℕ) (x : Space) := YY m x * (cut S (rho c) ‖x‖ * fn0 S (yl m) c i ‖x‖)
def M3 (S c : ℕ) (f : Space → ℝ) (m i : ℕ) := ∫ x, F3 S c m i x * f x
def Chi (S : ℕ) (c : ℕ → ℕ → ℝ) (x : Space) := ∑ m ∈ range 49, ∑ i ∈ range nf, c m i * F3 S 0 m i x
def Vt (S : ℕ) (r : ℝ) := GS S r + (v0 + v1 * r ^ 2) + mu
def Df (r : ℝ) := ∑ n ∈ range 3, dco n * r ^ (4 * n)
def UF (f : Space → ℝ) := ∑ m ∈ range 49, (qf nf (uD (yl m)) (M3 1 2 f m) (M3 1 2 f m) + ∑ i ∈ range nf, mv (YC (yl m)) (M3 1 0 f m) i ^ 2)
def HB (S : ℕ) (f g : Space → ℝ) (x : Space) := 2 * KT * ∑ d, pd d f x * pd d g x - 2 * Vt S ‖x‖ * (f x * g x)
def EX (S : ℕ) (χ g : Space → ℝ) (x : Space) := HB S χ g x + 2⁻¹ * HB S χ χ x - Df ‖x‖ * χ x * χ x
@[fun_prop] lemma fn0_c (S l c i) : Continuous (fn0 S l c i) := by unfold fn0 dic0; /-> ⊢ Continuous fun r => ∑ j ∈ range 3, ∑ e ∈ range (nE S l), fc S l c i j e * ∑ s ∈ range (mn S j), mc S j s * (r ^ (2 * (j % 2)) * gau (al S l e + ma S j s) r) -/ fun_prop
lemma F3_0 (S m i) : F3 S 0 m i = fun x => ind (Rad S 0) ‖x‖ * ∑ e ∈ range (nE S (yl m)), pc S (yl m) i e * (YY m x * gau (al S (yl m) e) ‖x‖) := by
  ext x; simp [F3, cut, rho, fn0_eq, fc, mul_sum]; /-> x : Space  ⊢ ∑ i_1 ∈ range (nE S (yl m)), YY m x * (ind (Rad S 0) ‖x‖ * (pc S (yl m) i i_1 * gau (al S (yl m) i_1) ‖x‖)) = ∑ i_1 ∈ range (nE S (yl m)), ind (Rad S 0) ‖x‖ * (pc S (yl m) i i_1 * (YY m x * gau (al S (yl m) i_1) ‖x‖)) -/ sring
lemma Chi_out {S c} {x : Space} (h : Rad S 0 < ‖x‖) : Chi S c =ᶠ[nhds x] fun _ => 0 :=
  ((continuous_norm.tendsto x).eventually_const_lt h).mono fun y e => by simp [Chi, F3_0, ind, e.not_ge]
lemma EX_out {S c g} {x : Space} (h : Rad S 0 < ‖x‖) : EX S (Chi S c) g x = 0 := by simp [EX, HB, pd_ev (Chi_out h), (Chi_out h).eq_of_nhds]
variable [FA] {S : ℕ} (hS : S < 2) {f g φ y : Space → ℝ}
include hS
lemma F3_int (c m i) : Integrable (F3 S c m i) := by
  have p (e) (h) (P) := (poly_int (al_pos hS (yl_lt m) (e := e) h) P).hi
  --> p : ∀ e ∈ range (nE S (yl m)), ∀ (P : P3), HI volume (fun x => ev P x * gau (al S (yl m) e) ‖x‖) (∫ (x : Space), ev P x * gau (al S (yl m) e) ‖x‖)
  refine ((((cut_bm S (rho c)).comp measurable_norm).imul (HI.sum _ fun e h => (((p e h (YP m)).cmul (fc S (yl m) c i 0 e)).add ((p e h (YP m * ∑ d, .X d ^ 2)).cmul (fc S (yl m) c i 1 e))).add
    ((((GS_bm (g := S) (by omega)).comp measurable_norm).imul (p e h (YP m)).1).hi.cmul (fc S (yl m) c i 2 e))).1).hi.cf fun x => ?_).1
  --> x : Space
  --> ⊢ F3 S c m i x = cut S (rho c) ‖x‖ * ∑ i_1 ∈ range (nE S (yl m)), (fc S (yl m) c i 0 i_1 * (ev (YP m) x * gau (al S (yl m) i_1) ‖x‖) + fc S (yl m) c i 1 i_1 * (ev (YP m * ∑ d, MvPolynomial.X d ^ 2) x * gau (al S (yl m) i_1) ‖x‖) + fc S (yl m) c i 2 i_1 * (GS S ‖x‖ * (ev (YP m) x * gau (al S (yl m) i_1) ‖x‖)))
  have : ev (YP m * ∑ d, .X d ^ 2) x = YY m x * ‖x‖ ^ 2 := by simp [YY, ev, nsq]
  simp only [this]; simp only [F3, fn0_eq, mul_sum, YY]; /-> ⊢ ∑ i_1 ∈ range (nE S (yl m)), ev (YP m) x * (cut S (rho c) ‖x‖ * ((fc S (yl m) c i 0 i_1 + fc S (yl m) c i 1 i_1 * ‖x‖ ^ 2 + fc S (yl m) c i 2 i_1 * GS S ‖x‖) * gau (al S (yl m) i_1) ‖x‖)) = ∑ i_1 ∈ range (nE S (yl m)), cut S (rho c) ‖x‖ * (… + fc S (yl m) c i 1 i_1 * (ev (YP m) x * ‖x‖ ^ 2 * gau (al S (yl m) i_1) ‖x‖) + …) -/ sring
lemma M3_hi (b : BM f) (c m i) : HI volume (fun x => F3 S c m i x * f x) (M3 S c f m i) := (b.muli (F3_int hS c m i)).hi
lemma M3_mo (b : BM f) (c) {m} (h : m < 49) : mo S (yl m) c (rp f (YY m)) = M3 S c f m :=
  funext fun i => (sep3 (w := fun r => cut S (rho c) r * fn0 S (yl m) c i r) h (M3_hi hS b c m i).1).symm
lemma pc_zero {l} (hl : l < 7) (i) (a b : ℝ) : ∑ e ∈ range (nE S l), pc S l i e * ((a + b * al S l e) * gau (al S l e) (Rad S 0)) = 0 := by
  obtain ⟨p, q, -⟩ := FA.Al S hS l hl
  --> p : 2 ≤ nE S l;  q : al S l 0 < al S l 1
  simp only [pc, sub_mul, sum_sub_distrib, ite_mul, zero_mul, sum_ite_eq', mem_range]
  --> ⊢ ((∑ x ∈ range (nE S l), FD S l 0 i x * ((a + b * al S l x) * gau (al S l x) (Rad S 0)) - if 0 < nE S l then pfix S l i 0 1 * ((a + b * al S l 0) * gau (al S l 0) (Rad S 0)) else 0) - if 1 < nE S l then pfix S l i 1 0 * ((a + b * al S l 1) * gau (al S l 1) (Rad S 0)) else 0) = 0
  rw [if_pos (by omega), if_pos (by omega)]
  --> ⊢ ∑ x ∈ range (nE S l), FD S l 0 i x * ((a + b * al S l x) * gau (al S l x) (Rad S 0)) - pfix S l i 0 1 * ((a + b * al S l 0) * gau (al S l 0) (Rad S 0)) - pfix S l i 1 0 * ((a + b * al S l 1) * gau (al S l 1) (Rad S 0)) = 0
  simp only [pfix, sum_div, sum_mul, ← sum_sub_distrib]; refine sum_eq_zero fun e _ => ?_
  --> e : ℕ;  x✝ : e ∈ range (nE S l)
  --> ⊢ FD S l 0 i e * ((a + b * al S l e) * gau (al S l e) (Rad S 0)) - FD S l 0 i e * gau (al S l e) (Rad S 0) * (al S l e - al S l 1) / ((al S l 0 - al S l 1) * gau (al S l 0) (Rad S 0)) * … - FD S l 0 i e * gau (al S l e) (Rad S 0) * (al S l e - al S l 0) / ((al S l 1 - al S l 0) * gau (al S l 1) (Rad S 0)) * … = 0
  have := sub_ne_zero.2 q.ne; have := sub_ne_zero.2 q.ne'; have := gau_pos (al S l 0) (Rad S 0); have := gau_pos (al S l 1) (Rad S 0)
  --> this✝² : al S l 0 - al S l 1 ≠ 0;  this✝¹ : al S l 1 - al S l 0 ≠ 0
  --> this✝ : 0 < gau (al S l 0) (Rad S 0);  this : 0 < gau (al S l 1) (Rad S 0)
  field_simp; /-> ⊢ … * (((a + b * al S l e) * (al S l 0 - al S l 1) - (al S l e - al S l 1) * (a + b * al S l 0)) * (al S l 1 - al S l 0) - (al S l 0 - al S l 1) * (al S l e - al S l 0) * (a + b * al S l 1)) = (al S l 0 - al S l 1) * (al S l 1 - al S l 0) * 0 -/ ring
lemma F3_weak (m i) : C1 (F3 S 0 m i) ∧ ∀ f, m < 49 → C1 f → BM f → HI volume (HB S (F3 S 0 m i) f) (2 * M3 S 1 f m i) := by
  let a := al S (yl m); let c := pc S (yl m) i; let E := range (nE S (yl m))
  let g (x : Space) := ∑ e ∈ E, c e * (YY m x * gau (a e) ‖x‖)
  let G (d) (x : Space) := ∑ e ∈ E, c e * ((ev (MvPolynomial.pderiv d (YP m)) x + -2 * (x d * ev (YP m) x) * a e) * gau (a e) ‖x‖)
  have cg : C1 g := .sum fun e _ => contDiff_const.mul (.mul (by fun_prop) (gau3_c1 _))
  have cG (d) : C1 (G d) := .sum fun e _ => contDiff_const.mul (.mul (by fun_prop) (gau3_c1 _))
  have key (u : ℕ → Space → ℝ) (h : ∀ e, C1 (u e)) (d x) : pd d (fun x => ∑ e ∈ E, c e * (u e x * gau (a e) ‖x‖)) x = ∑ e ∈ E, c e * ((pd d (u e) x + -2 * (x d * u e x) * a e) * gau (a e) ‖x‖) := by
    rw [pd_sum _ fun e => contDiff_const.mul ((h e).mul (gau3_c1 _))]; sc e
    --> e : ℕ;  he : e ∈ E  ⊢ pd d (fun x => c e * (u e x * gau (a e) ‖x‖)) x = …
    rw [pd_cmul _ ((h e).mul (gau3_c1 _)), pd_mul (h e) (gau3_c1 _), pd_gau]; /-> ⊢ c e * (u e x * (-2 * a e * x.ofLp d * gau (a e) ‖x‖) + gau (a e) ‖x‖ * pd d (u e) x) = … -/ ring
  have d1 (d x) : pd d g x = G d x := (key _ (fun _ => YY_c1 m) d x).trans (by simp only [YY, pd_P, G])
  have z (d x) (h : ‖x‖ = Rad S 0) : G d x = 0 := by simp only [G, h]; /-> ⊢ ∑ x_1 ∈ E, c x_1 * ((ev ((MvPolynomial.pderiv d) (YP m)) x + -2 * (x.ofLp d * ev (YP m) x) * a x_1) * gau (a x_1) (Rad S 0)) = 0 -/ exact pc_zero hS (yl_lt m) ..
  obtain ⟨p, q⟩ := glue cg (R := Rad S 0) fun x h => ⟨by simpa [g, h] using pc_zero hS (yl_lt m) i (YY m x) 0, fun d => by rw [d1, z d x h]⟩
  --> p : C1 fun x => ind (Rad S 0) ‖x‖ * g x
  --> q : ∀ (i : Fin 3) (x : Space), pd i (fun x => ind (Rad S 0) ‖x‖ * g x) x = ind (Rad S 0) ‖x‖ * pd i g x
  have e : F3 S 0 m i = fun x => ind (Rad S 0) ‖x‖ * g x := F3_0 ..
  rw [e]; refine ⟨p, fun f h k b => ?_⟩
  --> f : Space → ℝ;  h : m < 49;  k : C1 f;  b : BM f
  --> ⊢ HI volume (HB S (fun x => ind (Rad S 0) ‖x‖ * g x) f) (2 * M3 S 1 f m i)
  refine (((HI.sum univ fun d _ => green ((cG d).mul k) (Rad_nn hS two_pos) (fun x h => by simp [z d x h]) d).cmul (2 * KT)).add ((M3_hi hS b 1 m i).cmul 2)).cg (fun x => ?_) (by simp)
  --> x : Space
  --> ⊢ HB S (fun x => ind (Rad S 0) ‖x‖ * g x) f x = 2 * KT * ∑ i, ind (Rad S 0) ‖x‖ * pd i (fun x => G i x * f x) x + 2 * (F3 S 1 m i x * f x)
  have L : KT * ∑ d, pd d (G d) x + Vt S ‖x‖ * g x + YY m x * fn0 S (yl m) 1 i ‖x‖ = 0 := by
    rw [sum_congr rfl fun d _ => key _ (by fun_prop) d x, sum_comm, fn0_eq, mul_sum, mul_sum, mul_sum, ← sum_add_distrib, ← sum_add_distrib]
    refine sum_eq_zero fun e _ => ?_
    --> e : ℕ;  x✝ : e ∈ E  ⊢ (long)
    have u : ∑ i, ev (MvPolynomial.pderiv i (MvPolynomial.pderiv i (YP m))) x = 0 := by simpa [ev, lapP] using congrArg (ev · x) (YP_harm h)
    linear_combination (norm := skip) KT * c e * gau (a e) ‖x‖ * (u - 4 * a e * euler (YP_hom h) x - 4 * a e ^ 2 * YY m x * nsq x)
    simp (disch := fun_prop) only [pd_add, pd_mul, pd_const, pd_co, pd_P]
    simp [fc, Fin.sum_univ_three, Vt, a, c, YY]; ring
  simp only [HB, q, d1, pd_mul (cG _) k, F3, show cut S (rho 1) ‖x‖ = ind (Rad S 0) ‖x‖ from rfl, Fin.sum_univ_three] at L ⊢
  --> L : KT * (pd 0 (G 0) x + pd 1 (G 1) x + pd 2 (G 2) x) + Vt S ‖x‖ * g x + YY m x * fn0 S (yl m) 1 i ‖x‖ = 0
  --> ⊢ (long)
  linear_combination -2 * ind (Rad S 0) ‖x‖ * f x * L
lemma F3_cc (m i) : CC (F3 S 0 m i) := .of (F3_weak hS m i).1.continuous (Rad S 0) fun x h => by rw [F3_0] at h; /-> h : (fun x => ind (Rad S 0) ‖x‖ * ∑ e ∈ range (nE S (yl m)), pc S (yl m) i e * (YY m x * gau (al S (yl m) e) ‖x‖)) x ≠ 0  ⊢ ‖x‖ ≤ Rad S 0 -/ exact ind_ne (left_ne_zero_of_mul h)
lemma Chi_c1 (c) : C1 (Chi S c) := .sum fun m _ => .sum fun i _ => contDiff_const.mul (F3_weak hS m i).1
lemma Chi_cc (c) : CC (Chi S c) := .sum _ fun m _ => .sum _ fun i _ => (F3_cc hS m i).lmul continuous_const
lemma Chi_hb (c) (k : C1 f) (b : BM f) : HI volume (HB S (Chi S c) f) (∑ m ∈ range 49, ∑ i ∈ range nf, c m i * (2 * M3 S 1 f m i)) :=
  (HI.sum _ fun m h => HI.sum _ fun i _ => ((F3_weak hS m i).2 f (mem_range.1 h) k b).cmul _).cf fun x => by
    --> ⊢ HB S (Chi S c) f x = ∑ i ∈ range 49, ∑ i_1 ∈ range nf, c i i_1 * HB S (F3 S 0 i i_1) f x
    have s (m i) := (F3_weak hS m i).1
    --> s : ∀ (m i : ℕ), C1 (F3 S 0 m i)
    have e (d) : pd d (Chi S c) x = ∑ m ∈ range 49, ∑ i ∈ range nf, c m i * pd d (F3 S 0 m i) x := by
      unfold Chi; rw [pd_sum _ (by fun_prop)]; sc m; rw [pd_sum _ (by fun_prop)]; sc i; /-> m : ℕ;  hm : m ∈ range 49;  i : ℕ;  hi : i ∈ range nf  ⊢ pd d (fun x => c m i * F3 S 0 m i x) x = c m i * pd d (F3 S 0 m i) x -/ exact pd_cmul _ (s m i)
    simp only [HB, e, Fin.sum_univ_three, Chi, sum_mul, mul_sum, ← sum_add_distrib, ← sum_sub_distrib]; sring
lemma Chi_hi (c) (b : BM f) : HI volume (fun x => Chi S c x * f x) (∑ m ∈ range 49, ∑ i ∈ range nf, c m i * M3 S 0 f m i) :=
  (HI.sum _ fun m h => HI.sum _ fun i _ => (M3_hi hS b 0 m i).cmul _).cf fun x => by simp only [Chi, sum_mul, mul_assoc]
lemma M3_wchi {w : ℝ → ℝ} (cw : Continuous w) (c C i) {m} (h : m < 49) (A : ℕ → ℝ) (k : ∀ I, HI mR (fun r => r ^ 2 * w r * (fn S (yl m) C i r * fn S (yl m) 0 I r)) (A I)) :
    M3 S C (fun x => w ‖x‖ * Chi S c x) m i = ∑ I ∈ range nf, A I * c m I := by
  rw [← M3_mo hS ((Chi_cc hS c).lmul (by fun_prop)).bm C h]
  --> ⊢ mo S (yl m) C (rp (fun x => w ‖x‖ * Chi S c x) (YY m)) i = ∑ I ∈ range nf, A I * c m I
  refine ((HI.sum _ fun I _ => (k I).mulc _).cr fun r hr => ?_).2
  --> r : ℝ;  hr : 0 < r
  --> ⊢ r ^ 2 * (fn S (yl m) C i r * rp (fun x => w ‖x‖ * Chi S c x) (YY m) r) = ∑ i_1 ∈ range nf, r ^ 2 * w r * (fn S (yl m) C i r * fn S (yl m) 0 i_1 r) * c m i_1
  have : rp (fun x => w ‖x‖ * Chi S c x) (YY m) r = ∑ M ∈ range 49, (w r * ∑ I ∈ range nf, c M I * fn S (yl M) 0 I r) * SP (YY m) (YY M) := by
    unfold SP rp; sjoin; refine SI_cg fun x hx => ?_
    --> x : Space;  hx : ‖x‖ = 1
    --> ⊢ w ‖r • x‖ * Chi S c (r • x) * YY m x = ∑ i ∈ range 49, (w r * ∑ I ∈ range nf, c i I * fn S (yl i) 0 I r) * (YY m x * YY i x)
    simp only [Chi, F3, fn, mul_sum, sum_mul, nsm hr hx]; sc M I; rw [YY_smul (mem_range.1 hM)]; /-> M : ℕ;  hM : M ∈ range 49;  I : ℕ;  hI : I ∈ range nf  ⊢ w r * (c M I * (r ^ yl M * YY M x * (cut S (rho 0) r * fn0 S (yl M) 0 I r))) * YY m x = w r * (c M I * (r ^ yl M * (cut S (rho 0) r * fn0 S (yl M) 0 I r))) * (YY m x * YY M x) -/ ring
  rw [this, sum_congr rfl fun M k => by rw [YY_on h (mem_range.1 k)]]; simp [h, mul_sum]; /-> ⊢ ∑ i_1 ∈ range nf, r ^ 2 * (fn S (yl m) C i r * (w r * (c m i_1 * fn S (yl m) 0 i_1 r))) = … -/ sring
lemma M3_chi (c C i) {m} (h : m < 49) : M3 S C (Chi S c) m i = mv (fun i => FG S (yl m) 0 2 C i 0) (c m) i := by
  simpa [mv] using M3_wchi hS (w := fun _ => 1) continuous_const c C i h _ fun I => (FG_hi hS (yl_lt m) 0 2 C i 0 I).cf (by simp [cut, wgt])
lemma EX_hi (c) (k : C1 g) (b : BM g) : HI volume (EX S (Chi S c) g) (∑ m ∈ range 49, (2 * ∑ i ∈ range nf, c m i * M3 S 1 g m i + qf nf (Hpp S (yl m)) (c m) (c m))) := by
  have cD : Continuous Df := by unfold Df; /-> ⊢ Continuous fun r => ∑ n ∈ range 3, dco n * r ^ (4 * n) -/ fun_prop
  refine (((Chi_hb hS c k b).add ((Chi_hb hS c (Chi_c1 hS c) (Chi_cc hS c).bm).cmul 2⁻¹)).sub (Chi_hi hS c ((Chi_cc hS c).lmul (g := fun x => Df ‖x‖) (by fun_prop)).bm)).cg (fun x => by unfold EX; ring) ?_
  --> ⊢ ∑ m ∈ range 49, … = ∑ m ∈ range 49, ∑ i ∈ range nf, c m i * (2 * M3 S 1 g m i) + 2⁻¹ * ∑ m ∈ range 49, ∑ i ∈ range nf, c m i * (2 * M3 S 1 (Chi S c) m i) - ∑ m ∈ range 49, ∑ i ∈ range nf, c m i * M3 S 0 (fun x => Df ‖x‖ * Chi S c x) m i
  simp only [qf, mul_sum, ← sum_add_distrib, ← sum_sub_distrib]; sc m i
  --> m : ℕ;  hm : m ∈ range 49;  i : ℕ;  hi : i ∈ range nf
  --> ⊢ 2 * (c m i * M3 S 1 g m i) + ∑ j ∈ range nf, c m i * Hpp S (yl m) i j * c m j = c m i * (2 * M3 S 1 g m i) + 2⁻¹ * (c m i * (2 * M3 S 1 (Chi S c) m i)) - …
  rw [M3_chi hS _ _ _ (mem_range.1 hm), M3_wchi hS cD _ _ _ (mem_range.1 hm) (fun I => FG S (yl m) 0 2 1 i 0 I - Hpp S (yl m) i I) fun I => ?_]
  --> ⊢ … = c m i * (2 * M3 S 1 g m i) + 2⁻¹ * (c m i * (2 * mv (fun i => FG S (yl m) 0 2 1 i 0) (c m) i)) - c m i * ∑ I ∈ range nf, (FG S (yl m) 0 2 1 i 0 I - Hpp S (yl m) i I) * c m I
  · simp only [sub_mul, sum_sub_distrib, mv, mul_assoc, ← mul_sum]; /-> ⊢ 2 * (c m i * M3 S 1 g m i) + c m i * ∑ i_1 ∈ range nf, Hpp S (yl m) i i_1 * c m i_1 = c m i * (2 * M3 S 1 g m i) + 2⁻¹ * (c m i * (2 * ∑ x ∈ range nf, FG S (yl m) 0 2 1 i 0 x * c m x)) - c m i * (∑ x ∈ range nf, FG S (yl m) 0 2 1 i 0 x * c m x - ∑ x ∈ range nf, Hpp S (yl m) i x * c m x) -/ ring
  --> I : ℕ
  --> ⊢ HI mR (fun r => r ^ 2 * Df r * (fn S (yl m) 0 i r * fn S (yl m) 0 I r)) (FG S (yl m) 0 2 1 i 0 I - Hpp S (yl m) i I)
  rw [Hpp, sub_sub_cancel]
  --> ⊢ HI mR … (∑ e ∈ range (nE S (yl m)), pc S (yl m) i e * ∑ E ∈ range (nE S (yl m)), pc S (yl m) I E * DD S (yl m) e E)
  refine (HI.sum _ fun e a => (HI.sum _ fun E b => (HI.sum _ fun n _ => (rJ_hi hS (add_pos (al_pos hS (yl_lt m) a) (al_pos hS (yl_lt m) b)) _ _).cmul _).cmul _).cmul _).cf fun r => ?_
  --> r : ℝ
  --> ⊢ … = ∑ i_1 ∈ range (nE S (yl m)), pc S (yl m) i i_1 * ∑ i ∈ range (nE S (yl m)), pc S (yl m) I i * ∑ i_2 ∈ range 3, dco i_2 * (cut S 0 r * (r ^ (2 * (yl m + 1 + 2 * i_2)) * gau (al S (yl m) i_1 + al S (yl m) i) r))
  rw [show cut S 0 r = _ from cut_min hS 0 0 r]; simp [fn, fn0_eq, fc, rho, Df, mul_sum, sum_mul, gau_add]; rw [sum_comm]; sring
theorem site (cφ : C1 φ) (bφ : BM φ) (cy : C1 y) (b : BM y) (c : ℕ → ℕ → ℝ) (hc : ∀ m, mv (CM S (yl m)) (M3 S 0 f m) = c m)
    (hf : ∀ x, ‖x‖ ≤ Rad S 1 → f x = φ x + y x + Chi S c x) :
    ∑ m ∈ range 49, qf nf (AD S (yl m)) (M3 S 3 φ m) (M3 S 3 φ m) ≤ (∫ x, thf S ‖x‖ * gsq y x + wf S ‖x‖ * y x ^ 2) + eta0 S * (∫ x, gau bet ‖x‖ * φ x ^ 2) +
      eout * (∫ x, gau bet ‖x‖ * y x ^ 2) + (tD S)⁻¹ * (∫ x, GS S ‖x‖ * (φ x - tD S * y x) ^ 2) + ∑ m ∈ range 49, ∑ i ∈ range nf, M3 S 5 y m i ^ 2 +
      (∫ x, EX S (Chi S c) (fun x => φ x + y x) x) + S * UF f := by
  have e (C) (h : C ≤ 2) (m) (k : m < 49) (i) : mo S (yl m) C (rp φ (YY m)) i + mo S (yl m) C (rp y (YY m)) i + mv (fun i => FG S (yl m) 0 2 C i 0) (mv (CM S (yl m)) (M3 S 0 f m)) i = M3 S C f m i := by
    rw [hc, M3_mo hS b _ k, M3_mo hS bφ _ k, ← M3_chi hS _ _ _ k]
    --> ⊢ M3 S C φ m i + M3 S C y m i + M3 S C (Chi S c) m i = M3 S C f m i
    refine ((((M3_hi hS bφ ..).add (M3_hi hS b ..)).add (M3_hi hS (Chi_cc hS c).bm ..)).cf fun x => ?_).2.symm
    --> x : Space  ⊢ F3 S C m i x * f x = F3 S C m i x * φ x + F3 S C m i x * y x + F3 S C m i x * Chi S c x
    by_cases p : ‖x‖ ≤ Rad S 1
    --> p : ‖x‖ ≤ Rad S 1
    · rw [hf x p]; /-> ⊢ F3 S C m i x * (φ x + y x + Chi S c x) = F3 S C m i x * φ x + F3 S C m i x * y x + F3 S C m i x * Chi S c x -/ ring
    --> p : ¬‖x‖ ≤ Rad S 1
    · rw [F3, show rho C = min (rho C) 1 by unfold rho; omega, cut_min hS, show cut S 1 ‖x‖ = 0 by simp [cut, ind, p]]; /-> ⊢ YY m x * (cut S (rho C) ‖x‖ * 0 * fn0 S (yl m) C i ‖x‖) * f x = YY m x * (cut S (rho C) ‖x‖ * 0 * fn0 S (yl m) C i ‖x‖) * φ x + YY m x * (cut S (rho C) ‖x‖ * 0 * fn0 S (yl m) C i ‖x‖) * y x + YY m x * (cut S (rho C) ‖x‖ * 0 * fn0 S (yl m) C i ‖x‖) * Chi S c x -/ simp
  refine (sum_le_sum fun m h => (M3_mo hS bφ 3 (mem_range.1 h) ▸ chan hS (yl_lt m) (rp_bm cφ.continuous bφ (YY_c m)) (rp_bm cy.continuous b (YY_c m)) (rp_d cy (YY_c m)) (rp'_c cy (YY_c m)) _ _
    (e 0 (by omega) m (mem_range.1 h)) (e 2 le_rfl m (mem_range.1 h)) :)).trans ?_
  iterate 6 rw [sum_add_distrib]; refine add_le_add ?_ ?_
  --> ⊢ ∑ x ∈ range 49, ∫ (r : ℝ), Qy S (yl x) (rp y (YY x)) (rp' y (YY x)) r ∂mR ≤ ∫ (x : Space), …
  · refine (HI.sum _ fun m _ => (Qy_int hS (by fun_prop) (by fun_prop)).hi).lr (Integrable.hi ?_).polar fun r hr => ?_
    --> ⊢ Integrable (fun x => thf S ‖x‖ * gsq y x + wf S ‖x‖ * y x ^ 2) volume
    · exact (((ind_mul (Rad S 0) (f := fun x => tha * gsq y x) (by fun_prop)).hi.add (ind_mul (Rad S 1) (f := fun x => thb * S * gsq y x - (1 + tD S) * GS S ‖x‖ * y x ^ 2) (by fun_prop)).hi).cf fun x => by unfold thf wf; ring).1
    --> r : ℝ;  hr : 0 < r
    --> ⊢ ∑ i ∈ range 49, Qy S (yl i) (rp y (YY i)) (rp' y (YY i)) r ≤ r ^ 2 * SI fun w => thf S ‖r • w‖ * gsq y (r • w) + wf S ‖r • w‖ * y (r • w) ^ 2
    exact (sph_full cy (thf_ok hS hr).1 (thf_ok hS hr).2).trans_eq (congrArg _ (SI_cg fun w hw => by rw [nsm hr hw]))
  --> ⊢ (∑ x ∈ range 49, eta0 S * rip (gau bet) fun x_1 => rp φ (YY x) x_1 ^ 2) ≤ …
  · rw [← mul_sum]; /-> ⊢ (eta0 S * ∑ i ∈ range 49, rip (gau bet) fun x => rp φ (YY i) x ^ 2) ≤ … -/ exact mul_le_mul_of_nonneg_left (bessel3 (gau_gd bet_pos) (gau3_hi bet_pos).1 (fun _ => (gau_pos ..).le) cφ.continuous bφ) (eta0_pos hS).le
  --> ⊢ (∑ x ∈ range 49, eout * rip (gau bet) fun x_1 => rp y (YY x) x_1 ^ 2) ≤ …
  · rw [← mul_sum]; /-> ⊢ (eout * ∑ i ∈ range 49, rip (gau bet) fun x => rp y (YY i) x ^ 2) ≤ … -/ exact mul_le_mul_of_nonneg_left (bessel3 (gau_gd bet_pos) (gau3_hi bet_pos).1 (fun _ => (gau_pos ..).le) cy.continuous b) eout_pos.le
  --> ⊢ (∑ x ∈ range 49, (tD S)⁻¹ * rip (GS S) fun r => (rp φ (YY x) r - tD S * rp y (YY x) r) ^ 2) ≤ …
  · rw [← mul_sum]; refine mul_le_mul_of_nonneg_left (le_trans (le_of_eq ?_) (bessel3 (GS_gd hS) (GS_int (by omega)) (GS_nn (.inl hS)) (by fun_prop) (bφ.sub (.mul (.const _) b)))) (inv_pos.2 (tD_pos hS)).le
    --> ⊢ (∑ i ∈ range 49, rip (GS S) fun r => (rp φ (YY i) r - tD S * rp y (YY i) r) ^ 2) = ∑ m ∈ range 49, rip (GS S) fun x => rp (fun x => φ x - tD S * y x) (YY m) x ^ 2
    sc m; congr 1; ext r; congr 1; unfold rp; sjoin; /-> m : ℕ;  hm : m ∈ range 49;  r : ℝ  ⊢ (SI fun x => φ (r • x) * YY m x - tD S * (y (r • x) * YY m x)) = SI fun w => (φ (r • w) - tD S * y (r • w)) * YY m w -/ exact SI_cg fun _ _ => by ring
  --> ⊢ ∑ x ∈ range 49, ∑ i ∈ range nf, mo S (yl x) 5 (rp y (YY x)) i ^ 2 ≤ …
  · apply le_of_eq; sc m; /-> m : ℕ;  hm : m ∈ range 49  ⊢ ∑ i ∈ range nf, mo S (yl m) 5 (rp y (YY m)) i ^ 2 = ∑ i ∈ range nf, M3 S 5 y m i ^ 2 -/ rw [M3_mo hS b _ (mem_range.1 hm)]
  --> ⊢ ∑ x ∈ range 49, (2 * ∑ i ∈ range nf, mv (CM S (yl x)) (M3 S 0 f x) i * (mo S (yl x) 1 (rp φ (YY x)) i + mo S (yl x) 1 (rp y (YY x)) i) + qf nf (Hpp S (yl x)) (mv (CM S (yl x)) (M3 S 0 f x)) (mv (CM S (yl x)) (M3 S 0 f x))) ≤ …
  · rw [(EX_hi hS c (cφ.add cy) (bφ.add b)).2]; apply le_of_eq; sc m
    --> m : ℕ;  hm : m ∈ range 49
    --> ⊢ 2 * ∑ i ∈ range nf, mv (CM S (yl m)) (M3 S 0 f m) i * (mo S (yl m) 1 (rp φ (YY m)) i + mo S (yl m) 1 (rp y (YY m)) i) + qf nf (Hpp S (yl m)) (mv (CM S (yl m)) (M3 S 0 f m)) (mv (CM S (yl m)) (M3 S 0 f m)) = 2 * ∑ i ∈ range nf, c m i * M3 S 1 (fun x => φ x + y x) m i + qf nf (Hpp S (yl m)) (c m) (c m)
    rw [hc, M3_mo hS b _ (mem_range.1 hm), M3_mo hS bφ _ (mem_range.1 hm)]; congr 2; sc i
    --> i : ℕ;  hi : i ∈ range nf
    --> ⊢ c m i * (M3 S 1 φ m i + M3 S 1 y m i) = c m i * M3 S 1 (fun x => φ x + y x) m i
    exact congrArg _ (((M3_hi hS bφ ..).add (M3_hi hS b ..)).cf fun x => mul_add ..).2.symm
  --> ⊢ ∑ x ∈ range 49, ↑S * (qf nf (uD (yl x)) (M3 S 2 f x) (M3 S 2 f x) + ∑ i ∈ range nf, mv (YC (yl x)) (M3 S 0 f x) i ^ 2) ≤ ↑S * UF f
  · rw [← mul_sum]; /-> ⊢ ↑S * ∑ i ∈ range 49, (qf nf (uD (yl i)) (M3 S 2 f i) (M3 S 2 f i) + ∑ i_1 ∈ range nf, mv (YC (yl i)) (M3 S 0 f i) i_1 ^ 2) ≤ ↑S * UF f -/ interval_cases S <;> simp [UF]
theorem site_heat (c : Continuous y) (b : BM y) : ∑ m ∈ range 49, ∑ i ∈ range nf, M3 S 5 y m i ^ 2 ≤ lamS * ∫ x, gau betS ‖x‖ * heat tauS y x ^ 2 := by
  obtain ⟨cs, bs⟩ := heat_c tauS_pos c b
  --> cs : Continuous (heat tauS y);  bs : BM (heat tauS y)
  have t0 := tauS_pos; have b0 := betS_pos; have l0 := lamS_pos
  --> t0 : 0 < tauS;  b0 : 0 < betS;  l0 : 0 < lamS
  refine le_trans ?_ (mul_le_mul_of_nonneg_left (bessel3 (gau_gd b0) (gau3_hi b0).1 (fun _ => (gau_pos ..).le) cs bs) l0.le)
  --> ⊢ … ≤ lamS * ∑ m ∈ range 49, rip (gau betS) fun x => rp (heat tauS y) (YY m) x ^ 2
  rw [mul_sum]; refine sum_le_sum fun m hm => ?_
  --> m : ℕ;  hm : m ∈ range 49
  --> ⊢ ∑ i ∈ range nf, M3 S 5 y m i ^ 2 ≤ lamS * rip (gau betS) fun x => rp (heat tauS y) (YY m) x ^ 2
  rw [mem_range] at hm
  --> hm : m < 49
  let a := al S (yl m); let E := range (nE S (yl m))
  have s1 (e) (h : e ∈ E) : betS < 2 * (a e * sig (a e)) := by
    have : 0 < a e := al_pos hS (yl_lt m) h
    unfold sig; split_ifs with k
    --> k : 4 * tauS * a e < 1 ∧ betS < 2 * a e  ⊢ betS < 2 * (a e * (1 / (1 - 4 * tauS * a e)))
    · nlinarith [one_le_one_div (sub_pos.2 k.1) (by nlinarith)]
    --> k : ¬(4 * tauS * a e < 1 ∧ betS < 2 * a e)  ⊢ betS < 2 * (a e * (betS / a e))
    · field_simp; /-> ⊢ 1 < 2 -/ linarith
  let w (i r) := ∑ e ∈ E, scf S (yl m) i e * gau (a e * sig (a e)) r
  have gd (i) : Gd fun r => r ^ yl m * w i r := .pow (.sum _ _ fun e h => gau_gd (by linarith [s1 e h])) _
  have e1 (i) (hi : i ∈ range nf) : M3 S 5 y m i = rip (fun r => r ^ yl m * w i r) (rp (heat tauS y) (YY m)) := by
    have I : Integrable fun x => YY m x * w i ‖x‖ := by
      simp only [w, mul_sum, mul_left_comm (YY ..)]; /-> ⊢ Integrable (fun x => ∑ x_1 ∈ E, scf S (yl m) i x_1 * (YY m x * gau (a x_1 * sig (a x_1)) ‖x‖)) volume -/ exact integrable_finset_sum _ fun e h => (poly_int (by linarith [s1 e h]) _).const_mul _
    rw [← sep3 hm (bs.muli I), heat_adj t0 b I]; unfold M3; ic u; congr 1
    --> u : Space  ⊢ F3 S 5 m i u = ∫ (x : Space), YY m x * w i ‖x‖ * hk tauS ‖x - u‖
    have : F3 S 5 m i u = ∑ e ∈ E, YY m u * (FD S (yl m) 5 i e * gau (a e) ‖u‖) := by simp [F3, fn0_eq, fc, cut, rho, mul_sum, a, E]
    simp only [this, w, mul_sum, sum_mul]; refine (HI.sum _ fun e h => ?_).2.symm
    --> e : ℕ;  h : e ∈ E
    --> ⊢ HI volume (fun x => YY m x * (scf S (yl m) i e * gau (a e * sig (a e)) ‖x‖) * hk tauS ‖x - u‖) (YY m u * (FD S (yl m) 5 i e * gau (a e) ‖u‖))
    rcases ((FA.Al S hS _ (yl_lt m)).2.2 e (mem_range.1 h)).2 with k | k; swap
    --> k : ∀ i < nf, FD S (yl m) 5 i e = 0
    · simp [scf, k i (mem_range.1 hi), HI]
    --> k : 4 * tauS * al S (yl m) e < 1 ∧ betS < 2 * al S (yl m) e
    have p : 0 < 1 - 4 * tauS * a e := sub_pos.2 k.1
    have q : sig (a e) = 1 / (1 - 4 * tauS * a e) := if_pos k
    have r : a e * sig (a e) + 1 / (4 * tauS) = sig (a e) / (4 * tauS) := by
      rw [eq_div_iff p.ne'] at q; field_simp; /-> q : sig (a e) * (1 - 4 * tauS * a e) = 1  ⊢ a e * sig (a e) * 4 * tauS + 1 = sig (a e) -/ linarith
    have s : 0 < sig (a e) := by rw [q]; /-> ⊢ 0 < 1 / (1 - 4 * tauS * a e) -/ positivity
    have r0 : 0 < a e * sig (a e) + 1 / (4 * tauS) := by rw [r]; /-> ⊢ 0 < sig (a e) / (4 * tauS) -/ positivity
    refine ((YY_mean r0 hm ((sig (a e))⁻¹ • u)).mulc (scf S (yl m) i e * (√(π / (1 / (4 * tauS))) ^ 3)⁻¹ * gau (a e) ‖u‖)).cg (fun x => ?_) ?_
    --> x : Space
    --> ⊢ … = YY m x * gau (a e * sig (a e) + 1 / (4 * tauS)) ‖x - (sig (a e))⁻¹ • u‖ * (scf S (yl m) i e * (√(π / (1 / (4 * tauS))) ^ 3)⁻¹ * gau (a e) ‖u‖)
    · have := gau_prod r0.ne' x u
      --> this : gau (a e * sig (a e)) ‖x‖ * gau (1 / (4 * tauS)) ‖x - u‖ = gau (a e * sig (a e) + 1 / (4 * tauS)) ‖x - (1 / (4 * tauS) / (a e * sig (a e) + 1 / (4 * tauS))) • u‖ * gau (a e * sig (a e) * (1 / (4 * tauS)) / (a e * sig (a e) + 1 / (4 * tauS))) ‖u‖
      rw [r, show 1 / (4 * tauS) / (sig (a e) / (4 * tauS)) = (sig (a e))⁻¹ by field_simp, show a e * sig (a e) * (1 / (4 * tauS)) / (sig (a e) / (4 * tauS)) = a e by field_simp] at this
      --> this : … = gau (sig (a e) / (4 * tauS)) ‖x - (sig (a e))⁻¹ • u‖ * gau (a e) ‖u‖
      rw [r, hk]; /-> ⊢ … * ((√(π / (1 / (4 * tauS))) ^ 3)⁻¹ * gau (1 / (4 * tauS)) ‖x - u‖) = YY m x * gau (sig (a e) / (4 * tauS)) ‖x - (sig (a e))⁻¹ • u‖ * … -/ linear_combination YY m x * scf S (yl m) i e * (√(π / (1 / (4 * tauS))) ^ 3)⁻¹ * this
    --> ⊢ YY m u * (FD S (yl m) 5 i e * gau (a e) ‖u‖) = YY m ((sig (a e))⁻¹ • u) * √(π / (a e * sig (a e) + 1 / (4 * tauS))) ^ 3 * (scf S (yl m) i e * (√(π / (1 / (4 * tauS))) ^ 3)⁻¹ * gau (a e) ‖u‖)
    · rw [r, YY_smul hm, scf, show al S (yl m) = a from rfl]; simp only [sqrt_div pi_pos.le, sqrt_div s.le, sqrt_div zero_le_one, sqrt_one, inv_pow]; /-> ⊢ … = (sig (a e) ^ yl m)⁻¹ * YY m u * (√π / (√(sig (a e)) / √(4 * tauS))) ^ 3 * (FD S (yl m) 5 i e * √(sig (a e)) ^ 3 * sig (a e) ^ yl m * ((√π / (1 / √(4 * tauS))) ^ 3)⁻¹ * gau (a e) ‖u‖) -/ field_simp
  set x := M3 S 5 y m
  --> ⊢ ∑ i ∈ range nf, x i ^ 2 ≤ lamS * rip (gau betS) fun x => rp (heat tauS y) (YY m) x ^ 2
  have P : 0 ≤ qf nf _ x x := FA.Heat S hS _ (yl_lt m) x
  --> P : 0 ≤ qf nf (fun i I => (if i = I then lamS else 0) - ∑ e ∈ range (nE S (yl m)), scf S (yl m) i e * ∑ E ∈ range (nE S (yl m)), scf S (yl m) I E * SG S (yl m) e E) x x
  rw [qf_sub, qf_diag, ← mul_sum] at P
  --> P : 0 ≤ lamS * ∑ i ∈ range nf, x i ^ 2 - qf nf (fun i I => …) x x
  have br := rp_bm cs bs (YY_c m)
  --> br : BM (rp (heat tauS y) (YY m))
  have i1 (i I) : HI mR (fun r => r ^ 2 * (gau betS r)⁻¹ * (r ^ yl m * w i r * (r ^ yl m * w I r))) (∑ e ∈ E, scf S (yl m) i e * ∑ e' ∈ E, scf S (yl m) I e' * SG S (yl m) e e') :=
    (HI.sum _ fun e p => (HI.sum _ fun e' q => (rInf_hi (by linarith [s1 e p, s1 e' q]) _).cmul _).cmul _).cf fun r => by
      --> i I : ℕ;  r : ℝ
      --> ⊢ r ^ 2 * (gau betS r)⁻¹ * (r ^ yl m * w i r * (r ^ yl m * w I r)) = ∑ i_1 ∈ E, scf S (yl m) i i_1 * ∑ i ∈ E, scf S (yl m) I i * (r ^ (2 * (yl m + 1)) * gau (al S (yl m) i_1 * sig (al S (yl m) i_1) + al S (yl m) i * sig (al S (yl m) i) - betS) r)
      simp only [w, mul_sum, sum_mul, sub_eq_add_neg, gau_add, gau_neg, a]; rw [sum_comm]; /-> ⊢ ∑ y ∈ E, ∑ x ∈ E, r ^ 2 * (gau betS r)⁻¹ * (r ^ yl m * (scf S (yl m) i y * gau (al S (yl m) y * sig (al S (yl m) y)) r) * (r ^ yl m * (scf S (yl m) I x * gau (al S (yl m) x * sig (al S (yl m) x)) r))) = ∑ x ∈ E, ∑ i_1 ∈ E, scf S (yl m) i x * (scf S (yl m) I i_1 * (r ^ (2 * (yl m + 1)) * (gau (al S (yl m) x * sig (al S (yl m) x)) r * gau (al S (yl m) i_1 * sig (al S (yl m) i_1)) r * (gau betS r)⁻¹))) -/ sring
  have Q := ((HI.sum (range nf) fun i h => (((gd i).hi br).cg (fun _ => rfl) (e1 i h)).cmul (x i)).cmul (2 * lamS)).le ((((gau_gd b0).hi br.sq).cmul (lamS ^ 2)).add (HI.qf nf x x fun i _ I _ => i1 i I)) fun r => by
    --> r : ℝ
    --> ⊢ 2 * lamS * ∑ i ∈ range nf, x i * (r ^ 2 * (r ^ yl m * w i r * rp (heat tauS y) (YY m) r)) ≤ lamS ^ 2 * (r ^ 2 * (gau betS r * rp (heat tauS y) (YY m) r ^ 2)) + qf nf (fun i j => r ^ 2 * (gau betS r)⁻¹ * (r ^ yl m * w i r * (r ^ yl m * w j r))) x x
    rw [qf_cmul, qf_one, show ∑ i ∈ range nf, x i * (r ^ 2 * (r ^ yl m * w i r * rp (heat tauS y) (YY m) r)) = r ^ 2 * rp (heat tauS y) (YY m) r * ∑ i ∈ range nf, x i * (r ^ yl m * w i r) by rw [mul_sum]; /-> ⊢ … = ∑ i ∈ range nf, r ^ 2 * rp (heat tauS y) (YY m) r * (x i * (r ^ yl m * w i r)) -/ sring]
    --> ⊢ 2 * lamS * (r ^ 2 * rp (heat tauS y) (YY m) r * ∑ i ∈ range nf, x i * (r ^ yl m * w i r)) ≤ … + r ^ 2 * (gau betS r)⁻¹ * ((∑ i ∈ range nf, x i * (r ^ yl m * w i r)) * ∑ i ∈ range nf, x i * (r ^ yl m * w i r))
    linear_combination r ^ 2 * amgm (gau_pos betS r) (∑ i ∈ range nf, x i * (r ^ yl m * w i r)) (lamS * rp (heat tauS y) (YY m) r)
  --> Q : 2 * lamS * ∑ i ∈ range nf, x i * x i ≤ (lamS ^ 2 * rip (gau betS) fun x => rp (heat tauS y) (YY m) x ^ 2) + qf nf (fun i I => ∑ e ∈ E, scf S (yl m) i e * ∑ e' ∈ E, scf S (yl m) I e' * SG S (yl m) e e') x x
  simp only [← sq] at Q
  --> Q : 2 * lamS * ∑ x_1 ∈ range nf, x x_1 ^ 2 ≤ …
  exact le_of_mul_le_mul_left (by linear_combination Q + P) l0
omit hS in
lemma FT0_eq {l n j e i} (h : i ∈ range nf) : fc S l 3 i (2 * j) e * FT0 S l n j e = fc S l 3 i (2 * j) e * ∑ s ∈ range (mn S (2 * j)), mc S (2 * j) s * gft l (al S l e + ma S (2 * j) s) (kp ^ 2 * n) := by
  by_cases z : fc S l 3 i (2 * j) e = 0; /-> z : fc S l 3 i (2 * j) e = 0 -/ · simp [z]
  --> z : ¬fc S l 3 i (2 * j) e = 0
  rw [FT0, if_pos (sum_pos' (fun _ _ => Nat.zero_le _) ⟨i, h, by simp [z]⟩)]
lemma M3_cos {m i n : ℕ} (h : m < 49) (k : i ∈ range nf) {p : Space} (e : ‖p‖ ^ 2 = kp ^ 2 * n) (t) :
    HI volume (fun x => F3 S 3 m i x * cos (dot p x + t)) (YY m p * FT1 S (yl m) n i * cos (t + yl m * (π / 2))) := by
  refine (HI.sum (range 2) fun j _ => HI.sum _ fun e a => (HI.sum (range (mn S (2 * j))) fun s b => (YY_ft (add_pos_of_pos_of_nonneg (al_pos hS (yl_lt m) a) (ma_nn hS b)) h p t).cmul (mc S (2 * j) s)).cmul (fc S (yl m) 3 i (2 * j) e)).cg (fun x => ?_) ?_
  --> x : Space
  --> ⊢ F3 S 3 m i x * cos (dot p x + t) = ∑ i_1 ∈ range 2, ∑ i_2 ∈ range (nE S (yl m)), fc S (yl m) 3 i (2 * i_1) i_2 * ∑ i ∈ range (mn S (2 * i_1)), mc S (2 * i_1) i * (YY m x * (gau (al S (yl m) i_2 + ma S (2 * i_1) i) ‖x‖ * cos (dot p x + t)))
  · simp [F3, fn0, sum_range_succ, fc, cut, rho, dic0, mul_sum, sum_mul, mul_add, add_mul]; congr 1 <;> sring
  --> ⊢ YY m p * FT1 S (yl m) n i * cos (t + ↑(yl m) * (π / 2)) = ∑ i_1 ∈ range 2, ∑ i_2 ∈ range (nE S (yl m)), fc S (yl m) 3 i (2 * i_1) i_2 * ∑ i ∈ range (mn S (2 * i_1)), mc S (2 * i_1) i * (YY m p * gft (yl m) (al S (yl m) i_2 + ma S (2 * i_1) i) (‖p‖ ^ 2) * cos (t + ↑(yl m) * (π / 2)))
  · simp only [FT1, FT0_eq k, e]; simp only [mul_sum, sum_mul]; sring
end
end

/-! ## Four -/
section
open MeasureTheory Finset Real Numerics
noncomputable section
def LL : ℝ := 5.84 * MM
def Bx : Set Space := {x | ∀ d, x d ∈ Set.Ioc 0 LL}
def mB : Measure Space := volume.restrict Bx
def sL (n : Z3) : Z3 := fun d => 2 * MM * n d
def Per (f : Space → ℝ) := ∀ n x, f (x + RR (sL n)) = f x
def IB (f : Space → ℝ) := ∫ x, f x ∂mB
def sites : Finset Z3 := Fintype.piFinset fun _ => Ico 0 (2 * MM)
def pv (n : Z3) : Space := kp • vec n
def nn (n : Z3) : ℕ := ∑ d, (n d).natAbs ^ 2
def ee (n : Z3) (x : Space) := √(2 / LL ^ 3) * cos (dot (pv n) x + -(π / 4))
def co (f : Space → ℝ) (n : Z3) := IB fun x => f x * ee n x
lemma nn_z (n) : (nn n : ℤ) = ∑ d, n d ^ 2 := by simp [nn]
lemma nn_r (n) : (nn n : ℝ) = ∑ d, (n d : ℝ) ^ 2 := by exact_mod_cast nn_z n
@[simp] lemma pv_ap (n d) : pv n d = kp * n d := rfl
lemma pv_sq (n) : ‖pv n‖ ^ 2 = kp ^ 2 * nn n := by simp [nsq, nn_r, mul_sum, mul_pow]
lemma sL_ap (n d) : RR (sL n) d = n d * LL := by simp [sL, LL]; /-> ⊢ 2.92 * (2 * ↑MM * ↑(n d)) = ↑(n d) * (5.84 * ↑MM) -/ ring
lemma ty_sL (n) : ty (sL n) = 1 := by simp [ty, sL, mul_assoc]
lemma Per.sub {f} (h : Per f) (n x) : f (x - RR (sL n)) = f x := by rw [← h n, sub_add_cancel]
lemma Bx_m : MeasurableSet Bx := by unfold Bx; /-> ⊢ MeasurableSet {x | ∀ (d : Fin 3), x.ofLp d ∈ Set.Ioc 0 LL} -/ measurability
@[fun_prop] lemma ee_c1 (n) : C1 (ee n) := by unfold ee; /-> ⊢ C1 fun x => √(2 / LL ^ 3) * cos (dot (pv n) x + -(π / 4)) -/ fun_prop
@[fun_prop] lemma ee_c (n) : Continuous (ee n) := (ee_c1 n).continuous
lemma ee_bm (n) : BM (ee n) := .mul (.const _) (cos_bm ..)
lemma pv_add (n m x) : dot (pv (n + m)) x = dot (pv n) x + dot (pv m) x := by simp [dot, mul_add, add_mul, sum_add_distrib]
lemma pv_neg (n x) : dot (pv (-n)) x = -dot (pv n) x := by simp [dot]
lemma coscos (n m x t s) : cos (dot (pv n) x + t) * cos (dot (pv m) x + s) = 2⁻¹ * (cos (dot (pv (n - m)) x + (t - s)) + cos (dot (pv (n + m)) x + (t + s))) := by
  simp only [sub_eq_add_neg, pv_add, pv_neg, cos_add, sin_add, cos_neg, sin_neg]; ring
variable [FA] {f g : Space → ℝ}
lemma MM_pos : 0 < MM := FA.MM.1
lemma LL_pos : 0 < LL := by have := MM_pos; unfold LL; /-> this : 0 < MM  ⊢ 0 < 5.84 * ↑MM -/ positivity
lemma kp_eq : kp = 2 * π / LL := rfl
lemma cos_per (n t) : Per fun x => cos (dot (pv n) x + t) := fun m x => by
  --> ⊢ (fun x => cos (dot (pv n) x + t)) (x + RR (sL m)) = (fun x => cos (dot (pv n) x + t)) x
  refine Eq.trans (congrArg cos ?_) (cos_add_int_mul_two_pi _ (∑ d, n d * m d))
  --> ⊢ dot (pv n) (x + RR (sL m)) + t = dot (pv n) x + t + ↑(∑ d, n d * m d) * (2 * π)
  have := LL_pos
  --> this : 0 < LL
  rw [dot_add, dot.eq_1 _ (RR _)]; simp only [sL_ap, pv_ap, kp_eq, Fin.sum_univ_three]; push_cast; field_simp; /-> ⊢ dot (pv n) x + 2 * π * (↑(n 0) * ↑(m 0) + ↑(n 1) * ↑(m 1) + ↑(n 2) * ↑(m 2)) + t = dot (pv n) x + t + 2 * π * (↑(n 0) * ↑(m 0) + ↑(n 1) * ↑(m 1) + ↑(n 2) * ↑(m 2)) -/ ring
lemma ee_per (n) : Per (ee n) := fun m x => congrArg (√(2 / LL ^ 3) * ·) (cos_per n _ m x)
lemma mB_univ : mB Set.univ = .ofReal LL ^ 3 := by
  have := (EuclideanSpace.volume_preserving_symm_measurableEquiv_toLp (Fin 3)).measure_preimage_equiv (Set.univ.pi fun _ => Set.Ioc 0 LL)
  --> this : volume (⇑(MeasurableEquiv.toLp 2 (Fin 3 → ℝ)).symm ⁻¹' Set.univ.pi fun x => Set.Ioc 0 LL) = volume (Set.univ.pi fun x => Set.Ioc 0 LL)
  rw [Real.volume_pi_Ioc] at this; /-> this : … = ∏ i, ENNReal.ofReal (LL - 0) -/ simpa [mB, Bx, Set.pi] using this
instance : IsFiniteMeasure mB := ⟨by simp [mB_univ]⟩
lemma BM.ib (h : BM f) : HI mB f (IB f) := (h.imul (integrable_const 1)).hi.cg (by simp) (by simp [IB])
lemma Bx_uniq (x : Space) : ∃ m, ∀ n, x - RR (sL n) ∈ Bx ↔ n = m := by
  choose m a b using fun d => existsUnique_sub_zsmul_mem_Ioc LL_pos (x d) 0
  --> m : Fin 3 → ℤ;  a : ∀ (d : Fin 3), (fun m => x.ofLp d - m • LL ∈ Set.Ioc 0 (0 + LL)) (m d)
  --> b : ∀ (d : Fin 3) (y : ℤ), (fun m => x.ofLp d - m • LL ∈ Set.Ioc 0 (0 + LL)) y → y = m d
  simp only [zsmul_eq_mul, zero_add] at a b
  --> a : ∀ (d : Fin 3), x.ofLp d - ↑(m d) * LL ∈ Set.Ioc 0 LL
  --> b : ∀ (d : Fin 3) (y : ℤ), x.ofLp d - ↑y * LL ∈ Set.Ioc 0 LL → y = m d
  simp only [Bx, Set.mem_setOf, PiLp.sub_apply, sL_ap]
  --> ⊢ ∃ m, ∀ (n : Z3), (∀ (d : Fin 3), x.ofLp d - ↑(n d) * LL ∈ Set.Ioc 0 LL) ↔ n = m
  exact ⟨m, fun n => ⟨fun h => funext fun d => b d _ (h d), fun h => h ▸ a⟩⟩
lemma Per.bm (h : Per f) (c : Continuous f) : BM f := ⟨c.measurable, ((isCompact_closedBall 0 (2 * LL)).exists_bound_of_continuousOn c.continuousOn).imp fun C k x => by
  --> ⊢ |f x| ≤ C
  obtain ⟨m, e⟩ := Bx_uniq x
  --> m : Z3;  e : ∀ (n : Z3), x - RR (sL n) ∈ Bx ↔ n = m
  rw [← h.sub m]; refine k _ (mem_closedBall_zero_iff.2 (le_of_sq_le_sq ?_ (by linarith [LL_pos])))
  --> ⊢ ‖x - RR (sL m)‖ ^ 2 ≤ (2 * LL) ^ 2
  have t (d) := pow_le_pow_left₀ ((e m).2 rfl d).1.le ((e m).2 rfl d).2 2
  --> t : ∀ (d : Fin 3), (x - RR (sL m)).ofLp d ^ 2 ≤ LL ^ 2
  rw [nsq, Fin.sum_univ_three]; /-> ⊢ (x - RR (sL m)).ofLp 0 ^ 2 + (x - RR (sL m)).ofLp 1 ^ 2 + (x - RR (sL m)).ofLp 2 ^ 2 ≤ (2 * LL) ^ 2 -/ linarith [t 0, t 1, t 2, sq_nonneg LL]⟩
lemma unf (i : Integrable f) (h : ∀ x, HasSum (fun n => f (x - RR (sL n))) (g x)) : IB g = ∫ x, f x := by
  let s (n) := (· + RR (sL n)) ⁻¹' Bx
  have u (x) : ∃ m, ∀ n, x ∈ s n ↔ n = m := (Bx_uniq x).elim fun m e => ⟨-m, fun n => by
    --> x : Space;  m : Z3;  e : ∀ (n : Z3), x - RR (sL n) ∈ Bx ↔ n = m;  n : Z3  ⊢ x ∈ s n ↔ n = -m
    rw [← neg_eq_iff_eq_neg, ← e]; /-> ⊢ x ∈ s n ↔ x - RR (sL (-n)) ∈ Bx -/ simp [s, Bx, sL]⟩
  have key {f : Space → ℝ} (i : Integrable f) : HasSum (fun n => ∫ x, f (x - RR (sL n)) ∂mB) (∫ x, f x) := by
    refine (hasSum_integral_iUnion (s := s) (fun n => Bx_m.preimage (by fun_prop)) (fun n m h => Set.disjoint_left.2 fun x a b => (u x).elim fun k e => by simp_all) i.integrableOn).cg (fun n => ?_) ?_
    --> n : Z3  ⊢ ∫ (x : Space), f (x - RR (sL n)) ∂mB = ∫ (x : Space) in s n, f x ∂volume
    · simpa [mB] using ((measurePreserving_add_right volume (RR (sL n))).setIntegral_preimage_emb (measurableEmbedding_addRight _) (fun x => f (x - RR (sL n))) Bx).symm
    --> ⊢ ∫ (x : Space), f x = ∫ (x : Space) in ⋃ n, s n, f x ∂volume
    · rw [Set.iUnion_eq_univ_iff.2 fun x => (u x).imp fun m e => (e m).2 rfl, setIntegral_univ]
  simpa only [(h _).tsum_eq, IB] using (hasSum_integral_of_summable_integral_norm (μ := mB) (fun n => (i.comp_sub_right (RR (sL n))).restrict) (key i.norm).summable).unique (key i)
lemma IB_sh (p : Per f) (b : BM f) (z) : IB (fun x => f (x + z)) = IB f := by
  rw [unf (((integrable_indicator_iff Bx_m).2 b.ib.1).comp_add_right z) fun x => ?_, integral_add_right_eq_self, integral_indicator Bx_m]; /-> ⊢ ∫ (x : Space) in Bx, f x ∂volume = IB f -/ rfl
  --> x : Space  ⊢ HasSum (fun n => Bx.indicator f (x - RR (sL n) + z)) (f (x + z))
  obtain ⟨m, e⟩ := Bx_uniq (x + z)
  --> m : Z3;  e : ∀ (n : Z3), x + z - RR (sL n) ∈ Bx ↔ n = m
  exact (hasSum_ite_eq m _).cg (fun n => by simp [sub_add_eq_add_sub, Set.indicator, e, p.sub]) rfl
lemma hs_sites {f : Z3 → ℝ} {v} (h : HasSum f v) : HasSum (fun n => ∑ j ∈ sites, f (j + sL n)) v := by
  have m : (0:ℤ) < 2 * MM := by have := MM_pos; /-> this : 0 < MM -/ omega
  let e : Z3 × sites ≃ Z3 := ⟨fun p => p.2 + sL p.1, fun j => (fun d => j d / (2 * MM), ⟨fun d => j d % (2 * MM), Fintype.mem_piFinset.2 fun d => mem_Ico.2 ⟨Int.emod_nonneg _ m.ne', Int.emod_lt_of_pos _ m⟩⟩),
    fun p => by
      --> p : Z3 × ↥sites
      --> ⊢ (fun j => (fun d => j d / (2 * ↑MM), ⟨fun d => j d % (2 * ↑MM), ⋯⟩)) ((fun p => ↑p.2 + sL p.1) p) = p
      have t (d) := (Int.ediv_emod_unique (q := p.1 d) m).2 ⟨rfl, mem_Ico.1 (Fintype.mem_piFinset.1 p.2.2 d)⟩
      --> t : ∀ (d : Fin 3), (↑p.2 d + 2 * ↑MM * p.1 d) / (2 * ↑MM) = p.1 d ∧ (↑p.2 d + 2 * ↑MM * p.1 d) % (2 * ↑MM) = ↑p.2 d
      ext d; exacts [(t d).1, (t d).2], fun j => funext fun d => Int.emod_add_mul_ediv ..⟩
  exact (e.hasSum_iff.2 h).prod_fiberwise fun n => sites.hasSum fun j => f (j + sL n)
lemma unf_sites {H : Z3 → Space → ℝ} (i : ∀ j, Integrable (H j)) (p : ∀ j n, H (j + sL n) = H j) (h : ∀ x, HasSum (fun j => H j (x - RR j)) (g x)) :
    IB g = ∑ j ∈ sites, ∫ x, H j x := by
  have a := HI.sum sites fun j _ => (i j).hi.sh (RR j)
  --> a : HI volume (fun x => ∑ i ∈ sites, H i (x - RR i)) (∑ i ∈ sites, ∫ (x : Space), H i x ∂volume)
  rw [← a.2]; /-> ⊢ IB g = ∫ (x : Space), (fun x => ∑ i ∈ sites, H i (x - RR i)) x -/ exact unf a.1 fun x => (hs_sites (h x)).cg (by simp [p, RR_add, sub_add_eq_sub_sub_swap]) rfl
lemma unf_rad {w : ℕ → ℝ → ℝ} (i : ∀ S < 2, Integrable fun x : Space => w S ‖x‖) (h : ∀ x, HasSum (LS w x) (g x)) (p : Per f) (b : BM f) :
    ∑ j ∈ sites, ∫ x, w (ty j) ‖x‖ * f (x + RR j) = IB fun x => g x * f x :=
  (unf_sites (fun j => (b.comp (by fun_prop)).muli (i _ (ty_lt j))) (fun j n => by simp only [ty_add (ty_sL n), RR_add, ← add_assoc, p n])
    fun x => ((h x).mul_right _).cg (by simp [LS]) rfl).symm
lemma LB.le {w C} (h : LB w C) (i : ∀ S < 2, Integrable fun x : Space => w S ‖x‖) (w0 : ∀ S < 2, ∀ r, 0 ≤ w S r) (p : Per f) (c : Continuous f) (f0 : ∀ x, 0 ≤ f x) :
    ∑ j ∈ sites, ∫ x, w (ty j) ‖x‖ * f (x + RR j) ≤ C * IB f := by
  choose v a b using h
  --> v : Space → ℝ;  a : ∀ (x : Space), HasSum (LS w x) (v x);  b : ∀ (x : Space), v x ≤ C
  have k := (p.bm c).ib.cmul C
  --> k : HI mB (fun x => C * f x) (C * IB f)
  rw [unf_rad i a p (p.bm c), ← k.2]
  --> ⊢ (IB fun x => v x * f x) ≤ ∫ (x : Space), (fun x => C * f x) x ∂mB
  exact integral_mono_of_nonneg (.of_forall fun x => mul_nonneg ((a x).nonneg fun j => w0 _ (ty_lt j) _) (f0 x)) k.1 (.of_forall fun x => mul_le_mul_of_nonneg_right (b x) (f0 x))
omit [FA] in
lemma Per.pd (p : Per f) (i) : Per (pd i f) := fun n x => by rw [← pd_sha]; /-> ⊢ _root_.pd i (fun x => f (x + RR (sL n))) x = _root_.pd i f x -/ simp only [p n]
lemma IB_pd (p : Per f) (c : C1 f) (i) : HI mB (pd i f) 0 := by
  have b := (p.pd i).bm (pd_cont c); have a := p.bm c.continuous
  --> b : BM (pd i f);  a : BM f
  obtain ⟨C, k⟩ := b.2
  --> C : ℝ;  k : ∀ (x : Space), |pd i f x| ≤ C
  let e : Space := EuclideanSpace.single i 1
  have := (hasDerivAt_integral_of_dominated_loc_of_deriv_le (μ := mB) (x₀ := (0:ℝ)) (F := fun r x => f (x + r • e)) (F' := fun r x => pd i f (x + r • e)) (bound := fun _ => C) Filter.univ_mem
    (.of_forall fun r => (a.comp (by fun_prop)).ib.1.1) (a.comp (by fun_prop)).ib.1 (b.comp (by fun_prop)).ib.1.1 (.of_forall fun _ _ _ => k _) (integrable_const _) (.of_forall fun x r _ => by
      --> x : Space;  r : ℝ;  x✝ : r ∈ Set.univ
      --> ⊢ HasDerivAt (fun x_1 => f (x + x_1 • e)) (pd i f (x + r • e)) r
      simpa [pd_sha, e, add_comm x] using ray (f := fun y => f (y + x)) (by fun_prop) e r)).2
  --> this : HasDerivAt (fun n => ∫ (a : Space), f (a + n • e) ∂mB) (∫ (a : Space), pd i f (a + 0 • e) ∂mB) 0
  exact ⟨b.ib.1, by simpa using this.unique ((hasDerivAt_const _ (IB f)).congr_of_eventuallyEq (.of_forall fun r => IB_sh p a _))⟩
lemma IB_cos (n t) : HI mB (fun x => cos (dot (pv n) x + t)) ((if n = 0 then LL ^ 3 else 0) * cos t) := by
  have l := LL_pos
  --> l : 0 < LL
  split_ifs with h
  --> h : n = 0  ⊢ HI mB (fun x => cos (dot (pv n) x + t)) (LL ^ 3 * cos t)
  · simp [h, HI, dot, Measure.real, mB_univ, l.le]
  --> h : ¬n = 0  ⊢ HI mB (fun x => cos (dot (pv n) x + t)) (0 * cos t)
  obtain ⟨i, h⟩ := Function.ne_iff.1 h
  --> i : Fin 3;  h : n i ≠ 0 i
  have : pv n i ≠ 0 := by simpa [kp_eq, l.ne'] using h
  exact ((IB_pd (cos_per n (t - π / 2)) (by fun_prop) i).cmul (pv n i)⁻¹).cg (fun x => by rw [pd_cos, sub_add_cancel, inv_mul_cancel_left₀ this]) (by simp)
lemma ee_on (n m) : HI mB (fun x => ee n x * ee m x) (if n = m then 1 else 0) := by
  have l := LL_pos
  --> l : 0 < LL
  refine ((((IB_cos (n - m) (-(π/4) - -(π/4))).add (IB_cos (n + m) (-(π/4) + -(π/4)))).cmul 2⁻¹).cmul (2 / LL ^ 3)).cg (fun x => ?_) ?_
  --> x : Space
  --> ⊢ ee n x * ee m x = 2 / LL ^ 3 * (2⁻¹ * (cos (dot (pv (n - m)) x + (-(π / 4) - -(π / 4))) + cos (dot (pv (n + m)) x + (-(π / 4) + -(π / 4)))))
  · rw [ee, ee, mul_mul_mul_comm, coscos, mul_self_sqrt (by positivity)]
  --> ⊢ (if n = m then 1 else 0) = 2 / LL ^ 3 * (2⁻¹ * ((if n - m = 0 then LL ^ 3 else 0) * cos (-(π / 4) - -(π / 4)) + (if n + m = 0 then LL ^ 3 else 0) * cos (-(π / 4) + -(π / 4))))
  · rw [show -(π/4) + -(π/4) = -(π/2) by ring]; simp [sub_eq_zero]; /-> ⊢ (if n = m then 1 else 0) = if n = m then 2 / LL ^ 3 * (2⁻¹ * LL ^ 3) else 0 -/ field_simp
lemma co_hi (b : BM f) (n) : HI mB (fun x => f x * ee n x) (co f n) := (b.mul (ee_bm n)).ib
section
open UnitAddTorus
attribute [local instance] instMeasureSpaceUnitAddCircle instIsProbabilityMeasureUnitAddCircleVolume
lemma parseval (b : BM f) : HasSum (co f · ^ 2) (IB (f · ^ 2)) := by
  have l := LL_pos
  --> l : 0 < LL
  let T (t : UnitAddTorus (Fin 3)) : Space := LL • WithLp.toLp 2 (measurableEquivPiIoc 0 t).1
  have mT : Measurable T := by fun_prop
  have tr {E : Type} [NormedAddCommGroup E] [NormedSpace ℝ E] (G : Space → E) : ∫ t, G (T t) = (LL ^ 3)⁻¹ • ∫ x, G x ∂mB := by
    have m : MeasurableSet {x : Fin 3 → ℝ | ∀ i, x i ∈ Set.Ioc ((0 : Fin 3 → ℝ) i) ((0 : Fin 3 → ℝ) i + 1)} := by measurability
    refine ((measurePreserving_equivPiIoc 0).integral_comp' fun x => G (LL • WithLp.toLp 2 x.1)).trans ((integral_subtype_comap m fun x => G (LL • WithLp.toLp 2 x)).trans ?_)
    --> ⊢ ∫ (x : Fin 3 → ℝ) in {x | ∀ (i : Fin 3), x i ∈ Set.Ioc (0 i) (0 i + 1)}, G (LL • WithLp.toLp 2 x) ∂volume = (LL ^ 3)⁻¹ • ∫ (x : Space), G x ∂mB
    have := Measure.integral_comp_smul_of_nonneg volume (Bx.indicator G) LL (hR := l.le)
    --> this : ∫ (x : Space), Bx.indicator G (LL • x) = (LL ^ Module.finrank ℝ Space)⁻¹ • ∫ (x : Space), Bx.indicator G x
    rw [finrank_euclideanSpace_fin, integral_indicator Bx_m] at this
    --> this : ∫ (x : Space), Bx.indicator G (LL • x) = (LL ^ 3)⁻¹ • ∫ (x : Space) in Bx, G x ∂volume
    rw [mB, ← this, ← integral_indicator m, ← (EuclideanSpace.volume_preserving_symm_measurableEquiv_toLp (Fin 3)).integral_comp']
    --> ⊢ ∫ (x : WithLp 2 (Fin 3 → ℝ)), ….indicator (fun x => G (LL • WithLp.toLp 2 x)) ((MeasurableEquiv.toLp 2 (Fin 3 → ℝ)).symm x) ∂volume = ∫ (x : Space), Bx.indicator G (LL • x)
    ic x; /-> x : WithLp 2 (Fin 3 → ℝ)  ⊢ … = Bx.indicator G (LL • x) -/ simp [Set.indicator, Bx, l]
  have M : MemLp (fun t => (f (T t) : ℂ)) 2 := b.2.elim fun C k => .of_bound (Complex.measurable_ofReal.comp (b.1.comp mT)).aestronglyMeasurable C (.of_forall fun t => by simpa using k _)
  have H := (hasSum_sq_mFourierCoeff M.toLp).mul_left (LL ^ 3)
  --> H : HasSum (fun i => LL ^ 3 * ‖mFourierCoeff (↑↑(MemLp.toLp (fun t => ↑(f (T t))) M)) i‖ ^ 2) (LL ^ 3 * ∫ (t : UnitAddTorus (Fin 3)), ‖↑↑(MemLp.toLp (fun t => ↑(f (T t))) M) t‖ ^ 2)
  rw [integral_congr_ae (g := fun t => f (T t) ^ 2) (M.coeFn_toLp.mono fun t h => by simp [h]), tr (f · ^ 2), smul_eq_mul, mul_inv_cancel_left₀ (by positivity)] at H
  --> H : HasSum … (∫ (x : Space), f x ^ 2 ∂mB)
  have e (n) : co f n ^ 2 + co f (-n) ^ 2 = 2 * (LL ^ 3 * ‖mFourierCoeff M.toLp n‖ ^ 2) := by
    have c := (b.mul (cos_bm (pv n) 0)).ib; have s := (b.mul (cos_bm (pv n) (π / 2))).ib
    --> c : HI mB (fun x => f x * cos (dot (pv n) x + 0)) (IB fun x => f x * cos (dot (pv n) x + 0))
    --> s : HI mB (fun x => f x * cos (dot (pv n) x + π / 2)) (IB fun x => f x * cos (dot (pv n) x + π / 2))
    generalize IB _ = A at c; generalize IB _ = B at s
    --> A : ℝ;  c : HI mB (fun x => f x * cos (dot (pv n) x + 0)) A;  B : ℝ
    --> s : HI mB (fun x => f x * cos (dot (pv n) x + π / 2)) B
    simp only [add_zero, cos_add_pi_div_two] at c s
    --> c : HI mB (fun x => f x * cos (dot (pv n) x)) A;  s : HI mB (fun x => f x * -sin (dot (pv n) x)) B
    have e1 := (co_hi b n).eq ((c.sub s).cmul (√(2 / LL ^ 3) * (√2 / 2))) fun x => by simp only [ee, cos_add, cos_neg, sin_neg, cos_pi_div_four, sin_pi_div_four]; /-> x : Space  ⊢ f x * (√(2 / LL ^ 3) * (cos (dot (pv n) x) * (√2 / 2) - sin (dot (pv n) x) * -(√2 / 2))) = √(2 / LL ^ 3) * (√2 / 2) * (f x * cos (dot (pv n) x) - f x * -sin (dot (pv n) x)) -/ ring
    --> e1 : co f n = √(2 / LL ^ 3) * (√2 / 2) * (A - B)
    have e2 := (co_hi b (-n)).eq ((c.add s).cmul (√(2 / LL ^ 3) * (√2 / 2))) fun x => by simp only [ee, pv_neg, cos_add, cos_neg, sin_neg, cos_pi_div_four, sin_pi_div_four]; /-> x : Space  ⊢ f x * (√(2 / LL ^ 3) * (cos (dot (pv n) x) * (√2 / 2) - -sin (dot (pv n) x) * -(√2 / 2))) = √(2 / LL ^ 3) * (√2 / 2) * (f x * cos (dot (pv n) x) + f x * -sin (dot (pv n) x)) -/ ring
    --> e2 : co f (-n) = √(2 / LL ^ 3) * (√2 / 2) * (A + B)
    have e3 : mFourierCoeff M.toLp n = (LL ^ 3)⁻¹ • (A + B * Complex.I) := by
      rw [← c.2, ← s.2, ← integral_complex_ofReal, ← integral_complex_ofReal, ← integral_mul_const, ← integral_add (by exact c.1.ofReal) (by exact s.1.ofReal.mul_const _), ← tr]
      --> ⊢ … = ∫ (t : UnitAddTorus (Fin 3)), ↑(f (T t) * cos (dot (pv n) (T t))) + ↑(f (T t) * -sin (dot (pv n) (T t))) * Complex.I
      refine integral_congr_ae (M.coeFn_toLp.mono fun t h => ?_)
      --> t : UnitAddTorus (Fin 3);  h : ↑↑(MemLp.toLp (fun t => ↑(f (T t))) M) t = (fun t => ↑(f (T t))) t
      --> ⊢ (fun t => (mFourier (-n)) t • ↑… t) t = (fun t => …) t
      have : mFourier (-n) t = Complex.exp ((-dot (pv n) (T t) : ℝ) * Complex.I) := by
        conv_lhs => rw [← (measurableEquivPiIoc 0).symm_apply_apply t]
        --> ⊢ (mFourier (-n)) ((measurableEquivPiIoc 0).symm ((measurableEquivPiIoc 0) t)) = …
        simp only [T]; generalize measurableEquivPiIoc 0 t = y
        --> y : { x // ∀ (i : Fin 3), x i ∈ Set.Ioc (0 i) (0 i + 1) }
        --> ⊢ (mFourier (-n)) ((measurableEquivPiIoc 0).symm y) = Complex.exp (↑(-dot (pv n) (LL • WithLp.toLp 2 ↑y)) * Complex.I)
        simp only [mFourier, ContinuousMap.coe_mk, coe_symm_measurableEquivPiIoc_apply, fourier_coe_apply, ← Complex.exp_sum]; congr 1
        --> ⊢ ∑ x, 2 * ↑π * Complex.I * ↑((-n) x) * ↑(↑y x) / ↑1 = ↑(-dot (pv n) (LL • WithLp.toLp 2 ↑y)) * Complex.I
        have : (LL:ℂ) ≠ 0 := by simpa using l.ne'
        simp [dot, Fin.sum_univ_three, kp_eq]; /-> ⊢ -(2 * ↑π * Complex.I * ↑(n 2) * ↑(↑y 2)) + (-(2 * ↑π * Complex.I * ↑(n 1) * ↑(↑y 1)) + -(2 * ↑π * Complex.I * ↑(n 0) * ↑(↑y 0))) = (-(2 * ↑π / ↑LL * ↑(n 2) * (↑LL * ↑(↑y 2))) + (-(2 * ↑π / ↑LL * ↑(n 1) * (↑LL * ↑(↑y 1))) + -(2 * ↑π / ↑LL * ↑(n 0) * (↑LL * ↑(↑y 0))))) * Complex.I -/ field_simp
      beta_reduce; rw [h, this, Complex.exp_mul_I]; simp; /-> ⊢ (Complex.cos ↑(dot (pv n) (T t)) + -(Complex.sin ↑(dot (pv n) (T t)) * Complex.I)) * ↑(f (T t)) = ↑(f (T t)) * Complex.cos ↑(dot (pv n) (T t)) + -(↑(f (T t)) * Complex.sin ↑(dot (pv n) (T t)) * Complex.I) -/ ring
    rw [e1, e2, e3, norm_smul, Complex.norm_add_mul_I]; simp (disch := positivity) only [mul_pow, div_pow, sq_sqrt, norm_of_nonneg]; field_simp; /-> ⊢ (A - B) ^ 2 + (A + B) ^ 2 = 2 * (A ^ 2 + B ^ 2) -/ ring
  replace H := (H.mul_left 2).cg e rfl
  --> H : HasSum (fun i => co f i ^ 2 + co f (-i) ^ 2) (2 * ∫ (x : Space), f x ^ 2 ∂mB)
  have s := (H.summable.of_nonneg_of_le (fun n => sq_nonneg (co f n)) fun n => le_add_of_nonneg_right (sq_nonneg _)).hasSum
  --> s : HasSum (fun n => co f n ^ 2) (∑' (b : Z3), co f b ^ 2)
  have := H.unique (s.add ((Equiv.neg Z3).hasSum_iff.2 s))
  --> this : 2 * ∫ (x : Space), f x ^ 2 ∂mB = ∑' (b : Z3), co f b ^ 2 + ∑' (b : Z3), co f b ^ 2
  exact s.cg (fun _ => rfl) (by unfold IB; /-> ⊢ ∫ (x : Space), (fun x => f x ^ 2) x ∂mB = ∑' (b : Z3), co f b ^ 2 -/ linarith)
end
lemma parseval1 (p : Per f) (c : C1 f) : HasSum (fun n => kp ^ 2 * nn n * co f n ^ 2) (IB (gsq f)) := by
  have b (i) := (p.pd i).bm (pd_cont c)
  --> b : ∀ (i : Fin 3), BM (pd i f)
  refine ((Equiv.neg Z3).hasSum_iff.2 (hasSum_sum (s := univ) fun i _ => parseval (b i))).cg (fun n => ?_) (HI.sum _ fun i _ => (b i).sq.ib).2
  --> n : Z3  ⊢ kp ^ 2 * ↑(nn n) * co f n ^ 2 = ((fun b => ∑ i, co (pd i f) b ^ 2) ∘ ⇑(Equiv.neg Z3)) n
  simp only [nn_r, mul_sum, sum_mul, Function.comp, Equiv.neg_apply]; sc i
  --> i : Fin 3;  hi : i ∈ univ  ⊢ kp ^ 2 * ↑(n i) ^ 2 * co f n ^ 2 = co (pd i f) (-n) ^ 2
  rw [(co_hi (b i) (-n)).eq ((IB_pd (fun m x => by simp only [p m, ee_per _ m]) (c.mul (ee_c1 (-n))) i).add ((co_hi (p.bm c.continuous) n).cmul (kp * n i))) fun x => ?_]; /-> ⊢ kp ^ 2 * ↑(n i) ^ 2 * co f n ^ 2 = (0 + kp * ↑(n i) * co f n) ^ 2 -/ ring
  --> x : Space  ⊢ pd i f x * ee (-n) x = pd i (fun x => f x * ee (-n) x) x + kp * ↑(n i) * (f x * ee n x)
  rw [pd_mul c (ee_c1 _)]; unfold ee; rw [pd_cmul _ (by fun_prop), pd_cos]; simp [cos_add, sin_add, pv_neg]; /-> ⊢ pd i f x * (√2 / √(LL ^ 3) * (cos (dot (pv n) x) * (√2 / 2) - sin (dot (pv n) x) * (√2 / 2))) = -(f x * (√2 / √(LL ^ 3) * (kp * ↑(n i) * (cos (dot (pv n) x) * (√2 / 2) + sin (dot (pv n) x) * (√2 / 2))))) + √2 / √(LL ^ 3) * (cos (dot (pv n) x) * (√2 / 2) - sin (dot (pv n) x) * (√2 / 2)) * pd i f x + kp * ↑(n i) * (f x * (√2 / √(LL ^ 3) * (cos (dot (pv n) x) * (√2 / 2) + sin (dot (pv n) x) * (√2 / 2)))) -/ ring
lemma co_heat (p : Per f) (b : BM f) (n) : co (heat tauS f) n = exp (-tauS * kp ^ 2 * nn n) * co f n := by
  have t := tauS_pos
  --> t : 0 < tauS
  have sw {G : Space × Space → ℝ} (b : BM G) : IB (fun x => ∫ z, hk tauS ‖z‖ * G (x, z)) = ∫ z, hk tauS ‖z‖ * IB fun x => G (x, z) := by
    simp only [IB, ← integral_const_mul]; /-> ⊢ ∫ (x : Space), … ∂mB = ∫ (z : Space), ∫ (a : Space), hk tauS ‖z‖ * G (a, z) ∂mB -/ exact integral_integral_swap (b.muli ((hk_hi t).1.comp_snd mB))
  have a := sw (G := fun q => f (q.1 - q.2) * ee n q.1) ((b.comp (by fun_prop)).mul ((ee_bm n).comp (by fun_prop)))
  --> a : (IB fun x => ∫ (z : Space), hk tauS ‖z‖ * (f ((x, z).1 - (x, z).2) * ee n (x, z).1)) = ∫ (z : Space), hk tauS ‖z‖ * IB fun x => f ((x, z).1 - (x, z).2) * ee n (x, z).1
  have c := sw (G := fun q => f q.1 * ee n (q.1 + q.2)) ((b.comp (by fun_prop)).mul ((ee_bm n).comp (by fun_prop)))
  --> c : (IB fun x => ∫ (z : Space), hk tauS ‖z‖ * (f (x, z).1 * ee n ((x, z).1 + (x, z).2))) = ∫ (z : Space), hk tauS ‖z‖ * IB fun x => f (x, z).1 * ee n ((x, z).1 + (x, z).2)
  have d (z) := IB_sh (f := fun x => f (x - z) * ee n x) (fun m x => by simp only [add_sub_right_comm, p m, ee_per n m]) ((b.comp (by fun_prop)).mul (ee_bm n)) z
  --> d : ∀ (z : Space), (IB fun x => f (x + z - z) * ee n (x + z)) = IB fun x => f (x - z) * ee n x
  simp only [add_sub_cancel_right] at d; simp only [d, ← a] at c
  --> d : ∀ (z : Space), (IB fun x => f x * ee n (x + z)) = IB fun x => f (x - z) * ee n x
  --> c : (IB fun x => ∫ (z : Space), hk tauS ‖z‖ * (f x * ee n (x + z))) = IB fun x => ∫ (z : Space), hk tauS ‖z‖ * (f (x - z) * ee n x)
  refine Eq.trans (by simp only [co, heat, ← mul_assoc, integral_mul_const]) (c.symm.trans (((co_hi b n).cmul _).cf fun x => ?_).2)
  --> x : Space
  --> ⊢ ∫ (z : Space), hk tauS ‖z‖ * (f x * ee n (x + z)) = rexp (-tauS * kp ^ 2 * ↑(nn n)) * (f x * ee n x)
  refine (((gau_cos (a := 1 / (4 * tauS)) (by positivity) (pv n) (dot (pv n) x + -(π / 4))).cmul ((√(π / (1 / (4 * tauS))) ^ 3)⁻¹ * f x * √(2 / LL ^ 3))).cg (fun z => ?_) ?_).2
  --> z : Space
  --> ⊢ hk tauS ‖z‖ * (f x * ee n (x + z)) = (√(π / (1 / (4 * tauS))) ^ 3)⁻¹ * f x * √(2 / LL ^ 3) * (gau (1 / (4 * tauS)) ‖z‖ * cos (dot (pv n) z + (dot (pv n) x + -(π / 4))))
  · rw [hk, ee, add_comm x, dot_add, add_assoc]; /-> ⊢ (√(π / (1 / (4 * tauS))) ^ 3)⁻¹ * gau (1 / (4 * tauS)) ‖z‖ * (f x * (√(2 / LL ^ 3) * …)) = (√(π / (1 / (4 * tauS))) ^ 3)⁻¹ * f x * √(2 / LL ^ 3) * (gau (1 / (4 * tauS)) ‖z‖ * cos (dot (pv n) z + (dot (pv n) x + -(π / 4)))) -/ ring
  --> ⊢ … = (√(π / (1 / (4 * tauS))) ^ 3)⁻¹ * f x * √(2 / LL ^ 3) * (gft 0 (1 / (4 * tauS)) (‖pv n‖ ^ 2) * cos (dot (pv n) x + -(π / 4)))
  · rw [gft, ee, pv_sq, show -(kp ^ 2 * nn n) / (4 * (1 / (4 * tauS))) = -tauS * kp ^ 2 * nn n by field_simp]; /-> ⊢ rexp (-tauS * kp ^ 2 * ↑(nn n)) * (f x * (√(2 / LL ^ 3) * cos (dot (pv n) x + -(π / 4)))) = … * (√(π / (1 / (4 * tauS))) ^ 3 * rexp (-tauS * kp ^ 2 * ↑(nn n)) / (2 * (1 / (4 * tauS))) ^ 0 * cos (dot (pv n) x + -(π / 4))) -/ field_simp
omit [FA] in
def TP (s : Finset Z3) (c : Z3 → ℝ) (x : Space) := ∑ n ∈ s, c n * ee n x
lemma TP_c1 (s c) : C1 (TP s c) := by unfold TP; /-> ⊢ C1 fun x => ∑ n ∈ s, c n * ee n x -/ fun_prop
lemma TP_per (s c) : Per (TP s c) := fun m x => by simp only [TP, ee_per _ m]
lemma TP_bm (s c) : BM (TP s c) := (TP_per s c).bm (TP_c1 s c).continuous
lemma TP_ip (s c) (b : BM f) : HI mB (fun x => TP s c x * f x) (∑ n ∈ s, c n * co f n) :=
  (HI.sum _ fun n _ => (co_hi b n).cmul _).cf fun x => by rw [TP, sum_mul]; /-> ⊢ ∑ i ∈ s, c i * ee i x * f x = ∑ i ∈ s, c i * (f x * ee i x) -/ sring
lemma TP_co (s c n) : co (TP s c) n = if n ∈ s then c n else 0 := (TP_ip s c (ee_bm n)).2.trans (by simp [co, IB, (ee_on ..).2])
lemma TP_sq (s c) : IB (TP s c · ^ 2) = ∑ n ∈ s, c n ^ 2 := by
  simp only [sq]; refine (TP_ip s c (TP_bm s c)).2.trans ?_; sc n; /-> n : Z3;  hn : n ∈ s  ⊢ c n * co (TP s c) n = c n * c n -/ rw [TP_co, if_pos hn]
end
end

/-! ## Coul -/
section
open MeasureTheory Finset Real Numerics
noncomputable section
lemma Wt_hi {t : ℝ} (r) : HI mR (fun u => 2 / √π * gau 1 (u + r / (2 * √t)) * r⁻¹) (Wt t r) := by
  unfold Wt; generalize r / (2 * √t) = x
  --> x : ℝ  ⊢ HI mR (fun u => 2 / √π * gau 1 (u + x) * r⁻¹) ((1 - erf x) / r)
  have i := (gau_hi one_pos).1
  --> i : Integrable (gau 1) volume
  refine (((i.comp_add_right x).restrict.hi.cmul _).cg (fun _ => rfl) ?_).mulc _
  --> ⊢ 1 - erf x = 2 / √π * ∫ (x_1 : ℝ) in Set.Ioi 0, gau 1 (x_1 + x)
  have a := (measurePreserving_add_right volume x).setIntegral_preimage_emb (measurableEmbedding_addRight _) (gau 1) (Set.Ioi x)
  --> a : ∫ (x_1 : ℝ) in (fun x_1 => x_1 + x) ⁻¹' Set.Ioi x, gau 1 (x_1 + x) = ∫ (y : ℝ) in Set.Ioi x, gau 1 y
  have b := intervalIntegral.integral_interval_add_Ioi (a := 0) (b := x) i.integrableOn i.integrableOn
  --> b : (∫ (x : ℝ) in 0..x, gau 1 x) + ∫ (x : ℝ) in Set.Ioi x, gau 1 x ∂volume = ∫ (x : ℝ) in Set.Ioi 0, gau 1 x ∂volume
  have c := integral_gaussian_Ioi 1
  --> c : ∫ (x : ℝ) in Set.Ioi 0, rexp (-1 * x ^ 2) = √(π / 1) / 2
  simp [gau, Numerics.erf] at a b c ⊢; field_simp; /-> a : ∫ (x_1 : ℝ) in Set.Ioi 0, rexp (-(x_1 + x) ^ 2) = ∫ (y : ℝ) in Set.Ioi x, rexp (-y ^ 2);  b : (∫ (x : ℝ) in 0..x, rexp (-x ^ 2)) + ∫ (x : ℝ) in Set.Ioi x, rexp (-x ^ 2) ∂volume = ∫ (x : ℝ) in Set.Ioi 0, rexp (-x ^ 2) ∂volume;  c : ∫ (x : ℝ) in Set.Ioi 0, rexp (-x ^ 2) = √π / 2  ⊢ √π - 2 * ∫ (t : ℝ) in 0..x, rexp (-t ^ 2) = 2 * ∫ (x_1 : ℝ) in Set.Ioi 0, rexp (-(x_1 + x) ^ 2) -/ linarith
lemma Wt_pos (t) {r} (h : 0 < r) : 0 < Wt t r := by
  have p (u) : 0 < 2 / √π * gau 1 (u + r / (2 * √t)) * r⁻¹ := by unfold gau; /-> ⊢ 0 < 2 / √π * rexp (-1 * (u + r / (2 * √t)) ^ 2) * r⁻¹ -/ positivity
  rw [← (Wt_hi r).2, integral_pos_iff_support_of_nonneg (fun u => (p u).le) (Wt_hi r).1, Function.support_eq_univ fun u => (p u).ne']; /-> ⊢ 0 < mR Set.univ -/ simp
lemma Wt_nn (t) {r} (h : 0 ≤ r) : 0 ≤ Wt t r := (Wt_hi r).pos fun u => by unfold gau; /-> ⊢ 0 ≤ 2 / √π * rexp (-1 * (u + r / (2 * √t)) ^ 2) * r⁻¹ -/ positivity
lemma Wt_dec {t a R r} (t0 : 0 < t) (e : a ≤ 1 / (4 * t)) (h : 0 < R) (k : R ≤ r) : Wt t r ≤ Wt t R * (gau a r / gau a R) := (Wt_hi r).lr ((Wt_hi R).mulc _) fun u u0 => by
  --> ⊢ 2 / √π * gau 1 (u + r / (2 * √t)) * r⁻¹ ≤ 2 / √π * gau 1 (u + R / (2 * √t)) * R⁻¹ * (gau a r / gau a R)
  have r0 := h.trans_le k
  --> r0 : 0 < r
  rw [mul_right_comm _ R⁻¹, mul_assoc _ _ (_ / _)]; gcongr; /-> ⊢ 0 ≤ 2 / √π * (gau 1 (u + R / (2 * √t)) * (gau a r / gau a R)) -/ · unfold gau; /-> ⊢ 0 ≤ 2 / √π * (rexp (-1 * (u + R / (2 * √t)) ^ 2) * (rexp (-a * r ^ 2) / rexp (-a * R ^ 2))) -/ positivity
  --> ⊢ gau 1 (u + r / (2 * √t)) ≤ gau 1 (u + R / (2 * √t)) * (gau a r / gau a R)
  simp only [gau, ← exp_sub, ← exp_add, exp_le_exp]
  --> ⊢ -1 * (u + r / (2 * √t)) ^ 2 ≤ -1 * (u + R / (2 * √t)) ^ 2 + (-a * r ^ 2 - -a * R ^ 2)
  rw [← sq_sqrt t0.le] at e
  --> e : a ≤ 1 / (4 * √t ^ 2)
  linear_combination mul_le_mul_of_nonneg_left e (sub_nonneg.2 (pow_le_pow_left₀ h.le k 2)) + u / √t * k
lemma Wt_mono {t R r} (t0 : 0 < t) (h : 0 < R) (k : R ≤ r) : Wt t r ≤ Wt t R := by simpa using Wt_dec (a := 0) t0 (by positivity) h k
lemma Wt_eq (t) {r} (h : r ≠ 0) : Wt t r = 1 / r - Et t r := by simp [Wt, Et, h, sub_div]
lemma hk_eq {t} (h : 0 < t) (r) : hk t r = gau (1 / (4 * t)) r / (2 * √π * √t) ^ 3 := by
  rw [hk, show π / (1 / (4 * t)) = 2 ^ 2 * π * t by field_simp; ring]; /-> ⊢ (√(2 ^ 2 * π * t) ^ 3)⁻¹ * gau (1 / (4 * t)) r = gau (1 / (4 * t)) r / (2 * √π * √t) ^ 3 -/ simp [h.le, div_eq_inv_mul]
lemma Et_hi {t} (h : 0 < t) (r) : HI mR (fun s => 4 * π * hk (t + s) r) (Et t r) := by
  have d (t) (h : 0 < t) : HasDerivAt (fun t => -Et t r) (4 * π * hk t r) t := by
    have p := sq_sqrt pi_pos.le
    --> p : √π ^ 2 = π
    rw [hk_eq h]; by_cases z : r = 0 <;> simp only [Et, z, if_true, if_false]
    --> z : r = 0
    --> ⊢ HasDerivAt (fun t => -(1 / (√π * √t))) (4 * π * (gau (1 / (4 * t)) 0 / (2 * √π * √t) ^ 3)) t
    · exact ((hasDerivAt_const t 1).fun_div ((hasDerivAt_sqrt h.ne').const_mul _) (by positivity)).fun_neg.congr_deriv (by simp [gau]; field_simp; /-> ⊢ √π ^ 2 * 2 ^ 2 = 4 * π -/ linarith)
    --> z : ¬r = 0
    --> ⊢ HasDerivAt (fun t => -(erf (r / (2 * √t)) / r)) (4 * π * (gau (1 / (4 * t)) r / (2 * √π * √t) ^ 3)) t
    · refine (((erf_d _).comp t ((hasDerivAt_const t r).fun_div ((hasDerivAt_sqrt h.ne').const_mul 2) (by positivity))).div_const r).fun_neg.congr_deriv ?_
      --> ⊢ -(2 / √π * rexp (-(r / (2 * √t)) ^ 2) * ((0 * (2 * √t) - r * (2 * (1 / (2 * √t)))) / (2 * √t) ^ 2) / r) = 4 * π * …
      rw [gau, show -(r / (2 * √t)) ^ 2 = -(1 / (4 * t)) * r ^ 2 by rw [div_pow, mul_pow, sq_sqrt h.le]; ring]; simp only [zero_mul, zero_sub]; field_simp; /-> ⊢ 2 ^ 2 * √π ^ 2 = 4 * π -/ linarith
  have l : Filter.Tendsto (Et · r) .atTop (nhds 0) := by
    by_cases z : r = 0 <;> simp only [Et, z, if_true, if_false]
    --> z : r = 0  ⊢ Filter.Tendsto (fun x => 1 / (√π * √x)) Filter.atTop (nhds 0)
    · exact (tendsto_sqrt_atTop.const_mul_atTop (by positivity)).const_div_atTop _
    --> z : ¬r = 0  ⊢ Filter.Tendsto (fun x => erf (r / (2 * √x)) / r) Filter.atTop (nhds 0)
    · simpa using ((erf_d 0).continuousAt.tendsto.comp ((tendsto_sqrt_atTop.const_mul_atTop two_pos).const_div_atTop r)).div_const r
  replace l := l.neg.comp (Filter.tendsto_atTop_add_const_left _ t Filter.tendsto_id)
  --> l : Filter.Tendsto ((fun x => -Et x r) ∘ fun x => t + id x) Filter.atTop (nhds (-0))
  have D (s) (k : s ∈ Set.Ici (0:ℝ)) := (d _ (add_pos_of_pos_of_nonneg h k)).comp_const_add
  --> D : ∀ s ∈ Set.Ici 0, HasDerivAt (fun x => -Et (t + x) r) (4 * π * hk (t + s) r) s
  have p (s) (_ : s ∈ Set.Ioi (0:ℝ)) : 0 ≤ 4 * π * hk (t + s) r := by unfold hk gau; /-> ⊢ 0 ≤ 4 * π * ((√(π / (1 / (4 * (t + s)))) ^ 3)⁻¹ * rexp (-(1 / (4 * (t + s))) * r ^ 2)) -/ positivity
  exact ⟨integrableOn_Ioi_deriv_of_nonneg' D p l, by simpa using integral_Ioi_of_hasDerivAt_of_nonneg' D p l⟩
lemma Et_nn {t} (h : 0 < t) (r) : 0 ≤ Et t r := (Et_hi h r).pos fun _ => by unfold hk gau; /-> ⊢ 0 ≤ 4 * π * ((√(π / (1 / (4 * (t + x✝)))) ^ 3)⁻¹ * rexp (-(1 / (4 * (t + x✝))) * r ^ 2)) -/ positivity
@[fun_prop] lemma erf_c : Continuous Numerics.erf := continuous_iff_continuousAt.2 fun x => (erf_d x).continuousAt
lemma Et_bm {t} (h : 0 < t) : BM (Et t) := ⟨Measurable.ite (measurableSet_singleton 0) (by fun_prop) (by fun_prop), Et t 0, fun r => by
  --> ⊢ |Et t r| ≤ Et t 0
  rw [abs_of_nonneg (Et_nn h r)]; refine (Et_hi h r).lr (Et_hi h 0) fun s k => ?_
  --> s : ℝ;  k : 0 < s  ⊢ 4 * π * hk (t + s) r ≤ 4 * π * hk (t + s) 0
  unfold hk; gcongr; /-> ⊢ gau (1 / (4 * (t + s))) r ≤ gau (1 / (4 * (t + s))) 0 -/ exact (gau_le1 (by positivity) r).trans (by simp [gau])⟩
lemma hk_semi {a b} (h : 0 < a) (k : 0 < b) (x y : Space) : HI volume (fun z => hk a ‖z - x‖ * hk b ‖z - y‖) (hk (a + b) ‖x - y‖) := by
  have p : 0 < 1 / (4 * a) + 1 / (4 * b) := by positivity
  have e (z) := gau_prod p.ne' (z - x) (y - x)
  --> e : ∀ (z : Space), gau (1 / (4 * a)) ‖z - x‖ * gau (1 / (4 * b)) ‖z - x - (y - x)‖ = gau (1 / (4 * a) + 1 / (4 * b)) ‖z - x - (1 / (4 * b) / (1 / (4 * a) + 1 / (4 * b))) • (y - x)‖ * gau (1 / (4 * a) * (1 / (4 * b)) / (1 / (4 * a) + 1 / (4 * b))) ‖y - x‖
  simp only [sub_sub_sub_cancel_right] at e
  --> e : ∀ (z : Space), gau (1 / (4 * a)) ‖z - x‖ * gau (1 / (4 * b)) ‖z - y‖ = …
  simp only [hk_eq h, hk_eq k, hk_eq (add_pos h k), div_mul_div_comm (gau ..), e]; simp only [div_eq_mul_inv (gau .. * _)]
  --> ⊢ HI volume (fun z => gau (1 / (4 * a) + 1 / (4 * b)) ‖z - x - (1 / (4 * b) / (1 / (4 * a) + 1 / (4 * b))) • (y - x)‖ * gau (1 / (4 * a) * (1 / (4 * b)) / (1 / (4 * a) + 1 / (4 * b))) ‖y - x‖ * ((2 * √π * √a) ^ 3 * (2 * √π * √b) ^ 3)⁻¹) (gau (1 / (4 * (a + b))) ‖x - y‖ / (2 * √π * √(a + b)) ^ 3)
  refine (((((gau3_hi p).sh _).sh x).mulc _).mulc _).cg (fun _ => rfl) ?_
  --> ⊢ gau (1 / (4 * (a + b))) ‖x - y‖ / (2 * √π * √(a + b)) ^ 3 = √(π / (1 / (4 * a) + 1 / (4 * b))) ^ 3 * … * …
  rw [norm_sub_rev, show 1 / (4 * a) * (1 / (4 * b)) / (1 / (4 * a) + 1 / (4 * b)) = 1 / (4 * (a + b)) by field_simp; ring, show π / (1 / (4 * a) + 1 / (4 * b)) = 2 ^ 2 * π * a * b / (a + b) by field_simp; /-> ⊢ 4 * (a + b) = (b + a) * 2 ^ 2 -/ ring]
  --> ⊢ gau (1 / (4 * (a + b))) ‖y - x‖ / (2 * √π * √(a + b)) ^ 3 = √(2 ^ 2 * π * a * b / (a + b)) ^ 3 * gau (1 / (4 * (a + b))) ‖y - x‖ * …
  simp (disch := positivity) only [sqrt_div, sqrt_mul, sqrt_sq]; /-> ⊢ … = (2 * √π * √a * √b / √(a + b)) ^ 3 * gau (1 / (4 * (a + b))) ‖y - x‖ * … -/ field_simp
lemma Et_pd {ι} (s : Finset ι) (q t : ι → ℝ) (x : ι → Space) (h : ∀ i, 0 < t i) : 0 ≤ ∑ i ∈ s, q i * ∑ j ∈ s, q j * Et (t i + t j) ‖x i - x j‖ := by
  rw [← (HI.sum s fun i _ => (HI.sum s fun j _ => (Et_hi (add_pos (h i) (h j)) ‖x i - x j‖).cmul (q j)).cmul (q i)).2]
  --> ⊢ 0 ≤ ∫ (x_1 : ℝ), (fun x_2 => ∑ i ∈ s, q i * ∑ i_1 ∈ s, q i_1 * (4 * π * hk (t i + t i_1 + x_2) ‖x i - x i_1‖)) x_1 ∂mR
  refine setIntegral_nonneg measurableSet_Ioi fun u (k : 0 < u) => ?_
  --> u : ℝ;  k : 0 < u
  --> ⊢ 0 ≤ ∑ i ∈ s, q i * ∑ i_1 ∈ s, q i_1 * (4 * π * hk (t i + t i_1 + u) ‖x i - x i_1‖)
  have := (HI.bil s s q q fun i _ j _ => hk_semi (add_pos (h i) (half_pos k)) (add_pos (h j) (half_pos k)) (x i) (x j)).pos fun _ => mul_self_nonneg _
  --> this : 0 ≤ ∑ i ∈ s, q i * ∑ j ∈ s, q j * hk (t i + u / 2 + (t j + u / 2)) ‖x i - x j‖
  simp only [add_add_add_comm _ (u / 2), add_halves] at this
  --> this : 0 ≤ ∑ x_1 ∈ s, q x_1 * ∑ x_2 ∈ s, q x_2 * hk (t x_1 + t x_2 + u) ‖x x_1 - x x_2‖
  simp only [mul_left_comm _ (4 * π), ← mul_sum]; /-> ⊢ 0 ≤ 4 * π * ∑ i ∈ s, q i * ∑ i_1 ∈ s, q i_1 * hk (t i + t i_1 + u) ‖x i - x i_1‖ -/ positivity

def CB (n : ℕ) : Finset Z3 := Fintype.piFinset fun _ => Ico 0 n
lemma CB_card (n) : (CB n).card = n ^ 3 := by simp [CB]
def JT (T : Z3) (o : ℕ) : Z3 := fun d => obit o d + 2 * T d
lemma ty_JT (T) {o} (h : o ∈ range 8) : ty (JT T o) = oty o := by rw [mem_range] at h; simp only [ty, JT, Int.add_mul_emod_self_left]; /-> h : o < 8  ⊢ (if ↑(obit o ↑0) % 2 = ↑(obit o ↑1) % 2 ∧ ↑(obit o ↑0) % 2 = ↑(obit o ↑2) % 2 then 1 else 0) = oty o -/ interval_cases o <;> rfl
lemma oty_lt (o) : oty o < 2 := by unfold oty; /-> ⊢ (if o % 7 = 0 then 1 else 0) < 2 -/ split_ifs <;> omega
def NB (n) := CB n ×ˢ range 8
def XN (a : Z3 × ℕ) := RR (JT a.1 a.2)
def ZN (a : Z3 × ℕ) : ℝ := 1 + 15 * oty a.2
lemma sum_cr (n) (f : ℝ × Space → ℝ) : ∑ a, f (crystal n a) = ∑ a ∈ NB n, f (ZN a, XN a) := by
  rw [NB, sum_product, Fintype.sum_prod_type]
  --> ⊢ ∑ x, ∑ y, f (crystal n (x, y)) = ∑ x ∈ CB n, ∑ y ∈ range 8, f (ZN (x, y), XN (x, y))
  refine sum_nbij (fun T d => T d) (by simp [CB]) (fun a _ b _ h => by ext d; simpa using congrFun h d) (fun T h => ?_) fun T _ => ?_
  --> T : Z3;  h : T ∈ ↑(CB n)  ⊢ T ∈ (fun T d => ↑↑(T d)) '' ↑univ
  · simp [CB, -Fintype.coe_piFinset] at h; /-> h : ∀ (a : Fin 3), 0 ≤ T a ∧ T a < ↑n -/ exact ⟨fun d => ⟨(T d).toNat, by have := h d; omega⟩, by simp [h]⟩
  --> T : Fin 3 → Fin n;  x✝ : T ∈ univ
  --> ⊢ ∑ y, f (crystal n (T, y)) = ∑ y ∈ range 8, f (ZN (fun d => ↑↑(T d), y), XN (fun d => ↑↑(T d), y))
  rw [sum_range]; sc o; congr 1
  --> o : Fin 8;  ho : o ∈ univ
  --> ⊢ crystal n (T, o) = (ZN (fun d => ↑↑(T d), ↑o), XN (fun d => ↑↑(T d), ↑o))
  fin_cases o <;> refine Prod.ext (by norm_num [crystal, block, ZN, oty]) ?_ <;> ext d <;> fin_cases d <;> simp [crystal, block, XN, JT, obit, Fin.sum_univ_three] <;> ring
lemma coul_eq {N} (n) (x : Fin N → Space) : coulomb (crystal n) x = 2⁻¹ * ∑ i, ∑ j, 1 / ‖x i - x j‖ - ∑ i, ∑ a ∈ NB n, ZN a * (1 / ‖x i - XN a‖) + 2⁻¹ * ∑ a ∈ NB n, ∑ b ∈ NB n, ZN a * ZN b * (1 / ‖XN a - XN b‖) := by
  simp only [mul_one_div]; refine congrArg₂ _ (congrArg₂ _ ?_ (sum_congr rfl fun i _ => sum_cr n fun a => a.1 / ‖x i - a.2‖)) ?_
  --> ⊢ ∑ i, ∑ j < i, 1 / ‖x i - x j‖ = 2⁻¹ * ∑ i, ∑ j, 1 / ‖x i - x j‖
  · rw [eq_inv_mul_iff_mul_eq₀ two_ne_zero, two_mul]; simp only [← filter_gt_eq_Iio, sum_filter]
    --> ⊢ ((∑ x_1, ∑ a, if a < x_1 then 1 / ‖x x_1 - x a‖ else 0) + ∑ x_1, ∑ a, if a < x_1 then 1 / ‖x x_1 - x a‖ else 0) = ∑ i, ∑ j, 1 / ‖x i - x j‖
    nth_rw 1 [sum_comm]; simp only [← sum_add_distrib]; sc i j
    --> i : Fin N;  hi : i ∈ univ;  j : Fin N;  hj : j ∈ univ
    --> ⊢ ((if i < j then 1 / ‖x j - x i‖ else 0) + if j < i then 1 / ‖x i - x j‖ else 0) = 1 / ‖x i - x j‖
    rcases lt_trichotomy i j with h | h | h; simp [h, h.not_gt, norm_sub_rev]; simp [h]; /-> h : j < i -/ simp [h, h.not_gt]
  --> ⊢ (∑ a, ∑ b ∈ {a}ᶜ, (crystal n a).1 * (crystal n b).1 / ‖(crystal n a).2 - (crystal n b).2‖) / 2 = 2⁻¹ * ∑ x ∈ NB n, ∑ x_1 ∈ NB n, ZN x * ZN x_1 / ‖XN x - XN x_1‖
  rw [div_eq_inv_mul]; congr 1
  --> ⊢ ∑ a, ∑ b ∈ {a}ᶜ, (crystal n a).1 * (crystal n b).1 / ‖(crystal n a).2 - (crystal n b).2‖ = ∑ x ∈ NB n, ∑ x_1 ∈ NB n, ZN x * ZN x_1 / ‖XN x - XN x_1‖
  rw [← sum_cr n fun a => ∑ b ∈ NB n, a.1 * ZN b / ‖a.2 - XN b‖]; sc a
  --> a : (Fin 3 → Fin n) × Fin 8;  ha : a ∈ univ
  --> ⊢ … = ∑ b ∈ NB n, (crystal n a).1 * ZN b / ‖(crystal n a).2 - XN b‖
  rw [← sum_cr n fun b => (crystal n a).1 * b.1 / ‖(crystal n a).2 - b.2‖, Fintype.sum_eq_add_sum_compl a]; /-> ⊢ … = (crystal n a).1 * (crystal n a).1 / ‖(crystal n a).2 - (crystal n a).2‖ + ∑ i ∈ {a}ᶜ, (crystal n a).1 * (crystal n i).1 / ‖(crystal n a).2 - (crystal n i).2‖ -/ simp
open Filter in
lemma fejer {F : Z3 → ℝ} {v} (h : HasSum F v) : Tendsto (fun n : ℕ => (∑ T ∈ CB n, ∑ U ∈ CB n, F (U - T)) / n ^ 3) atTop (nhds v) := by
  let c (n : ℕ) (k : ℤ) : ℝ := max (n - |(k:ℝ)|) 0 / n
  have e (n) : HasSum (fun D => (∏ d, c n (D d)) * F D) ((∑ T ∈ CB n, ∑ U ∈ CB n, F (U - T)) / n ^ 3) := by
    refine ((hasSum_sum fun T _ => hasSum_sum fun U _ => hasSum_ite_eq (U - T) _).div_const _).cg (fun D => ?_) rfl
    --> D : Z3
    --> ⊢ (∏ d, c n (D d)) * F D = (∑ i ∈ CB n, ∑ i_1 ∈ CB n, if D = i_1 - i then F (i_1 - i) else 0) / ↑n ^ 3
    have a : (CB n).filter (D + · ∈ CB n) = Fintype.piFinset fun d => Ico (max 0 (-D d)) (min n (n - D d)) := by
      ext T; simp only [CB, mem_filter, Fintype.mem_piFinset, mem_Ico, ← forall_and, Pi.add_apply]; /-> T : Z3  ⊢ (∀ (x : Fin 3), (0 ≤ T x ∧ T x < ↑n) ∧ 0 ≤ D x + T x ∧ D x + T x < ↑n) ↔ ∀ (a : Fin 3), max 0 (-D a) ≤ T a ∧ T a < min (↑n) (↑n - D a) -/ exact forall_congr' fun d => by omega
    have b (k : ℤ) : ((min (n:ℤ) (n - k) - max 0 (-k) : ℤ).toNat : ℝ) = max (n - |(k:ℝ)|) 0 := by
      have : ((min (n:ℤ) (n - k) - max 0 (-k) : ℤ).toNat : ℤ) = max (n - |k|) 0 := by grind
      exact_mod_cast this
    simp only [eq_sub_iff_add_eq, sum_ite_eq, add_sub_cancel_right]; rw [← sum_filter, a]; simp [b, c]; /-> ⊢ (∏ x, max (↑n - |↑(D x)|) 0) / ↑n ^ 3 * F D = (∏ x, max (↑n - |↑(D x)|) 0) * F D / ↑n ^ 3 -/ ring
  simp only [← (e _).tsum_eq, ← h.tsum_eq]
  --> ⊢ Tendsto (fun n => ∑' (b : Z3), (∏ d, c n (b d)) * F b) atTop (nhds (∑' (b : Z3), F b))
  refine tendsto_tsum_of_dominated_convergence h.summable.norm (fun D => ?_) (.of_forall fun n D => ?_)
  --> D : Z3  ⊢ Tendsto (fun x => (∏ d, c x (D d)) * F D) atTop (nhds (F D))
  · have t (k : ℤ) : Tendsto (c · k) atTop (nhds (max (1 - 0) 0)) := (((tendsto_const_div_atTop_nhds_zero_nat |(k:ℝ)|).const_sub 1).max tendsto_const_nhds).congr'
      ((eventually_ne_atTop 0).mono fun n h => by simp [c, ← max_div_div_right, sub_div, h])
    simpa using (tendsto_finset_prod univ fun d _ => t (D d)).mul_const (F D)
  --> n : ℕ;  D : Z3  ⊢ ‖(∏ d, c n (D d)) * F D‖ ≤ ‖F D‖
  · rw [norm_mul, norm_of_nonneg (by positivity)]
    --> ⊢ (∏ d, c n (D d)) * ‖F D‖ ≤ ‖F D‖
    exact mul_le_of_le_one_left (norm_nonneg _) (prod_le_one (fun _ _ => by positivity) fun _ _ => div_le_one_of_le₀ (by simp) (by simp))
lemma hs_box (m : ℕ) (r : ℤ) (F : Z3 → ℝ) : HasSum (fun D => if ∀ d, 0 ≤ D d + r ∧ D d + r < m then F D else 0) (∑ a ∈ range m, ∑ b ∈ range m, ∑ c ∈ range m, F ![a - r, b - r, c - r]) := by
  refine (hasSum_sum fun (a : ℕ) _ => hasSum_sum fun (b : ℕ) _ => hasSum_sum fun (c : ℕ) _ => hasSum_ite_eq ![a - r, b - r, c - r] _).cg (fun D => ?_) rfl
  --> D : Fin (Nat.succ 0).succ.succ → ℤ
  --> ⊢ (if … then F D else 0) = ∑ i ∈ range m, ∑ i_1 ∈ range m, ∑ i_2 ∈ range m, if D = ![↑i - r, ↑i_1 - r, ↑i_2 - r] then F ![↑i - r, ↑i_1 - r, ↑i_2 - r] else 0
  have e (a b c) : D = ![a, b, c] ↔ D 0 = a ∧ D 1 = b ∧ D 2 = c := by simp [funext_iff, Fin.forall_fin_succ]
  simp only [← sum_product']; symm; split_ifs with h <;> simp [Fin.forall_fin_succ] at h
  --> h : (0 ≤ D 0 + r ∧ D 0 + r < ↑m) ∧ (0 ≤ D 1 + r ∧ D 1 + r < ↑m) ∧ 0 ≤ D 2 + r ∧ D 2 + r < ↑m
  --> ⊢ (∑ x ∈ range m ×ˢ range m ×ˢ range m, if D = ![↑x.1 - r, ↑x.2.1 - r, ↑x.2.2 - r] then F ![↑x.1 - r, ↑x.2.1 - r, ↑x.2.2 - r] else 0) = F D
  · rw [sum_eq_single_of_mem ((D 0 + r).toNat, (D 1 + r).toNat, (D 2 + r).toNat) (by simp; omega) fun ⟨a, b, c⟩ _ k => if_neg (by simp [e] at k ⊢; /-> x✝¹ : ℕ × ℕ × ℕ;  a b c : ℕ;  x✝ : (a, b, c) ∈ range m ×ˢ range m ×ˢ range m;  k : a = (D 0 + r).toNat → b = (D 1 + r).toNat → ¬c = (D 2 + r).toNat  ⊢ D 0 = ↑a - r → D 1 = ↑b - r → ¬D 2 = ↑c - r -/ omega)]
    --> ⊢ (if D = ![↑((D 0 + r).toNat, (D 1 + r).toNat, (D 2 + r).toNat).1 - r, ↑((D 0 + r).toNat, (D 1 + r).toNat, (D 2 + r).toNat).2.1 - r, ↑((D 0 + r).toNat, (D 1 + r).toNat, (D 2 + r).toNat).2.2 - r] then F ![↑((D 0 + r).toNat, (D 1 + r).toNat, (D 2 + r).toNat).1 - r, ↑((D 0 + r).toNat, (D 1 + r).toNat, (D 2 + r).toNat).2.1 - r, ↑((D 0 + r).toNat, (D 1 + r).toNat, (D 2 + r).toNat).2.2 - r] else 0) = F D
    simp [h, ← (e _ _ _).2 ⟨rfl, rfl, rfl⟩]
  --> h : 0 ≤ D 0 + r → D 0 + r < ↑m → 0 ≤ D 1 + r → D 1 + r < ↑m → 0 ≤ D 2 + r → ↑m ≤ D 2 + r
  --> ⊢ (∑ x ∈ range m ×ˢ range m ×ˢ range m, if D = ![↑x.1 - r, ↑x.2.1 - r, ↑x.2.2 - r] then F ![↑x.1 - r, ↑x.2.1 - r, ↑x.2.2 - r] else 0) = 0
  · exact sum_eq_zero fun ⟨a, b, c⟩ k => if_neg (by simp [e] at k ⊢; /-> x✝ : ℕ × ℕ × ℕ;  a b c : ℕ;  k : a < m ∧ b < m ∧ c < m  ⊢ D 0 = ↑a - r → D 1 = ↑b - r → ¬D 2 = ↑c - r -/ omega)
lemma XN_sub (T U o O) : XN (T, o) - XN (U, O) = XN (0, o) - XN (U - T, O) := by ext; simp [XN, JT]; /-> i✝ : Fin 3  ⊢ 2.92 * (↑(obit o ↑i✝) + 2 * ↑(T i✝)) - 2.92 * (↑(obit O ↑i✝) + 2 * ↑(U i✝)) = 2.92 * ↑(obit o ↑i✝) - 2.92 * (↑(obit O ↑i✝) + 2 * (↑(U i✝) - ↑(T i✝))) -/ ring
def NNn (n) := ∑ a ∈ NB n, ∑ b ∈ NB n, NN (oty a.2) (oty b.2) ‖XN a - XN b‖
lemma sum_NB (n) (f : ℕ → ℕ → Space → ℝ) : ∑ a ∈ NB n, ∑ b ∈ NB n, f a.2 b.2 (XN a - XN b) = ∑ T ∈ CB n, ∑ U ∈ CB n, ∑ o ∈ range 8, ∑ O ∈ range 8, f o O (XN (0, o) - XN (U - T, O)) := by
  simp only [NB, sum_product]; sc T; rw [sum_comm]; sc U o O; /-> T : Z3;  hT : T ∈ CB n;  U : Z3;  hU : U ∈ CB n;  o : ℕ;  ho : o ∈ range 8;  O : ℕ;  hO : O ∈ range 8  ⊢ f o O (XN (T, o) - XN (U, O)) = f o O (XN (0, o) - XN (U - T, O)) -/ rw [XN_sub]
variable [FA]
lemma cw_ok {S c} (h : S < 2) (k : c < 3) : 0 ≤ cq S c ∧ 0 < cw S c := (FA.Cl S h).2 c k
lemma NN_lim {ε} (h : ε < NNsum) : ∀ᶠ n : ℕ in Filter.atTop, ε ≤ NNn n / n ^ 3 := by
  refine ((fejer ((hs_box 17 8 fun D => ∑ o ∈ range 8, ∑ O ∈ range 8, NN (oty o) (oty O) ‖XN (0, o) - XN (D, O)‖).cg (fun _ => rfl) ?_)).eventually_const_le h).mono fun n k => k.trans ?_
  --> ⊢ NNsum = ∑ a ∈ range 17, ∑ b ∈ range 17, ∑ c ∈ range 17, ∑ o ∈ range 8, ∑ O ∈ range 8, NN (oty o) (oty O) ‖XN (0, o) - XN (![↑a - 8, ↑b - 8, ↑c - 8], O)‖
  · unfold NNsum; sc a b c o O; rw [EuclideanSpace.norm_eq]; congr 2; simp [Fin.sum_univ_three, XN, JT, odf]; ring
  --> n : ℕ
  --> k : ε ≤ (∑ T ∈ CB n, ∑ U ∈ CB n, if ∀ (d : Fin 3), 0 ≤ (U - T) d + 8 ∧ (U - T) d + 8 < ↑17 then ∑ o ∈ range 8, ∑ O ∈ range 8, NN (oty o) (oty O) ‖XN (0, o) - XN (U - T, O)‖ else 0) / ↑n ^ 3
  --> ⊢ (∑ T ∈ CB n, ∑ U ∈ CB n, if ∀ (d : Fin 3), 0 ≤ (U - T) d + 8 ∧ (U - T) d + 8 < ↑17 then ∑ o ∈ range 8, ∑ O ∈ range 8, NN (oty o) (oty O) ‖XN (0, o) - XN (U - T, O)‖ else 0) / ↑n ^ 3 ≤ NNn n / ↑n ^ 3
  rw [NNn, sum_NB n fun o O x => NN (oty o) (oty O) ‖x‖]; gcongr 3 with T _ U; split_ifs with e; /-> T : Z3;  a✝¹ : T ∈ CB n;  U : Z3;  a✝ : U ∈ CB n;  e : ∀ (d : Fin 3), 0 ≤ (U - T) d + 8 ∧ (U - T) d + 8 < ↑17  ⊢ … ≤ ∑ o ∈ range 8, ∑ O ∈ range 8, NN (oty o) (oty O) ‖XN (0, o) - XN (U - T, O)‖ -/ rfl
  --> T : Z3;  a✝¹ : T ∈ CB n;  U : Z3;  a✝ : U ∈ CB n
  --> e : ¬∀ (d : Fin 3), 0 ≤ (U - T) d + 8 ∧ (U - T) d + 8 < ↑17
  --> ⊢ 0 ≤ ∑ o ∈ range 8, ∑ O ∈ range 8, NN (oty o) (oty O) ‖XN (0, o) - XN (U - T, O)‖
  refine sum_nonneg fun o _ => sum_nonneg fun O _ => sum_nonneg fun c p => sum_nonneg fun C q => mul_nonneg (mul_nonneg (cw_ok (oty_lt o) (mem_range.1 p)).1 (cw_ok (oty_lt O) (mem_range.1 q)).1) ?_
  --> o : ℕ;  x✝¹ : o ∈ range 8;  O : ℕ;  x✝ : O ∈ range 8;  c : ℕ;  p : c ∈ range 3;  C : ℕ
  --> q : C ∈ range 3
  --> ⊢ 0 ≤ (if ‖XN (0, o) - XN (U - T, O)‖ = 0 then 0 else 1 / ‖XN (0, o) - XN (U - T, O)‖) - Et (cw (oty o) c + cw (oty O) C) ‖XN (0, o) - XN (U - T, O)‖
  have z : ‖XN (0, o) - XN (U - T, O)‖ ≠ 0 := fun z => e fun d => by
    --> z : ‖XN (0, o) - XN (U - T, O)‖ = 0;  d : Fin 3  ⊢ 0 ≤ (U - T) d + 8 ∧ (U - T) d + 8 < ↑17
    have : JT 0 o d = JT (U - T) O d := Int.cast_injective (mul_left_cancel₀ (by norm_num : (2.92:ℝ) ≠ 0) (congrArg (· d) (eq_of_norm_sub_eq_zero z)))
    simp only [JT, obit, Pi.zero_apply] at this; /-> this : ↑(o / 2 ^ (2 - ↑d) % 2) + 2 * 0 = ↑(O / 2 ^ (2 - ↑d) % 2) + 2 * (U - T) d -/ omega
  rw [if_neg z, ← Wt_eq _ z]; /-> ⊢ 0 ≤ Wt (cw (oty o) c + cw (oty O) C) ‖XN (0, o) - XN (U - T, O)‖ -/ exact Wt_nn _ (norm_nonneg _)
lemma onsager {N} (n) (x : Fin N → Space) (h : Function.Injective x) (k : ∀ i a, x i ≠ XN a) :
    2⁻¹ * ∑ i, ∑ j, Wt tau0 ‖x i - x j‖ - ∑ i, ∑ a ∈ NB n, Vex (oty a.2) ‖x i - XN a‖ + 2⁻¹ * (NNn n - N * Et tau0 0) ≤ coulomb (crystal n) x := by
  have P := Et_pd (univ.disjSum (NB n ×ˢ (univ : Finset (Fin 3)))) (Sum.elim (fun _ => -1) fun a => cq (oty a.1.2) a.2) (Sum.elim (fun _ => tau0 / 2) fun a => cw (oty a.1.2) a.2)
    (Sum.elim x fun a => XN a.1) (by rintro (i | a); /-> i : Fin N  ⊢ 0 < Sum.elim (fun x => tau0 / 2) (fun a => cw (oty a.1.2) ↑a.2) (Sum.inl i) -/ exacts [half_pos tau0_pos, (cw_ok (oty_lt _) a.2.2).2])
  --> P : 0 ≤ ∑ i ∈ univ.disjSum (NB n ×ˢ univ), Sum.elim (fun x => -1) (fun a => cq (oty a.1.2) ↑a.2) i * ∑ j ∈ univ.disjSum (NB n ×ˢ univ), Sum.elim (fun x => -1) (fun a => cq (oty a.1.2) ↑a.2) j * Et (Sum.elim (fun x => tau0 / 2) (fun a => cw (oty a.1.2) ↑a.2) i + Sum.elim (fun x => tau0 / 2) (fun a => cw (oty a.1.2) ↑a.2) j) ‖Sum.elim x (fun a => XN a.1) i - Sum.elim x (fun a => XN a.1) j‖
  have z (a) : ZN a = ∑ c : Fin 3, cq (oty a.2) c := by rw [← sum_range (cq (oty a.2)), (FA.Cl _ (oty_lt _)).1]; /-> ⊢ ZN a = ↑(1 + 15 * oty a.2) -/ simp [ZN]
  have e1 (i j) : 1 / ‖x i - x j‖ = Wt tau0 ‖x i - x j‖ + Et tau0 ‖x i - x j‖ - if i = j then Et tau0 0 else 0 := by
    split_ifs with e; /-> e : i = j  ⊢ 1 / ‖x i - x j‖ = Wt tau0 ‖x i - x j‖ + Et tau0 ‖x i - x j‖ - Et tau0 0 -/ · simp [e, Wt]
    --> e : ¬i = j  ⊢ 1 / ‖x i - x j‖ = Wt tau0 ‖x i - x j‖ + Et tau0 ‖x i - x j‖ - 0
    rw [Wt_eq _ (by simpa [sub_eq_zero, h.eq_iff])]; /-> ⊢ 1 / ‖x i - x j‖ = 1 / ‖x i - x j‖ - Et tau0 ‖x i - x j‖ + Et tau0 ‖x i - x j‖ - 0 -/ ring
  have e2 (i a) : ZN a * (1 / ‖x i - XN a‖) = Vex (oty a.2) ‖x i - XN a‖ + ∑ c : Fin 3, cq (oty a.2) c * Et (tau0 / 2 + cw (oty a.2) c) ‖x i - XN a‖ := by
    rw [z, Vex, sum_range, sum_mul, ← sum_add_distrib]; sc c; rw [Wt_eq _ (by simp [sub_eq_zero, k])]; /-> c : Fin 3;  hc : c ∈ univ  ⊢ cq (oty a.2) ↑c * (1 / ‖x i - XN a‖) = cq (oty a.2) ↑c * (1 / ‖x i - XN a‖ - …) + cq (oty a.2) ↑c * Et (tau0 / 2 + cw (oty a.2) ↑c) ‖x i - XN a‖ -/ ring
  have e3 (a b r) : ZN a * ZN b * (1 / r) = NN (oty a.2) (oty b.2) r + ∑ c : Fin 3, cq (oty a.2) c * ∑ C : Fin 3, cq (oty b.2) C * Et (cw (oty a.2) c + cw (oty b.2) C) r := by
    rw [z, z, sum_mul_sum]; simp only [NN, sum_range, mul_sum, sum_mul, ← sum_add_distrib]; sc c C; /-> c : Fin 3;  hc : c ∈ univ;  C : Fin 3;  hC : C ∈ univ  ⊢ cq (oty a.2) ↑c * cq (oty b.2) ↑C * (1 / r) = cq (oty a.2) ↑c * cq (oty b.2) ↑C * ((if r = 0 then 0 else 1 / r) - …) + cq (oty a.2) ↑c * (cq (oty b.2) ↑C * Et (cw (oty a.2) ↑c + cw (oty b.2) ↑C) r) -/ split_ifs with e <;> simp only [e, div_zero, one_div] <;> ring
  simp only [sum_disjSum, sum_product, Sum.elim_inl, Sum.elim_inr, add_halves, mul_add, sum_add_distrib, neg_mul, one_mul, mul_neg, sum_neg_distrib, mul_sum, add_comm (cw ..) (_ / _), norm_sub_rev (XN _) (x _)] at P
  --> P : 0 ≤ -(-∑ x_1, ∑ x_2, Et tau0 ‖x x_1 - x x_2‖ + ∑ x_1 ∈ NB n, ∑ x_2, ∑ x_3, cq (oty x_1.2) ↑x_2 * Et (tau0 / 2 + cw (oty x_1.2) ↑x_2) ‖x x_3 - XN x_1‖) + (-∑ x_1, ∑ x_2 ∈ NB n, ∑ x_3, cq (oty x_2.2) ↑x_3 * Et (tau0 / 2 + cw (oty x_2.2) ↑x_3) ‖x x_1 - XN x_2‖ + ∑ x ∈ NB n, ∑ x_1, ∑ x_2 ∈ NB n, ∑ x_3, cq (oty x.2) ↑x_1 * (cq (oty x_2.2) ↑x_3 * Et (cw (oty x.2) ↑x_1 + cw (oty x_2.2) ↑x_3) ‖XN x - XN x_2‖))
  rw [← comm12 (s := (univ : Finset (Fin N))) (t := NB n)] at P
  --> P : 0 ≤ -(… + ∑ a, ∑ b ∈ NB n, ∑ c, cq (oty b.2) ↑c * Et (tau0 / 2 + cw (oty b.2) ↑c) ‖x a - XN b‖) + …
  rw [coul_eq]; simp only [e3, e2, e1, sum_add_distrib, sum_sub_distrib, mul_sum _ _ (cq ..), sum_ite_eq, mem_univ, if_true, sum_const, card_univ, Fintype.card_fin, nsmul_eq_mul, NNn]
  simp only [sum_comm (s := NB n) (t := (univ : Finset (Fin 3)))] at P ⊢; /-> P : 0 ≤ -(… + ∑ x_1, ∑ y, ∑ x_2 ∈ NB n, cq (oty x_2.2) ↑y * Et (tau0 / 2 + cw (oty x_2.2) ↑y) ‖x x_1 - XN x_2‖) + (-∑ x_1, ∑ y, ∑ x_2 ∈ NB n, cq (oty x_2.2) ↑y * Et (tau0 / 2 + cw (oty x_2.2) ↑y) ‖x x_1 - XN x_2‖ + ∑ x, ∑ y, ∑ x_1 ∈ NB n, ∑ x_2 ∈ NB n, cq (oty x_1.2) ↑x * (cq (oty x_2.2) ↑y * Et (cw (oty x_1.2) ↑x + cw (oty x_2.2) ↑y) ‖XN x_1 - XN x_2‖))  ⊢ (long) -/ linarith
end
end

/-! ## Car -/
section
open MeasureTheory Finset Real
noncomputable section
def dl (p q : ℕ) : ℝ := if p = q then 1 else 0
lemma dl_comm (p q) : dl p q = dl q p := by simp [dl, eq_comm]
def dl2 := dl
lemma dl_sy (p q) : dl p q = (dl2 p q + dl2 q p) / 2 := by simp [dl2, dl_comm q]
structure CAR (n : ℕ) (V : ℕ → Type) [∀ k, AddCommGroup (V k)] [∀ k, Module ℝ (V k)] where
  ip : ∀ {k}, V k →ₗ[ℝ] V k →ₗ[ℝ] ℝ
  a : ∀ {k}, Fin n → Bool → V (k+1) →ₗ[ℝ] V k
  c : ∀ {k}, Fin n → Bool → V k →ₗ[ℝ] V (k+1)
  sy : ∀ {k} (x y : V k), ip x y = ip y x
  nn : ∀ {k} (x : V k), 0 ≤ ip x x
  ad : ∀ {k} p s (x : V k) y, ip (c p s x) y = ip x (a p s y)
  aa : ∀ {k} p s q t (x : V (k+2)), a p s (a q t x) = -a q t (a p s x)
  ac : ∀ {k} p s q t (x : V (k+1)), a p s (c q t x) = (if s = t then dl p q else 0) • x - c q t (a p s x)

def Pos {ι : Type} [Fintype ι] (K : ι → ι → ℝ) : Prop := ∀ w : ι → ℝ, 0 ≤ ∑ i, ∑ j, w i * w j * K i j
section
variable {n : ℕ} (o : ℝ) (g : Fin n → Fin n → ℝ) (G : Fin n → Fin n → Fin n → Fin n → ℝ)
def kG0 : Option (Fin n × Fin n) → Option (Fin n × Fin n) → ℝ
  | none, none => o
  | none, some (p,q) | some (p,q), none => g p q
  | some (p,q), some (P,Q) => dl q Q * g p P + G p Q q P
def kG1 : Fin n × Fin n → Fin n × Fin n → ℝ
  | (p,q), (P,Q) => 3 * dl q Q * g p P - 2 * G p Q P q - G p Q q P
def kQ : Fin n × Fin n → Fin n × Fin n → ℝ
  | (p,q), (P,Q) => (4 * dl p P * dl q Q - 2 * dl p Q * dl q P) * o - 2 * dl p P * g q Q - 2 * dl q Q * g p P + dl p Q * g q P + dl q P * g p Q + G p q P Q
def kT : (Bool × Fin n) ⊕ (Fin n × Fin n × Fin n) → (Bool × Fin n) ⊕ (Fin n × Fin n × Fin n) → ℝ
  | .inl (false,p), .inl (false,P) => g p P
  | .inl (true,p), .inl (true,P) => 2 * dl p P * o - g p P
  | .inl (true,_), .inl (false,_) | .inl (false,_), .inl (true,_) => 0
  | .inl (false,p), .inr (P,Q,R) | .inr (P,Q,R), .inl (false,p) => G p P R Q
  | .inl (true,p), .inr (P,Q,R) | .inr (P,Q,R), .inl (true,p) => 2 * dl p R * g P Q - dl p Q * g P R - G p P R Q
  | .inr (p,q,r), .inr (P,Q,R) => dl p P * G r q R Q + (2 * dl r R * dl q Q - dl r Q * dl q R) * g p P + 2 * dl r R * G P q Q p
      - dl q Q * G P r p R - dl q R * G P r Q p - dl r Q * G P q R p
structure Rp : Prop where
  D : Pos fun i j : Fin n × Fin n => G i.1 i.2 j.1 j.2
  G0 : Pos (kG0 o g G)
  G1 : Pos (kG1 g G)
  Q : Pos (kQ o g G)
  T : Pos (kT o g G)
  sw : ∀ p q r s, G p q r s = G q p s r
  tr : ∀ p q r s, G p q r s = G r s p q
  gs : ∀ p q, g p q = g q p
  b0 : 0 ≤ o
  b1 : ∀ p q, |g p q| ≤ 2 * o
  b2 : ∀ p q r s, |G p q r s| ≤ 4 * o
end
namespace CAR
variable {n k : ℕ} {V : ℕ → Type} [∀ k, AddCommGroup (V k)] [∀ k, Module ℝ (V k)] (A : CAR n V)
lemma gram {ι : Type} [Fintype ι] (v : ι → V k) : Pos fun i j => A.ip (v i) (v j) := fun w => by
  --> ⊢ 0 ≤ ∑ i, ∑ j, w i * w j * (fun i j => (A.ip (v i)) (v j)) i j
  refine (A.nn (∑ i, w i • v i)).trans_eq ?_
  --> ⊢ (A.ip (∑ i, w i • v i)) (∑ i, w i • v i) = ∑ i, ∑ j, w i * w j * (fun i j => (A.ip (v i)) (v j)) i j
  simp [mul_sum, mul_assoc, A.sy]
lemma _root_.Pos.add {ι : Type} [Fintype ι] {K L : ι → ι → ℝ} (h : Pos K) (k : Pos L) : Pos fun i j => K i j + L i j := fun w => by
  simpa [mul_add, sum_add_distrib] using add_nonneg (h w) (k w)
lemma _root_.Pos.cg {ι : Type} [Fintype ι] {K L : ι → ι → ℝ} (h : Pos K) (k : ∀ i j, L i j = K i j) : Pos L := by rwa [funext₂ k]
lemma _root_.Pos.two {ι : Type} [Fintype ι] {K : Bool → ι → ι → ℝ} (h : ∀ b, Pos (K b)) : Pos fun i j => K true i j + K false i j := (h _).add (h _)
lemma ad' (p s) (x : V k) (y) : A.ip y (A.c p s x) = A.ip (A.a p s y) x := by rw [A.sy, A.ad, A.sy]
lemma le1 (p s) (x : V (k+1)) : A.ip (A.a p s x) (A.a p s x) ≤ A.ip x x := by
  have := A.nn (A.c p s x)
  --> this : 0 ≤ (A.ip ((A.c p s) x)) ((A.c p s) x)
  simpa [A.ad, A.ac, A.ad', dl] using this
lemma cs {x y : V k} {o} (h : A.ip x x ≤ o) (k : A.ip y y ≤ o) : |A.ip x y| ≤ o := by
  have a := A.nn (x + y); have b := A.nn (x - y)
  --> a : 0 ≤ (A.ip (x + y)) (x + y);  b : 0 ≤ (A.ip (x - y)) (x - y)
  simp only [map_add, map_sub, LinearMap.add_apply, LinearMap.sub_apply, A.sy y x] at a b
  --> a : 0 ≤ (A.ip x) x + (A.ip x) y + ((A.ip x) y + (A.ip y) y)
  --> b : 0 ≤ (A.ip x) x - (A.ip x) y - ((A.ip x) y - (A.ip y) y)
  rw [abs_le]; /-> ⊢ -o ≤ (A.ip x) y ∧ (A.ip x) y ≤ o -/ constructor <;> linarith
variable (x : V (k+3))
def d1 (p s P S) := A.ip (A.a p s x) (A.a P S x)
def d2 (p s q t P S Q T) := A.ip (A.a q t (A.a p s x)) (A.a Q T (A.a P S x))
def d3 (p s q t r u P S Q T R U) := A.ip (A.a r u (A.a q t (A.a p s x))) (A.a R U (A.a Q T (A.a P S x)))
lemma e1 (p s P S) : A.d1 x p s P S = A.d1 x P S p s := A.sy _ _
lemma e2 (p s q t P S Q T) : A.d2 x p s q t P S Q T = A.d2 x P S Q T p s q t := A.sy _ _
lemma e3 (p s q t P S Q T) : A.d2 x p s q t P S Q T = -A.d2 x q t p s P S Q T := by unfold d2; rw [A.aa]; /-> ⊢ (A.ip (-(A.a p s) ((A.a q t) x))) ((A.a Q T) ((A.a P S) x)) = -(A.ip ((A.a p s) ((A.a q t) x))) ((A.a Q T) ((A.a P S) x)) -/ simp
lemma e4 (p s q t P S Q T) : A.d2 x p s q t P S Q T = -A.d2 x p s q t Q T P S := by rw [e2, e3, e2]
lemma n1 (p s P S) : A.ip (A.a p s x) (A.a P S x) = (A.d1 x p s P S + A.d1 x P S p s) / 2 := by rw [A.e1 x P, d1]; /-> ⊢ (A.ip ((A.a p s) x)) ((A.a P S) x) = ((A.ip ((A.a p s) x)) ((A.a P S) x) + (A.ip ((A.a p s) x)) ((A.a P S) x)) / 2 -/ ring
lemma n2 (p s q t P S Q T) : A.ip (A.a q t (A.a p s x)) (A.a Q T (A.a P S x)) =
   (A.d2 x p s q t P S Q T - A.d2 x q t p s P S Q T - A.d2 x p s q t Q T P S + A.d2 x q t p s Q T P S +
    A.d2 x P S Q T p s q t - A.d2 x P S Q T q t p s - A.d2 x Q T P S p s q t + A.d2 x Q T P S q t p s) / 8 := by
  simp only [A.e2 x P, A.e2 x Q, A.e3 x q, A.e4 x p s q t Q]; unfold d2; ring
lemma rev3 (p s q t r u) : A.a r u (A.a q t (A.a p s x)) = A.a q t (A.a p s (A.a r u x)) := by
  rw [A.aa r, A.aa r]; /-> ⊢ -(A.a q t) (-(A.a p s) ((A.a r u) x)) = (A.a q t) ((A.a p s) ((A.a r u) x)) -/ simp
lemma n3 (p s q t r u P S Q T R U) : A.ip (A.a r u (A.a q t (A.a p s x))) (A.a R U (A.a Q T (A.a P S x))) =
    (A.d3 x p s q t r u P S Q T R U + A.d3 x r u p s q t R U P S Q T + A.d3 x q t r u p s Q T R U P S +
     A.d3 x P S Q T R U p s q t r u + A.d3 x R U P S Q T r u p s q t + A.d3 x Q T R U P S q t r u p s) / 6 := by
  simp only [d3, A.rev3 x q, A.rev3 x Q, ← A.rev3 x p, ← A.rev3 x P, A.sy (A.a R U _)]; ring
lemma ac' (p s q t) (x : V (k+1)) : A.a p s (A.c q t x) = (if s = t then (dl p q + dl q p) / 2 else 0) • x - A.c q t (A.a p s x) := by
  rw [A.ac, dl_comm q]; /-> ⊢ (if s = t then dl ↑p ↑q else 0) • x - (A.c q t) ((A.a p s) x) = (if s = t then (dl ↑p ↑q + dl ↑p ↑q) / 2 else 0) • x - (A.c q t) ((A.a p s) x) -/ simp
set_option maxRecDepth 10000 in
set_option maxHeartbeats 2000000 in
theorem rep : Rp (A.ip x x) (fun p q => ∑ s, A.ip (A.a p s x) (A.a q s x))
    (fun p q P Q => ∑ s, ∑ t, A.ip (A.a q t (A.a p s x)) (A.a Q t (A.a P s x))) := by
  have tw {f : Bool → ℝ} {o} (h : ∀ b, |f b| ≤ o) : |∑ b, f b| ≤ 2 * o := by
    rw [Fintype.sum_bool]; /-> ⊢ |f true + f false| ≤ 2 * o -/ linarith [abs_add_le (f true) (f false), h true, h false]
  refine ⟨?D, ?G0, ?G1, ?Q, ?T, ?sw, ?tr, ?gs, A.nn _, fun p q => tw fun s => A.cs (A.le1 ..) (A.le1 ..), fun p q r s =>
    (tw fun _ => tw fun _ => A.cs ((A.le1 ..).trans (A.le1 ..)) ((A.le1 ..).trans (A.le1 ..))).trans_eq (by ring)⟩
  case sw => intro p q r s; rw [sum_comm]; sc a b; rw [n2, n2]; ring
  case tr => intro p q r s; sc a b; /-> p q r s : Fin n;  a : Bool;  ha : a ∈ univ;  b : Bool;  hb : b ∈ univ  ⊢ (A.ip ((A.a q b) ((A.a p a) x))) ((A.a s b) ((A.a r a) x)) = (A.ip ((A.a s b) ((A.a r a) x))) ((A.a q b) ((A.a p a) x)) -/ apply A.sy
  case gs => intro p q; sc a; /-> p q : Fin n;  a : Bool;  ha : a ∈ univ  ⊢ (A.ip ((A.a p a) x)) ((A.a q a) x) = (A.ip ((A.a q a) x)) ((A.a p a) x) -/ apply A.sy
  --> ⊢ Pos fun i j => ∑ s, ∑ t, (A.ip ((A.a i.2 t) ((A.a i.1 s) x))) ((A.a j.2 t) ((A.a j.1 s) x))
  case' D => refine (Pos.two fun s => Pos.two fun t => A.gram fun i : Fin n × Fin n => A.a i.2 t (A.a i.1 s x)).cg fun i j => ?_
  case' G0 =>
    --> ⊢ Pos (kG0 ((A.ip x) x) … …)
    refine (A.gram fun i : Option (Fin n × Fin n) => i.elim x fun i => ∑ s, A.c i.2 s (A.a i.1 s x)).cg ?_
    --> ⊢ ∀ (i j : Option (Fin n × Fin n)), kG0 ((A.ip x) x) … (fun p q P Q => …) i j = (A.ip (i.elim x fun i => ∑ s, (A.c i.2 s) ((A.a i.1 s) x))) (j.elim x fun i => ∑ s, (A.c i.2 s) ((A.a i.1 s) x))
    rintro (_|⟨p,q⟩) (_|⟨P,Q⟩)
  case' G1 =>
    --> ⊢ Pos (kG1 … …)
    refine (Pos.two fun s => Pos.two fun t => A.gram fun i : Fin n × Fin n => A.c i.2 (!s) (A.a i.1 s x)).add
      (A.gram fun i => A.c i.2 true (A.a i.1 true x) - A.c i.2 false (A.a i.1 false x)) |>.cg ?_
    rintro ⟨p,q⟩ ⟨P,Q⟩
  case' Q =>
    --> ⊢ Pos (kQ ((A.ip x) x) … …)
    refine (Pos.two fun s => Pos.two fun t => A.gram fun i : Fin n × Fin n => A.c i.2 t (A.c i.1 s x)).cg ?_
    --> ⊢ ∀ (i j : Fin n × Fin n), kQ ((A.ip x) x) … (fun p q P Q => …) i j = (A.ip ((A.c i.2 true) ((A.c i.1 true) x))) ((A.c j.2 true) ((A.c j.1 true) x)) + (A.ip ((A.c i.2 false) ((A.c i.1 true) x))) ((A.c j.2 false) ((A.c j.1 true) x)) + ((A.ip ((A.c i.2 true) ((A.c i.1 false) x))) ((A.c j.2 true) ((A.c j.1 false) x)) + (A.ip ((A.c i.2 false) ((A.c i.1 false) x))) ((A.c j.2 false) ((A.c j.1 false) x)))
    rintro ⟨p,q⟩ ⟨P,Q⟩
  case' T =>
    --> ⊢ Pos (kT ((A.ip x) x) … …)
    refine (Pos.two fun s => (A.gram (Sum.elim (fun i : Bool × Fin n => if i.1 then 0 else A.a i.2 s x)
      fun i : Fin n × Fin n × Fin n => ∑ t, A.c i.1 t (A.a i.2.1 t (A.a i.2.2 s x)))).add
      (A.gram (Sum.elim (fun i => if i.1 then A.c i.2 s x else 0) fun i => ∑ t, A.c i.2.2 s (A.c i.2.1 t (A.a i.1 t x))))).cg ?_
    rintro (⟨_|_,p⟩|⟨p,q,r⟩) (⟨_|_,P⟩|⟨P,Q,R⟩)
  --> p P : Fin n  ⊢ (long)
  all_goals simp only [kG0, kG1, kQ, kT, Option.elim, Sum.elim_inl, Sum.elim_inr, Fintype.sum_bool, map_add, map_sub, map_smul, map_zero, map_neg,
    LinearMap.add_apply, LinearMap.sub_apply, LinearMap.smul_apply, LinearMap.zero_apply, LinearMap.neg_apply, A.ad, A.ad', A.ac, smul_eq_mul,
    if_true, if_false, Bool.false_eq_true, Bool.true_eq_false, Bool.not_true, Bool.not_false, zero_smul, zero_sub]
  --> ⊢ (A.ip ((A.a p true) x)) ((A.a P true) x) + (A.ip ((A.a p false) x)) ((A.a P false) x) = (A.ip ((A.a p true) x)) ((A.a P true) x) + 0 + ((A.ip ((A.a p false) x)) ((A.a P false) x) + 0)
  all_goals (try simp only [A.n3 x, A.n2 x, A.n1 x]); (try simp only [dl_sy]); try ring1
end CAR
end
end

/-! ## Fock -/
section
open MeasureTheory Finset Real
noncomputable section
namespace Fock
open Equiv
variable {X : Type} [MeasureSpace X] [SigmaFinite (volume : Measure X)] {n : ℕ}
def Nice (f : X → ℝ) : Prop := BM f ∧ Integrable f
lemma Nice.cmul {f : X → ℝ} (h : Nice f) (c) : Nice fun x => c * f x := ⟨(BM.const c).mul h.1, h.2.const_mul c⟩
lemma Nice.sum {ι} (s : Finset ι) {f : ι → X → ℝ} (h : ∀ i ∈ s, Nice (f i)) : Nice fun x => ∑ i ∈ s, f i x :=
  ⟨.sum _ fun i hi => (h i hi).1, integrable_finset_sum _ fun i hi => (h i hi).2⟩
lemma Nice.perm {F : (Fin n → X) → ℝ} (h : Nice F) (σ : Perm (Fin n)) : Nice fun x => F (x ∘ σ) :=
  ⟨h.1.comp (perm_mp σ).measurable, (perm_mp σ).integrable_comp_of_integrable h.2⟩
variable (X) in
def V (n : ℕ) : Submodule ℝ ((Fin n → X) → ℝ) where
  carrier := {F | Nice F ∧ Anti F}
  zero_mem' := ⟨⟨.const 0, integrable_zero _ _ _⟩, by simp [Anti]⟩
  add_mem' h k := ⟨⟨h.1.1.add k.1.1, h.1.2.add k.1.2⟩, fun σ x => by simp [h.2 σ, k.2 σ, mul_add]⟩
  smul_mem' c F h := ⟨h.1.cmul c, fun σ x => by simp [h.2 σ]; /-> ⊢ c * (sg σ * F x) = sg σ * (c * F x) -/ ring⟩
def up (σ : Perm (Fin n)) : Perm (Fin (n+1)) := Perm.decomposeFin.symm (0, σ)
lemma sg_up (σ : Perm (Fin n)) : sg (up σ) = sg σ := by simp [sg, up]
lemma ins_up (σ : Perm (Fin n)) (y : X) (x) : ins 0 y (x ∘ σ) = ins 0 y x ∘ up σ := by
  ext i; /-> i : Fin (n + 1)  ⊢ ins 0 y (x ∘ ⇑σ) i = (ins 0 y x ∘ ⇑(up σ)) i -/ refine Fin.cases ?_ (fun i => ?_) i <;> simp [ins0, up]
lemma ins_cyc (i : Fin (n+1)) (y : X) (x) : ins 0 y x = ins i y x ∘ i.cycleRange.symm := by
  ext j; /-> j : Fin (n + 1)  ⊢ ins 0 y x j = (ins i y x ∘ ⇑(Equiv.symm i.cycleRange)) j -/ refine Fin.cases ?_ (fun i => ?_) j <;> simp [ins0]
lemma sg_cyc (i : Fin (n+1)) : sg i.cycleRange.symm = (-1) ^ i.val := by simp [sg]
lemma ins_meas (i : Fin (n+1)) : Measurable fun p : X × (Fin n → X) => ins i p.1 p.2 := (MeasurableEquiv.piFinSuccAbove (fun _ => X) i).symm.measurable
def an (f : X → ℝ) (F : (Fin (n+1) → X) → ℝ) (x : Fin n → X) : ℝ := ∫ y, f y * F (ins 0 y x)
def cr (f : X → ℝ) (F : (Fin n → X) → ℝ) (x : Fin (n+1) → X) : ℝ := ∑ i : Fin (n+1), (-1) ^ i.val * (f (x i) * F fun j => x (i.succAbove j))
variable {f g : X → ℝ}
lemma sl (h : Nice f) {F : (Fin (n+1) → X) → ℝ} (k : BM F) (x) : Integrable fun y => f y * F (ins 0 y x) :=
  (k.comp ((ins_meas 0).comp measurable_prodMk_right)).muli h.2
lemma an_nice (h : Nice f) {F : (Fin (n+1) → X) → ℝ} (k : Nice F) : Nice (an f F) := by
  have m := h.1.comp (measurable_fst (β := Fin n → X))
  --> m : BM fun y => f y.1
  obtain ⟨C, c⟩ := k.1.2
  --> C : ℝ;  c : ∀ (x : Fin (n + 1) → X), |F x| ≤ C
  refine ⟨⟨(m.1.mul (k.1.1.comp (ins_meas 0))).stronglyMeasurable.integral_prod_left'.measurable, ∫ y, ‖f y‖ * C, fun x => ?_⟩,
    (m.imul ((ins_int 0).2 k.2)).integral_prod_right⟩
  --> x : Fin n → X  ⊢ |an f F x| ≤ ∫ (y : X), ‖f y‖ * C
  exact norm_integral_le_of_norm_le (f := fun y => f y * F (ins 0 y x)) (h.2.norm.mul_const C) (.of_forall fun y => by rw [norm_mul]; gcongr; /-> y : X  ⊢ ‖F (ins 0 y x)‖ ≤ C -/ apply c)
lemma an_mem (h : Nice f) (F : V X (n+1)) : an f F.1 ∈ V X n := ⟨an_nice h F.2.1, fun σ x => by
  --> ⊢ an f (↑F) (x ∘ ⇑σ) = sg σ * an f (↑F) x
  simp only [an, ins_up, F.2.2 _ _, sg_up, ← integral_const_mul]; ic y; /-> y : X  ⊢ f y * (sg σ * ↑F (ins 0 y x)) = sg σ * (f y * ↑F (ins 0 y x)) -/ ring⟩
lemma tens (h : Nice f) {F : (Fin n → X) → ℝ} (k : Nice F) (i : Fin (n+1)) : Nice fun x : Fin (n+1) → X => f (x i) * F fun j => x (i.succAbove j) :=
  ⟨(h.1.comp (by fun_prop)).mul (k.1.comp (by fun_prop)), (ins_int i).1 (by simpa using h.2.mul_prod k.2)⟩
lemma coset {F : (Fin n → X) → ℝ} (h : Anti F) (σ τ : Perm (Fin (n+1))) (e : σ 0 = τ 0) (x : Fin (n+1) → X) :
    sg σ * F (fun j => x (σ j.succ)) = sg τ * F (fun j => x (τ j.succ)) := by
  obtain ⟨ρ, rfl⟩ := mul_left_surjective τ σ
  --> ρ : Perm (Fin (n + 1));  e : ((fun x => τ * x) ρ) 0 = τ 0
  --> ⊢ (sg ((fun x => τ * x) ρ) * F fun j => x (((fun x => τ * x) ρ) j.succ)) = sg τ * F fun j => x (τ j.succ)
  obtain ⟨⟨i, ρ⟩, rfl⟩ := Perm.decomposeFin.symm.surjective ρ
  --> i : Fin n.succ;  ρ : Perm (Fin n);  e : ((fun x => τ * x) (Perm.decomposeFin.symm (i, ρ))) 0 = τ 0
  --> ⊢ (sg ((fun x => τ * x) (Perm.decomposeFin.symm (i, ρ))) * F fun j => x (((fun x => τ * x) (Perm.decomposeFin.symm (i, ρ))) j.succ)) = sg τ * F fun j => x (τ j.succ)
  obtain rfl : i = 0 := by simpa using e
  --> ⊢ (sg ((fun x => τ * x) (Perm.decomposeFin.symm (0, ρ))) * F fun j => x (((fun x => τ * x) (Perm.decomposeFin.symm (0, ρ))) j.succ)) = sg τ * F fun j => x (τ j.succ)
  have := h ρ fun j => x (τ j.succ)
  --> this : F ((fun j => x (τ j.succ)) ∘ ⇑ρ) = sg ρ * F fun j => x (τ j.succ)
  have s := sg_up ρ
  --> s : sg (up ρ) = sg ρ
  simp [up, Function.comp_def] at s this ⊢
  --> this : (F fun x_1 => x (τ (ρ x_1).succ)) = sg ρ * F fun j => x (τ j.succ)
  --> s : sg (Perm.decomposeFin.symm (0, ρ)) = sg ρ
  --> ⊢ (sg τ * sg (Perm.decomposeFin.symm (0, ρ)) * F fun j => x (τ (ρ j).succ)) = sg τ * F fun j => x (τ j.succ)
  rw [this, s]; /-> ⊢ sg τ * sg ρ * (sg ρ * F fun j => x (τ j.succ)) = sg τ * F fun j => x (τ j.succ) -/ linear_combination (sg τ * F fun j => x (τ j.succ)) * sg_sq ρ
lemma cr_mem (h : Nice f) (F : V X n) : cr f F.1 ∈ V X (n+1) := ⟨.sum _ fun i _ => (tens h F.2.1 i).cmul _, fun σ x => by
  --> ⊢ cr f (↑F) (x ∘ ⇑σ) = sg σ * cr f (↑F) x
  unfold cr; rw [mul_sum]; refine Fintype.sum_equiv σ _ _ fun i => ?_
  --> i : Fin (n + 1)
  --> ⊢ (-1) ^ ↑i * (f ((x ∘ ⇑σ) i) * ↑F fun j => (x ∘ ⇑σ) (i.succAbove j)) = sg σ * ((-1) ^ ↑(σ i) * (f (x (σ i)) * ↑F fun j => x ((σ i).succAbove j)))
  have := coset F.2.2 (σ * i.cycleRange.symm) (σ i).cycleRange.symm (by simp) x
  --> this : (sg (σ * Equiv.symm i.cycleRange) * ↑F fun j => x ((σ * Equiv.symm i.cycleRange) j.succ)) = sg (Equiv.symm (σ i).cycleRange) * ↑F fun j => x ((Equiv.symm (σ i).cycleRange) j.succ)
  simp [sg_cyc] at this
  --> this : (sg σ * (-1) ^ ↑i * ↑F fun j => x (σ (i.succAbove j))) = (-1) ^ ↑(σ i) * ↑F fun j => x ((σ i).succAbove j)
  simp only [Function.comp]
  --> ⊢ (-1) ^ ↑i * (f (x (σ i)) * ↑F fun j => x (σ (i.succAbove j))) = …
  linear_combination sg σ * f (x (σ i)) * this - (-1) ^ i.val * f (x (σ i)) * F.1 (fun j => x (σ (i.succAbove j))) * sg_sq σ⟩
def anL (h : Nice f) : V X (n+1) →ₗ[ℝ] V X n where
  toFun F := ⟨_, an_mem h F⟩
  map_add' F G := by ext x; /-> x : Fin n → X  ⊢ ↑⟨an f ↑(F + G), ⋯⟩ x = ↑(⟨an f ↑F, ⋯⟩ + ⟨an f ↑G, ⋯⟩) x -/ simp [an, mul_add, integral_add (sl h F.2.1.1 x) (sl h G.2.1.1 x)]
  map_smul' c F := by ext x; /-> x : Fin n → X  ⊢ ↑⟨an f ↑(c • F), ⋯⟩ x = ↑((RingHom.id ℝ) c • ⟨an f ↑F, ⋯⟩) x -/ simp [an, mul_left_comm _ c, integral_const_mul]
def crL (h : Nice f) : V X n →ₗ[ℝ] V X (n+1) where
  toFun F := ⟨_, cr_mem h F⟩
  map_add' F G := by ext x; /-> x : Fin (n + 1) → X  ⊢ ↑⟨cr f ↑(F + G), ⋯⟩ x = ↑(⟨cr f ↑F, ⋯⟩ + ⟨cr f ↑G, ⋯⟩) x -/ simp [cr, mul_add, sum_add_distrib]
  map_smul' c F := by ext x; /-> x : Fin (n + 1) → X  ⊢ ↑⟨cr f ↑(c • F), ⋯⟩ x = ↑((RingHom.id ℝ) c • ⟨cr f ↑F, ⋯⟩) x -/ simp [cr, mul_left_comm _ c, mul_sum]
lemma ii (F G : V X n) : Integrable fun x => F.1 x * G.1 x := F.2.1.1.imul G.2.1.2
def ipL : V X n →ₗ[ℝ] V X n →ₗ[ℝ] ℝ := LinearMap.mk₂ ℝ (fun F G => ∫ x, F.1 x * G.1 x)
  (fun F G H => by simp [add_mul, integral_add (ii F H) (ii G H)]) (fun c F G => by simp [mul_assoc, integral_const_mul])
  (fun F G H => by simp [mul_add, integral_add (ii F G) (ii F H)]) (fun c F G => by simp [mul_left_comm _ c, integral_const_mul])
lemma adj (h : Nice f) (F : V X n) (G : V X (n+1)) : ∫ x, cr f F.1 x * G.1 x = (n+1) * ∫ x, F.1 x * an f G.1 x := by
  have i1 (i : Fin (n+1)) := ((tens h F.2.1 i).cmul ((-1) ^ i.val)).1.imul G.2.1.2
  --> i1 : ∀ (i : Fin (n + 1)), Integrable (fun x => (-1) ^ ↑i * (f (x i) * ↑F fun j => x (i.succAbove j)) * ↑G x) volume
  simp only [cr, sum_mul]; rw [integral_finset_sum _ fun i _ => i1 i, sum_eq_card_nsmul (b := ∫ x, F.1 x * an f G.1 x)]; /-> ⊢ #univ • ∫ (x : Fin n → X), ↑F x * an f (↑G) x = (↑n + 1) * ∫ (x : Fin n → X), ↑F x * an f (↑G) x -/ · simp
  --> ⊢ ∀ a ∈ univ, ∫ (a_2 : Fin (n + 1) → X), (-1) ^ ↑a * (f (a_2 a) * ↑F fun j => a_2 (a.succAbove j)) * ↑G a_2 = …
  intro i _; rw [int_ins i (i1 i)]; ic x
  --> i : Fin (n + 1);  a✝ : i ∈ univ;  x : Fin n → X
  --> ⊢ ∫ (y : X), (-1) ^ ↑i * (f (ins i y x i) * ↑F fun j => ins i y x (i.succAbove j)) * ↑G (ins i y x) = ↑F x * an f (↑G) x
  simp only [an, ← integral_const_mul, ins_cyc i, G.2.2 _ _, sg_cyc, ins_same, ins_sa]; ic y; /-> y : X  ⊢ (-1) ^ ↑i * (f y * ↑F fun j => x j) * ↑G (ins i y x) = ↑F x * (f y * ((-1) ^ ↑i * ↑G (ins i y x))) -/ ring
lemma an2 (h : Nice f) (k : Nice g) {F : (Fin (n+2) → X) → ℝ} (b : BM F) (x) :
    HI volume (fun p : X × X => f p.1 * g p.2 * F (ins 0 p.1 (ins 0 p.2 x))) (an g (an f F) x) := by
  have i : Integrable fun p : X × X => f p.1 * g p.2 * F (ins 0 p.1 (ins 0 p.2 x)) :=
    (b.comp ((ins_meas 0).comp (measurable_fst.prodMk ((ins_meas 0).comp (measurable_snd.prodMk measurable_const))))).muli (h.2.mul_prod k.2)
  refine ⟨i, (integral_prod_symm _ i).trans ?_⟩
  --> ⊢ ∫ (y : X) (x_1 : X), f (x_1, y).1 * g (x_1, y).2 * F (ins 0 (x_1, y).1 (ins 0 (x_1, y).2 x)) = an g (an f F) x
  simp only [an, ← integral_const_mul]; ic y; ic z; /-> y z : X  ⊢ f z * g y * F (ins 0 z (ins 0 y x)) = g y * (f z * F (ins 0 z (ins 0 y x))) -/ ring
lemma anan (h : Nice f) (k : Nice g) (F : V X (n+2)) (x) : an f (an g F.1) x = -an g (an f F.1) x := by
  rw [← (an2 h k F.2.1.1 x).2, ← (an2 k h F.2.1.1 x).2, ← integral_neg, Measure.volume_eq_prod, ← integral_prod_swap]; ic p
  --> p : X × X
  --> ⊢ g p.swap.1 * f p.swap.2 * ↑F (ins 0 p.swap.1 (ins 0 p.swap.2 x)) = -(f p.1 * g p.2 * ↑F (ins 0 p.1 (ins 0 p.2 x)))
  have : ins 0 p.2 (ins 0 p.1 x) = ins 0 p.1 (ins 0 p.2 x) ∘ swap 0 1 := by simp [ins0]
  simp only [Prod.swap, this, F.2.2 _ _]; /-> ⊢ g p.2 * f p.1 * (sg (swap 0 1) * ↑F (ins 0 p.1 (ins 0 p.2 x))) = … -/ simp [sg, mul_comm]
lemma ancr (h : Nice f) (k : Nice g) (F : V X (n+1)) (x) : an f (cr g F.1) x = (∫ y, f y * g y) * F.1 x - cr g (an f F.1) x := by
  refine ((((h.1.imul k.2).hi.mulc _).sub (HI.sum _ fun i _ => ((sl h F.2.1.1 _).hi.cmul _).cmul _)).cf fun y => ?_).2
  --> y : X
  --> ⊢ f y * cr g (↑F) (ins 0 y x) = f y * g y * ↑F x - ∑ i, (-1) ^ ↑i * (g (x i) * (f y * ↑F (ins 0 y fun j => x (i.succAbove j))))
  have (i : Fin (n+1)) : (fun j => ins 0 y x (i.succ.succAbove j)) = ins 0 y fun j => x (i.succAbove j) := by
    ext j; /-> j : Fin (n + 1)  ⊢ ins 0 y x (i.succ.succAbove j) = ins 0 y (fun j => x (i.succAbove j)) j -/ refine Fin.cases ?_ (fun i => ?_) j <;> simp [ins0]
  rw [cr, Fin.sum_univ_succ]; simp only [this]
  --> ⊢ f y * ((-1) ^ ↑0 * (g (ins 0 y x 0) * ↑F fun j => ins 0 y x (Fin.succAbove 0 j)) + ∑ x_1, (-1) ^ ↑x_1.succ * (g (ins 0 y x x_1.succ) * ↑F (ins 0 y fun j => x (x_1.succAbove j)))) = …
  simp [ins0, pow_succ, mul_add, mul_sum, sub_eq_add_neg, mul_assoc]; /-> ⊢ ∑ i, f y * ((-1) ^ ↑i * (g (x i) * ↑F (Matrix.vecCons y fun j => x (i.succAbove j)))) = ∑ x_1, (-1) ^ ↑x_1 * (g (x x_1) * (f y * ↑F (Matrix.vecCons y fun j => x (x_1.succAbove j)))) -/ sring
def car {m} (e : Fin m → Bool → X → ℝ) (h : ∀ p s, Nice (e p s)) (o : ∀ p s q t, ∫ y, e p s y * e q t y = if s = t then dl p q else 0) : CAR m fun k => V X k where
  ip {k} := (k.factorial : ℝ)⁻¹ • ipL
  a p s := anL (h p s)
  c p s := crL (h p s)
  sy x y := by simp [ipL, mul_comm]
  nn x := mul_nonneg (by positivity) (integral_nonneg fun _ => mul_self_nonneg _)
  ad {k} p s x y := by
    --> ⊢ (((↑(k + 1).factorial)⁻¹ • ipL) ((crL ⋯) x)) y = (((↑k.factorial)⁻¹ • ipL) x) ((anL ⋯) y)
    change _ * ∫ z, cr _ x.1 z * _ = _ * ∫ z, _ * an _ y.1 z
    --> ⊢ (↑(k + 1).factorial)⁻¹ * ∫ (z : Fin (k + 1) → X), cr (e p s) (↑x) z * ↑y z = (↑k.factorial)⁻¹ * ∫ (z : Fin k → X), ↑x z * an (e p s) (↑y) z
    rw [adj (h p s), Nat.factorial_succ]; push_cast; /-> ⊢ ((↑k + 1) * ↑k.factorial)⁻¹ * ((↑k + 1) * ∫ (x_1 : Fin k → X), ↑x x_1 * an (e p s) (↑y) x_1) = (↑k.factorial)⁻¹ * ∫ (x_1 : Fin k → X), ↑x x_1 * an (e p s) (↑y) x_1 -/ field_simp
  aa p s q t F := by ext x; /-> x : Fin k✝ → X  ⊢ ↑((anL ⋯) ((anL ⋯) F)) x = ↑(-(anL ⋯) ((anL ⋯) F)) x -/ exact anan (h p s) (h q t) F x
  ac p s q t F := by ext x; rw [← o]; /-> x : Fin (k✝ + 1) → X  ⊢ ↑((anL ⋯) ((crL ⋯) F)) x = ↑((∫ (y : X), e p s y * e q t y) • F - (crL ⋯) ((anL ⋯) F)) x -/ exact ancr (h p s) (h q t) F x
end Fock
end
end

/-! ## Spin -/
section
open MeasureTheory Finset Real Fock
noncomputable section
abbrev WF (N : ℕ) := (Fin N → Space) → ℝ
def PA {N} (u : ℕ) (ψ : WF N) : Prop := ∀ i j : Fin N, i ≠ j → (i.val < u ↔ j.val < u) → ∀ x, ψ (x ∘ Equiv.swap i j) = -ψ x
def Av {N} (ψ : WF N) (q : WF N → ℝ) : ℝ := (N.factorial : ℝ)⁻¹ * ∑ σ : Equiv.Perm (Fin N), q fun x => ψ (x ∘ σ)
lemma PA.perm {N u} {ψ : WF N} (h : PA u ψ) (σ : Equiv.Perm (Fin N)) (k : ∀ i, (σ i).val < u ↔ i.val < u) (x) : ψ (x ∘ σ) = sg σ * ψ x := by
  induction' e : σ.support.card using Nat.strong_induction_on with m ih generalizing σ x
  --> m : ℕ
  --> ih : ∀ m_1 < m, ∀ (σ : Equiv.Perm (Fin N)), (∀ (i : Fin N), ↑(σ i) < u ↔ ↑i < u) → ∀ (x : Fin N → Space), #σ.support = m_1 → ψ (x ∘ ⇑σ) = sg σ * ψ x
  --> e : #σ.support = m
  by_cases z : σ = 1; /-> z : σ = 1 -/ · simp [z, sg]
  --> z : ¬σ = 1
  obtain ⟨i, hi⟩ : ∃ i, σ i ≠ i := by simpa [Equiv.ext_iff] using z
  have := ih _ (e ▸ Equiv.Perm.card_support_swap_mul hi) (Equiv.swap i (σ i) * σ) (fun j => by
    --> j : Fin N  ⊢ ↑((Equiv.swap i (σ i) * σ) j) < u ↔ ↑j < u
    have a := k i; have b := k j
    --> a : ↑(σ i) < u ↔ ↑i < u;  b : ↑(σ j) < u ↔ ↑j < u
    simp only [Equiv.Perm.mul_apply, Equiv.swap_apply_def]; split_ifs <;> omega) (x ∘ Equiv.swap i (σ i)) rfl
  --> this : ψ ((x ∘ ⇑(Equiv.swap i (σ i))) ∘ ⇑(Equiv.swap i (σ i) * σ)) = sg (Equiv.swap i (σ i) * σ) * ψ (x ∘ ⇑(Equiv.swap i (σ i)))
  rw [h _ _ hi.symm (k i).symm] at this
  --> this : ψ ((x ∘ ⇑(Equiv.swap i (σ i))) ∘ ⇑(Equiv.swap i (σ i) * σ)) = sg (Equiv.swap i (σ i) * σ) * -ψ x
  simpa [Function.comp_def, sg, hi.symm] using this
lemma embed {N u} {ψ : WF N} (h : PA u ψ) (c : CC ψ) : ∃ Ψ : (Fin N → Bool) → WF N, (∀ k, CC (Ψ k)) ∧
    (∀ (σ : Equiv.Perm (Fin N)) k x, Ψ (k ∘ σ) (x ∘ σ) = sg σ * Ψ k x) ∧
    ∀ q : WF N → ℝ, (∀ c φ, q (fun x => c * φ x) = c ^ 2 * q φ) → ∑ k, q (Ψ k) = Av ψ q := by
  let k0 (i : Fin N) := decide (i.val < u)
  let w (k : Fin N → Bool) : ℝ := if k = k0 then 1 else 0
  let Ψ (k : Fin N → Bool) : WF N := fun x => ∑ σ : Equiv.Perm (Fin N), w (k ∘ σ) * sg σ * ψ (x ∘ σ)
  let m (k : Fin N → Bool) := ∑ σ : Equiv.Perm (Fin N), w (k ∘ σ)
  have a (σ : Equiv.Perm (Fin N)) (k x) : Ψ (k ∘ σ) (x ∘ σ) = sg σ * Ψ k x := by
    simp only [Ψ, mul_sum]; refine Fintype.sum_equiv (Equiv.mulLeft σ) _ _ fun τ => ?_
    --> τ : Equiv.Perm (Fin N)
    --> ⊢ w ((k ∘ ⇑σ) ∘ ⇑τ) * sg τ * ψ ((x ∘ ⇑σ) ∘ ⇑τ) = sg σ * (w (k ∘ ⇑((Equiv.mulLeft σ) τ)) * sg ((Equiv.mulLeft σ) τ) * ψ (x ∘ ⇑((Equiv.mulLeft σ) τ)))
    simp only [Equiv.coe_mulLeft, sg_mul, Equiv.Perm.coe_mul, Function.comp_assoc]
    --> ⊢ w (k ∘ ⇑σ ∘ ⇑τ) * sg τ * ψ (x ∘ ⇑σ ∘ ⇑τ) = sg σ * (w (k ∘ ⇑σ ∘ ⇑τ) * (sg σ * sg τ) * ψ (x ∘ ⇑σ ∘ ⇑τ))
    linear_combination -(w (k ∘ σ ∘ τ) * sg τ * ψ (x ∘ σ ∘ τ)) * sg_sq σ
  have b (x) : Ψ k0 x = m k0 * ψ x := by
    simp only [Ψ, m, w, sum_mul]; sc σ; split_ifs with e
    --> σ : Equiv.Perm (Fin N);  hσ : σ ∈ univ;  e : k0 ∘ ⇑σ = k0  ⊢ 1 * sg σ * ψ (x ∘ ⇑σ) = 1 * ψ x
    · rw [h.perm σ fun i => by simpa [k0] using congrFun e i]; /-> ⊢ 1 * sg σ * (sg σ * ψ x) = 1 * ψ x -/ simp [← mul_assoc]
    --> σ : Equiv.Perm (Fin N);  hσ : σ ∈ univ;  e : ¬k0 ∘ ⇑σ = k0  ⊢ 0 * sg σ * ψ (x ∘ ⇑σ) = 0 * ψ x
    · simp
  have p : 0 < ∑ k, m k ^ 2 := sum_pos' (fun _ _ => sq_nonneg _) ⟨k0, mem_univ _, pow_pos
    (sum_pos' (fun _ _ => by simp only [w]; positivity) ⟨1, by simp [w]⟩) 2⟩
  refine ⟨fun k x => (√(∑ k, m k ^ 2))⁻¹ * Ψ k x, fun k => CC.lmul (.sum _ fun σ _ => CC.lmul (c.comp (by fun_prop) fun y =>
    (pi_norm_le_iff_of_nonneg (norm_nonneg _)).2 fun i => by simpa using norm_le_pi_norm (y ∘ σ) (σ.symm i)) continuous_const) continuous_const,
    fun σ k x => by simp only [a]; ring, fun q hq => ?_⟩
  --> q : WF N → ℝ;  hq : ∀ (c : ℝ) (φ : WF N), (q fun x => c * φ x) = c ^ 2 * q φ
  --> ⊢ ∑ k, q ((fun k x => (√(∑ k, m k ^ 2))⁻¹ * Ψ k x) k) = Av ψ q
  have e1 (k) : Av (Ψ k) q = m k ^ 2 * Av ψ q := by
    by_cases e : ∃ σ : Equiv.Perm (Fin N), k ∘ σ = k0
    --> e : ∃ σ, k ∘ ⇑σ = k0
    · obtain ⟨σ, e⟩ := e
      --> σ : Equiv.Perm (Fin N);  e : k ∘ ⇑σ = k0
      have mk : m k0 = m k := by rw [← e]; /-> ⊢ m (k ∘ ⇑σ) = m k -/ exact Fintype.sum_equiv (Equiv.mulLeft σ) _ _ fun τ => rfl
      have this (x) : Ψ k x = sg σ * (m k * ψ (x ∘ σ)) := by rw [← mk, ← b, ← e, a]; /-> ⊢ Ψ k x = sg σ * (sg σ * Ψ k x) -/ simp [← mul_assoc]
      simp only [Av, this, hq, sq (sg σ), sg_sq, one_mul, ← mul_sum]
      --> ⊢ (↑N.factorial)⁻¹ * (m k ^ 2 * ∑ i, q fun x => ψ ((x ∘ ⇑i) ∘ ⇑σ)) = m k ^ 2 * ((↑N.factorial)⁻¹ * ∑ σ, q fun x => ψ (x ∘ ⇑σ))
      rw [mul_left_comm]; congr 2; /-> ⊢ (∑ i, q fun x => ψ ((x ∘ ⇑i) ∘ ⇑σ)) = ∑ σ, q fun x => ψ (x ∘ ⇑σ) -/ exact Fintype.sum_equiv (Equiv.mulRight σ) _ _ fun τ => rfl
    --> e : ¬∃ σ, k ∘ ⇑σ = k0
    · have := hq 0 ψ; simp at this e; /-> this : (q fun x => 0) = 0;  e : ∀ (x : Equiv.Perm (Fin N)), ¬k ∘ ⇑x = k0 -/ simp [Av, Ψ, m, w, e, this]
  have e2 : ∑ k, q (Ψ k) = ∑ k, Av (Ψ k) q := by
    simp only [Av, ← mul_sum]; symm; rw [sum_comm, sum_eq_card_nsmul (b := ∑ k, q (Ψ k))]
    --> ⊢ (↑N.factorial)⁻¹ * #univ • ∑ k, q (Ψ k) = ∑ k, q (Ψ k)
    · simp [Fintype.card_perm, Nat.factorial_ne_zero]
    --> ⊢ ∀ a ∈ univ, (∑ x, q fun x_1 => Ψ x (x_1 ∘ ⇑a)) = ∑ k, q (Ψ k)
    intro σ _; symm; refine Fintype.sum_equiv (σ.symm.arrowCongr (.refl _)) _ _ fun k => ?_
    --> σ : Equiv.Perm (Fin N);  a✝ : σ ∈ univ;  k : Fin N → Bool
    --> ⊢ q (Ψ k) = q fun x => Ψ (((Equiv.symm σ).arrowCongr (Equiv.refl Bool)) k) (x ∘ ⇑σ)
    change _ = q fun x => Ψ (k ∘ σ) _
    --> ⊢ q (Ψ k) = q fun x => Ψ (k ∘ ⇑σ) (x ∘ ⇑σ)
    simp [a, hq, sq]
  simp only [hq, ← mul_sum, e2, e1, ← sum_mul, inv_pow, sq_sqrt p.le]; /-> ⊢ (∑ k, m k ^ 2)⁻¹ * ((∑ k, m k ^ 2) * Av ψ q) = Av ψ q -/ field_simp

def KK (m : ℕ) := Bool ⊕ (Bool × Fin m)
deriving Fintype
instance (m) : MeasurableSpace (KK m) := ⊤
instance (m) : MeasureSpace (KK m) := ⟨.count⟩
instance (m) : DiscreteMeasurableSpace (KK m) := ⟨fun _ => trivial⟩
instance (m) : IsFiniteMeasure (volume : Measure (KK m)) := inferInstanceAs (IsFiniteMeasure Measure.count)
lemma kk1 {m} (k : KK m) : volume {k} = 1 := Measure.count_singleton k
def KK.l {m} (b : Bool) : KK m := Sum.inl b
lemma nice_prod {Y K : Type} [MeasureSpace Y] [SigmaFinite (volume : Measure Y)] [MeasureSpace K] [Fintype K] [MeasurableSingletonClass K] [IsFiniteMeasure (volume : Measure K)]
    {F : Y × K → ℝ} (h : ∀ k, Nice fun y => F (y, k)) : Nice F := by
  classical
  have : F = fun p => ∑ k, F (p.1, k) * if p.2 = k then 1 else 0 := by simp
  rw [this]
  --> ⊢ Nice fun p => ∑ k, F (p.1, k) * if p.2 = k then 1 else 0
  exact .sum _ fun k _ => ⟨((h k).1.comp measurable_fst).mul (BM.ite (measurable_snd (measurableSet_singleton k))),
    (h k).2.mul_prod (g := fun j => if j = k then 1 else 0) .of_finite⟩
lemma int_fin {Y K : Type} [MeasureSpace Y] [SFinite (volume : Measure Y)] [MeasureSpace K] [Fintype K] [MeasurableSingletonClass K] [IsFiniteMeasure (volume : Measure K)]
    {F : Y × K → ℝ} (h : Integrable F) (o : ∀ k : K, volume {k} = 1) : ∫ p, F p = ∑ k, ∫ y, F (y, k) := by
  refine (integral_prod_symm F h).trans ?_
  --> ⊢ ∫ (y : K) (x : Y), F (x, y) = ∑ k, ∫ (y : Y), F (y, k)
  rw [integral_fintype .of_finite]; /-> ⊢ ∑ x, volume.real {x} • ∫ (x_1 : Y), F (x_1, x) = ∑ k, ∫ (y : Y), F (y, k) -/ simp [Measure.real, o]
lemma int_kk {m} {F : Space × KK m → ℝ} (h : Integrable F) : ∫ p, F p = (∑ s, ∫ y, F (y, Sum.inl s)) + ∑ k, ∫ y, F (y, Sum.inr k) :=
  (int_fin h kk1).trans (Fintype.sum_sum_type _)
def Rel2 {m n} (F : V (Space × KK m) n) (Ψ : (Fin n → Bool) → WF n) : Prop :=
  (∀ k x, F.1 (fun i => (x i, .l (k i))) = Ψ k x) ∧ ∀ x i k, (x i).2 = Sum.inr k → F.1 x = 0
lemma kk_cases {m n} (k : Fin n → KK m) : (∃ b : Fin n → Bool, KK.l ∘ b = k) ∨ ∃ i j, k i = Sum.inr j := by
  refine or_iff_not_imp_right.2 fun h => ?_
  --> h : ¬∃ i j, k i = Sum.inr j  ⊢ ∃ b, KK.l ∘ b = k
  have this (i) : ∃ b, KK.l b = k i := by
    rcases e : k i with b | j
    --> b : Bool;  e : k i = Sum.inl b  ⊢ ∃ b_1, KK.l b_1 = Sum.inl b
    exacts [⟨b, rfl⟩, (h ⟨i, j, e⟩).elim]
  choose b e using this; /-> b : Fin n → Bool;  e : ∀ (i : Fin n), KK.l (b i) = k i -/ exact ⟨b, funext e⟩
lemma kk_inj {m n} : Function.Injective fun b : Fin n → Bool => (KK.l ∘ b : _ → KK m) := Sum.inl_injective.comp_left
lemma Rel2.ip {m n} {F G : V (Space × KK m) n} {Ψ Φ} (h : Rel2 F Ψ) (k : Rel2 G Φ) : ∫ x, F.1 x * G.1 x = ∑ k, ∫ x, Ψ k x * Φ k x := by
  have p := (volume_measurePreserving_arrowProdEquivProdArrow Space (KK m) (Fin n)).symm
  --> p : MeasurePreserving (⇑(MeasurableEquiv.arrowProdEquivProdArrow Space (KK m) (Fin n)).symm) volume volume
  rw [← p.integral_comp']
  --> ⊢ ∫ (x : (Fin n → Space) × (Fin n → KK m)), ↑F ((MeasurableEquiv.arrowProdEquivProdArrow Space (KK m) (Fin n)).symm x) * ↑G ((MeasurableEquiv.arrowProdEquivProdArrow Space (KK m) (Fin n)).symm x) ∂volume = …
  refine (int_fin (p.integrable_comp_of_integrable (ii F G)) fun k => by simp [volume_pi, kk1]).trans (Fintype.sum_of_injective _ kk_inj _ _ (fun j hj => ?_) fun j => ?_).symm
  --> j : Fin n → KK m;  hj : j ∉ Set.range fun b => KK.l ∘ b
  --> ⊢ ∫ (y : Fin n → Space), ((fun x => ↑F x * ↑G x) ∘ ⇑…) (y, j) = 0
  · obtain ⟨i, a, e⟩ := (kk_cases j).resolve_left hj
    --> i : Fin n;  a : Bool × Fin m;  e : j i = Sum.inr a
    exact integral_eq_zero_of_ae (.of_forall fun x => mul_eq_zero_of_left (h.2 _ i a e) _)
  --> j : Fin n → Bool
  --> ⊢ ∫ (x : Fin n → Space), Ψ j x * Φ j x = ∫ (y : Fin n → Space), ((fun x => ↑F x * ↑G x) ∘ ⇑…) (y, KK.l ∘ j)
  · simp only [← h.1, ← k.1]; /-> ⊢ (∫ (x : Fin n → Space), (↑F fun i => (x i, KK.l (j i))) * ↑G fun i => (x i, KK.l (j i))) = … -/ rfl
lemma sum_ins {n} (F : (Fin (n+1) → Bool) → ℝ) : ∑ k, F k = ∑ s, ∑ k, F (Matrix.vecCons s k) := by
  rw [← (Fin.consEquiv fun _ => Bool).sum_comp, Fintype.sum_prod_type]; /-> ⊢ ∑ x, ∑ y, F ((Fin.consEquiv fun x => Bool) (x, y)) = ∑ s, ∑ k, F (Matrix.vecCons s k) -/ rfl
lemma an_cmul {n} (f c) (φ : WF (n+1)) : an f (fun x => c * φ x) = fun x => c * an f φ x := by
  ext x; /-> x : Fin n → Space  ⊢ an f (fun x => c * φ x) x = c * an f φ x -/ simp [an, mul_left_comm _ c, integral_const_mul]
def rdm0 {N} (ψ : WF N) := Av ψ fun φ => ∫ x, φ x * φ x
def rdm1 {n} (ψ : WF (n+3)) (f g : Space → ℝ) := (n+3) * Av ψ fun φ => ∫ x, an f φ x * an g φ x
def rdm2 {n} (ψ : WF (n+3)) (f g F G : Space → ℝ) := (n+3) * (n+2) * Av ψ fun φ => ∫ x, an g (an f φ) x * an G (an F φ) x
open scoped MatrixOrder in
lemma Pos.fac {m} {K : Fin m → Fin m → ℝ} (h : Pos K) (s : ∀ i j, K i j = K j i) : ∃ B : Fin m → Fin m → ℝ, ∀ i j, ∑ k, B k i * B k j = K i j := by
  have : (Matrix.of K).PosSemidef := .of_dotProduct_mulVec_nonneg (by ext i j; exact s j i) fun x => (h x).trans_eq (by
    --> x : Fin m → ℝ  ⊢ ∑ i, ∑ j, x i * x j * K i j = star x ⬝ᵥ (Matrix.of K).mulVec x
    simp [dotProduct, Matrix.mulVec, mul_sum]; /-> ⊢ ∑ i, ∑ j, x i * x j * K i j = ∑ i, ∑ i_1, x i * (K i i_1 * x i_1) -/ sring)
  obtain ⟨B, e⟩ := CStarAlgebra.nonneg_iff_eq_star_mul_self.1 this.nonneg
  --> B : Matrix (Fin m) (Fin m) ℝ;  e : Matrix.of K = star B * B
  exact ⟨B, fun i j => (congrFun₂ e i j).symm⟩
theorem rdm_rp {n u m} {ψ : WF (n+3)} (h : PA u ψ) (c : CC ψ) (g : Fin m → Space → ℝ) (ng : ∀ p, Nice (g p))
    (S : Pos fun p q : Fin m => dl p q - ∫ x, g p x * g q x) :
    Rp (rdm0 ψ) (fun p q => rdm1 ψ (g p) (g q)) fun p q P Q => rdm2 ψ (g p) (g q) (g P) (g Q) := by
  obtain ⟨B, hB⟩ := S.fac fun i j => by simp [dl_comm, mul_comm]
  --> B : Fin m → Fin m → ℝ
  --> hB : ∀ (i j : Fin m), ∑ k, B k i * B k j = dl ↑i ↑j - ∫ (x : Space), g i x * g j x
  obtain ⟨b, nb, hb⟩ : ∃ b : Space → ℝ, Nice b ∧ ∫ x, b x * b x = 1 := by
    let β : ContDiffBump (0:Space) := default
    have : CC fun x => √(β.normed volume x) := ⟨β.continuous_normed.sqrt, β.hasCompactSupport_normed.comp_left sqrt_zero⟩
    exact ⟨_, ⟨this.bm, this.int⟩, by simp only [mul_self_sqrt (β.nonneg_normed _), β.integral_normed]⟩
  let e (p s) (y : Space × KK m) : ℝ := Sum.elim (fun t => (if t = s then 1 else 0) * g p y.1) (fun k : Bool × Fin m => (if k.1 = s then B k.2 p else 0) * b y.1) y.2
  have ne (p s) : Nice (e p s) := nice_prod (by rintro (t|k); /-> p : Fin m;  s t : Bool  ⊢ Nice fun y => e p s (y, Sum.inl t) -/ exacts [(ng p).cmul _, nb.cmul _])
  have o (p s q t) : ∫ y, e p s y * e q t y = if s = t then dl p q else 0 := by
    rw [int_kk ((ne p s).1.imul (ne q t).2)]
    --> ⊢ (∑ s_1, ∫ (y : Space), e p s (y, Sum.inl s_1) * e q t (y, Sum.inl s_1)) + ∑ k, ∫ (y : Space), e p s (y, Sum.inr k) * e q t (y, Sum.inr k) = if s = t then dl ↑p ↑q else 0
    simp only [e, Sum.elim_inl, Sum.elim_inr, mul_mul_mul_comm _ (b _) (ite _ _ _), integral_const_mul, hb]
    --> ⊢ (∑ s_1, ∫ (y : Space), (if s_1 = s then 1 else 0) * g p y * ((if s_1 = t then 1 else 0) * g q y)) + ∑ x, ((if x.1 = s then B x.2 p else 0) * if x.1 = t then B x.2 q else 0) * 1 = if s = t then dl ↑p ↑q else 0
    cases s <;> cases t <;> simp [Fintype.sum_prod_type, hB]
  let A := car e ne o
  have st {n} {F : V (Space × KK m) (n+1)} {Ψ} (r : Rel2 F Ψ) (p s) : Rel2 (A.a p s F) fun k => an (g p) (Ψ (Matrix.vecCons s k)) := by
    refine ⟨fun k x => (int_kk (sl (ne p s) F.2.1.1 _)).trans ?_, fun x i k z => integral_eq_zero_of_ae (.of_forall fun y => mul_eq_zero_of_right _ (r.2 _ i.succ k (by simpa [ins0])))⟩
    --> k : Fin n → Bool;  x : Fin n → Space
    --> ⊢ (∑ s_1, ∫ (y : Space), e p s (y, Sum.inl s_1) * ↑F (ins 0 (y, Sum.inl s_1) fun i => (x i, KK.l (k i)))) + ∑ k_1, ∫ (y : Space), e p s (y, Sum.inr k_1) * ↑F (ins 0 (y, Sum.inr k_1) fun i => (x i, KK.l (k i))) = (fun k => an (g p) (Ψ (Matrix.vecCons s k))) k x
    have a (y j x) : F.1 (ins 0 (y, Sum.inr j) x) = 0 := r.2 _ 0 j (by rw [ins_same])
    have d (y t) : F.1 (ins 0 (y, Sum.inl t) fun i => (x i, .l (k i))) = Ψ (Matrix.vecCons t k) (ins 0 y x) := by
      rw [← r.1, ins0, ins0]; refine congrArg F.1 ?_; funext i; /-> i : Fin n.succ  ⊢ Matrix.vecCons (y, Sum.inl t) (fun i => (x i, KK.l (k i))) i = (Matrix.vecCons y x i, KK.l (Matrix.vecCons t k i)) -/ exact Fin.cases rfl (fun i => rfl) i
    simp only [a, d]; /-> ⊢ (∑ x_1, ∫ (y : Space), e p s (y, Sum.inl x_1) * Ψ (Matrix.vecCons x_1 k) (ins 0 y x)) + ∑ x, ∫ (y : Space), e p s (y, Sum.inr x) * 0 = an (g p) (Ψ (Matrix.vecCons s k)) x -/ cases s <;> simp [e, an]
  obtain ⟨Ψ, c1, c2, c3⟩ := embed h c
  --> Ψ : (Fin (n + 3) → Bool) → WF (n + 3);  c1 : ∀ (k : Fin (n + 3) → Bool), CC (Ψ k)
  --> c2 : ∀ (σ : Equiv.Perm (Fin (n + 3))) (k : Fin (n + 3) → Bool) (x : Fin (n + 3) → Space), Ψ (k ∘ ⇑σ) (x ∘ ⇑σ) = sg σ * Ψ k x
  --> c3 : ∀ (q : WF (n + 3) → ℝ), (∀ (c : ℝ) (φ : WF (n + 3)), (q fun x => c * φ x) = c ^ 2 * q φ) → ∑ k, q (Ψ k) = Av ψ q
  let κ := √((n+3).factorial)
  let F0 : (Fin (n+3) → KK m) → WF (n+3) := Function.extend (fun b => KK.l ∘ b) (fun k x => κ * Ψ k x) 0
  have f1 (k) : F0 (KK.l ∘ k) = fun x => κ * Ψ k x := kk_inj.extend_apply _ _ k
  have f2 (k i j) (z : k i = Sum.inr j) : F0 k = 0 := Function.extend_apply' _ _ k (by rintro ⟨a, rfl⟩; /-> i : Fin (n + 3);  j : Bool × Fin m;  a : Fin (n + 3) → Bool;  z : (KK.l ∘ a) i = Sum.inr j  ⊢ False -/ cases z)
  obtain ⟨F, r⟩ : ∃ F : V (Space × KK m) (n+3), Rel2 F fun k x => κ * Ψ k x := by
    have p := volume_measurePreserving_arrowProdEquivProdArrow Space (KK m) (Fin (n+3))
    --> p : MeasurePreserving (⇑(MeasurableEquiv.arrowProdEquivProdArrow Space (KK m) (Fin (n + 3)))) volume volume
    have : Nice fun p : _ × _ => F0 p.2 p.1 := nice_prod fun k => by
      --> k : Fin (n + 3) → KK m  ⊢ Nice fun y => F0 (y, k).2 (y, k).1
      obtain ⟨k, rfl⟩ | ⟨i, j, z⟩ := kk_cases k
      --> k : Fin (n + 3) → Bool  ⊢ Nice fun y => F0 (y, KK.l ∘ k).2 (y, KK.l ∘ k).1
      · simp only [f1]; /-> ⊢ Nice fun y => κ * Ψ k y -/ exact Nice.cmul ⟨(c1 k).bm, (c1 k).int⟩ _
      --> i : Fin (n + 3);  j : Bool × Fin m;  z : k i = Sum.inr j
      · simp only [f2 k i j z]; /-> ⊢ Nice fun y => 0 y -/ exact ⟨.const 0, integrable_zero _ _ _⟩
    --> this : Nice fun p => F0 p.2 p.1
    have a (σ : Equiv.Perm _) (k x) : F0 (k ∘ σ) (x ∘ σ) = sg σ * F0 k x := by
      obtain ⟨k, rfl⟩ | ⟨i, j, z⟩ := kk_cases k
      --> k : Fin (n + 3) → Bool  ⊢ F0 ((KK.l ∘ k) ∘ ⇑σ) (x ∘ ⇑σ) = sg σ * F0 (KK.l ∘ k) x
      · simp only [Function.comp_assoc, f1, c2]; /-> ⊢ κ * (sg σ * Ψ k x) = sg σ * (κ * Ψ k x) -/ ring
      --> i : Fin (n + 3);  j : Bool × Fin m;  z : k i = Sum.inr j
      · simp [f2 k i j z, f2 (k ∘ σ) (σ.symm i) j (by simpa)]
    exact ⟨⟨fun x => F0 (fun i => (x i).2) fun i => (x i).1, ⟨this.1.comp p.measurable, p.integrable_comp_of_integrable this.2⟩,
      fun σ x => a σ (fun i => (x i).2) fun i => (x i).1⟩, fun k x => congrFun (f1 k) x, fun x i k z => congrFun (f2 _ i k z) _⟩
  have ip {k} (F G : V (Space × KK m) k) : A.ip F G = (k.factorial : ℝ)⁻¹ * ∫ x, F.1 x * G.1 x := rfl
  have hm {N} (c) (φ χ : WF N) : ∫ x, c * φ x * (c * χ x) = c ^ 2 * ∫ x, φ x * χ x := by rw [← integral_const_mul]; /-> ⊢ ∫ (x : Fin N → Space), c * φ x * (c * χ x) = ∫ (a : Fin N → Space), c ^ 2 * (φ a * χ a) -/ sring
  have k2 : κ ^ 2 = (n+3).factorial := sq_sqrt (by positivity)
  convert A.rep F using 1
  --> ⊢ rdm0 ψ = (A.ip F) F
  · rw [rdm0, ← c3 _ fun _ _ => hm .., ip, r.ip r]; simp only [hm, ← mul_sum, k2]; /-> ⊢ ∑ k, ∫ (x : Fin (n + 3) → Space), Ψ k x * Ψ k x = (↑(n + 3).factorial)⁻¹ * (↑(n + 3).factorial * ∑ i, ∫ (x : Fin (n + 3) → Space), Ψ i x * Ψ i x) -/ field_simp
  --> ⊢ (fun p q => rdm1 ψ (g p) (g q)) = fun p q => ∑ s, (A.ip ((A.a p s) F)) ((A.a q s) F)
  · ext p q; rw [rdm1, ← c3 _ fun _ _ => by simp only [an_cmul, hm], sum_ins, mul_sum]; sc s
    --> p q : Fin m;  s : Bool;  hs : s ∈ univ
    --> ⊢ (↑n + 3) * ∑ k, ∫ (x : Fin (n + 2) → Space), an (g p) (Ψ (Matrix.vecCons s k)) x * an (g q) (Ψ (Matrix.vecCons s k)) x = (A.ip ((A.a p s) F)) ((A.a q s) F)
    rw [ip, (st r p s).ip (st r q s)]; simp only [an_cmul, hm, ← mul_sum, k2, Nat.factorial_succ]; push_cast; field_simp; /-> ⊢ (↑n + 3) * ∑ x, ∫ (x_1 : Fin (n + 2) → Space), an (g p) (Ψ (Matrix.vecCons s x)) x_1 * an (g q) (Ψ (Matrix.vecCons s x)) x_1 = (∑ x, ∫ (x_1 : Fin (n + 2) → Space), an (g p) (Ψ (Matrix.vecCons s x)) x_1 * an (g q) (Ψ (Matrix.vecCons s x)) x_1) * (↑n + 2 + 1) -/ ring
  --> ⊢ (fun p q P Q => rdm2 ψ (g p) (g q) (g P) (g Q)) = fun p q P Q => ∑ s, ∑ t, (A.ip ((A.a q t) ((A.a p s) F))) ((A.a Q t) ((A.a P s) F))
  · ext p q P Q; rw [rdm2, ← c3 _ fun _ _ => by simp only [an_cmul, hm], sum_ins, mul_sum]; sc s; rw [sum_ins, mul_sum]; sc t
    --> p q P Q : Fin m;  s : Bool;  hs : s ∈ univ;  t : Bool;  ht : t ∈ univ
    --> ⊢ (↑n + 3) * (↑n + 2) * ∑ k, ∫ (x : Fin (n + 1) → Space), an (g q) (an (g p) (Ψ (Matrix.vecCons s (Matrix.vecCons t k)))) x * an (g Q) (an (g P) (Ψ (Matrix.vecCons s (Matrix.vecCons t k)))) x = …
    rw [ip, (st (st r p s) q t).ip (st (st r P s) Q t)]; simp only [an_cmul, hm, ← mul_sum, k2, Nat.factorial_succ]; push_cast; field_simp; /-> ⊢ (↑n + 3) * (↑n + 2) * ∑ x, ∫ (x_1 : Fin (n + 1) → Space), an (g q) (an (g p) (Ψ (Matrix.vecCons s (Matrix.vecCons t x)))) x_1 * an (g Q) (an (g P) (Ψ (Matrix.vecCons s (Matrix.vecCons t x)))) x_1 = (∑ x, ∫ (x_1 : Fin (n + 1) → Space), an (g q) (an (g p) (Ψ (Matrix.vecCons s (Matrix.vecCons t x)))) x_1 * an (g Q) (an (g P) (Ψ (Matrix.vecCons s (Matrix.vecCons t x)))) x_1) * (↑n + 2 + 1) * (↑n + 1 + 1) -/ ring
end
end

/-! ## Sos -/
section
open MeasureTheory Finset Real Numerics
noncomputable section
def Kg (Z : ℕ → ℕ → ℕ → ℝ) (k x r y s : ℕ) := ∑ b ∈ range 26, ∑ M ∈ range (nM b), ∑ i ∈ range (zsz k b), ∑ j ∈ range (zsz k b), Z b i j *
  ((∑ K ∈ range (2 * (k/4) + 1), if zpos k r b K = i then CG (k/4) x b K M else 0) * ∑ K ∈ range (2 * (k/4) + 1), if zpos k s b K = j then CG (k/4) y b K M else 0)
lemma guard0 {p : Prop} [Decidable p] {x : ℝ} (h : p → x = 0) : (if p then 0 else x) = x := by split_ifs with k; exacts [(h k).symm, rfl]
lemma Zk_eq (k b i j) : Zk k b i j = Zk0 k b i j := ite_eq_right_iff.2 fun h => by
  --> ⊢ Zk1 (zof k b 0 + max i j) (min i j) = Zk0 k b i j
  simp only [Zk1, h, min_le_max, if_true]; rcases le_total i j with l | l <;> simp [l]
  --> l : i ≤ j  ⊢ Zk0 k b j i = Zk0 k b i j
  simp only [Zk0, RD, and_comm, mul_comm (ZF k b j _), add_comm (rwt b j), max_comm, min_comm, add_comm (rinfo (_ + j) 2), mul_comm (1 - (rinfo (_ + j) 3 : ℝ))]
lemma ker_eq (z k x r y s) : ker z k x r y s = Kg (Zk z) k x r y s := by
  rw [ker, guard0 fun h => by exact sum_eq_zero fun b hb => if_pos (sum_eq_zero_iff.1 h b hb)]; unfold Kg; sc b
  --> b : ℕ;  hb : b ∈ range 26  ⊢ (long)
  rw [guard0 fun h => sum_eq_zero fun K a => sum_eq_zero fun L c => ?_]
  · simp only [sum_mul_sum]; simp only [mul_sum]; conv_rhs => enter [2, M]; rw [comm22]
    rw [comm12 (s := range (nM b))]; sc K L
    --> K : ℕ;  hK : K ∈ range (2 * (k / 4) + 1);  L : ℕ;  hL : L ∈ range (2 * (k / 4) + 1)
    --> ⊢ (if zpos k r b K < zsz k b ∧ zpos k s b L < zsz k b then ∑ i ∈ range (nM b), Zk z b (zpos k r b K) (zpos k s b L) * (CG (k / 4) x b K i * CG (k / 4) y b L i) else 0) = ∑ a ∈ range (nM b), ∑ a_1 ∈ range (zsz k b), ∑ b_1 ∈ range (zsz k b), Zk z b a_1 b_1 * ((if zpos k r b K = a_1 then CG (k / 4) x b K a else 0) * if zpos k s b L = b_1 then CG (k / 4) y b L a else 0)
    simp only [mul_ite, ite_mul, mul_zero, zero_mul, sum_ite_eq, sum_ite_irrel, sum_const_zero, mem_range]
    --> ⊢ … = if zpos k s b L < zsz k b then if zpos k r b K < zsz k b then ∑ x_1 ∈ range (nM b), Zk z b (zpos k r b K) (zpos k s b L) * (CG (k / 4) x b K x_1 * CG (k / 4) y b L x_1) else 0 else 0
    split_ifs <;> first | rfl | omega
  --> h : liveb (k / 4) x y b = 0;  K : ℕ;  a : K ∈ range (2 * (k / 4) + 1);  L : ℕ
  --> c : L ∈ range (2 * (k / 4) + 1)
  --> ⊢ (if zpos k r b K < zsz k b ∧ zpos k s b L < zsz k b then Zk z b (zpos k r b K) (zpos k s b L) * ∑ M ∈ range (nM b), CG (k / 4) x b K M * CG (k / 4) y b L M else 0) = 0
  rw [sum_eq_zero fun M m => ?_]; /-> ⊢ (if zpos k r b K < zsz k b ∧ zpos k s b L < zsz k b then Zk z b (zpos k r b K) (zpos k s b L) * 0 else 0) = 0 -/ · simp
  --> M : ℕ;  m : M ∈ range (nM b)  ⊢ CG (k / 4) x b K M * CG (k / 4) y b L M = 0
  rcases mul_eq_zero.1 (sum_eq_zero_iff.1 h M m) with e | e
  --> e : cnz (k / 4) x b M = 0
  · have := sum_eq_zero_iff.1 e K a; simp at this; /-> this : CG (k / 4) x b K M = 0 -/ simp [this]
  --> e : cnz (k / 4) y b M = 0
  · have := sum_eq_zero_iff.1 e L c; simp at this; /-> this : CG (k / 4) y b L M = 0 -/ simp [this]
lemma Pos.dual {ι : Type} [Fintype ι] {K : ι → ι → ℝ} (h : Pos K) (s : ∀ i j, K i j = K j i) {Z : ι → ι → ℝ} (k : Pos Z) : 0 ≤ ∑ i, ∑ j, Z i j * K i j := by
  let e := Fintype.equivFin ι
  obtain ⟨B, b⟩ := Pos.fac (K := fun i j => K (e.symm i) (e.symm j)) (fun w => by simpa [← e.sum_comp] using h (w ∘ e)) fun _ _ => s ..
  --> B : Fin (Fintype.card ι) → Fin (Fintype.card ι) → ℝ
  --> b : ∀ (i j : Fin (Fintype.card ι)), ∑ k, B k i * B k j = K (e.symm i) (e.symm j)
  have c (i j) := b (e i) (e j); simp only [e.symm_apply_apply] at c
  --> c : ∀ (i j : ι), ∑ k, B k (e i) * B k (e j) = K i j
  simp only [← c, mul_sum]; rw [← comm12]; /-> ⊢ 0 ≤ ∑ a, ∑ b, ∑ c, Z b c * (B a (e b) * B a (e c)) -/ exact sum_nonneg fun u _ => (k fun i => B u (e i)).trans_eq (by sring)
lemma Kg_pos {ι : Type} [Fintype ι] {Z k} (h : ∀ b < 26, psd (zsz k b) (Z b)) (x r : ι → ℕ) : Pos fun i j => Kg Z k (x i) (r i) (x j) (r j) := fun w => by
  --> ⊢ 0 ≤ ∑ i, ∑ j, w i * w j * (fun i j => Kg Z k (x i) (r i) (x j) (r j)) i j
  unfold Kg
  --> ⊢ 0 ≤ ∑ i, ∑ j, w i * w j * (fun i j => ∑ b ∈ range 26, ∑ M ∈ range (nM b), ∑ i_1 ∈ range (zsz k b), ∑ j_1 ∈ range (zsz k b), Z b i_1 j_1 * ((∑ K ∈ range (2 * (k / 4) + 1), if zpos k (r i) b K = i_1 then CG (k / 4) (x i) b K M else 0) * ∑ K ∈ range (2 * (k / 4) + 1), if zpos k (r j) b K = j_1 then CG (k / 4) (x j) b K M else 0)) i j
  obtain ⟨U, e⟩ : ∃ U : ι → ℕ → ℕ → ℕ → ℝ, ∀ p b M i, (∑ K ∈ range (2 * (k/4) + 1), if zpos k (r p) b K = i then CG (k/4) (x p) b K M else 0) = U p b M i := ⟨_, fun _ _ _ _ => rfl⟩
  simp only [e]; simp only [mul_sum]; rw [← comm12]; refine sum_nonneg fun b hb => ?_
  --> b : ℕ;  hb : b ∈ range 26
  --> ⊢ 0 ≤ ∑ b_1, ∑ c, ∑ x ∈ range (nM b), ∑ x_1 ∈ range (zsz k b), ∑ i ∈ range (zsz k b), w b_1 * w c * (Z b x_1 i * (U b_1 b x x_1 * U c b x i))
  rw [← comm12]; refine sum_nonneg fun M _ => (h b (mem_range.1 hb) fun i => ∑ p, w p * U p b M i).trans_eq ?_
  --> M : ℕ;  x✝ : M ∈ range (nM b)
  --> ⊢ ∑ i ∈ range (zsz k b), ∑ j ∈ range (zsz k b), (∑ p, w p * U p b M i) * Z b i j * ∑ p, w p * U p b M j = ∑ b_1, ∑ c, ∑ x ∈ range (zsz k b), ∑ i ∈ range (zsz k b), w b_1 * w c * (Z b x i * (U b_1 b M x * U c b M i))
  rw [comm22]; sc i j; rw [sum_mul, sum_mul_sum]; /-> i : ℕ;  hi : i ∈ range (zsz k b);  j : ℕ;  hj : j ∈ range (zsz k b)  ⊢ ∑ i_1, ∑ j_1, w i_1 * U i_1 b M i * Z b i j * (w j_1 * U j_1 b M j) = ∑ a, ∑ b_1, w a * w b_1 * (Z b i j * (U a b M i * U b_1 b M j)) -/ sring
lemma ker_pos {ι : Type} [Fintype ι] (k) (h : k < 5) (x r : ι → ℕ) (m : ι → Bool) : Pos fun i j => if m i ∧ m j then ker k k (x i) (r i) (x j) (r j) else 0 := fun w => by
  --> ⊢ 0 ≤ ∑ i, ∑ j, w i * w j * (fun i j => if m i = true ∧ m j = true then ker k k (x i) (r i) (x j) (r j) else 0) i j
  refine (Kg_pos (Z := Zk k) (k := k) (fun b _ x => ?_) x r fun i => if m i then w i else 0).trans_eq ?_
  --> b : ℕ;  x✝ : b < 26;  x : ℕ → ℝ
  · refine (sum_nonneg (s := range (zrk k b)) fun u _ => mul_self_nonneg (∑ i ∈ range (zsz k b), x i * ZF k b i u)).trans_eq ?_
    --> ⊢ ∑ i ∈ range (zrk k b), (∑ i_1 ∈ range (zsz k b), x i_1 * ZF k b i_1 i) * ∑ i_1 ∈ range (zsz k b), x i_1 * ZF k b i_1 i = …
    simp only [sum_mul_sum]; rw [comm12]; sc i j
    --> i : ℕ;  hi : i ∈ range (zsz k b);  j : ℕ;  hj : j ∈ range (zsz k b)
    --> ⊢ ∑ a ∈ range (zrk k b), x i * ZF k b i a * (x j * ZF k b j a) = x i * Zk k b i j * x j
    simp [Zk_eq, Zk0, h, Nat.mod_eq_of_lt h, mem_range.1 hi, mem_range.1 hj, mul_sum, sum_mul]; /-> ⊢ … = ∑ i_1 ∈ range (zrk k b), x i * (ZF k b i i_1 * ZF k b j i_1) * x j -/ sring
  --> ⊢ ∑ i, ∑ j, ((if m i = true then w i else 0) * if m j = true then w j else 0) * (fun i j => Kg (Zk k) k (x i) (r i) (x j) (r j)) i j = …
  · sc i j; beta_reduce; /-> i : ι;  hi : i ∈ univ;  j : ι;  hj : j ∈ univ  ⊢ … * Kg (Zk k) k (x i) (r i) (x j) (r j) = w i * w j * … -/ cases m i <;> cases m j <;> simp [ker_eq]
abbrev Ob := Fin nob
abbrev RI := Unit ⊕ (Ob × Ob) ⊕ (Ob × Ob × Ob × Ob)
def zG0 (i j : Option (Ob × Ob)) := let m (i : Option (Ob × Ob)) := i.elim true fun i => decide (0 < wt i.1 + wt i.2)
  if m i ∧ m j then ker 1 1 (i.elim 2401 fun i => pa i.1 i.2) (i.elim (nsh * nsh) fun i => pr i.1 i.2) (j.elim 2401 fun i => pa i.1 i.2) (j.elim (nsh * nsh) fun i => pr i.1 i.2) else 0
abbrev TI := (Bool × Ob) ⊕ (Ob × Ob × Ob)
def tM : TI → Bool := Sum.elim (fun _ => true) fun i => decide (max i.2.1.1 i.2.2.1 < 5)
def tA : TI → ℕ := Sum.elim (fun i => 784 + om i.2) fun i => ta i.1 i.2.1 i.2.2
def tR : TI → ℕ := Sum.elim (fun i => i.1.toNat * nsh + osh i.2) fun i => tr i.1 i.2.1 i.2.2
def zT (i j : TI) := if tM i ∧ tM j then ker 4 4 (tA i) (tR i) (tA j) (tR j) else 0
def SOS (v : RI → ℝ) := let o := v (.inl ()); let g (a b) := v (.inr (.inl (a, b))); let G (a b c d) := v (.inr (.inr (a, b, c, d)))
  ∑ i, ∑ j, zG0 i j * kG0 o g G i j + ∑ i : Ob × Ob, ∑ j : Ob × Ob, ZP 2 i.1 i.2 j.1 j.2 * kG1 g G i j + ∑ i : Ob × Ob, ∑ j : Ob × Ob, ZP 3 i.1 i.2 j.1 j.2 * kQ o g G i j + ∑ i, ∑ j, zT i j * kT o g G i j
lemma SOS_lin (a : ℝ) (v w : RI → ℝ) : SOS (a • v + w) = a * SOS v + SOS w := by
  have e {x y z X Y Z : ℝ} (h : x = a * y + z) (k : X = a * Y + Z) : x + X = a * (y + Y) + (z + Z) := by linarith
  refine e (e (e ?_ ?_) ?_) ?_ <;> simp only [mul_sum, ← sum_add_distrib] <;> sc i j
  --> i : Option (Ob × Ob);  hi : i ∈ univ;  j : Option (Ob × Ob);  hj : j ∈ univ  ⊢ (long)
  · rcases i with _ | ⟨p,q⟩ <;> rcases j with _ | ⟨P,Q⟩ <;> simp only [kG0, Pi.add_apply, Pi.smul_apply, smul_eq_mul] <;> ring
  --> i : Ob × Ob;  hi : i ∈ univ;  j : Ob × Ob;  hj : j ∈ univ  ⊢ (long)
  · simp only [kG1, Pi.add_apply, Pi.smul_apply, smul_eq_mul]; ring
  --> i : Ob × Ob;  hi : i ∈ univ;  j : Ob × Ob;  hj : j ∈ univ  ⊢ (long)
  · simp only [kQ, Pi.add_apply, Pi.smul_apply, smul_eq_mul]; ring
  --> i : TI;  hi : i ∈ univ;  j : TI;  hj : j ∈ univ  ⊢ (long)
  · rcases i with ⟨_|_,p⟩ | ⟨p,q,r⟩ <;> rcases j with ⟨_|_,P⟩ | ⟨P,Q,R⟩ <;> simp only [kT, Pi.add_apply, Pi.smul_apply, smul_eq_mul] <;> ring
lemma zG0_e (p q P Q : Ob) : zG0 (some (p,q)) (some (P,Q)) = ZP 1 p q P Q := by simp only [zG0, ZP, Option.elim, decide_eq_true_eq]
lemma ZC_e (p q : Ob) : ZC p q = zG0 none (some (p,q)) + zG0 (some (p,q)) none := by simp [zG0, ZC]
lemma zT_e (p q r P Q R : Ob) : zT (.inr (p,q,r)) (.inr (P,Q,R)) = ZT p q r P Q R := by simp [zT, ZT, tM, tA, tR]
lemma ZL_e (t) (p P : Ob) : zT (.inl (t,p)) (.inl (t,P)) = ZL t.toNat p P := by simp [zT, ZL, tM, tA, tR]
lemma ZX_e (t : Bool) (m p q r : Ob) : ZX t.toNat m p q r = zT (.inl (t,m)) (.inr (p,q,r)) + zT (.inr (p,q,r)) (.inl (t,m)) := by simp [zT, ZX, tM, tA, tR]
lemma ZT_0 {p q r P Q R} (h : ¬(max q r < 5 ∧ max Q R < 5)) : ZT p q r P Q R = 0 := if_neg h
variable [FB]
lemma sum5 {f : ℕ → ℝ} (h : ∀ x, 5 ≤ x → f x = 0) : ∑ x ∈ range 5, f x = ∑ x ∈ range nob, f x :=
  sum_subset (range_mono (FB.Ob.1.trans FB.Ob.2.1)) fun x _ k => h x (by simpa using k)
set_option maxHeartbeats 4000000 in
lemma SOS_eq (v) : SOS v = v (.inl ()) * sos0 + (∑ a : Ob, ∑ b : Ob, v (.inr (.inl (a,b))) * sos1 a b + ∑ a : Ob, ∑ b : Ob, ∑ c : Ob, ∑ d : Ob, v (.inr (.inr (a,b,c,d))) * sos2 a b c d) := by
  have l (s : Finset RI) : SOS (∑ i ∈ s, v i • fun j => if i = j then 1 else 0) = ∑ i ∈ s, v i * SOS fun j => if i = j then 1 else 0 := by
    induction s using Finset.cons_induction with
    --> ⊢ SOS (∑ i ∈ ∅, v i • fun j => if i = j then 1 else 0) = ∑ i ∈ ∅, v i * SOS fun j => if i = j then 1 else 0
    | empty => simpa using SOS_lin 1 0 0
    --> a : RI;  h✝ : a ∉ s
    --> ih : SOS (∑ i ∈ s, v i • fun j => if i = j then 1 else 0) = ∑ i ∈ s, v i * SOS fun j => if i = j then 1 else 0
    --> ⊢ SOS (∑ i ∈ cons a s h✝, …) = ∑ i ∈ cons a s h✝, …
    | cons a s _ ih => rw [sum_cons, SOS_lin, ih, sum_cons]
  replace l := l univ; rw [← pi_eq_sum_univ] at l
  --> l : SOS v = ∑ i, v i * SOS fun j => if i = j then 1 else 0
  simp only [l, Fintype.sum_sum_type, Fintype.sum_prod_type, Fintype.sum_unique]; clear l
  --> ⊢ (v (Sum.inl default) * SOS fun j => if Sum.inl default = j then 1 else 0) + ((∑ x, ∑ y, v (Sum.inr (Sum.inl (x, y))) * SOS fun j => if Sum.inr (Sum.inl (x, y)) = j then 1 else 0) + ∑ x, ∑ x_1, ∑ x_2, ∑ y, v (Sum.inr (Sum.inr (x, x_1, x_2, y))) * SOS fun j => if Sum.inr (Sum.inr (x, x_1, x_2, y)) = j then 1 else 0) = …
  refine congrArg₂ _ (congrArg _ ?z) (congrArg₂ _ ?o ?t)
  --> ⊢ (SOS fun j => if Sum.inl default = j then 1 else 0) = sos0
  case' z => rw [sos0, show ker 1 1 2401 (nsh * nsh) 2401 (nsh * nsh) = zG0 none none by simp [zG0]]
  case' o => sc a b; refine congrArg _ ?_; rw [sos1, sum5 fun x h => by simp (disch := omega) [ZT_0]]
  case' t =>
    --> ⊢ (∑ x, ∑ x_1, ∑ x_2, ∑ y, v (Sum.inr (Sum.inr (x, x_1, x_2, y))) * SOS fun j => if Sum.inr (Sum.inr (x, x_1, x_2, y)) = j then 1 else 0) = ∑ a, ∑ b, ∑ c, ∑ d, v (Sum.inr (Sum.inr (a, b, c, d))) * sos2 ↑a ↑b ↑c ↑d
    sc a b c d; refine congrArg _ ?_
    --> a : Ob;  ha : a ∈ univ;  b : Ob;  hb : b ∈ univ;  c : Ob;  hc : c ∈ univ;  d : Ob;  hd : d ∈ univ
    --> ⊢ (SOS fun j => if Sum.inr (Sum.inr (a, b, c, d)) = j then 1 else 0) = sos2 ↑a ↑b ↑c ↑d
    have e (a b c d) : (if max c d < 5 ∨ max b (min c d) < 5 then sosT a b c d else 0) = sosT a b c d := ite_eq_left_iff.2 fun h => by
      --> ha : a✝ ∈ univ;  hb : b✝ ∈ univ;  hc : c✝ ∈ univ;  hd : d✝ ∈ univ;  a b c d : ℕ
      --> h : ¬(max c d < 5 ∨ max b (min c d) < 5)  ⊢ 0 = sosT a b c d
      simp (disch := omega) only [sosT, ZT, ZX, if_neg]; /-> ⊢ 0 = 0 + 0 - (0 + 0) + 0 + ∑ x ∈ range 5, (2 * 0 - 0 - 0 - 0) -/ simp
    rw [sos2, e, sosT, sum5 fun x h => by simp (disch := omega) [ZT_0], ite_eq_left_iff.2 fun h => (sum_eq_zero fun _ _ => ZT_0 h).symm]
  --> ⊢ … = ZP 1 ↑a ↑c ↑d ↑b - 2 * ZP 2 ↑a ↑d ↑c ↑b - ZP 2 ↑a ↑c ↑d ↑b + ZP 3 ↑a ↑b ↑c ↑d + (ZX 0 ↑a ↑b ↑d ↑c - ZX 1 ↑a ↑b ↑d ↑c + ∑ x ∈ range nob, ZT x (↑b) (↑a) x ↑d ↑c + ∑ x ∈ range nob, (2 * ZT (↑d) (↑b) x (↑a) (↑c) x - ZT (↑c) x (↑b) (↑a) x ↑d - ZT (↑d) x (↑b) (↑a) (↑c) x - ZT (↑d) (↑b) x (↑a) x ↑c))
  all_goals
    have x0 := ZX_e false; have x1 := ZX_e true; simp only [Bool.toNat_false, Bool.toNat_true] at x0 x1
    simp only [SOS, Fintype.sum_option, Fintype.sum_sum_type, Fintype.sum_prod_type, Fintype.sum_bool, kG0, kG1, kQ, kT, zG0_e, zT_e, ZL_e, sum_range, x0, x1, ZC_e, Bool.toNat_false, Bool.toNat_true,
      reduceCtorEq, Sum.inr.injEq, Sum.inl.injEq, Prod.mk.injEq, if_true, if_false, mul_zero, add_zero, zero_add, sub_zero, sum_const_zero]
    simp only [dl, Fin.val_inj, ite_and, mul_add, mul_sub, sub_mul, sum_add_distrib, sum_sub_distrib]
    simp only [mul_ite, ite_mul, mul_zero, zero_mul, mul_one, one_mul, sum_ite_irrel, sum_const_zero, sum_ite_eq, sum_ite_eq', mem_univ, if_true, ← sum_mul, ← mul_sum]
    ring
lemma res2_0 {a b c d} (ha : a < nob) (hb : b < nob) (hc : c < nob) (hd : d < nob)
    (h : wt a + wt b + wt c + wt d < 2 ∨ lv4 (om a) (om b) (om c) (om d) = 0 ∧ 5 ≤ max c d ∧ 5 ≤ max b (min c d)) : res2 a b c d = 0 := by
  rcases h with h | h
  --> h : wt a + wt b + wt c + wt d < 2
  · have w (p) : p < 5 → wt p = 1 := fun h => if_pos (h.trans_le FB.Ob.1)
    have := w b; have := w c; have := w d
    --> this✝¹ : b < 5 → wt b = 1;  this✝ : c < 5 → wt c = 1;  this : d < 5 → wt d = 1
    simp (disch := omega) only [res2, sos2, ZP, if_neg]
    --> ⊢ ker 5 0 (pa a b) (pr a b) (pa c d) (pr c d) - (0 - 2 * 0 - 0 + 0 + 0) = 0
    rw [ker, sum_eq_zero fun B k => ?_]; /-> ⊢ (if live (0 / 4) (pa a b) (pa c d) = 0 then 0 else 0) - (0 - 2 * 0 - 0 + 0 + 0) = 0 -/ · simp
    --> B : ℕ;  k : B ∈ range 26
    --> ⊢ (if liveb (0 / 4) (pa a b) (pa c d) B = 0 then 0 else ∑ K ∈ range (2 * (0 / 4) + 1), ∑ L ∈ range (2 * (0 / 4) + 1), if zpos 0 (pr a b) B K < zsz 0 B ∧ zpos 0 (pr c d) B L < zsz 0 B then Zk 5 B (zpos 0 (pr a b) B K) (zpos 0 (pr c d) B L) * ∑ M ∈ range (nM B), CG (0 / 4) (pa a b) B K M * CG (0 / 4) (pa c d) B L M else 0) = 0
    have := FB.Wt a ha b hb B (mem_range.1 k); have := FB.Wt c hc d hd B (mem_range.1 k)
    --> this✝ : zsz 0 B ≤ zpos 0 (pr a b) B 0 ∨ rwt B (zpos 0 (pr a b) B 0) = wt a + wt b
    --> this : zsz 0 B ≤ zpos 0 (pr c d) B 0 ∨ rwt B (zpos 0 (pr c d) B 0) = wt c + wt d
    simp [Zk_eq, Zk0]; intros; /-> a✝⁵ : ¬liveb 0 (pa a b) (pa c d) B = 0;  a✝⁴ : zpos 0 (pr a b) B 0 < zsz 0 B;  a✝³ : zpos 0 (pr c d) B 0 < zsz 0 B;  a✝² : zpos 0 (pr a b) B 0 < zsz 0 B;  a✝¹ : zpos 0 (pr c d) B 0 < zsz 0 B;  a✝ : 1 < rwt B (zpos 0 (pr a b) B 0) + rwt B (zpos 0 (pr c d) B 0)  ⊢ RD B (zof 0 B 0 + zpos 0 (pr a b) B 0) (zof 0 B 0 + zpos 0 (pr c d) B 0) = 0 ∨ ∑ x ∈ range (nM B), CG 0 (pa a b) B 0 x * CG 0 (pa c d) B 0 x = 0 -/ omega
  --> h : lv4 (om a) (om b) (om c) (om d) = 0 ∧ 5 ≤ max c d ∧ 5 ≤ max b (min c d)
  · simp only [lv4, Nat.add_eq_zero_iff] at h
    --> h : ((live 0 (49 * om a + om b) (49 * om c + om d) = 0 ∧ live 0 (49 * om a + om c) (49 * om d + om b) = 0) ∧ live 0 (49 * om a + om d) (49 * om c + om b) = 0) ∧ 5 ≤ max c d ∧ 5 ≤ max b (min c d)
    simp only [res2, sos2, ZP, ker, pa, Nat.reduceDiv, h.1, h.2.1.not_gt, h.2.2.not_gt]; simp
theorem sos_main {o g G} (R : Rp (n := nob) o g G) : 2 * ∑ a : Ob, ∑ b : Ob, uu a b * g a b ≤ 2 * Csos * o +
    ∑ i : Ob × Ob, ∑ j : Ob × Ob, ker 0 0 (pa i.1 i.2) (pr i.1 i.2) (pa j.1 j.2) (pr j.1 j.2) * G i.1 i.2 j.1 j.2 := by
  obtain ⟨H, e⟩ : ∃ H : Ob → Ob → Ob → Ob → ℝ, ∀ a b c d, G a b c d = H a b c d + H b a d c + H c d a b + H d c b a := ⟨fun a b c d => G a b c d / 4, fun a b c d => by
    --> a b c d : Fin nob
    --> ⊢ G a b c d = (fun a b c d => G a b c d / 4) a b c d + (fun a b c d => G a b c d / 4) b a d c + (fun a b c d => G a b c d / 4) c d a b + (fun a b c d => G a b c d / 4) d c b a
    linarith [R.sw a b c d, R.tr a b c d, R.sw c d a b]⟩
  obtain ⟨h, e1⟩ : ∃ H : Ob → Ob → ℝ, ∀ a b, g a b = H a b + H b a := ⟨fun a b => g a b / 2, fun a b => by linarith [R.gs a b]⟩
  have P : 0 ≤ SOS (Sum.elim (fun _ => o) (Sum.elim (fun i => g i.1 i.2) fun i => G i.1 i.2.1 i.2.2.1 i.2.2.2)) := by
    have p (k) (h) : Pos fun i j : Ob × Ob => ZP k i.1 i.2 j.1 j.2 := (ker_pos k h (fun i : Ob × Ob => pa i.1 i.2) (fun i => pr i.1 i.2) fun i => decide (0 < wt i.1 + wt i.2)).cg (by simp [ZP])
    refine add_nonneg (add_nonneg (add_nonneg (R.G0.dual ?_ (ker_pos 1 (by omega) _ _ _)) (R.G1.dual ?_ (p 2 (by omega)))) (R.Q.dual ?_ (p 3 (by omega)))) (R.T.dual ?_ (ker_pos 4 (by omega) _ _ _)) <;> intro i j
    --> i j : Option (Fin nob × Fin nob)  ⊢ kG0 o g G i j = kG0 o g G j i
    · rcases i with _ | ⟨p,q⟩ <;> rcases j with _ | ⟨P,Q⟩ <;> simp only [kG0, e, e1, dl_sy] <;> ring
    --> i j : Fin nob × Fin nob  ⊢ kG1 g G i j = kG1 g G j i
    · simp only [kG1, e, e1, dl_sy]; ring
    --> i j : Fin nob × Fin nob  ⊢ kQ o g G i j = kQ o g G j i
    · simp only [kQ, e, e1, dl_sy]; ring
    --> i j : Bool × Fin nob ⊕ Fin nob × Fin nob × Fin nob  ⊢ kT o g G i j = kT o g G j i
    · rcases i with ⟨_|_,p⟩ | ⟨p,q,r⟩ <;> rcases j with ⟨_|_,P⟩ | ⟨P,Q,R⟩ <;> simp only [kT, e, e1, dl_sy] <;> ring
  --> P : 0 ≤ SOS (Sum.elim (fun x => o) (Sum.elim (fun i => g i.1 i.2) fun i => G i.1 i.2.1 i.2.2.1 i.2.2.2))
  simp only [SOS_eq, Sum.elim_inl, Sum.elim_inr] at P
  --> P : 0 ≤ o * sos0 + (∑ a, ∑ b, g a b * sos1 ↑a ↑b + ∑ a, ∑ b, ∑ c, ∑ d, G a b c d * sos2 ↑a ↑b ↑c ↑d)
  have D := R.D.dual (fun _ _ => R.tr ..) ((Kg_pos FB.D (fun i : Ob × Ob => pa i.1 i.2) fun i => pr i.1 i.2).cg
    (L := fun i j => ker 0 0 (pa i.1 i.2) (pr i.1 i.2) (pa j.1 j.2) (pr j.1 j.2) - (res2 i.1 i.2 j.1 j.2 + sos2 i.1 i.2 j.1 j.2)) fun i j => by
      --> i j : Ob × Ob
      --> ⊢ … - (res2 ↑i.1 ↑i.2 ↑j.1 ↑j.2 + sos2 ↑i.1 ↑i.2 ↑j.1 ↑j.2) = Kg (fun b i j => Zk 0 b i j - Zk 5 b i j) 0 (pa ↑i.1 ↑i.2) (pr ↑i.1 ↑i.2) (pa ↑j.1 ↑j.2) (pr ↑j.1 ↑j.2)
      simp only [res2, sub_add_cancel, ker_eq, Kg, sub_mul, sum_sub_distrib])
  --> D : 0 ≤ ∑ i, ∑ j, (ker 0 0 (pa ↑i.1 ↑i.2) (pr ↑i.1 ↑i.2) (pa ↑j.1 ↑j.2) (pr ↑j.1 ↑j.2) - (res2 ↑i.1 ↑i.2 ↑j.1 ↑j.2 + sos2 ↑i.1 ↑i.2 ↑j.1 ↑j.2)) * G i.1 i.2 j.1 j.2
  have E1 : ∑ a : Ob, ∑ b : Ob, (sos1 a b + 2 * uu a b) * g a b ≤ err1 * (2 * o) := by
    have t (f : Ob → Ob → ℝ) : ∑ a, ∑ b, f a b * g a b = ∑ a, ∑ b, (f a b + f b a) * g a b / 2 := by
      simp only [add_mul, ← sum_div, sum_add_distrib]; nth_rw 3 [sum_comm]; /-> ⊢ ∑ a, ∑ b, f a b * g a b = (∑ x, ∑ x_1, f x x_1 * g x x_1 + ∑ y, ∑ x, f y x * g x y) / 2 -/ simp [R.gs]
    rw [t]; simp only [err1, sum_range, sum_mul]; gcongr 2 with a _ b; /-> a : Ob;  a✝¹ : a ∈ univ;  b : Ob;  a✝ : b ∈ univ  ⊢ (sos1 ↑a ↑b + 2 * uu ↑a ↑b + (sos1 ↑b ↑a + 2 * uu ↑b ↑a)) * g a b / 2 ≤ |sos1 ↑a ↑b + 2 * uu ↑a ↑b + (sos1 ↑b ↑a + 2 * uu ↑b ↑a)| / 2 * (2 * o) -/ grw [le_abs_self (_ * g a b), abs_mul, R.b1, mul_div_right_comm]
  have E2 : -∑ i : Ob × Ob × Ob × Ob, res2 i.1 i.2.1 i.2.2.1 i.2.2.2 * G i.1 i.2.1 i.2.2.1 i.2.2.2 ≤ err2 * (4 * o) := by
    have sy (f : Ob × Ob × Ob × Ob → ℝ) : 4 * ∑ i, f i = ∑ i, (f i + f (i.2.1, i.1, i.2.2.2, i.2.2.1) + f (i.2.2.1, i.2.2.2, i.1, i.2.1) + f (i.2.2.2, i.2.2.1, i.2.1, i.1)) := by
      have t (σ : Ob × Ob × Ob × Ob → _) (h : Function.Involutive σ) := h.bijective.sum_comp f
      --> t : ∀ (σ : Ob × Ob × Ob × Ob → Ob × Ob × Ob × Ob), Function.Involutive σ → ∑ i, f (σ i) = ∑ i, f i
      simp only [sum_add_distrib]; rw [t (fun i => (i.2.1, i.1, i.2.2.2, i.2.2.1)) fun _ => rfl, t (fun i => (i.2.2.1, i.2.2.2, i.1, i.2.1)) fun _ => rfl, t (fun i => (i.2.2.2, i.2.2.1, i.2.1, i.1)) fun _ => rfl]; /-> ⊢ 4 * ∑ i, f i = ∑ i, f i + ∑ i, f i + ∑ i, f i + ∑ i, f i -/ ring
    let r (a b c d : ℕ) := res2 a b c d + res2 b a d c + res2 c d a b + res2 d c b a
    have : err2 = ∑ i : Ob × Ob × Ob × Ob, if i.2.1.1 ≤ i.1 ∧ i.2.2.1.1 ≤ i.1 ∧ i.2.2.2.1 ≤ i.1 then |r i.1 i.2.1 i.2.2.1 i.2.2.2| else 0 := by
      have t (a : Ob) (f : ℕ → ℝ) (F : Ob → ℝ) (h : ∀ b : Ob, b.1 ≤ a → f b = F b) : ∑ b ∈ range (a + 1), f b = ∑ b : Ob, if b.1 ≤ a then F b else 0 := by
        simp +contextual only [← h]; rw [← sum_range fun b => if b ≤ a then f b else 0, ← sum_filter]; congr 1; ext; simp; /-> a✝ : ℕ  ⊢ a✝ ≤ ↑a → a✝ < nob -/ omega
      simp only [Fintype.sum_prod_type, ite_and, sum_ite_irrel, sum_const_zero]; rw [err2, sum_range]; sc a
      --> a : Fin nob;  ha : a ∈ univ
      --> ⊢ (∑ b ∈ range (↑a + 1), ∑ c ∈ range (↑a + 1), ∑ d ∈ range (↑a + 1), if wt ↑a + wt b + wt c + wt d < 2 ∨ lv16 (om ↑a) (om b) (om c) (om d) = 0 ∧ 5 ≤ max c d ∧ 5 ≤ max b (min c d) then 0 else |res2 (↑a) b c d + res2 b (↑a) d c + res2 c d (↑a) b + res2 d c b ↑a|) = ∑ x, if ↑x ≤ ↑a then ∑ x_1, if ↑x_1 ≤ ↑a then ∑ x_2, if ↑x_2 ≤ ↑a then |r ↑a ↑x ↑x_1 ↑x_2| else 0 else 0 else 0
      refine t a _ _ fun b _ => t a _ _ fun c _ => t a _ _ fun d _ => guard0 fun h => ?_
      --> e1 : ∀ (a b : Fin nob), g a b = h✝ a b + h✝ b a;  b : Ob;  x✝² : ↑b ≤ ↑a;  c : Ob;  x✝¹ : ↑c ≤ ↑a
      --> d : Ob;  x✝ : ↑d ≤ ↑a
      --> h : wt ↑a + wt ↑b + wt ↑c + wt ↑d < 2 ∨ lv16 (om ↑a) (om ↑b) (om ↑c) (om ↑d) = 0 ∧ 5 ≤ max ↑c ↑d ∧ 5 ≤ max (↑b) (min ↑c ↑d)
      --> ⊢ |res2 ↑a ↑b ↑c ↑d + res2 ↑b ↑a ↑d ↑c + res2 ↑c ↑d ↑a ↑b + res2 ↑d ↑c ↑b ↑a| = 0
      unfold lv16 at h; /-> h : wt ↑a + wt ↑b + wt ↑c + wt ↑d < 2 ∨ lv4 (om ↑a) (om ↑b) (om ↑c) (om ↑d) + lv4 (om ↑b) (om ↑a) (om ↑d) (om ↑c) + lv4 (om ↑c) (om ↑d) (om ↑a) (om ↑b) + lv4 (om ↑d) (om ↑c) (om ↑b) (om ↑a) = 0 ∧ … -/ simp (disch := omega) [res2_0]
    refine le_of_mul_le_mul_left ?_ four_pos
    --> ⊢ 4 * -∑ i, res2 ↑i.1 ↑i.2.1 ↑i.2.2.1 ↑i.2.2.2 * G i.1 i.2.1 i.2.2.1 i.2.2.2 ≤ 4 * (err2 * (4 * o))
    rw [this, sum_mul, ← sum_neg_distrib, sy, sy]; refine sum_le_sum fun ⟨a, b, c, d⟩ _ => ?_
    --> x✝¹ : Ob × Ob × Ob × Ob;  a b c d : Ob;  x✝ : (a, b, c, d) ∈ univ  ⊢ (long)
    have u : -(r a b c d * G a b c d) ≤ |r a b c d| * (4 * o) := by grw [neg_le_abs, abs_mul, R.b2]
    have v := mul_nonneg (abs_nonneg (r a b c d)) R.b0
    --> v : 0 ≤ |r ↑a ↑b ↑c ↑d| * o  ⊢ (long)
    dsimp only; rw [R.sw b, R.sw d, R.tr c, show r b a d c = r a b c d by simp only [r]; ring, show r c d a b = r a b c d by simp only [r]; ring, show r d c b a = r a b c d by simp only [r]; /-> ⊢ res2 ↑d ↑c ↑b ↑a + res2 ↑c ↑d ↑a ↑b + res2 ↑b ↑a ↑d ↑c + res2 ↑a ↑b ↑c ↑d = res2 ↑a ↑b ↑c ↑d + res2 ↑b ↑a ↑d ↑c + res2 ↑c ↑d ↑a ↑b + res2 ↑d ↑c ↑b ↑a -/ ring]
    generalize |r a b c d| = x at u v; simp only [r] at u; clear * - u v
    --> x : ℝ
    --> u : -((res2 ↑a ↑b ↑c ↑d + res2 ↑b ↑a ↑d ↑c + res2 ↑c ↑d ↑a ↑b + res2 ↑d ↑c ↑b ↑a) * G a b c d) ≤ x * (4 * o)
    --> v : 0 ≤ x * o
    --> ⊢ -(res2 ↑a ↑b ↑c ↑d * G a b c d) + -(res2 ↑b ↑a ↑d ↑c * G a b c d) + -(res2 ↑c ↑d ↑a ↑b * G a b c d) + -(res2 ↑d ↑c ↑b ↑a * G a b c d) ≤ (if ↑b ≤ ↑a ∧ ↑c ≤ ↑a ∧ ↑d ≤ ↑a then x else 0) * (4 * o) + (if ↑a ≤ ↑b ∧ ↑d ≤ ↑b ∧ ↑c ≤ ↑b then x else 0) * (4 * o) + (if ↑d ≤ ↑c ∧ ↑a ≤ ↑c ∧ ↑b ≤ ↑c then x else 0) * (4 * o) + (if ↑c ≤ ↑d ∧ ↑b ≤ ↑d ∧ ↑a ≤ ↑d then x else 0) * (4 * o)
    split_ifs <;> first | linarith only [u, v] | omega
  simp only [Fintype.sum_prod_type, sub_mul, add_mul, sum_sub_distrib, sum_add_distrib, mul_comm (G ..), mul_comm (g ..), mul_assoc, ← mul_sum, Csos] at P D E1 E2 ⊢
  --> P : 0 ≤ o * sos0 + (∑ x, ∑ x_1, sos1 ↑x ↑x_1 * g x x_1 + ∑ x, ∑ x_1, ∑ x_2, ∑ x_3, sos2 ↑x ↑x_1 ↑x_2 ↑x_3 * G x x_1 x_2 x_3)
  --> D : 0 ≤ ∑ x, ∑ x_1, ∑ x_2, ∑ x_3, ker 0 0 (pa ↑x ↑x_1) (pr ↑x ↑x_1) (pa ↑x_2 ↑x_3) (pr ↑x_2 ↑x_3) * G x x_1 x_2 x_3 - (∑ x, ∑ x_1, ∑ x_2, ∑ x_3, res2 ↑x ↑x_1 ↑x_2 ↑x_3 * G x x_1 x_2 x_3 + ∑ x, ∑ x_1, ∑ x_2, ∑ x_3, sos2 ↑x ↑x_1 ↑x_2 ↑x_3 * G x x_1 x_2 x_3)
  --> E1 : ∑ x, ∑ x_1, sos1 ↑x ↑x_1 * g x x_1 + 2 * ∑ i, ∑ i_1, uu ↑i ↑i_1 * g i i_1 ≤ err1 * (2 * o)
  --> E2 : -∑ x, ∑ x_1, ∑ x_2, ∑ x_3, res2 ↑x ↑x_1 ↑x_2 ↑x_3 * G x x_1 x_2 x_3 ≤ err2 * (4 * o)
  --> ⊢ 2 * ∑ a, ∑ b, uu ↑a ↑b * g a b ≤ 2 * (sos0 / 2 * o + err1 * o + 2 * (err2 * o)) + ∑ x, ∑ x_1, ∑ x_2, ∑ x_3, ker 0 0 (pa ↑x ↑x_1) (pr ↑x ↑x_1) (pa ↑x_2 ↑x_3) (pr ↑x_2 ↑x_3) * G x x_1 x_2 x_3
  linarith
end
end

/-! ## Baz -/
section
open MeasureTheory Finset Real Numerics
noncomputable section
abbrev SS := Space × Space
lemma sum13 (f : ℕ → ℕ → ℕ → ℝ) (h : ∀ a b c, 13 ≤ a + b + c → f a b c = 0) :
    ∑ a ∈ range 13, ∑ b ∈ range 13, ∑ c ∈ range 13, f a b c = ∑ j ∈ range 13, ∑ a ∈ range (j+1), ∑ b ∈ range (j+1-a), f a b (j-a-b) := by
  simp only [sum_sigma']
  --> ⊢ ∑ x ∈ (range 13).sigma fun a => (range 13).sigma fun a => range 13, f x.fst x.snd.fst x.snd.snd = ∑ x ∈ (range 13).sigma fun a => (range (a + 1)).sigma fun a_1 => range (a + 1 - a_1), f x.snd.fst x.snd.snd (x.fst - x.snd.fst - x.snd.snd)
  refine sum_bij_ne_zero (fun p _ _ => ⟨p.1 + p.2.1 + p.2.2, p.1, p.2.1⟩) (fun p _ k => ?_) ?_ (fun ⟨j, a, b⟩ k l => ?_) fun p _ _ => by congr 1; dsimp; /-> p : (_ : ℕ) × (_ : ℕ) × ℕ;  x✝¹ : p ∈ (range 13).sigma fun a => (range 13).sigma fun a => range 13;  x✝ : f p.fst p.snd.fst p.snd.snd ≠ 0  ⊢ p.snd.snd = p.fst + p.snd.fst + p.snd.snd - p.fst - p.snd.fst -/ omega
  --> p : (_ : ℕ) × (_ : ℕ) × ℕ;  x✝ : p ∈ (range 13).sigma fun a => (range 13).sigma fun a => range 13
  --> k : f p.fst p.snd.fst p.snd.snd ≠ 0  ⊢ ⟨p.fst + p.snd.fst + p.snd.snd, ⟨p.fst, p.snd.fst⟩⟩ ∈ …
  · have := mt (h _ _ _) k; simp; /-> this : ¬13 ≤ p.fst + p.snd.fst + p.snd.snd  ⊢ p.fst + p.snd.fst + p.snd.snd < 13 ∧ p.fst ≤ p.fst + p.snd.fst + p.snd.snd ∧ p.snd.fst < p.fst + p.snd.fst + p.snd.snd + 1 - p.fst -/ omega
  --> ⊢ ∀ a₁ ∈ …, f a₁.fst a₁.snd.fst a₁.snd.snd ≠ 0 → ∀ a₂ ∈ (range 13).sigma fun a => (range 13).sigma fun a => range 13, f a₂.fst a₂.snd.fst a₂.snd.snd ≠ 0 → ⟨a₁.fst + a₁.snd.fst + a₁.snd.snd, ⟨a₁.fst, a₁.snd.fst⟩⟩ = ⟨a₂.fst + a₂.snd.fst + a₂.snd.snd, ⟨a₂.fst, a₂.snd.fst⟩⟩ → a₁ = a₂
  · rintro ⟨a, b, c⟩ _ _ ⟨A, B, C⟩ _ _; simp; /-> a b c : ℕ;  h₁₁✝ : ⟨a, ⟨b, c⟩⟩ ∈ (range 13).sigma fun a => (range 13).sigma fun a => range 13;  h₁₂✝ : f ⟨a, ⟨b, c⟩⟩.fst ⟨a, ⟨b, c⟩⟩.snd.fst ⟨a, ⟨b, c⟩⟩.snd.snd ≠ 0;  A B C : ℕ;  h₂₁✝ : ⟨A, ⟨B, C⟩⟩ ∈ (range 13).sigma fun a => (range 13).sigma fun a => range 13;  h₂₂✝ : f ⟨A, ⟨B, C⟩⟩.fst ⟨A, ⟨B, C⟩⟩.snd.fst ⟨A, ⟨B, C⟩⟩.snd.snd ≠ 0  ⊢ a + b + c = A + B + C → a = A → b = B → a = A ∧ b = B ∧ c = C -/ omega
  --> x✝ : (_ : ℕ) × (_ : ℕ) × ℕ;  j a b : ℕ
  --> k : ⟨j, ⟨a, b⟩⟩ ∈ (range 13).sigma fun a => (range (a + 1)).sigma fun a_1 => range (a + 1 - a_1)
  --> l : f ⟨j, ⟨a, b⟩⟩.snd.fst ⟨j, ⟨a, b⟩⟩.snd.snd (⟨j, ⟨a, b⟩⟩.fst - ⟨j, ⟨a, b⟩⟩.snd.fst - ⟨j, ⟨a, b⟩⟩.snd.snd) ≠ 0
  --> ⊢ ∃ a_1, ∃ (_ : a_1 ∈ …) (_ : f a_1.fst a_1.snd.fst a_1.snd.snd ≠ 0), ⟨a_1.fst + a_1.snd.fst + a_1.snd.snd, ⟨a_1.fst, a_1.snd.fst⟩⟩ = ⟨j, ⟨a, b⟩⟩
  · simp at k; /-> k : j < 13 ∧ a ≤ j ∧ b < j + 1 - a -/ exact ⟨⟨a, b, j-a-b⟩, by simp; omega, l, by simp; /-> ⊢ a + b + (j - a - b) = j -/ omega⟩
lemma mom_sh {a n} (h : 0 < a) (k : n < 13) (c) : HI volume (fun y => y ^ n * gau a (y - c)) (∑ i ∈ range 13, √π * cmom n i * (√a)⁻¹ ^ (n+1) * (√a * c) ^ i) := by
  have i := HI.sum (range (n+1)) fun i _ => (mom_hi h (n - i)).cmul (c ^ i * n.choose i)
  --> i : HI volume (fun x => ∑ i ∈ range (n + 1), c ^ i * ↑(n.choose i) * (x ^ (n - i) * gau a x)) (∑ i ∈ range (n + 1), c ^ i * ↑(n.choose i) * (√π * mom (n - i) * (√a)⁻¹ ^ (n - i + 1)))
  refine HI.cg ⟨i.1.comp_sub_right c, (integral_sub_right_eq_self _ c).trans i.2⟩ (fun y => ?_) (sum_subset_zero_on_sdiff (range_mono k) (fun i l => ?_) fun i l => ?_).symm
  --> y : ℝ
  --> ⊢ y ^ n * gau a (y - c) = ∑ i ∈ range (n + 1), c ^ i * ↑(n.choose i) * ((y - c) ^ (n - i) * gau a (y - c))
  · nth_rw 1 [← add_sub_cancel c y]; rw [add_pow, sum_mul]; /-> ⊢ ∑ i ∈ range (n + 1), c ^ i * (y - c) ^ (n - i) * ↑(n.choose i) * gau a (y - c) = … -/ sring
  --> i : ℕ;  l : i ∈ range 13 \ range n.succ  ⊢ √π * cmom n i * (√a)⁻¹ ^ (n + 1) * (√a * c) ^ i = 0
  · simp at l; /-> l : i < 13 ∧ n < i -/ simp [cmom, Nat.choose_eq_zero_of_lt l.2]
  --> i : ℕ;  l : i ∈ range n.succ  ⊢ c ^ i * ↑(n.choose i) * (√π * mom (n - i) * (√a)⁻¹ ^ (n - i + 1)) = …
  · obtain ⟨j, rfl⟩ := Nat.exists_eq_add_of_le (mem_range_succ_iff.1 l); simp only [cmom, Nat.add_sub_cancel_left, inv_pow, pow_add, mul_pow]; field_simp
def k3 (j a b d : ℕ) := if d = 0 then a else if d = 1 then b else j - a - b
lemma two_mono {a b g : ℝ} (ha : 0 < a) (hb : 0 < b) (ka : 0 < a + 2 * g) (kb : 0 < b + 2 * g) (n m : ℕ → ℕ) (hm : m 0 + m 1 + m 2 < 13) :
    HI volume (fun p : SS => (∏ d : Fin 3, p.1 d ^ n d) * (∏ d : Fin 3, p.2 d ^ m d) * (gau a ‖p.1‖ * gau b ‖p.2‖ * gau g ‖p.1 - p.2‖))
    (∑ j ∈ range 13, pi3 * rad1 (n 0 + n 1 + n 2) (m 0 + m 1 + m 2) j a b g * ∑ u ∈ range (j+1), ∑ v ∈ range (j+1-u), (∏ d ∈ range 3, mom (n d + k3 j u v d)) * ∏ d ∈ range 3, cmom (m d) (k3 j u v d)) := by
  have B0 : 0 < b + g := by linarith
  have A0 : 0 < a + g * b / (b + g) := by rw [add_div' _ _ _ B0.ne']; /-> ⊢ 0 < (a * (b + g) + g * b) / (b + g) -/ exact div_pos (by nlinarith [mul_pos ha kb, mul_pos hb ka]) B0
  refine (and_iff_left_of_imp fun i => (integral_prod _ i).trans ?_).2 ?_; swap
  --> ⊢ Integrable … (volume.prod volume)
  · have i {a} (h : 0 < a) (k : 0 < a + 2 * g) (n : ℕ → ℕ) := poly_int (a := a + 2 * min g 0) (by grind) (∏ d : Fin 3, .X d ^ n d)
    --> i : ∀ {a : ℝ}, 0 < a → 0 < a + 2 * g → ∀ (n : ℕ → ℕ), Integrable (fun x => ev (∏ d, MvPolynomial.X d ^ n ↑d) x * gau (a + 2 * min g 0) ‖x‖) volume
    refine ((i ha ka n).mul_prod (i hb kb m)).mono (Continuous.aestronglyMeasurable (by fun_prop)) (.of_forall fun p => ?_)
    --> p : Space × Space
    --> ⊢ ‖…‖ ≤ ‖ev (∏ d, MvPolynomial.X d ^ n ↑d) p.1 * gau (a + 2 * min g 0) ‖p.1‖ * (ev (∏ d, MvPolynomial.X d ^ m ↑d) p.2 * gau (b + 2 * min g 0) ‖p.2‖)‖
    rw [mul_mul_mul_comm (ev ..)]; simp only [ev, map_prod, map_pow, MvPolynomial.eval_X, gau, ← exp_add, norm_mul, norm_of_nonneg (exp_pos _).le]; gcongr 2
    --> ⊢ -a * ‖p.1‖ ^ 2 + -b * ‖p.2‖ ^ 2 + -g * ‖p.1 - p.2‖ ^ 2 ≤ -(a + 2 * min g 0) * ‖p.1‖ ^ 2 + -(b + 2 * min g 0) * ‖p.2‖ ^ 2
    have u := parallelogram_law_with_norm ℝ p.1 p.2
    --> u : ‖p.1 + p.2‖ ^ 2 + ‖p.1 - p.2‖ ^ 2 = 2 * (‖p.1‖ ^ 2 + ‖p.2‖ ^ 2)
    linear_combination ‖p.1 - p.2‖ ^ 2 * min_le_left g 0 + ‖p.1 + p.2‖ ^ 2 * min_le_right g 0 - min g 0 * u
  --> i : Integrable (fun p => ((∏ d, p.1.ofLp d ^ n ↑d) * ∏ d, p.2.ofLp d ^ m ↑d) * (gau a ‖p.1‖ * gau b ‖p.2‖ * gau g ‖p.1 - p.2‖)) (volume.prod volume)
  --> ⊢ ∫ (x : Space) (y : Space), ((∏ d, (x, y).1.ofLp d ^ n ↑d) * ∏ d, (x, y).2.ofLp d ^ m ↑d) * (gau a ‖(x, y).1‖ * gau b ‖(x, y).2‖ * gau g ‖(x, y).1 - (x, y).2‖) = ∑ j ∈ range 13, …
  have e (x y : Space) : gau a ‖x‖ * gau b ‖y‖ * gau g ‖x - y‖ = gau (a + g * b / (b + g)) ‖x‖ * gau (b + g) ‖y - (g / (b + g)) • x‖ := by
    rw [mul_assoc, norm_sub_rev, gau_prod B0.ne', gau_add a, mul_comm b]; /-> ⊢ gau a ‖x‖ * (gau (b + g) ‖y - (g / (b + g)) • x‖ * gau (g * b / (b + g)) ‖x‖) = gau a ‖x‖ * gau (g * b / (b + g)) ‖x‖ * gau (b + g) ‖y - (g / (b + g)) • x‖ -/ ring
  simp only [e, rad1]; clear e; generalize a + g * b / (b + g) = A at *; generalize b + g = B at *
  --> A : ℝ;  A0 : 0 < A;  B : ℝ;  B0 : 0 < B
  --> ⊢ ∫ (x : Space) (y : Space), ((∏ x_1, x.ofLp x_1 ^ n ↑x_1) * ∏ x, y.ofLp x ^ m ↑x) * (gau A ‖x‖ * gau B ‖y - (g / B) • x‖) = ∑ j ∈ range 13, pi3 * (g ^ j / √(A ^ (n 0 + n 1 + n 2 + j + 3) * B ^ (m 0 + m 1 + m 2 + j + 3))) * …
  have P := HI.pi3 fun d => HI.sum (range 13) fun i _ => (mom_hi A0 (n d + i)).cmul (√π * cmom (m d) i * (√B)⁻¹ ^ (m d + 1) * (g * (√B)⁻¹) ^ i)
  --> P : HI volume (fun x => ∏ d, ∑ i ∈ range 13, √π * cmom (m ↑d) i * (√B)⁻¹ ^ (m ↑d + 1) * (g * (√B)⁻¹) ^ i * (x.ofLp d ^ (n ↑d + i) * gau A (x.ofLp d))) (∏ d, ∑ i ∈ range 13, √π * cmom (m ↑d) i * (√B)⁻¹ ^ (m ↑d + 1) * (g * (√B)⁻¹) ^ i * (√π * mom (n ↑d + i) * (√A)⁻¹ ^ (n ↑d + i + 1)))
  refine (P.cg (fun x => ?_) ?_).2
  --> x : Space
  --> ⊢ ∫ (y : Space), … = ∏ d, ∑ i ∈ range 13, √π * cmom (m ↑d) i * (√B)⁻¹ ^ (m ↑d + 1) * (g * (√B)⁻¹) ^ i * (x.ofLp d ^ (n ↑d + i) * gau A (x.ofLp d))
  · refine ((HI.pi3 fun d => (mom_sh B0 (n := m d) (by fin_cases d <;> dsimp <;> omega) (g / B * x d)).cmul (x d ^ n d * gau A (x d))).cg (fun y => ?_) (prod_congr rfl fun d _ => ?_)).2
    --> y : Space
    --> ⊢ … = ∏ d, x.ofLp d ^ n ↑d * gau A (x.ofLp d) * (y.ofLp d ^ m ↑d * gau B (y.ofLp d - g / B * x.ofLp d))
    · simp [gau3, prod_mul_distrib]; /-> ⊢ … * ((∏ x_1, gau A (x.ofLp x_1)) * ∏ d, gau B (y.ofLp d - g / B * x.ofLp d)) = ((∏ x_1, x.ofLp x_1 ^ n ↑x_1) * ∏ x_1, gau A (x.ofLp x_1)) * ((∏ x, y.ofLp x ^ m ↑x) * ∏ x_1, gau B (y.ofLp x_1 - g / B * x.ofLp x_1)) -/ ring
    --> d : Fin 3;  x✝ : d ∈ univ
    --> ⊢ … = x.ofLp d ^ n ↑d * gau A (x.ofLp d) * ∑ i ∈ range 13, √π * cmom (m ↑d) i * (√B)⁻¹ ^ (m ↑d + 1) * (√B * (g / B * x.ofLp d)) ^ i
    · rw [mul_sum, ← sqrt_div_self]; /-> ⊢ ∑ i ∈ range 13, √π * cmom (m ↑d) i * (√B / B) ^ (m ↑d + 1) * (g * (√B / B)) ^ i * … = ∑ i ∈ range 13, x.ofLp d ^ n ↑d * gau A (x.ofLp d) * (√π * cmom (m ↑d) i * (√B / B) ^ (m ↑d + 1) * (√B * (g / B * x.ofLp d)) ^ i) -/ sring
  --> ⊢ … = ∏ d, ∑ i ∈ range 13, √π * cmom (m ↑d) i * (√B)⁻¹ ^ (m ↑d + 1) * (g * (√B)⁻¹) ^ i * (√π * mom (n ↑d + i) * (√A)⁻¹ ^ (n ↑d + i + 1))
  rw [Fin.prod_univ_three, mul_assoc, sum_mul_sum, sum_mul]; simp only [mul_sum]; rw [sum13]
  · sc j u v; simp at hu hv
    --> j : ℕ;  hj : j ∈ range 13;  u v : ℕ;  hu : u ≤ j;  hv : v < j + 1 - u
    --> ⊢ … * (… * …) = √π * cmom (m ↑0) u * (√B)⁻¹ ^ (m ↑0 + 1) * (g * (√B)⁻¹) ^ u * (√π * mom (n ↑0 + u) * (√A)⁻¹ ^ (n ↑0 + u + 1)) * (√π * cmom (m ↑1) v * (√B)⁻¹ ^ (m ↑1 + 1) * (g * (√B)⁻¹) ^ v * (√π * mom (n ↑1 + v) * (√A)⁻¹ ^ (n ↑1 + v + 1)) * (√π * cmom (m ↑2) (j - u - v) * (√B)⁻¹ ^ (m ↑2 + 1) * (g * (√B)⁻¹) ^ (j - u - v) * (√π * mom (n ↑2 + (j - u - v)) * (√A)⁻¹ ^ (n ↑2 + (j - u - v) + 1))))
    obtain ⟨w, rfl⟩ : ∃ w, j = u + (v + w) := ⟨j - u - v, by omega⟩
    have s (x : ℝ) (h : 0 < x) (k : ℕ) : √(x ^ k) = √x ^ k := by induction k <;> simp [pow_succ, h.le, *]
    rw [sqrt_mul (by positivity), s A A0, s B B0]; simp [prod_range_succ, k3, pi3, div_eq_mul_inv, ← inv_pow]; ring
  --> ⊢ ∀ (a b c : ℕ), 13 ≤ a + b + c → √π * cmom (m ↑0) a * (√B)⁻¹ ^ (m ↑0 + 1) * (g * (√B)⁻¹) ^ a * (√π * mom (n ↑0 + a) * (√A)⁻¹ ^ (n ↑0 + a + 1)) * (√π * cmom (m ↑1) b * (√B)⁻¹ ^ (m ↑1 + 1) * (g * (√B)⁻¹) ^ b * (√π * mom (n ↑1 + b) * (√A)⁻¹ ^ (n ↑1 + b + 1)) * (√π * cmom (m ↑2) c * (√B)⁻¹ ^ (m ↑2 + 1) * (g * (√B)⁻¹) ^ c * (√π * mom (n ↑2 + c) * (√A)⁻¹ ^ (n ↑2 + c + 1)))) = 0
  · intro u v w h
    --> u v w : ℕ;  h : 13 ≤ u + v + w
    --> ⊢ √π * cmom (m ↑0) u * (√B)⁻¹ ^ (m ↑0 + 1) * (g * (√B)⁻¹) ^ u * (√π * mom (n ↑0 + u) * (√A)⁻¹ ^ (n ↑0 + u + 1)) * (√π * cmom (m ↑1) v * (√B)⁻¹ ^ (m ↑1 + 1) * (g * (√B)⁻¹) ^ v * (√π * mom (n ↑1 + v) * (√A)⁻¹ ^ (n ↑1 + v + 1)) * (√π * cmom (m ↑2) w * (√B)⁻¹ ^ (m ↑2 + 1) * (g * (√B)⁻¹) ^ w * (√π * mom (n ↑2 + w) * (√A)⁻¹ ^ (n ↑2 + w + 1)))) = 0
    obtain h | h | h : m 0 < u ∨ m 1 < v ∨ m 2 < w := by omega
    all_goals simp [cmom, Nat.choose_eq_zero_of_lt h]
lemma two_Y {a b g : ℝ} (ha : 0 < a) (hb : 0 < b) (ka : 0 < a + 2 * g) (kb : 0 < b + 2 * g) {m n M N} (hm : m < 49) (hn : n < 49) (hM : M < 49) (hN : N < 49) :
    HI volume (fun p : SS => (ev (Y0 m) p.1 * ev (Y0 M) p.1) * (ev (Y0 n) p.2 * ev (Y0 N) p.2) * (gau a ‖p.1‖ * gau b ‖p.2‖ * gau g ‖p.1 - p.2‖))
    (∑ j ∈ range 13, pi3 * rad1 (yl m + yl M) (yl n + yl N) j a b g * Ang m n M N j) := by
  let s (m M) := range (yn m) ×ˢ range (yn M)
  let e (m M) (t : ℕ × ℕ) (d) := ye m t.1 d + ye M t.2 d
  have e1 (m M x) : ev (Y0 m) x * ev (Y0 M) x = ∑ t ∈ s m M, yc m t.1 * yc M t.2 * ∏ d : Fin 3, x d ^ e m M t d := by
    simp only [Y0_ev, sum_mul_sum, s, sum_product, e, pow_add, prod_mul_distrib]; /-> ⊢ ∑ i ∈ range (yn m), ∑ j ∈ range (yn M), (yc m i * ∏ x_1, x.ofLp x_1 ^ ye m i ↑x_1) * (yc M j * ∏ x_1, x.ofLp x_1 ^ ye M j ↑x_1) = ∑ x_1 ∈ range (yn m), ∑ x_2 ∈ range (yn M), yc m x_1 * yc M x_2 * ((∏ x_3, x.ofLp x_3 ^ ye m x_1 ↑x_3) * ∏ x_3, x.ofLp x_3 ^ ye M x_2 ↑x_3) -/ sring
  have e2 {m M t} (h : m < 49) (k : M < 49) (l : t ∈ s m M) : e m M t 0 + e m M t 1 + e m M t 2 = yl m + yl M := by
    rw [← (ye_sum m h).2 _ (mem_product.1 l).1, ← (ye_sum M k).2 _ (mem_product.1 l).2]; simp [e, Fin.sum_univ_three]; /-> ⊢ ye m t.1 0 + ye M t.2 0 + (ye m t.1 1 + ye M t.2 1) + (ye m t.1 2 + ye M t.2 2) = ye m t.1 0 + ye m t.1 1 + ye m t.1 2 + (ye M t.2 0 + ye M t.2 1 + ye M t.2 2) -/ ring
  refine (HI.sum (s m M) fun t _ => HI.sum (s n N) fun u k => (two_mono ha hb ka kb (e m M t) (e n N u) (by have := yl_lt n; have := yl_lt N; rw [e2 hn hN k]; omega)).cmul (yc m t.1 * yc M t.2 * (yc n u.1 * yc N u.2))).cg (fun p => ?_) ?_
  --> p : SS
  --> ⊢ … = ∑ i ∈ s m M, ∑ i_1 ∈ s n N, yc m i.1 * yc M i.2 * (yc n i_1.1 * yc N i_1.2) * (((∏ d, p.1.ofLp d ^ e m M i ↑d) * ∏ d, p.2.ofLp d ^ e n N i_1 ↑d) * (gau a ‖p.1‖ * gau b ‖p.2‖ * gau g ‖p.1 - p.2‖))
  · rw [e1, e1, sum_mul_sum]; simp only [sum_mul]; /-> ⊢ ∑ x ∈ s m M, ∑ i ∈ s n N, (yc m x.1 * yc M x.2 * ∏ x_1, p.1.ofLp x_1 ^ e m M x ↑x_1) * (yc n i.1 * yc N i.2 * ∏ x, p.2.ofLp x ^ e n N i ↑x) * … = ∑ x ∈ s m M, ∑ x_1 ∈ s n N, yc m x.1 * yc M x.2 * (yc n x_1.1 * yc N x_1.2) * (((∏ x_2, p.1.ofLp x_2 ^ e m M x ↑x_2) * ∏ x, p.2.ofLp x ^ e n N x_1 ↑x) * …) -/ sring
  --> ⊢ ∑ j ∈ range 13, … = ∑ i ∈ s m M, ∑ i_1 ∈ s n N, yc m i.1 * yc M i.2 * (yc n i_1.1 * yc N i_1.2) * ∑ j ∈ range 13, pi3 * rad1 (e m M i 0 + e m M i 1 + e m M i 2) (e n N i_1 0 + e n N i_1 1 + e n N i_1 2) j a b g * ∑ u ∈ range (j + 1), ∑ v ∈ range (j + 1 - u), (∏ d ∈ range 3, mom (e m M i d + k3 j u v d)) * ∏ d ∈ range 3, cmom (e n N i_1 d) (k3 j u v d)
  simp only [Ang, mul_sum]; symm; rw [← comm12]; sc j; rw [← comm12]; sc u; rw [← comm12]; sc v
  --> j : ℕ;  hj : j ∈ range 13;  u : ℕ;  hu : u ∈ range (j + 1);  v : ℕ;  hv : v ∈ range (j + 1 - u)
  --> ⊢ ∑ b_1 ∈ s m M, ∑ c ∈ s n N, yc m b_1.1 * yc M b_1.2 * (yc n c.1 * yc N c.2) * (pi3 * rad1 (e m M b_1 0 + e m M b_1 1 + e m M b_1 2) (e n N c 0 + e n N c 1 + e n N c 2) j a b g * ((∏ d ∈ range 3, mom (e m M b_1 d + k3 j u v d)) * ∏ d ∈ range 3, cmom (e n N c d) (k3 j u v d))) = … * (HP 0 m M j u v * HP 1 n N j u v)
  have l : u + v ≤ j := by simp at hu hv; /-> hu : u ≤ j;  hv : v < j + 1 - u -/ omega
  simp only [HP, l, if_true, one_ne_zero, if_false, mul_sum _ _ (yc ..)]
  --> ⊢ … = … * ((∑ x ∈ range (yn m), ∑ i ∈ range (yn M), yc m x * (yc M i * ∏ x_1 ∈ range 3, mom (ye m x x_1 + ye M i x_1 + if x_1 = 0 then u else if x_1 = 1 then v else j - u - v))) * ∑ x ∈ range (yn n), ∑ i ∈ range (yn N), yc n x * (yc N i * ∏ x_1 ∈ range 3, cmom (ye n x x_1 + ye N i x_1) (if x_1 = 0 then u else if x_1 = 1 then v else j - u - v)))
  rw [← sum_product' (range (yn m)), ← sum_product' (range (yn n)), sum_mul_sum]; simp only [mul_sum]; sc t w
  --> t : ℕ × ℕ;  ht : t ∈ range (yn m) ×ˢ range (yn M);  w : ℕ × ℕ;  hw : w ∈ range (yn n) ×ˢ range (yn N)
  --> ⊢ (long)
  rw [e2 hm hM ht, e2 hn hN hw]; simp only [e, k3]; ring
abbrev Sh := Σ _ : ℕ, ℕ
def SH : Finset Sh := (range 7).sigma fun l => range (nF l)
def sx (P : Sh) := sof P.1 + P.2
lemma mem_SH {P} : P ∈ SH ↔ P.1 < 7 ∧ P.2 < nF P.1 := by simp [SH]
def Phi (b c : ℕ) (I : Sh × Sh) (p : SS) := ∑ i ∈ range (2 * I.1.1 + 1) ×ˢ range (2 * I.2.1 + 1), CN b c (I.1.1 * I.1.1 + i.1) (I.2.1 * I.2.1 + i.2) *
  (ev (Y0 (I.1.1 * I.1.1 + i.1)) p.1 * ev (Y0 (I.2.1 * I.2.1 + i.2)) p.2 * gau (fe I.1.1 I.1.2) ‖p.1‖ * gau (fe I.2.1 I.2.2) ‖p.2‖)
def orb (p : ℕ) := F3 1 2 (om p) (oa p)
def KS : Finset Sh := (range 8).sigma fun b => range (nM b)
def Wb (p : SS) := ind 2.52 ‖p.1‖ * ind 2.52 ‖p.2‖ * Wt tau0 ‖p.1 - p.2‖
variable [FA] [FB]
lemma sh_e {P} (h : P ∈ SH) : shl (sx P) = P.1 ∧ she (sx P) = P.2 := FB.Sh _ (mem_SH.1 h).1 _ (mem_SH.1 h).2
lemma Phi_hi (b c B C) {I J} (h : I ∈ SH ×ˢ SH) (k : J ∈ SH ×ˢ SH) : HI volume (fun p : SS => Phi b c I p * (Phi B C J p * GS 5 ‖p.1 - p.2‖))
    (∑ j ∈ range 13, RT (sx I.1) (sx I.2) (sx J.1) (sx J.2) j * AR b c B C I.1.1 I.2.1 J.1.1 J.2.1 j) := by
  obtain ⟨P, Q⟩ := I; obtain ⟨R, S⟩ := J
  --> P Q : Sh;  h : (P, Q) ∈ SH ×ˢ SH;  R S : Sh;  k : (R, S) ∈ SH ×ˢ SH
  --> ⊢ HI volume (fun p => Phi b c (P, Q) p * (Phi B C (R, S) p * GS 5 ‖p.1 - p.2‖)) (∑ j ∈ range 13, RT (sx (P, Q).1) (sx (P, Q).2) (sx (R, S).1) (sx (R, S).2) j * AR b c B C (P, Q).1.fst (P, Q).2.fst (R, S).1.fst (R, S).2.fst j)
  obtain ⟨hP, hQ⟩ : P ∈ SH ∧ Q ∈ SH := mem_product.1 h
  obtain ⟨hR, hS⟩ : R ∈ SH ∧ S ∈ SH := mem_product.1 k
  have p1 {P} (h : P ∈ SH) : 0 < fe P.1 P.2 := al_pos one_lt_two (mem_SH.1 h).1 (mem_range.2 ((FB.F _ (mem_SH.1 h).1).2.1 _ (mem_SH.1 h).2))
  have p2 {P R s} (h : P ∈ SH) (k : R ∈ SH) (l : s ∈ range (gn 5)) : 0 < fe P.1 P.2 + fe R.1 R.2 + 2 * ga 5 s := by
    rw [mem_SH] at h k; /-> h : P.fst < 7 ∧ P.snd < nF P.fst;  k : R.fst < 7 ∧ R.snd < nF R.fst -/ linarith [FB.Fe _ h.1 _ h.2, FB.Fe _ k.1 _ k.2, ((FA.G 5 (by omega)).2 s (mem_range.1 l)).1]
  have y1 {P Q i} (h : P ∈ SH) (k : Q ∈ SH) (l : i ∈ range (2 * P.1 + 1) ×ˢ range (2 * Q.1 + 1)) := And.intro (yl_eq _ (mem_SH.1 h).1 _ (mem_product.1 l).1) (yl_eq _ (mem_SH.1 k).1 _ (mem_product.1 l).2)
  --> y1 : ∀ {P Q : Sh} {i : ℕ × ℕ}, P ∈ SH → Q ∈ SH → i ∈ range (2 * P.fst + 1) ×ˢ range (2 * Q.fst + 1) → (yl (P.fst * P.fst + i.1) = P.fst ∧ P.fst * P.fst + i.1 < 49) ∧ yl (Q.fst * Q.fst + i.2) = Q.fst ∧ Q.fst * Q.fst + i.2 < 49
  refine (HI.sum _ fun i u => HI.sum _ fun j v => HI.sum _ fun s w => (two_Y (add_pos (p1 hP) (p1 hR)) (add_pos (p1 hQ) (p1 hS)) (p2 hP hR w) (p2 hQ hS w)
    (y1 hP hQ u).1.2 (y1 hP hQ u).2.2 (y1 hR hS v).1.2 (y1 hR hS v).2.2).cmul (gc 5 s * CN b c (P.1 * P.1 + i.1) (Q.1 * Q.1 + i.2) * CN B C (R.1 * R.1 + j.1) (S.1 * S.1 + j.2))).cg (fun p => ?_) ?_
  --> p : SS  ⊢ (long)
  · rw [Phi, Phi, GS, sum_mul_sum, sum_mul]; simp only [mul_sum, gau_add]; sring
  simp only [mul_sum]; rw [← comm13]; sc j
  --> j : ℕ;  hj : j ∈ range 13  ⊢ (long)
  rw [AR]; split_ifs with z
  --> z : anz P.fst Q.fst R.fst S.fst j = 0  ⊢ (long)
  · rw [mul_zero]; symm; refine sum_eq_zero fun i u => sum_eq_zero fun j v => ?_
    --> hj : j✝ ∈ range 13;  z : anz P.fst Q.fst R.fst S.fst j✝ = 0;  i : ℕ × ℕ
    --> u : i ∈ range (2 * P.fst + 1) ×ˢ range (2 * Q.fst + 1);  j : ℕ × ℕ
    --> v : j ∈ range (2 * R.fst + 1) ×ˢ range (2 * S.fst + 1)  ⊢ (long)
    simp only [anz, sum_eq_zero_iff, ite_eq_left_iff, one_ne_zero, imp_false, not_not, mem_product] at z u v
    --> z : ∀ i ∈ range (2 * P.fst + 1), ∀ i_1 ∈ range (2 * Q.fst + 1), ∀ i_2 ∈ range (2 * R.fst + 1), ∀ i_3 ∈ range (2 * S.fst + 1), Ang (P.fst * P.fst + i) (Q.fst * Q.fst + i_1) (R.fst * R.fst + i_2) (S.fst * S.fst + i_3) j✝ = 0
    --> u : i.1 ∈ range (2 * P.fst + 1) ∧ i.2 ∈ range (2 * Q.fst + 1)
    --> v : j.1 ∈ range (2 * R.fst + 1) ∧ j.2 ∈ range (2 * S.fst + 1)  ⊢ (long)
    simp [z _ u.1 _ u.2 _ v.1 _ v.2]
  --> z : ¬anz P.fst Q.fst R.fst S.fst j = 0  ⊢ (long)
  have e : RT (sx P) (sx Q) (sx R) (sx S) j = pi3 * ∑ s ∈ range (gn 5), gc 5 s * rad1 (P.1 + R.1) (Q.1 + S.1) j (fe P.1 P.2 + fe R.1 R.2) (fe Q.1 Q.2 + fe S.1 S.2) (ga 5 s) := by
    rcases le_total (sx P) (sx R) with u | u <;> rcases le_total (sx Q) (sx S) with v | v <;> simp [RT, RT0, u, v, u.not_gt, v.not_gt, sh_e hP, sh_e hQ, sh_e hR, sh_e hS, z, add_comm]
  have g (x y : ℝ) : (if x = 0 then 0 else x * y) = x * y := guard0 (by simp +contextual)
  simp only [g]; simp only [sum_product, mul_sum]; sc m n M N
  --> m : ℕ;  hm : m ∈ range (2 * P.fst + 1);  n : ℕ;  hn : n ∈ range (2 * Q.fst + 1);  M : ℕ
  --> hM : M ∈ range (2 * R.fst + 1);  N : ℕ;  hN : N ∈ range (2 * S.fst + 1)  ⊢ (long)
  simp only [e, mul_sum, sum_mul, yl_eq _ (mem_SH.1 hP).1 _ hm, yl_eq _ (mem_SH.1 hQ).1 _ hn, yl_eq _ (mem_SH.1 hR).1 _ hM, yl_eq _ (mem_SH.1 hS).1 _ hN]; sring
lemma sum_ob (f : ℕ → ℕ → ℝ) : ∑ p : Ob, f (om p) (oa p) = ∑ m ∈ range 49, ∑ a ∈ range (nF (yl m)), f m a := by
  obtain ⟨-, -, a, b⟩ := FB.Ob
  --> a : ∀ p < nob, om p < 49 ∧ oa p < nF (yl (om p)) ∧ oix (om p) (oa p) = p
  --> b : ∀ m < 49, ∀ a < nF (yl m), oix m a < nob ∧ om (oix m a) = m ∧ oa (oix m a) = a
  rw [← sum_range fun p => f (om p) (oa p), sum_sigma']
  --> ⊢ ∑ i ∈ range nob, f (om i) (oa i) = ∑ x ∈ (range 49).sigma fun m => range (nF (yl m)), f x.fst x.snd
  refine sum_nbij' (fun p => ⟨om p, oa p⟩) (fun p => oix p.1 p.2) ?_ ?_ ?_ ?_ ?_ <;> simp +contextual [a, b]
lemma orb_eq {m a} (h : a ∈ range (nF (yl m))) (x) : F3 1 2 m a x = ind (Rad 1 1) ‖x‖ * YY m x * ∑ e ∈ range (nF (yl m)), TT (yl m) a e * gau (fe (yl m) e) ‖x‖ := by
  obtain ⟨-, p, q, -⟩ := FB.F _ (yl_lt m)
  --> p : ∀ e < nF (yl m), fx (yl m) e < nE 1 (yl m)
  --> q : ∀ a < nF (yl m), ∀ E < nE 1 (yl m), FD 1 (yl m) 2 a E = ∑ e ∈ range (nF (yl m)), if fx (yl m) e = E then TT (yl m) a e else 0
  rw [F3, mul_left_comm, ← mul_assoc, fn0_eq]; congr 1
  --> ⊢ ∑ e ∈ range (nE 1 (yl m)), (fc 1 (yl m) 2 a 0 e + fc 1 (yl m) 2 a 1 e * ‖x‖ ^ 2 + fc 1 (yl m) 2 a 2 e * GS 1 ‖x‖) * gau (al 1 (yl m) e) ‖x‖ = …
  simp [fc]; rw [sum_congr rfl fun E k => by rw [q a (mem_range.1 h) E (mem_range.1 k), sum_mul]]; rw [sum_comm]; sc e; /-> e : ℕ;  he : e ∈ range (nF (yl m))  ⊢ ∑ x_1 ∈ range (nE 1 (yl m)), (if fx (yl m) e = x_1 then TT (yl m) a e else 0) * gau (al 1 (yl m) x_1) ‖x‖ = … -/ simp [p e (mem_range.1 he), fe]
lemma pair_eq {b} (h : b < 8) (c u) (x : SS) : ∑ i : Ob × Ob, LF b (pr i.1 i.2) u * CG 0 (pa i.1 i.2) b 0 c * (orb i.1 x.1 * orb i.2 x.2) =
    ind (Rad 1 1) ‖x.1‖ * ind (Rad 1 1) ‖x.2‖ * ∑ I ∈ SH ×ˢ SH, Lp0 b u (sx I.1) (sx I.2) * Phi b c I x := by
  have key (f : ℕ → ℕ → ℝ) (x) : ∑ p : Ob, f (om p) (osh p) * orb p x = ∑ P ∈ SH, ∑ i ∈ range (2 * P.1 + 1), ∑ a ∈ range (nF P.1), f (P.1 * P.1 + i) (sof P.1 + a) * (ind (Rad 1 1) ‖x‖ * YY (P.1 * P.1 + i) x * (TT P.1 a P.2 * gau (fe P.1 P.2) ‖x‖)) := by
    refine (sum_ob fun m a => f m (sof (yl m) + a) * F3 1 2 m a x).trans ?_
    --> ⊢ ∑ m ∈ range 49, ∑ a ∈ range (nF (yl m)), f m (sof (yl m) + a) * F3 1 2 m a x = …
    rw [sum49, SH, sum_sigma]; sc l; dsimp only; rw [comm12]; sc i
    --> l : ℕ;  hl : l ∈ range 7;  i : ℕ;  hi : i ∈ range (2 * l + 1)
    --> ⊢ ∑ a ∈ range (nF (yl (l * l + i))), f (l * l + i) (sof (yl (l * l + i)) + a) * F3 1 2 (l * l + i) a x = ∑ c ∈ range (nF l), ∑ a ∈ range (nF l), f (l * l + i) (sof l + c) * (ind (Rad 1 1) ‖x‖ * YY (l * l + i) x * (TT l c a * gau (fe l a) ‖x‖))
    have e := (yl_eq l (mem_range.1 hl) i hi).1
    --> e : yl (l * l + i) = l
    rw [e]; sc a; rw [orb_eq (by rwa [e]), e]; /-> a : ℕ;  ha : a ∈ range (nF l)  ⊢ f (l * l + i) (sof l + a) * (… * ∑ e ∈ range (nF l), TT l a e * gau (fe l e) ‖x‖) = ∑ a_1 ∈ range (nF l), f (l * l + i) (sof l + a) * (ind (Rad 1 1) ‖x‖ * YY (l * l + i) x * (TT l a a_1 * gau (fe l a_1) ‖x‖)) -/ simp only [mul_sum]
  trans ∑ p : Ob, (∑ q : Ob, LF b (nsh * osh p + osh q) u * CG 0 (49 * om p + om q) b 0 c * orb q x.2) * orb p x.1
  --> ⊢ … = ∑ p, (∑ q, LF b (nsh * osh ↑p + osh ↑q) u * CG 0 (49 * om ↑p + om ↑q) b 0 c * orb (↑q) x.2) * orb (↑p) x.1
  · simp only [Fintype.sum_prod_type, sum_mul, pa, pr]; /-> ⊢ ∑ x_1, ∑ x_2, LF b (nsh * osh ↑x_1 + osh ↑x_2) u * CG 0 (49 * om ↑x_1 + om ↑x_2) b 0 c * (orb (↑x_1) x.1 * orb (↑x_2) x.2) = ∑ x_1, ∑ i, LF b (nsh * osh ↑x_1 + osh ↑i) u * CG 0 (49 * om ↑x_1 + om ↑i) b 0 c * orb (↑i) x.2 * orb (↑x_1) x.1 -/ sring
  --> ⊢ ∑ p, (∑ q, LF b (nsh * osh ↑p + osh ↑q) u * CG 0 (49 * om ↑p + om ↑q) b 0 c * orb (↑q) x.2) * orb (↑p) x.1 = …
  rw [key fun m s => ∑ q : Ob, LF b (nsh * s + osh q) u * CG 0 (49 * m + om q) b 0 c * orb q x.2]
  --> ⊢ ∑ P ∈ SH, ∑ i ∈ range (2 * P.fst + 1), ∑ a ∈ range (nF P.fst), (∑ q, LF b (nsh * (sof P.fst + a) + osh ↑q) u * CG 0 (49 * (P.fst * P.fst + i) + om ↑q) b 0 c * orb (↑q) x.2) * (ind (Rad 1 1) ‖x.1‖ * YY (P.fst * P.fst + i) x.1 * (TT P.fst a P.snd * gau (fe P.fst P.snd) ‖x.1‖)) = …
  have e (m s) := key (fun M S => LF b (nsh * s + S) u * CG 0 (49 * m + M) b 0 c) x.2
  --> e : ∀ (m s : ℕ), ∑ p, LF b (nsh * s + osh ↑p) u * CG 0 (49 * m + om ↑p) b 0 c * orb (↑p) x.2 = ∑ P ∈ SH, ∑ i ∈ range (2 * P.fst + 1), ∑ a ∈ range (nF P.fst), LF b (nsh * s + (sof P.fst + a)) u * CG 0 (49 * m + (P.fst * P.fst + i)) b 0 c * (ind (Rad 1 1) ‖x.2‖ * YY (P.fst * P.fst + i) x.2 * (TT P.fst a P.snd * gau (fe P.fst P.snd) ‖x.2‖))
  simp only [e, sum_product, Phi, mul_sum, sum_mul]; sc P; rw [← comm12]; sc Q i; rw [sum_comm]; sc j
  --> P : Sh;  hP : P ∈ SH;  Q : Sh;  hQ : Q ∈ SH;  i : ℕ;  hi : i ∈ range (2 * P.fst + 1);  j : ℕ
  --> hj : j ∈ range (2 * Q.fst + 1)  ⊢ (long)
  simp only [Lp0, sh_e hP, sh_e hQ]; split_ifs with z
  --> z : bact b P.fst Q.fst = 1  ⊢ (long)
  · simp only [mul_sum, sum_mul, CN, YY_0]; sring
  --> z : ¬bact b P.fst Q.fst = 1  ⊢ (long)
  have := (FB.Act.2 b h _ (mem_SH.1 hP).1 _ (mem_SH.1 hQ).1).resolve_left z
  --> this : ∀ a < nF P.fst, ∀ c < nF Q.fst, zsz 0 b ≤ zpos 0 (nsh * (sof P.fst + a) + (sof Q.fst + c)) b 0
  --> ⊢ (long)
  rw [zero_mul, mul_zero]; /-> ⊢ ∑ x_1 ∈ range (nF P.fst), ∑ i_1 ∈ range (nF Q.fst), LF b (nsh * (sof P.fst + x_1) + (sof Q.fst + i_1)) u * CG 0 (49 * (P.fst * P.fst + i) + (Q.fst * Q.fst + j)) b 0 c * (ind (Rad 1 1) ‖x.2‖ * YY (Q.fst * Q.fst + j) x.2 * (TT Q.fst i_1 Q.snd * gau (fe Q.fst Q.snd) ‖x.2‖)) * (… * (TT P.fst x_1 P.snd * gau (fe P.fst P.snd) ‖x.1‖)) = 0 -/ exact sum_eq_zero fun a p => sum_eq_zero fun c q => by simp [LF, (this a (mem_range.1 p) c (mem_range.1 q)).not_gt]
lemma sum_row {b} (h : b < 8) (u) (f : Sh × Sh → ℝ) : ∑ I ∈ SH ×ˢ SH, Lp0 b u (sx I.1) (sx I.2) * f I = ∑ i ∈ range (zsz 0 b), Lp1 b u i * f (⟨bro b i 0, bro b i 2⟩, ⟨bro b i 1, bro b i 3⟩) := by
  obtain ⟨p, q⟩ := FB.Row b h
  --> p : ∀ i < zsz 0 b, bro b i 0 < 7 ∧ bro b i 1 < 7 ∧ bro b i 2 < nF (bro b i 0) ∧ bro b i 3 < nF (bro b i 1) ∧ bpo b (bro b i 0) (bro b i 1) (bro b i 2) (bro b i 3) = i
  --> q : ∀ l < 7, ∀ k < 7, ∀ e < nF l, ∀ f < nF k, bact b l k ≠ 1 ∨ bpo b l k e f < zsz 0 b ∧ bro b (bpo b l k e f) 0 = l ∧ bro b (bpo b l k e f) 1 = k ∧ bro b (bpo b l k e f) 2 = e ∧ bro b (bpo b l k e f) 3 = f
  symm; refine sum_bij_ne_zero (fun i _ _ => (⟨bro b i 0, bro b i 2⟩, ⟨bro b i 1, bro b i 3⟩)) (fun i k _ => by simp [mem_SH, p i (mem_range.1 k)]) (fun i k _ j l _ e => ?_) (fun I k z => ?_) fun _ _ _ => rfl
  --> i : ℕ;  k : i ∈ range (zsz 0 b)
  --> x✝¹ : Lp1 b u i * f (⟨bro b i 0, bro b i 2⟩, ⟨bro b i 1, bro b i 3⟩) ≠ 0;  j : ℕ
  --> l : j ∈ range (zsz 0 b);  x✝ : Lp1 b u j * f (⟨bro b j 0, bro b j 2⟩, ⟨bro b j 1, bro b j 3⟩) ≠ 0
  --> e : (⟨bro b i 0, bro b i 2⟩, ⟨bro b i 1, bro b i 3⟩) = (⟨bro b j 0, bro b j 2⟩, ⟨bro b j 1, bro b j 3⟩)
  --> ⊢ i = j
  · simp at e; rw [← (p i (mem_range.1 k)).2.2.2.2]; /-> e : (bro b i 0 = bro b j 0 ∧ bro b i 2 = bro b j 2) ∧ bro b i 1 = bro b j 1 ∧ bro b i 3 = bro b j 3  ⊢ bpo b (bro b i 0) (bro b i 1) (bro b i 2) (bro b i 3) = j -/ simp [e, p j (mem_range.1 l)]
  --> I : Sh × Sh;  k : I ∈ SH ×ˢ SH;  z : Lp0 b u (sx I.1) (sx I.2) * f I ≠ 0
  --> ⊢ ∃ a, ∃ (_ : a ∈ range (zsz 0 b)) (_ : Lp1 b u a * f (⟨bro b a 0, bro b a 2⟩, ⟨bro b a 1, bro b a 3⟩) ≠ 0), (⟨bro b a 0, bro b a 2⟩, ⟨bro b a 1, bro b a 3⟩) = I
  rw [mem_product] at k
  --> k : I.1 ∈ SH ∧ I.2 ∈ SH
  have a : bact b I.1.1 I.2.1 = 1 := by by_contra e; /-> e : ¬bact b I.1.fst I.2.fst = 1  ⊢ False -/ simp [Lp0, sh_e k.1, sh_e k.2, e] at z
  simp only [mem_SH] at k
  --> k : (I.1.fst < 7 ∧ I.1.snd < nF I.1.fst) ∧ I.2.fst < 7 ∧ I.2.snd < nF I.2.fst
  obtain ⟨r, s⟩ := (q _ k.1.1 _ k.2.1 _ k.1.2 _ k.2.2).resolve_left (not_not.2 a)
  --> r : bpo b I.1.fst I.2.fst I.1.snd I.2.snd < zsz 0 b
  --> s : bro b (bpo b I.1.fst I.2.fst I.1.snd I.2.snd) 0 = I.1.fst ∧ bro b (bpo b I.1.fst I.2.fst I.1.snd I.2.snd) 1 = I.2.fst ∧ bro b (bpo b I.1.fst I.2.fst I.1.snd I.2.snd) 2 = I.1.snd ∧ bro b (bpo b I.1.fst I.2.fst I.1.snd I.2.snd) 3 = I.2.snd
  exact ⟨_, mem_range.2 r, by simpa [Lp1, bsh, s, sx] using z, by simp [s]⟩
omit [FA] [FB] in
def hco (y : Sh → ℕ → ℝ) (K : Sh × Sh × Sh) := ∑ u ∈ range (zrk 0 K.1.1), y K.1 u * Lp0 K.1.1 u (sx K.2.1) (sx K.2.2)
lemma h_norm (y : Sh → ℕ → ℝ) : ∃ v ≤ ∑ k ∈ KS, ∑ u ∈ range (zrk 0 k.1), y k u ^ 2, HI volume (fun p : SS => GS 5 ‖p.1 - p.2‖ * (∑ K ∈ KS ×ˢ SH ×ˢ SH, hco y K * Phi K.1.1 K.1.2 K.2 p) ^ 2) v := by
  refine ⟨_, ?_, (HI.bil (KS ×ˢ SH ×ˢ SH) (KS ×ˢ SH ×ˢ SH) (hco y) (hco y) fun K h L k => Phi_hi K.1.1 K.1.2 L.1.1 L.1.2 (mem_product.1 h).2 (mem_product.1 k).2).cf fun p => by
    --> p : SS
    --> ⊢ … = (∑ i ∈ KS ×ˢ SH ×ˢ SH, hco y i * Phi i.1.fst i.1.snd i.2 p) * ∑ j ∈ KS ×ˢ SH ×ˢ SH, hco y j * (Phi j.1.fst j.1.snd j.2 p * GS 5 ‖p.1 - p.2‖)
    simp only [← mul_assoc, ← sum_mul]; /-> ⊢ … = ((∑ K ∈ KS ×ˢ SH ×ˢ SH, hco y K * Phi K.1.fst K.1.snd K.2 p) * ∑ i ∈ KS ×ˢ SH ×ˢ SH, hco y i * Phi i.1.fst i.1.snd i.2 p) * GS 5 ‖p.1 - p.2‖ -/ ring⟩
  --> ⊢ ∑ i ∈ KS ×ˢ SH ×ˢ SH, hco y i * ∑ j ∈ KS ×ˢ SH ×ˢ SH, hco y j * ∑ j_1 ∈ range 13, RT (sx i.2.1) (sx i.2.2) (sx j.2.1) (sx j.2.2) j_1 * AR i.1.fst i.1.snd j.1.fst j.1.snd i.2.1.fst i.2.2.fst j.2.1.fst j.2.2.fst j_1 ≤ …
  set Y := ∑ k ∈ KS, ∑ u ∈ range (zrk 0 k.1), y k u ^ 2
  --> ⊢ ∑ i ∈ KS ×ˢ SH ×ˢ SH, hco y i * ∑ j ∈ KS ×ˢ SH ×ˢ SH, hco y j * ∑ j_1 ∈ range 13, RT (sx i.2.1) (sx i.2.2) (sx j.2.1) (sx j.2.2) j_1 * AR i.1.fst i.1.snd j.1.fst j.1.snd i.2.1.fst i.2.2.fst j.2.1.fst j.2.2.fst j_1 ≤ Y
  have bd (k) (h : k ∈ KS) (I) : |hco y (k, I)| ≤ √Y * wL (sx I.1) (sx I.2) := by
    rw [wL, ← sqrt_mul (by positivity)]; refine abs_le_sqrt ((sum_mul_sq_le_sq_mul_sq ..).trans (mul_le_mul ?_ ?_ (by positivity) (by positivity)))
    --> ⊢ ∑ i ∈ range (zrk 0 (k, I).1.fst), y (k, I).1 i ^ 2 ≤ Y
    exacts [single_le_sum (f := fun k : Sh => ∑ u ∈ range (zrk 0 k.1), y k u ^ 2) (fun _ _ => by positivity) h, single_le_sum (f := fun b => ∑ u ∈ range (zrk 0 b), Lp0 b u _ _ ^ 2) (fun _ _ => by positivity) (mem_sigma.1 h).1]
  let r (I J : Sh × Sh) := RT (sx I.1) (sx I.2) (sx J.1) (sx J.2)
  let A (b I J) := ∑ j ∈ range 13, r I J j * AR0 b I.1.1 I.2.1 J.1.1 J.2.1 j
  have main : ∑ k ∈ KS, ∑ I ∈ SH ×ˢ SH, ∑ J ∈ SH ×ˢ SH, hco y (k, I) * hco y (k, J) * A k.1 I J ≤ (1 - errA) * Y := by
    rw [mul_sum]; refine sum_le_sum fun k h => ?_
    --> k : Sh;  h : k ∈ KS  ⊢ … ≤ (1 - errA) * ∑ u ∈ range (zrk 0 k.fst), y k u ^ 2
    have b := mem_range.1 (mem_sigma.1 h).1
    --> b : k.fst < 8
    have P : 0 ≤ qf _ _ _ _ := FB.A.2 _ b (y k)
    --> P : 0 ≤ qf (zrk 0 k.fst) (fun u v => (if u = v then 1 - errA else 0) - ∑ i ∈ range (zsz 0 k.fst), Lp1 k.fst u i * AL k.fst v i) (y k) (y k)
    rw [qf_sub, qf_diag, ← mul_sum, sub_nonneg] at P; refine le_trans (le_of_eq ?_) P
    --> P : qf (zrk 0 k.fst) (fun u v => …) (y k) (y k) ≤ (1 - errA) * ∑ i ∈ range (zrk 0 k.fst), y k i ^ 2
    --> ⊢ … = qf (zrk 0 k.fst) (fun u v => ∑ i ∈ range (zsz 0 k.fst), Lp1 k.fst u i * AL k.fst v i) (y k) (y k)
    simp only [hco, sum_mul_sum]; simp only [sum_mul, qf]; rw [comm22]; sc u v
    --> u : ℕ;  hu : u ∈ range (zrk 0 k.fst);  v : ℕ;  hv : v ∈ range (zrk 0 k.fst)
    --> ⊢ ∑ a ∈ SH ×ˢ SH, ∑ b ∈ SH ×ˢ SH, y k u * Lp0 k.fst u (sx a.1) (sx a.2) * (y k v * Lp0 k.fst v (sx b.1) (sx b.2)) * A k.fst a b = (y k u * …) * y k v
    trans y k u * (∑ I ∈ SH ×ˢ SH, Lp0 k.1 u (sx I.1) (sx I.2) * ∑ J ∈ SH ×ˢ SH, Lp0 k.1 v (sx J.1) (sx J.2) * A k.1 I J) * y k v
    --> ⊢ … = (y k u * ∑ I ∈ SH ×ˢ SH, Lp0 k.fst u (sx I.1) (sx I.2) * ∑ J ∈ SH ×ˢ SH, Lp0 k.fst v (sx J.1) (sx J.2) * A k.fst I J) * y k v
    · simp only [mul_sum, sum_mul]; /-> ⊢ … = ∑ x ∈ SH ×ˢ SH, ∑ i ∈ SH ×ˢ SH, y k u * (Lp0 k.fst u (sx x.1) (sx x.2) * (Lp0 k.fst v (sx i.1) (sx i.2) * A k.fst x i)) * y k v -/ sring
    --> ⊢ (y k u * ∑ I ∈ SH ×ˢ SH, Lp0 k.fst u (sx I.1) (sx I.2) * ∑ J ∈ SH ×ˢ SH, Lp0 k.fst v (sx J.1) (sx J.2) * A k.fst I J) * y k v = …
    simp only [sum_row b, AL, mul_comm (Numerics.Ab ..)]; congr 2; sc i; rw [if_pos ⟨mem_range.1 hv, mem_range.1 hi⟩]; /-> i : ℕ;  hi : i ∈ range (zsz 0 k.fst)  ⊢ Lp1 k.fst u i * ∑ i_1 ∈ range (zsz 0 k.fst), Lp1 k.fst v i_1 * A k.fst (⟨bro k.fst i 0, bro k.fst i 2⟩, ⟨bro k.fst i 1, bro k.fst i 3⟩) (⟨bro k.fst i_1 0, bro k.fst i_1 2⟩, ⟨bro k.fst i_1 1, bro k.fst i_1 3⟩) = Lp1 k.fst u i * ∑ x ∈ range (zsz 0 k.fst), Lp1 k.fst v x * Numerics.Ab k.fst i x -/ rfl
  have ee : errA = ∑ I ∈ SH ×ˢ SH, ∑ J ∈ SH ×ˢ SH, wL (sx I.1) (sx I.2) * wL (sx J.1) (sx J.2) * ∑ j ∈ range 13, |r I J j| * ∑ k ∈ KS, ∑ l ∈ KS, |AR k.1 k.2 l.1 l.2 I.1.1 I.2.1 J.1.1 J.2.1 j - if k = l then AR0 k.1 I.1.1 I.2.1 J.1.1 J.2.1 j else 0| := by
    have s (f : Sh × Sh → ℝ) : ∑ I ∈ SH ×ˢ SH, f I = ∑ l ∈ range 7, ∑ k ∈ range 7, ∑ e ∈ range (nF l), ∑ g ∈ range (nF k), f (⟨l, e⟩, ⟨k, g⟩) := by
      simp only [sum_product, SH, sum_sigma]; sc l; /-> l : ℕ;  hl : l ∈ range 7  ⊢ ∑ s ∈ range (nF l), ∑ a ∈ range 7, ∑ s_1 ∈ range (nF a), f (⟨l, s⟩, ⟨a, s_1⟩) = … -/ exact sum_comm
    rw [s, errA]; sc l k e f; rw [s]; sc L K E F; refine congrArg₂ _ rfl ?_; sc j; refine congrArg₂ _ rfl ?_
    --> l : ℕ;  hl : l ∈ range 7;  k : ℕ;  hk : k ∈ range 7;  e : ℕ;  he : e ∈ range (nF l);  f : ℕ
    --> hf : f ∈ range (nF k);  L : ℕ;  hL : L ∈ range 7;  K : ℕ;  hK : K ∈ range 7;  E : ℕ
    --> hE : E ∈ range (nF L);  F : ℕ;  hF : F ∈ range (nF K);  j : ℕ;  hj : j ∈ range 13
    --> ⊢ AE l k L K j = ∑ k_1 ∈ KS, ∑ l_1 ∈ KS, |AR k_1.fst k_1.snd l_1.fst l_1.snd (⟨l, e⟩, ⟨k, f⟩).1.fst (⟨l, e⟩, ⟨k, f⟩).2.fst (⟨L, E⟩, ⟨K, F⟩).1.fst (⟨L, E⟩, ⟨K, F⟩).2.fst j - if k_1 = l_1 then AR0 k_1.fst (⟨l, e⟩, ⟨k, f⟩).1.fst (⟨l, e⟩, ⟨k, f⟩).2.fst (⟨L, E⟩, ⟨K, F⟩).1.fst (⟨L, E⟩, ⟨K, F⟩).2.fst j else 0|
    rw [AE, KS, sum_sigma]; sc b c; rw [sum_sigma]; /-> b : ℕ;  hb : b ∈ range 8;  c : ℕ;  hc : c ∈ range (nM b)  ⊢ (long) -/ simp only [Sigma.mk.injEq, heq_eq_eq]
  suffices h : _ - _ ≤ errA * (√Y * √Y) from (sub_add_cancel ..).ge.trans ((add_le_add h main).trans_eq (by rw [mul_self_sqrt (by positivity)]; /-> h : ∑ i ∈ KS ×ˢ SH ×ˢ SH, hco y i * ∑ j ∈ KS ×ˢ SH ×ˢ SH, hco y j * ∑ j_1 ∈ range 13, RT (sx i.2.1) (sx i.2.2) (sx j.2.1) (sx j.2.2) j_1 * AR i.1.fst i.1.snd j.1.fst j.1.snd i.2.1.fst i.2.2.fst j.2.1.fst j.2.2.fst j_1 - ∑ k ∈ KS, ∑ I ∈ SH ×ˢ SH, ∑ J ∈ SH ×ˢ SH, hco y (k, I) * hco y (k, J) * A k.fst I J ≤ errA * (√Y * √Y)  ⊢ errA * Y + (1 - errA) * Y = Y -/ ring))
  --> ⊢ … - ∑ k ∈ KS, ∑ I ∈ SH ×ˢ SH, ∑ J ∈ SH ×ˢ SH, hco y (k, I) * hco y (k, J) * A k.fst I J ≤ errA * (√Y * √Y)
  rw [ee]; generalize SH ×ˢ SH = II
  --> II : Finset (Sh × Sh)
  --> ⊢ ∑ i ∈ KS ×ˢ II, hco y i * ∑ j ∈ KS ×ˢ II, … - ∑ k ∈ KS, ∑ I ∈ II, ∑ J ∈ II, … ≤ (∑ I ∈ II, ∑ J ∈ II, wL (sx I.1) (sx I.2) * wL (sx J.1) (sx J.2) * ∑ j ∈ range 13, |r I J j| * ∑ k ∈ KS, ∑ l ∈ KS, |AR k.fst k.snd l.fst l.snd I.1.fst I.2.fst J.1.fst J.2.fst j - if k = l then AR0 k.fst I.1.fst I.2.fst J.1.fst J.2.fst j else 0|) * (√Y * √Y)
  simp only [sum_product, mul_sum _ _ (hco ..)]; rw [sum_comm, comm12 (s := KS) (t := II) (u := II), ← sum_sub_distrib, sum_mul]; refine sum_le_sum fun I _ => ?_
  --> I : Sh × Sh;  x✝ : I ∈ II
  --> ⊢ ∑ x ∈ KS, ∑ x_1 ∈ KS, ∑ x_2 ∈ II, ∑ x_3 ∈ range 13, hco y (x, I) * (hco y (x_1, x_2) * (RT (sx I.1) (sx I.2) (sx x_2.1) (sx x_2.2) x_3 * AR x.fst x.snd x_1.fst x_1.snd I.1.fst I.2.fst x_2.1.fst x_2.2.fst x_3)) - ∑ c ∈ II, ∑ a ∈ KS, hco y (a, I) * hco y (a, c) * A a.fst I c ≤ (∑ J ∈ II, …) * (√Y * √Y)
  rw [← comm12, ← sum_sub_distrib, sum_mul]; refine sum_le_sum fun J _ => ?_
  --> J : Sh × Sh;  x✝ : J ∈ II
  --> ⊢ ∑ b ∈ KS, ∑ c ∈ KS, ∑ x ∈ range 13, hco y (b, I) * (hco y (c, J) * (RT (sx I.1) (sx I.2) (sx J.1) (sx J.2) x * AR b.fst b.snd c.fst c.snd I.1.fst I.2.fst J.1.fst J.2.fst x)) - ∑ a ∈ KS, hco y (a, I) * hco y (a, J) * A a.fst I J ≤ (… * …) * (√Y * √Y)
  simp only [A, mul_sum, sum_mul]; rw [← comm12, sum_comm (s := KS), ← sum_sub_distrib]; refine sum_le_sum fun j _ => ?_
  --> j : ℕ;  x✝ : j ∈ range 13  ⊢ (long)
  rw [← sum_sub_distrib]; refine sum_le_sum fun k h => ?_
  --> k : Sh;  h : k ∈ KS
  --> ⊢ ∑ c ∈ KS, hco y (k, I) * (hco y (c, J) * (RT (sx I.1) (sx I.2) (sx J.1) (sx J.2) j * AR k.fst k.snd c.fst c.snd I.1.fst I.2.fst J.1.fst J.2.fst j)) - hco y (k, I) * hco y (k, J) * (r I J j * …) ≤ ∑ i ∈ KS, wL (sx I.1) (sx I.2) * wL (sx J.1) (sx J.2) * (|r I J j| * |AR k.fst k.snd i.fst i.snd I.1.fst I.2.fst J.1.fst J.2.fst j - if k = i then AR0 k.fst I.1.fst I.2.fst J.1.fst J.2.fst j else 0|) * (√Y * √Y)
  trans ∑ l ∈ KS, hco y (k, I) * (hco y (l, J) * (r I J j * (AR k.1 k.2 l.1 l.2 I.1.1 I.2.1 J.1.1 J.2.1 j - if k = l then AR0 k.1 I.1.1 I.2.1 J.1.1 J.2.1 j else 0)))
  --> ⊢ … ≤ ∑ l ∈ KS, hco y (k, I) * (hco y (l, J) * (r I J j * (AR k.fst k.snd l.fst l.snd I.1.fst I.2.fst J.1.fst J.2.fst j - if k = l then … else 0)))
  · simp [mul_sub, h, r, mul_assoc]
  --> ⊢ ∑ l ∈ KS, hco y (k, I) * (hco y (l, J) * (r I J j * (AR k.fst k.snd l.fst l.snd I.1.fst I.2.fst J.1.fst J.2.fst j - if k = l then … else 0))) ≤ …
  refine sum_le_sum fun l g => (le_abs_self _).trans ?_
  --> l : Sh;  g : l ∈ KS
  --> ⊢ |…| ≤ … * (|r I J j| * |AR k.fst k.snd l.fst l.snd I.1.fst I.2.fst J.1.fst J.2.fst j - if k = l then … else 0|) * (√Y * √Y)
  have w (a b) : 0 ≤ wL a b := sqrt_nonneg _
  have := w (sx I.1) (sx I.2); have := w (sx J.1) (sx J.2)
  --> this✝ : 0 ≤ wL (sx I.1) (sx I.2);  this : 0 ≤ wL (sx J.1) (sx J.2)
  simp only [abs_mul]; grw [bd k h, bd l g]; apply le_of_eq; /-> ⊢ √Y * wL (sx I.1) (sx I.2) * (√Y * wL (sx J.1) (sx J.2) * …) = wL (sx I.1) (sx I.2) * wL (sx J.1) (sx J.2) * (|r I J j| * |AR k.fst k.snd l.fst l.snd I.1.fst I.2.fst J.1.fst J.2.fst j - if k = l then AR0 k.fst I.1.fst I.2.fst J.1.fst J.2.fst j else 0|) * (√Y * √Y) -/ ring
lemma Y_ge {r} (h : 0 < r) : 0 ≤ GS 5 r ∧ (r ≤ 5.04 → (Wt tau0 r)⁻¹ ≤ GS 5 r) := by
  obtain ⟨a, b, c, d⟩ := FB.Y
  --> a : bp 5 0 ≤ 0;  b : 5.04 < bend 5;  c : 0 ≤ gtail 5 (bend 5)
  --> d : ∀ gi < bn 5, ∀ gj < bsub 5 gi + 1, 0 ≤ pt 5 gi gj ∧ (if 5.04 < pt 5 gi gj then 0 else 1 / Wt tau0 (pt 5 gi (gj + 1))) ≤ glo 5 (pt 5 gi gj) (pt 5 gi (gj + 1))
  rcases le_or_gt (bend 5) r with l | l
  --> l : bend 5 ≤ r
  · exact ⟨gtail_use (by omega) (by linarith) l c (by simp), fun _ => by linarith⟩
  --> l : r < bend 5
  obtain ⟨i, p, j, q, u, v⟩ := grid (a.trans h.le) l
  --> i : ℕ;  p : i < bn 5;  j : ℕ;  q : j < bsub 5 i + 1;  u : pt 5 i j ≤ r;  v : r ≤ pt 5 i (j + 1)
  obtain ⟨p, q⟩ := d i p j q
  --> p : 0 ≤ pt 5 i j
  --> q : (if 5.04 < pt 5 i j then 0 else 1 / Wt tau0 (pt 5 i (j + 1))) ≤ glo 5 (pt 5 i j) (pt 5 i (j + 1))
  replace q := q.trans (glo_le _ p u v); have w := Wt_pos tau0 (h.trans_le v)
  --> q : (if 5.04 < pt 5 i j then 0 else 1 / Wt tau0 (pt 5 i (j + 1))) ≤ GS 5 r
  --> w : 0 < Wt tau0 (pt 5 i (j + 1))
  refine ⟨le_trans (by positivity) q, fun k => ?_⟩
  --> k : r ≤ 5.04  ⊢ (Wt tau0 r)⁻¹ ≤ GS 5 r
  rw [if_neg (by linarith), one_div] at q; /-> q : (Wt tau0 (pt 5 i (j + 1)))⁻¹ ≤ GS 5 r -/ exact (inv_anti₀ w (Wt_mono tau0_pos h v)).trans q
theorem bazley {f : SS → ℝ} {t : Ob × Ob → ℝ} {w} (h : ∀ i : Ob × Ob, HI volume (fun p : SS => orb i.1 p.1 * orb i.2 p.2 * f p) (t i)) (k : HI volume (fun p => Wb p * f p ^ 2) w) :
    ∑ i : Ob × Ob, ∑ j : Ob × Ob, ker 0 0 (pa i.1 i.2) (pr i.1 i.2) (pa j.1 j.2) (pr j.1 j.2) * (t i * t j) ≤ w := by
  obtain ⟨y, hy⟩ : ∃ y : Sh → ℕ → ℝ, ∀ k u, y k u = ∑ i : Ob × Ob, LF k.1 (pr i.1 i.2) u * CG 0 (pa i.1 i.2) k.1 0 k.2 * t i := ⟨_, fun _ _ => rfl⟩
  have e (x r y s) : ker 0 0 x r y s = ∑ k ∈ KS, ∑ u ∈ range (zrk 0 k.1), LF k.1 r u * LF k.1 s u * (CG 0 x k.1 0 k.2 * CG 0 y k.1 0 k.2) := by
    rw [ker_eq, Kg, KS, sum_sigma]; symm; refine sum_subset_zero_on_sdiff (range_mono (by omega)) (fun b h => ?_) fun b _ => ?_
    --> b : ℕ;  h : b ∈ range 26 \ range 8
    --> ⊢ ∑ M ∈ range (nM b), ∑ i ∈ range (zsz 0 b), ∑ j ∈ range (zsz 0 b), Zk 0 b i j * ((∑ K ∈ range (2 * (0 / 4) + 1), if zpos 0 r b K = i then CG (0 / 4) x b K M else 0) * ∑ K ∈ range (2 * (0 / 4) + 1), if zpos 0 s b K = j then CG (0 / 4) y b K M else 0) = 0
    · simp at h; /-> h : b < 26 ∧ 8 ≤ b -/ simp [Zk_eq, Zk0, (FB.Act.1 b h.1).resolve_left (by omega)]
    --> b : ℕ;  x✝ : b ∈ range 8  ⊢ (long)
    sc c; by_cases p : zpos 0 r b 0 < zsz 0 b <;> by_cases q : zpos 0 s b 0 < zsz 0 b <;> simp [LF, p, q]; /-> c : ℕ;  hc : c ∈ range (nM b);  p : zpos 0 r b 0 < zsz 0 b;  q : zpos 0 s b 0 < zsz 0 b  ⊢ ∑ x_1 ∈ range (zrk 0 b), ZF 0 b (zpos 0 r b 0) x_1 * ZF 0 b (zpos 0 s b 0) x_1 * (CG 0 x b 0 c * CG 0 y b 0 c) = Zk 0 b (zpos 0 r b 0) (zpos 0 s b 0) * (CG 0 x b 0 c * CG 0 y b 0 c) -/ simp [Zk_eq, Zk0, p, q, sum_mul]
  trans ∑ k ∈ KS, ∑ u ∈ range (zrk 0 k.1), y k u ^ 2
  --> ⊢ … ≤ ∑ k ∈ KS, ∑ u ∈ range (zrk 0 k.fst), y k u ^ 2
  · apply le_of_eq; simp only [e, sum_mul]; rw [← comm12]; sc k; rw [← comm12]; sc u; rw [hy, sq, sum_mul_sum]; /-> k : Sh;  hk : k ∈ KS;  u : ℕ;  hu : u ∈ range (zrk 0 k.fst)  ⊢ ∑ b, ∑ c, LF k.fst (pr ↑b.1 ↑b.2) u * LF k.fst (pr ↑c.1 ↑c.2) u * (CG 0 (pa ↑b.1 ↑b.2) k.fst 0 k.snd * CG 0 (pa ↑c.1 ↑c.2) k.fst 0 k.snd) * (t b * t c) = ∑ i, ∑ j, LF k.fst (pr ↑i.1 ↑i.2) u * CG 0 (pa ↑i.1 ↑i.2) k.fst 0 k.snd * t i * (LF k.fst (pr ↑j.1 ↑j.2) u * CG 0 (pa ↑j.1 ↑j.2) k.fst 0 k.snd * t j) -/ sring
  --> ⊢ ∑ k ∈ KS, ∑ u ∈ range (zrk 0 k.fst), y k u ^ 2 ≤ w
  obtain ⟨v, l, a⟩ := h_norm y
  --> v : ℝ;  l : v ≤ ∑ k ∈ KS, ∑ u ∈ range (zrk 0 k.fst), y k u ^ 2
  --> a : HI volume (fun p => GS 5 ‖p.1 - p.2‖ * (∑ K ∈ KS ×ˢ SH ×ˢ SH, hco y K * Phi K.1.fst K.1.snd K.2 p) ^ 2) v
  have b := (HI.sum KS fun k _ => HI.sum (range (zrk 0 k.1)) fun u _ => (hy k u ▸ HI.sum univ fun i _ => (h i).cmul (LF k.1 (pr i.1 i.2) u * CG 0 (pa i.1 i.2) k.1 0 k.2)).cmul (y k u)).cf
    (g := fun p => ind (Rad 1 1) ‖p.1‖ * ind (Rad 1 1) ‖p.2‖ * f p * ∑ K ∈ KS ×ˢ SH ×ˢ SH, hco y K * Phi K.1.1 K.1.2 K.2 p) fun p => by
      --> p : SS
      --> ⊢ ind (Rad 1 1) ‖p.1‖ * ind (Rad 1 1) ‖p.2‖ * f p * ∑ K ∈ KS ×ˢ SH ×ˢ SH, hco y K * Phi K.1.fst K.1.snd K.2 p = ∑ i ∈ KS, ∑ i_1 ∈ range (zrk 0 i.fst), y i i_1 * ∑ i_2, LF i.fst (pr ↑i_2.1 ↑i_2.2) i_1 * CG 0 (pa ↑i_2.1 ↑i_2.2) i.fst 0 i.snd * (orb (↑i_2.1) p.1 * orb (↑i_2.2) p.2 * f p)
      rw [sum_product, mul_sum]; sc k
      --> k : Sh;  hk : k ∈ KS
      --> ⊢ … * ∑ y_1 ∈ SH ×ˢ SH, hco y (k, y_1) * Phi (k, y_1).1.fst (k, y_1).1.snd (k, y_1).2 p = ∑ i ∈ range (zrk 0 k.fst), y k i * ∑ i_1, LF k.fst (pr ↑i_1.1 ↑i_1.2) i * CG 0 (pa ↑i_1.1 ↑i_1.2) k.fst 0 k.snd * (orb (↑i_1.1) p.1 * orb (↑i_1.2) p.2 * f p)
      simp only [← mul_assoc _ _ (f p), ← sum_mul, pair_eq (mem_range.1 (mem_sigma.1 hk).1)]; simp only [hco, mul_sum, sum_mul]; rw [sum_comm]; /-> ⊢ ∑ y_1 ∈ range (zrk 0 k.fst), ∑ x ∈ SH ×ˢ SH, … * (y k y_1 * Lp0 k.fst y_1 (sx x.1) (sx x.2) * Phi k.fst k.snd x p) = ∑ x ∈ range (zrk 0 k.fst), ∑ i ∈ SH ×ˢ SH, y k x * (ind (Rad 1 1) ‖p.1‖ * ind (Rad 1 1) ‖p.2‖ * (Lp0 k.fst x (sx i.1) (sx i.2) * Phi k.fst k.snd i p)) * f p -/ sring
  --> b : HI volume (fun p => ind (Rad 1 1) ‖p.1‖ * ind (Rad 1 1) ‖p.2‖ * f p * ∑ K ∈ KS ×ˢ SH ×ˢ SH, hco y K * Phi K.1.fst K.1.snd K.2 p) (∑ i ∈ KS, ∑ i_1 ∈ range (zrk 0 i.fst), y i i_1 * y i i_1)
  have := (b.cmul 2).ae (k.add a) <| by
    --> ⊢ ∀ᵐ (x : SS), 2 * (ind (Rad 1 1) ‖x.1‖ * ind (Rad 1 1) ‖x.2‖ * f x * ∑ K ∈ KS ×ˢ SH ×ˢ SH, hco y K * Phi K.1.fst K.1.snd K.2 x) ≤ Wb x * f x ^ 2 + GS 5 ‖x.1 - x.2‖ * (∑ K ∈ KS ×ˢ SH ×ˢ SH, hco y K * Phi K.1.fst K.1.snd K.2 x) ^ 2
    filter_upwards [(Measure.ae_prod_iff_ae_ae (p := fun p : SS => p.2 ≠ p.1) (by measurability)).2 (.of_forall fun x => volume.ae_ne x)] with p n
    --> p : SS;  n : p.2 ≠ p.1
    --> ⊢ 2 * (ind (Rad 1 1) ‖p.1‖ * ind (Rad 1 1) ‖p.2‖ * f p * ∑ K ∈ KS ×ˢ SH ×ˢ SH, hco y K * Phi K.1.fst K.1.snd K.2 p) ≤ Wb p * f p ^ 2 + GS 5 ‖p.1 - p.2‖ * (∑ K ∈ KS ×ˢ SH ×ˢ SH, hco y K * Phi K.1.fst K.1.snd K.2 p) ^ 2
    generalize (∑ K ∈ KS ×ˢ SH ×ˢ SH, _ : ℝ) = H
    --> H : ℝ
    --> ⊢ 2 * (ind (Rad 1 1) ‖p.1‖ * ind (Rad 1 1) ‖p.2‖ * f p * H) ≤ Wb p * f p ^ 2 + GS 5 ‖p.1 - p.2‖ * H ^ 2
    have r := norm_sub_pos_iff.2 n.symm
    --> r : 0 < ‖p.1 - p.2‖
    obtain ⟨u, v⟩ := Y_ge r; have w := Wt_pos tau0 r
    --> k : HI volume (fun p => Wb p * f p ^ 2) w✝;  l : v✝ ≤ ∑ k ∈ KS, ∑ u ∈ range (zrk 0 k.fst), y k u ^ 2
    --> a : HI volume (fun p => GS 5 ‖p.1 - p.2‖ * (∑ K ∈ KS ×ˢ SH ×ˢ SH, hco y K * Phi K.1.fst K.1.snd K.2 p) ^ 2) v✝
    --> u : 0 ≤ GS 5 ‖p.1 - p.2‖;  v : ‖p.1 - p.2‖ ≤ 5.04 → (Wt tau0 ‖p.1 - p.2‖)⁻¹ ≤ GS 5 ‖p.1 - p.2‖
    --> w : 0 < Wt tau0 ‖p.1 - p.2‖
    by_cases z : ind (Rad 1 1) ‖p.1‖ * ind (Rad 1 1) ‖p.2‖ = 0
    --> z : ind (Rad 1 1) ‖p.1‖ * ind (Rad 1 1) ‖p.2‖ = 0
    · simp only [z, zero_mul, mul_zero]; unfold Wb ind; /-> ⊢ 0 ≤ ((if ‖p.1‖ ≤ 2.52 then 1 else 0) * if ‖p.2‖ ≤ 2.52 then 1 else 0) * Wt tau0 ‖p.1 - p.2‖ * f p ^ 2 + GS 5 ‖p.1 - p.2‖ * H ^ 2 -/ positivity
    --> z : ¬ind (Rad 1 1) ‖p.1‖ * ind (Rad 1 1) ‖p.2‖ = 0
    have a := ind_ne (left_ne_zero_of_mul z); have b := ind_ne (right_ne_zero_of_mul z)
    --> a : ‖p.1‖ ≤ Rad 1 1;  b : ‖p.2‖ ≤ Rad 1 1
    simp only [Wb, ind, a, b, a.trans Rb_le, b.trans Rb_le, if_true]
    --> ⊢ 2 * (1 * 1 * f p * H) ≤ 1 * 1 * Wt tau0 ‖p.1 - p.2‖ * f p ^ 2 + GS 5 ‖p.1 - p.2‖ * H ^ 2
    linear_combination amgm w H (f p) + H ^ 2 * v (by linarith [norm_sub_le p.1 p.2, Rb_le])
  --> this : 2 * ∑ i ∈ KS, ∑ i_1 ∈ range (zrk 0 i.fst), y i i_1 * y i i_1 ≤ w + v
  simp only [← sq] at this; /-> this : 2 * ∑ x ∈ KS, ∑ x_1 ∈ range (zrk 0 x.fst), y x x_1 ^ 2 ≤ w + v -/ linarith
end
end

/-! ## Kpt -/
section
open MeasureTheory Finset Real Numerics
noncomputable section
def Lt (n : Z3) : Prop := (∀ d, (MM:ℤ) ∣ n d) ∧ 2 * (MM:ℤ) ∣ ∑ d, n d
instance (n) : Decidable (Lt n) := Classical.dec _
lemma Lt.tr {a b c : Z3} (h : Lt (a - c)) (k : Lt (b - c)) : Lt (a - b) := by
  rw [← sub_sub_sub_cancel_right a b c]; /-> ⊢ Lt (a - c - (b - c)) -/ exact ⟨fun d => (h.1 d).sub (k.1 d), (h.2.sub k.2).trans (sum_sub_distrib ..).symm.dvd⟩
lemma Lt.sy {a b : Z3} (h : Lt (a - b)) : Lt (b - a) := .tr (by simp [Lt]) h
def Low : Finset Z3 := (Fintype.piFinset fun _ => Icc (-N0:ℤ) N0).filter (nn · ≤ N0)
lemma nn_ge (n d) : n d ^ 2 ≤ nn n := nn_z n ▸ single_le_sum (fun d _ => sq_nonneg (n d)) (mem_univ d)
lemma mem_Low {n} : n ∈ Low ↔ nn n ≤ N0 := by
  simp only [Low, mem_filter, Fintype.mem_piFinset, and_iff_right_iff_imp, mem_Icc]
  --> ⊢ nn n ≤ N0 → ∀ (a : Fin 3), -↑N0 ≤ n a ∧ n a ≤ ↑N0
  intro h d; have := nn_ge n d; have := Int.natAbs_le_self_sq (n d); /-> h : nn n ≤ N0;  d : Fin 3;  this✝ : n d ^ 2 ≤ ↑(nn n);  this : ↑(n d).natAbs ≤ n d ^ 2  ⊢ -↑N0 ≤ n d ∧ n d ≤ ↑N0 -/ omega
def Hm (n m : Z3) := if Lt (n - m) then HE (max (nn n) (nn m)) (min (nn n) (nn m)) (nn (n - m) / MM ^ 2) else 0
def kcl (k : Z3) := Low.filter fun n => Lt (n - k)
def Good (s : Finset Z3) (C : ℝ) := ∃ (ι : Type) (t : Finset ι) (Y : ι → Z3 → ℝ), ∑ v ∈ t, ∑ n ∈ s, Y v n ^ 2 = C ∧
  ∀ c : Z3 → ℝ, 0 ≤ ∑ n ∈ s, ∑ m ∈ s, c n * Hm n m * c m + ∑ v ∈ t, (∑ n ∈ s, Y v n * c n) ^ 2
lemma Good.im {α ι : Type} [Nonempty α] {s : Finset α} {t : Finset ι} {u C} (e : α → Z3) (i : Set.InjOn e s) (h : s.image e = u) (Y : ι → α → ℝ) (a : ∑ v ∈ t, ∑ n ∈ s, Y v n ^ 2 = C)
    (b : ∀ c : α → ℝ, 0 ≤ ∑ n ∈ s, ∑ m ∈ s, c n * Hm (e n) (e m) * c m + ∑ v ∈ t, (∑ n ∈ s, Y v n * c n) ^ 2) : Good u C := by
  have l (n) (h : n ∈ s) := i.leftInvOn_invFunOn h
  --> l : ∀ n ∈ s, Function.invFunOn e (↑s) (e n) = n
  refine ⟨ι, t, fun v n => Y v (Function.invFunOn e s n), ?_⟩
  --> ⊢ ∑ v ∈ t, ∑ n ∈ u, (fun v n => Y v (Function.invFunOn e (↑s) n)) v n ^ 2 = C ∧ ∀ (c : Z3 → ℝ), 0 ≤ ∑ n ∈ u, ∑ m ∈ u, c n * Hm n m * c m + ∑ v ∈ t, (∑ n ∈ u, (fun v n => Y v (Function.invFunOn e (↑s) n)) v n * c n) ^ 2
  simp +contextual only [← h, sum_image i, l, a, true_and]; /-> ⊢ ∀ (c : Z3 → ℝ), 0 ≤ ∑ x ∈ s, ∑ x_1 ∈ s, c (e x) * Hm (e x) (e x_1) * c (e x_1) + ∑ x ∈ t, (∑ x_1 ∈ s, Y x x_1 * c (e x_1)) ^ 2 -/ exact fun c => b _
lemma psd_tri {n} {H : ℕ → ℕ → ℝ} (s : ∀ i j, H i j = H j i) (h : psd n fun i I => if i < I then 0 else ((if i = I then 1 else 2 : ℕ) : ℝ) * H i I) (x) : 0 ≤ qf n H x x := by
  have a := h x; have b := a; rw [sum_comm] at b
  --> b : 0 ≤ ∑ y ∈ range n, ∑ x_1 ∈ range n, x x_1 * (fun i I => if i < I then 0 else ↑(if i = I then 1 else 2) * H i I) x_1 y * x y
  refine (mul_nonneg (inv_nonneg.2 zero_le_two) (add_nonneg a b)).trans_eq ?_
  --> ⊢ 2⁻¹ * (∑ i ∈ range n, ∑ j ∈ range n, x i * (fun i I => if i < I then 0 else ↑(if i = I then 1 else 2) * H i I) i j * x j + ∑ y ∈ range n, ∑ x_1 ∈ range n, x x_1 * (fun i I => if i < I then 0 else ↑(if i = I then 1 else 2) * H i I) x_1 y * x y) = qf n H x x
  simp only [← sum_add_distrib, mul_sum, qf]; sc i j
  --> i : ℕ;  hi : i ∈ range n;  j : ℕ;  hj : j ∈ range n
  --> ⊢ 2⁻¹ * ((x i * if i < j then 0 else ↑(if i = j then 1 else 2) * H i j) * x j + (x j * if j < i then 0 else ↑(if j = i then 1 else 2) * H j i) * x i) = x i * H i j * x j
  rw [s j]; /-> ⊢ 2⁻¹ * (… + (x j * if j < i then 0 else ↑(if j = i then 1 else 2) * H i j) * x i) = x i * H i j * x j -/ split_ifs <;> first | omega | (push_cast; ring)
lemma dsq_z (a b) : (dsq a b : ℤ) = (a - b) ^ 2 := by rw [dsq, Nat.cast_sub (by zify; nlinarith [sq_nonneg (a - b : ℤ)])]; push_cast; /-> ⊢ ↑a * ↑a + ↑b * ↑b - 2 * ↑a * ↑b = (↑a - ↑b) ^ 2 -/ ring
def sf (w : ℕ → ℝ) (n : Z3) : ℝ := if Lt n then 2 * MM ^ 3 * (w 1 + (3 - 2 * (nn n / MM ^ 2 % 4 : ℕ)) * w 0) else 0
variable [FA]
lemma MMz : (MM:ℤ) ≠ 0 := by have := MM_pos; omega
lemma Lt_iff {n} : Lt n ↔ ∃ G : Z3, (∀ d, n d = MM * G d) ∧ 2 ∣ G 0 + G 1 + G 2 := by
  have e (G : Z3) : 2 * (MM:ℤ) ∣ ∑ d, MM * G d ↔ 2 ∣ G 0 + G 1 + G 2 := by rw [← mul_sum, mul_comm, mul_dvd_mul_iff_left MMz, Fin.sum_univ_three]
  refine ⟨fun ⟨a, b⟩ => ?_, fun ⟨G, a, b⟩ => by simp [Lt, a, e, b]⟩
  --> x✝ : Lt n;  a : ∀ (d : Fin 3), ↑MM ∣ n d;  b : 2 * ↑MM ∣ ∑ d, n d
  --> ⊢ ∃ G, (∀ (d : Fin 3), n d = ↑MM * G d) ∧ 2 ∣ G 0 + G 1 + G 2
  choose G a using a; /-> G : Fin 3 → ℤ;  a : ∀ (d : Fin 3), n d = ↑MM * G d -/ exact ⟨G, a, by simpa only [a, e] using b⟩
lemma nn_G {n G : Z3} (h : ∀ d, n d = MM * G d) : nn n = MM ^ 2 * nn G ∧ nn n / MM ^ 2 = nn G := by
  have : nn n = MM ^ 2 * nn G := by zify; /-> ⊢ ↑(nn n) = ↑MM ^ 2 * ↑(nn G) -/ simp [nn_z, h, mul_sum, mul_pow]
  simp [this, MM_pos]
lemma good_rep {j} (h : j < ipar 9) : Good (kcl fun d => kr j d) (kcost j) := by
  obtain ⟨k0, k1, k2, k3⟩ := FA.K j h
  --> k0 : ∀ d < 3, kr j d ≤ 2 * MM
  --> k1 : ∀ a < 4 * GM + 1, ∀ b < 4 * GM + 1, ∀ c < 4 * GM + 1, (a + b + c) % 2 = 1 ∨ N0 < knn j a b c ∨ kpos j a b c < ksz j ∧ kg j 0 (kpos j a b c) = a ∧ kg j 1 (kpos j a b c) = b ∧ kg j 2 (kpos j a b c) = c
  --> k2 : ∀ i < ksz j, (kg j 0 i + kg j 1 i + kg j 2 i) % 2 = 0 ∧ kni j i ≤ N0 ∧ kpos j (kg j 0 i) (kg j 1 i) (kg j 2 i) = i
  --> k3 : psd (ksz j) fun i I => if i < I then 0 else ↑(if i = I then 1 else 2) * kH j i I
  let E (g : Fin 3 → ℕ) : Z3 := fun d => kr j d + MM * (g d - 2 * GM)
  let e (i) := E fun d => kg j d i
  have n1 (g) : knn j (g 0) (g 1) (g 2) = nn (E g) := by unfold knn; zify; simp [dsq_z, nn_z, Fin.sum_univ_three, E]; /-> ⊢ (↑(kr j 0) + ↑MM * ↑(g 0) - 2 * ↑GM * ↑MM) ^ 2 + (↑(kr j 1) + ↑MM * ↑(g 1) - 2 * ↑GM * ↑MM) ^ 2 + (↑(kr j 2) + ↑MM * ↑(g 2) - 2 * ↑GM * ↑MM) ^ 2 = (↑(kr j 0) + ↑MM * (↑(g 0) - 2 * ↑GM)) ^ 2 + (↑(kr j 1) + ↑MM * (↑(g 1) - 2 * ↑GM)) ^ 2 + (↑(kr j 2) + ↑MM * (↑(g 2) - 2 * ↑GM)) ^ 2 -/ ring
  have n2 (i) : kni j i = nn (e i) := n1 fun d => kg j d i
  have l (i) (h : i < ksz j) : Lt (e i - fun d : Fin 3 => (kr j d : ℤ)) := Lt_iff.2 ⟨fun d => kg j d i - 2 * GM, by simp [e, E], by have := (k2 i h).1; simp; /-> i : ℕ;  h : i < ksz j;  this : (kg j 0 i + kg j 1 i + kg j 2 i) % 2 = 0  ⊢ 2 ∣ ↑(kg j 0 i) - 2 * ↑GM + (↑(kg j 1 i) - 2 * ↑GM) + (↑(kg j 2 i) - 2 * ↑GM) -/ omega⟩
  refine .im (s := range (ksz j)) e (fun a p b q r => ?_) ?_ (kY j) rfl fun c => ?_
  --> a : ℕ;  p : a ∈ ↑(range (ksz j));  b : ℕ;  q : b ∈ ↑(range (ksz j));  r : e a = e b  ⊢ a = b
  · have t (d : Fin 3) : kg j d a = kg j d b := by simpa [e, E, MM_pos.ne'] using congrFun r d
    rw [← (k2 a (mem_range.1 p)).2.2, ← (k2 b (mem_range.1 q)).2.2]; congr 1; /-> ⊢ kg j 0 a = kg j 0 b -/ exacts [t 0, t 1, t 2]
  --> ⊢ image e (range (ksz j)) = kcl fun d => ↑(kr j ↑d)
  · ext n; simp only [mem_image, mem_range, kcl, mem_filter, mem_Low]
    --> n : Z3  ⊢ (∃ a < ksz j, e a = n) ↔ nn n ≤ N0 ∧ Lt (n - fun d => ↑(kr j ↑d))
    refine ⟨fun ⟨i, a, b⟩ => b ▸ ⟨n2 i ▸ (k2 i a).2.1, l i a⟩, fun ⟨a, b⟩ => ?_⟩
    --> x✝ : nn n ≤ N0 ∧ Lt (n - fun d => ↑(kr j ↑d));  a : nn n ≤ N0;  b : Lt (n - fun d => ↑(kr j ↑d))
    --> ⊢ ∃ a < ksz j, e a = n
    obtain ⟨G, b, c⟩ := Lt_iff.1 b
    --> G : Z3;  b : ∀ (d : Fin 3), (n - fun d => ↑(kr j ↑d)) d = ↑MM * G d;  c : 2 ∣ G 0 + G 1 + G 2
    have t (d) : ∃ g : ℕ, g < 4 * GM + 1 ∧ G d = g - 2 * GM := by
      obtain ⟨m, g, u, -⟩ := FA.MM
      --> m : 0 < MM;  g : 1 ≤ GM;  u : N0 ≤ (MM * (2 * GM - 2)) ^ 2
      have v := k0 d d.2; have w := b d; replace u := a.trans u; simp only [Pi.sub_apply] at w
      --> v : kr j ↑d ≤ 2 * MM;  w : n d - ↑(kr j ↑d) = ↑MM * G d;  u : nn n ≤ (MM * (2 * GM - 2)) ^ 2
      zify [show 2 ≤ 2 * GM by omega] at u v m
      --> u : ↑(nn n) ≤ (↑MM * (2 * ↑GM - 2)) ^ 2;  v : ↑(kr j ↑d) ≤ 2 * ↑MM;  m : 0 < ↑MM
      have := abs_le_of_sq_le_sq' ((nn_ge n d).trans u) (mul_nonneg m.le (by omega))
      --> this : -(↑MM * (2 * ↑GM - 2)) ≤ n d ∧ n d ≤ ↑MM * (2 * ↑GM - 2)
      have : 0 ≤ G d + 2 * GM ∧ G d ≤ 2 * GM := by constructor <;> refine le_of_mul_le_mul_left ?_ m <;> linarith
      exact ⟨(G d + 2 * GM).toNat, by omega⟩
    choose g p q using t
    --> g : Fin 3 → ℕ;  p : ∀ (d : Fin 3), g d < 4 * GM + 1;  q : ∀ (d : Fin 3), G d = ↑(g d) - 2 * ↑GM
    obtain rfl : n = E g := by ext d; /-> d : Fin 3  ⊢ n d = E g d -/ simp [E, ← q, ← b]
    --> ⊢ ∃ a < ksz j, e a = E g
    obtain ⟨r, s⟩ := ((k1 _ (p 0) _ (p 1) _ (p 2)).resolve_left (by simp only [q] at c; omega)).resolve_left (by rw [n1]; /-> ⊢ ¬N0 < nn (E g) -/ omega)
    --> r : kpos j (g 0) (g 1) (g 2) < ksz j
    --> s : kg j 0 (kpos j (g 0) (g 1) (g 2)) = g 0 ∧ kg j 1 (kpos j (g 0) (g 1) (g 2)) = g 1 ∧ kg j 2 (kpos j (g 0) (g 1) (g 2)) = g 2
    exact ⟨_, r, congrArg E (by ext d; /-> d : Fin 3  ⊢ kg j (↑d) (kpos j (g 0) (g 1) (g 2)) = g d -/ fin_cases d <;> simp [s])⟩
  --> c : ℕ → ℝ
  · have := psd_tri (H := kH j) (fun i I => by simp only [kH, max_comm (kni j i), min_comm (kni j i), dsq, add_comm (kg j _ i * _), mul_right_comm 2 (kg j _ i), mul_comm (kY j _ i)]) k3 c
    --> this : 0 ≤ qf (ksz j) (kH j) c c
    unfold kH at this; rw [qf_add, ← sq_sum] at this
    --> this : 0 ≤ qf (ksz j) (fun i I => HE (max (kni j i) (kni j I)) (min (kni j i) (kni j I)) (∑ d ∈ range 3, dsq (kg j d i) (kg j d I))) c c + ∑ i ∈ range (kny j), (∑ j_1 ∈ range (ksz j), kY j i j_1 * c j_1) ^ 2
    refine this.trans_eq (congrArg (· + _) ?_); unfold qf; sc a b
    --> a : ℕ;  ha : a ∈ range (ksz j);  b : ℕ;  hb : b ∈ range (ksz j)
    --> ⊢ c a * (fun i I => HE (max (kni j i) (kni j I)) (min (kni j i) (kni j I)) (∑ d ∈ range 3, dsq (kg j d i) (kg j d I))) a b * c b = c a * Hm (e a) (e b) * c b
    beta_reduce; rw [Hm, if_pos ((l a (mem_range.1 ha)).tr (l b (mem_range.1 hb))), n2, n2, (nn_G (n := e a - e b) (G := fun d => kg j d a - kg j d b) fun d => by simp [e, E]; ring).2]
    --> ⊢ c a * HE (max (nn (e a)) (nn (e b))) (min (nn (e a)) (nn (e b))) (∑ d ∈ range 3, dsq (kg j d a) (kg j d b)) * c b = c a * HE (max (nn (e a)) (nn (e b))) (min (nn (e a)) (nn (e b))) (nn fun d => ↑(kg j (↑d) a) - ↑(kg j (↑d) b)) * c b
    congr 3; zify; /-> ⊢ ∑ x ∈ range 3, ↑(dsq (kg j x a) (kg j x b)) = ↑(nn fun d => ↑(kg j (↑d) a) - ↑(kg j (↑d) b)) -/ simp only [dsq_z, nn_z, sum_range]
lemma good_sym {k k' : Z3} {C} (g : Good (kcl k') C) (σ : Equiv.Perm (Fin 3)) (s : Z3) (hs : ∀ d, s d ^ 2 = 1) (h : Lt (k' - fun d => s d * k (σ d))) : Good (kcl k) C := by
  let e : Z3 ≃ Z3 := ⟨fun n d => s d * n (σ d), fun n d => s (σ.symm d) * n (σ.symm d), fun n => by simp [← mul_assoc, ← sq, hs], fun n => by simp [← mul_assoc, ← sq, hs]⟩
  have a (n m) : e n - e m = e (n - m) := by ext; /-> x✝ : Fin 3  ⊢ (e n - e m) x✝ = e (n - m) x✝ -/ simp [e, mul_sub]
  have b (n) : nn (e n) = nn n := by zify; /-> ⊢ ↑(nn (e n)) = ↑(nn n) -/ simp [nn_z, e, mul_pow, hs, Equiv.sum_comp σ (n · ^ 2)]
  have c (n) : Lt (e n) ↔ Lt n := by
    have u : (∀ d, (MM:ℤ) ∣ e n d) ↔ ∀ d, (MM:ℤ) ∣ n d := σ.forall_congr fun d => by rcases sq_eq_one_iff.1 (hs d) with h | h <;> simp [e, h]
    rw [Lt, u]; refine and_congr_right fun h => dvd_iff_dvd_of_dvd_sub ?_
    --> h : ∀ (d : Fin 3), ↑MM ∣ n d  ⊢ 2 * ↑MM ∣ ∑ d, e n d - ∑ d, n d
    rw [← Equiv.sum_comp σ n, ← sum_sub_distrib]; refine dvd_sum fun d _ => ?_
    --> d : Fin 3;  x✝ : d ∈ univ  ⊢ 2 * ↑MM ∣ e n d - n (σ d)
    obtain ⟨q, r⟩ := h (σ d)
    --> q : ℤ;  r : n (σ d) = ↑MM * q
    rcases sq_eq_one_iff.1 (hs d) with h | h <;> simp [e, h, r]; /-> h : s d = -1  ⊢ 2 * ↑MM ∣ -(↑MM * q) - ↑MM * q -/ exact ⟨-q, by ring⟩
  have d (n m) : Hm (e n) (e m) = Hm n m := by simp only [Hm, a, b, c]
  obtain ⟨ι, t, Y, p, q⟩ := g
  --> ι : Type;  t : Finset ι;  Y : ι → Z3 → ℝ;  p : ∑ v ∈ t, ∑ n ∈ kcl k', Y v n ^ 2 = C
  --> q : ∀ (c : Z3 → ℝ), 0 ≤ ∑ n ∈ kcl k', ∑ m ∈ kcl k', c n * Hm n m * c m + ∑ v ∈ t, (∑ n ∈ kcl k', Y v n * c n) ^ 2
  refine .im e.symm e.symm.injective.injOn ?_ Y p (by simpa only [← d (e.symm _), e.apply_symm_apply] using q)
  --> ⊢ image (⇑e.symm) (kcl k') = kcl k
  ext n; simp only [mem_image, e.symm_apply_eq, exists_eq_right, kcl, mem_filter, mem_Low, b, ← c (n - k), ← a]
  --> n : Z3  ⊢ nn n ≤ N0 ∧ Lt (e n - k') ↔ nn n ≤ N0 ∧ Lt (e n - e k)
  exact and_congr_right' ⟨fun u => u.tr h.sy, fun u => u.tr h⟩
lemma good_k {a b c} (ha : a < MM) (hb : b < MM) (hc : c < 2 * MM) : Good (kcl ![a, b, c]) (kcost (ksym a b c 6)) := by
  obtain ⟨p, q, r⟩ := FA.KS a ha b hb c hc
  --> p : ksym a b c 6 < ipar 9;  q : (∑ d ∈ range 3, kdf a b c d) % (2 * MM) = 0
  --> r : ∀ d < 3, kdf a b c d % MM = 0 ∧ ksym a b c d < 3 ∧ ∀ e < 3, d = e ∨ ksym a b c d ≠ ksym a b c e
  let σ (d : Fin 3) : Fin 3 := ⟨_, (r d d.2).2.1⟩
  let k : Z3 := ![a, b, c]
  let s (d : Fin 3) : ℤ := if ksym a b c (d + 3) = 1 then -1 else 1
  have e (d : Fin 3) : 2 * (MM:ℤ) ∣ kdf a b c d - (kr (ksym a b c 6) d - s d * k (σ d)) := by
    have t : ∀ i : Fin 3, k i = (if i.val = 0 then a else if i.val = 1 then b else c : ℕ) := fun i => by fin_cases i <;> rfl
    rw [kdf, Nat.cast_add, Nat.cast_mul, ← t (σ d)]; simp only [s]; split_ifs; /-> h✝ : ksym a b c (↑d + 3) = 1  ⊢ 2 * ↑MM ∣ ↑(kr (ksym a b c 6) ↑d) + ↑1 * k (σ d) - (↑(kr (ksym a b c 6) ↑d) - -1 * k (σ d)) -/ · simp
    --> h✝ : ¬ksym a b c (↑d + 3) = 1
    --> ⊢ 2 * ↑MM ∣ ↑(kr (ksym a b c 6) ↑d) + ↑(2 * MM - 1) * k (σ d) - (↑(kr (ksym a b c 6) ↑d) - 1 * k (σ d))
    rw [Nat.cast_sub (by omega)]; /-> ⊢ 2 * ↑MM ∣ ↑(kr (ksym a b c 6) ↑d) + (↑(2 * MM) - ↑1) * k (σ d) - (↑(kr (ksym a b c 6) ↑d) - 1 * k (σ d)) -/ exact ⟨k (σ d), by push_cast; /-> ⊢ ↑(kr (ksym a b c 6) ↑d) + (2 * ↑MM - 1) * k (σ d) - … = 2 * ↑MM * k (σ d) -/ ring⟩
  refine good_sym (good_rep p) (.ofBijective σ (Finite.injective_iff_bijective.1 fun d e h => Fin.ext (((r d d.2).2.2 e e.2).resolve_right (not_not.2 (congrArg Fin.val h))))) s
    (fun d => by simp [s]) ⟨fun d => (dvd_iff_dvd_of_dvd_sub (dvd_of_mul_left_dvd (e d))).1 (mod_cast Nat.dvd_of_mod_eq_zero (r d d.2).1), ?_⟩
  --> ⊢ 2 * ↑MM ∣ ∑ d, ((fun d => ↑(kr (ksym a b c 6) ↑d)) - fun d => s d * ![↑a, ↑b, ↑c] ((Equiv.ofBijective σ ⋯) d)) d
  have := dvd_sum (s := univ) fun d _ => e d
  --> this : 2 * ↑MM ∣ ∑ i, (↑(kdf a b c ↑i) - (↑(kr (ksym a b c 6) ↑i) - s i * k (σ i)))
  rw [sum_sub_distrib] at this; rw [sum_range] at q
  --> q : (∑ i, kdf a b c ↑i) % (2 * MM) = 0
  --> this : 2 * ↑MM ∣ ∑ x, ↑(kdf a b c ↑x) - ∑ x, (↑(kr (ksym a b c 6) ↑x) - s x * k (σ x))
  exact (dvd_iff_dvd_of_dvd_sub this).1 (mod_cast Nat.dvd_of_mod_eq_zero q)
theorem good_all : Good Low cost := by
  let K := range MM ×ˢ range MM ×ˢ range (2 * MM)
  let k (p : K) : Z3 := ![p.1.1, p.1.2.1, p.1.2.2]
  have mK (p : K) : p.1.1 < MM ∧ p.1.2.1 < MM ∧ p.1.2.2 < 2 * MM := by simpa only [K, mem_product, mem_range] using p.2
  choose ι t Y a b using fun p : K => good_k (mK p).1 (mK p).2.1 (mK p).2.2
  --> ι : ↥K → Type;  t : (p : ↥K) → Finset (ι p);  Y : (p : ↥K) → ι p → Z3 → ℝ
  --> a : ∀ (p : ↥K), ∑ v ∈ t p, ∑ n ∈ kcl ![↑(↑p).1, ↑(↑p).2.1, ↑(↑p).2.2], Y p v n ^ 2 = kcost (ksym (↑p).1 (↑p).2.1 (↑p).2.2 6)
  --> b : ∀ (p : ↥K) (c : Z3 → ℝ), 0 ≤ ∑ n ∈ kcl ![↑(↑p).1, ↑(↑p).2.1, ↑(↑p).2.2], ∑ m ∈ kcl ![↑(↑p).1, ↑(↑p).2.1, ↑(↑p).2.2], c n * Hm n m * c m + ∑ v ∈ t p, (∑ n ∈ kcl ![↑(↑p).1, ↑(↑p).2.1, ↑(↑p).2.2], Y p v n * c n) ^ 2
  have un {p q} (h : Lt (k p - k q)) : p = q := by
    have z {m a b : ℕ} (h : (m:ℤ) ∣ a - b) (u : a < m) (v : b < m) : a = b := ((Nat.modEq_of_dvd h).eq_of_lt_of_lt v u).symm
    have u := z (h.1 0) (mK p).1 (mK q).1; have v := z (h.1 1) (mK p).2.1 (mK q).2.1
    --> u : (↑p).1 = (↑q).1;  v : (↑p).2.1 = (↑q).2.1
    exact Subtype.ext (Prod.ext u (Prod.ext v (z (by simpa [Fin.sum_univ_three, k, u, v] using h.2) (mK p).2.2 (mK q).2.2)))
  have ex (n : Z3) : ∃ p, Lt (n - k p) := by
    have z (x : ℤ) (m : ℕ) (h : 0 < m) : ∃ q, ∃ r < m, x = m * q + r := ⟨x / m, (x % m).toNat, by
      --> x : ℤ;  m : ℕ;  h : 0 < m  ⊢ (x % ↑m).toNat < m ∧ x = ↑m * (x / ↑m) + ↑(x % ↑m).toNat
      have := Int.emod_nonneg x (b := m) (by omega); have := Int.emod_lt_of_pos x (b := m) (by omega); have := Int.emod_add_mul_ediv x m; /-> this✝¹ : 0 ≤ x % ↑m;  this✝ : x % ↑m < ↑m;  this : x % ↑m + ↑m * (x / ↑m) = x -/ omega⟩
    obtain ⟨A, a, u, U⟩ := z (n 0) MM MM_pos; obtain ⟨B, b, v, V⟩ := z (n 1) MM MM_pos; obtain ⟨C, c, w, W⟩ := z (n 2 + MM * (A + B)) (2 * MM) (by omega)
    --> A : ℤ;  a : ℕ;  u : a < MM;  U : n 0 = ↑MM * A + ↑a;  B : ℤ;  b : ℕ;  v : b < MM
    --> V : n 1 = ↑MM * B + ↑b;  C : ℤ;  c : ℕ;  w : c < 2 * MM;  W : n 2 + ↑MM * (A + B) = ↑(2 * MM) * C + ↑c
    refine ⟨⟨(a, b, c), by simp [K, u, v, w]⟩, Lt_iff.2 ⟨![A, B, 2 * C - A - B], fun d => ?_, C, by simp⟩⟩
    --> d : Fin 3  ⊢ (n - k ⟨(a, b, c), ⋯⟩) d = ↑MM * ![A, B, 2 * C - A - B] d
    push_cast at W; /-> W : n 2 + ↑MM * (A + B) = 2 * ↑MM * C + ↑c -/ fin_cases d <;> simp [k, Matrix.vecHead, Matrix.vecTail] <;> linarith
  have sp (f : Z3 → ℝ) : ∑ n ∈ Low, f n = ∑ p, ∑ n ∈ kcl (k p), f n := by
    simp only [kcl, sum_filter]; rw [sum_comm]; sc n
    --> n : Z3;  hn : n ∈ Low  ⊢ f n = ∑ x, if Lt (n - k x) then f n else 0
    obtain ⟨p, h⟩ := ex n
    --> p : ↥K;  h : Lt (n - k p)
    rw [Fintype.sum_eq_single p fun q r => if_neg fun s => r (un (s.sy.tr h.sy)), if_pos h]
  refine ⟨Σ p, ι p, univ.sigma t, fun v n => if Lt (n - k v.1) then Y v.1 v.2 n else 0, ?_, fun c => ?_⟩
  --> ⊢ ∑ v ∈ univ.sigma t, ∑ n ∈ Low, (fun v n => if Lt (n - k v.fst) then Y v.fst v.snd n else 0) v n ^ 2 = cost
  · rw [sum_sigma]; trans ∑ p : K, kcost (ksym p.1.1 p.1.2.1 p.1.2.2 6)
    --> ⊢ ∑ a, ∑ s ∈ t a, ∑ n ∈ Low, … ⟨a, s⟩ n ^ 2 = ∑ p, kcost (ksym (↑p).1 (↑p).2.1 (↑p).2.2 6)
    · sc p; rw [← a]; /-> p : ↥K;  hp : p ∈ univ  ⊢ ∑ s ∈ t p, ∑ n ∈ Low, … ⟨p, s⟩ n ^ 2 = ∑ v ∈ t p, ∑ n ∈ kcl ![↑(↑p).1, ↑(↑p).2.1, ↑(↑p).2.2], Y p v n ^ 2 -/ simp only [kcl, sum_filter, ite_pow, zero_pow two_ne_zero, k]
    --> ⊢ ∑ p, kcost (ksym (↑p).1 (↑p).2.1 (↑p).2.2 6) = cost
    rw [K.sum_coe_sort fun p => kcost (ksym p.1 p.2.1 p.2.2 6)]; /-> ⊢ ∑ i ∈ K, kcost (ksym i.1 i.2.1 i.2.2 6) = cost -/ simp only [K, sum_product, cost]
  --> c : Z3 → ℝ
  --> ⊢ 0 ≤ ∑ n ∈ Low, ∑ m ∈ Low, c n * Hm n m * c m + ∑ v ∈ univ.sigma t, (∑ n ∈ Low, (fun v n => if Lt (n - k v.fst) then Y v.fst v.snd n else 0) v n * c n) ^ 2
  rw [sp, sum_sigma, ← sum_add_distrib]; refine sum_nonneg fun p _ => (b p c).trans_eq ?_
  --> p : ↥K;  x✝ : p ∈ univ
  --> ⊢ ∑ n ∈ kcl ![↑(↑p).1, ↑(↑p).2.1, ↑(↑p).2.2], ∑ m ∈ kcl ![↑(↑p).1, ↑(↑p).2.1, ↑(↑p).2.2], c n * Hm n m * c m + ∑ v ∈ t p, (∑ n ∈ kcl ![↑(↑p).1, ↑(↑p).2.1, ↑(↑p).2.2], Y p v n * c n) ^ 2 = ∑ n ∈ kcl (k p), ∑ m ∈ Low, c n * Hm n m * c m + ∑ s ∈ t p, (∑ n ∈ Low, … ⟨p, s⟩ n * c n) ^ 2
  congr 1
  --> ⊢ ∑ n ∈ kcl ![↑(↑p).1, ↑(↑p).2.1, ↑(↑p).2.2], ∑ m ∈ kcl ![↑(↑p).1, ↑(↑p).2.1, ↑(↑p).2.2], c n * Hm n m * c m = ∑ n ∈ kcl (k p), ∑ m ∈ Low, c n * Hm n m * c m
  · sc n; refine sum_filter_of_ne fun m _ h => ?_
    --> n : Z3;  hn : n ∈ kcl (k p);  m : Z3;  x✝ : m ∈ Low;  h : c n * Hm n m * c m ≠ 0
    --> ⊢ Lt (m - ![↑(↑p).1, ↑(↑p).2.1, ↑(↑p).2.2])
    have : Lt (n - m) := by by_contra e; /-> e : ¬Lt (n - m)  ⊢ False -/ simp [Hm, e] at h
    exact this.sy.tr (mem_filter.1 hn).2.sy
  --> ⊢ ∑ v ∈ t p, (∑ n ∈ kcl ![↑(↑p).1, ↑(↑p).2.1, ↑(↑p).2.2], Y p v n * c n) ^ 2 = ∑ s ∈ t p, (∑ n ∈ Low, (fun v n => if Lt (n - k v.fst) then Y v.fst v.snd n else 0) ⟨p, s⟩ n * c n) ^ 2
  · simp only [kcl, sum_filter, ite_mul, zero_mul, k]
lemma char1 (n : ℤ) (u : ℤ → ℂ) : ∑ j ∈ Ico 0 (2 * MM : ℤ), u (j % 2) * Complex.exp (π * Complex.I * n / MM * j) = if (MM:ℤ) ∣ n then MM * (u 0 + u 1 * (-1) ^ (n / MM)) else 0 := by
  have m : (MM:ℂ) ≠ 0 := mod_cast MM_pos.ne'
  set z := Complex.exp (π * Complex.I * n / MM)
  have e (N : ℕ) : ∑ j ∈ range (2 * N), u (j % 2) * Complex.exp (π * Complex.I * n / MM * j) = (∑ i ∈ range N, (z ^ 2) ^ i) * (u 0 + u 1 * z) := by
    simp only [mul_comm (_ / _), Complex.exp_nat_mul]
    --> ⊢ ∑ x ∈ range (2 * N), u (↑x % 2) * Complex.exp (↑π * Complex.I * ↑n / ↑MM) ^ x = …
    induction' N with N ih; /-> ⊢ ∑ x ∈ range (2 * 0), … = (∑ i ∈ range 0, (z ^ 2) ^ i) * (u 0 + u 1 * z) -/ · simp
    --> ih : ∑ x ∈ range (2 * N), u (↑x % 2) * Complex.exp (↑π * Complex.I * ↑n / ↑MM) ^ x = (∑ i ∈ range N, (z ^ 2) ^ i) * (u 0 + u 1 * z)
    --> ⊢ ∑ x ∈ range (2 * (N + 1)), … = (∑ i ∈ range (N + 1), (z ^ 2) ^ i) * (u 0 + u 1 * z)
    rw [mul_add, sum_range_succ, sum_range_succ, ih, sum_range_succ]; simp [pow_succ _ (2 * N), pow_mul, z]; ring
  rw [Int.Ico_eq_finset_map, sum_map, show (2 * MM - 0 : ℤ).toNat = 2 * MM by omega]; simp [e]
  --> ⊢ (∑ i ∈ range MM, (z ^ 2) ^ i) * (u 0 + u 1 * z) = if ↑MM ∣ n then ↑MM * (u 0 + u 1 * (-1) ^ (n / ↑MM)) else 0
  have r := Complex.isPrimitiveRoot_exp MM MM_pos.ne'
  --> r : IsPrimitiveRoot (Complex.exp (2 * ↑π * Complex.I / ↑MM)) MM
  have z2 : z ^ 2 = Complex.exp (2 * π * Complex.I / MM) ^ n := by rw [← Complex.exp_nat_mul, ← Complex.exp_int_mul]; push_cast; /-> ⊢ Complex.exp (2 * (↑π * Complex.I * ↑n / ↑MM)) = Complex.exp (↑n * (2 * ↑π * Complex.I / ↑MM)) -/ ring_nf
  rw [z2]; split_ifs with h
  --> h : ↑MM ∣ n
  --> ⊢ (∑ i ∈ range MM, (Complex.exp (2 * ↑π * Complex.I / ↑MM) ^ n) ^ i) * (u 0 + u 1 * z) = …
  · rw [(r.zpow_eq_one_iff_dvd n).2 h, ← Complex.exp_pi_mul_I, ← Complex.exp_int_mul, Int.cast_div h (mod_cast m)]; simp [z, m, -mul_eq_mul_left_iff]; /-> ⊢ u 1 * Complex.exp (↑π * Complex.I * ↑n / ↑MM) = u 1 * Complex.exp (↑n / ↑MM * (↑π * Complex.I)) -/ ring_nf
  --> h : ¬↑MM ∣ n
  --> ⊢ (∑ i ∈ range MM, (Complex.exp (2 * ↑π * Complex.I / ↑MM) ^ n) ^ i) * (u 0 + u 1 * z) = 0
  · rw [geom_sum_eq (mt (r.zpow_eq_one_iff_dvd n).1 h), ← zpow_natCast, ← zpow_mul, (r.zpow_eq_one_iff_dvd (n * MM)).2 (by simp)]; /-> ⊢ (1 - 1) / (Complex.exp (2 * ↑π * Complex.I / ↑MM) ^ n - 1) * (u 0 + u 1 * z) = 0 -/ simp
lemma char3 (w : ℕ → ℝ) (n t) : ∑ j ∈ sites, w (ty j) * cos (dot (pv n) (RR j) + t) = sf w n * cos t := by
  suffices ∑ j ∈ sites, w (ty j) * Complex.exp (dot (pv n) (RR j) * Complex.I) = sf w n by
    --> this : ∑ j ∈ sites, ↑(w (ty j)) * Complex.exp (↑(dot (pv n) (RR j)) * Complex.I) = ↑(sf w n)
    simpa [sum_mul, mul_assoc, ← Complex.exp_add, Complex.exp_re] using congrArg (fun z => (z * Complex.exp (t * Complex.I)).re) this
  have m : (MM:ℂ) ≠ 0 := mod_cast MM_pos.ne'
  let P (u : ℤ → ℂ) := ∏ d, ∑ j ∈ Ico 0 (2 * MM : ℤ), u (j % 2) * Complex.exp (π * Complex.I * n d / MM * j)
  trans w 0 * P (fun _ => 1) + (w 1 - w 0) * (P (fun i => i) + P fun i => 1 - i)
  --> ⊢ … = (↑(w 0) * P fun x => 1) + (↑(w 1) - ↑(w 0)) * ((P fun i => ↑i) + P fun i => 1 - ↑i)
  · simp only [P, prod_univ_sum, mul_sum, ← sum_add_distrib, prod_mul_distrib, ← Complex.exp_sum, sites]; sc j
    --> j : Z3;  hj : j ∈ Fintype.piFinset fun x => Ico 0 (2 * ↑MM)
    --> ⊢ … = ↑(w 0) * ((∏ x, 1) * Complex.exp (∑ x, ↑π * Complex.I * ↑(n x) / ↑MM * ↑(j x))) + (↑(w 1) - ↑(w 0)) * ((∏ x, ↑(j x % 2)) * Complex.exp (∑ x, ↑π * Complex.I * ↑(n x) / ↑MM * ↑(j x)) + (∏ x, (1 - ↑(j x % 2))) * Complex.exp (∑ x, ↑π * Complex.I * ↑(n x) / ↑MM * ↑(j x)))
    rw [show ∑ d, π * Complex.I * n d / MM * j d = dot (pv n) (RR j) * Complex.I by simp [dot, kp, Fin.sum_univ_three]; field_simp; /-> ⊢ (↑(n 0) * ↑(j 0) + ↑(n 1) * ↑(j 1) + ↑(n 2) * ↑(j 2)) * 5.84 = (↑(n 0) * ↑(j 0) + ↑(n 1) * ↑(j 1) + ↑(n 2) * ↑(j 2)) * 2 * 2.92 -/ ring]
    --> ⊢ … = ↑(w 0) * ((∏ x, 1) * Complex.exp (↑(dot (pv n) (RR j)) * Complex.I)) + (↑(w 1) - ↑(w 0)) * ((∏ x, ↑(j x % 2)) * Complex.exp (↑(dot (pv n) (RR j)) * Complex.I) + (∏ x, (1 - ↑(j x % 2))) * Complex.exp (↑(dot (pv n) (RR j)) * Complex.I))
    rcases (j 0).emod_two_eq with a | a <;> rcases (j 1).emod_two_eq with b | b <;> rcases (j 2).emod_two_eq with c | c <;> simp [ty, Fin.prod_univ_three, a, b, c] <;> ring
  --> ⊢ (↑(w 0) * P fun x => 1) + (↑(w 1) - ↑(w 0)) * ((P fun i => ↑i) + P fun i => 1 - ↑i) = ↑(sf w n)
  have e (u) : P u = _ := prod_congr rfl fun d _ => char1 (n d) u
  --> e : ∀ (u : ℤ → ℂ), P u = ∏ d, if ↑MM ∣ n d then ↑MM * (u 0 + u 1 * (-1) ^ (n d / ↑MM)) else 0
  simp only [e, Fintype.prod_ite_zero]; split_ifs with h; swap; /-> h : ¬∀ (i : Fin 3), ↑MM ∣ n i  ⊢ ↑(w 0) * 0 + (↑(w 1) - ↑(w 0)) * (0 + 0) = ↑(sf w n) -/ · simp [sf, Lt, h]
  --> h : ∀ (i : Fin 3), ↑MM ∣ n i
  --> ⊢ ↑(w 0) * ∏ i, ↑MM * (1 + 1 * (-1) ^ (n i / ↑MM)) + (↑(w 1) - ↑(w 0)) * (∏ i, ↑MM * (↑0 + ↑1 * (-1) ^ (n i / ↑MM)) + ∏ i, ↑MM * (1 - ↑0 + (1 - ↑1) * (-1) ^ (n i / ↑MM))) = ↑(sf w n)
  choose G h using h
  --> G : Fin 3 → ℤ;  h : ∀ (i : Fin 3), n i = ↑MM * G i
  have l : Lt n ↔ (G 0 % 2 + G 1 % 2 + G 2 % 2) % 2 = 0 := by
    simp only [Lt, h, ← mul_sum, mul_comm (2:ℤ), mul_dvd_mul_iff_left MMz]; simp only [Fin.sum_univ_three, dvd_mul_right, implies_true, true_and]; /-> ⊢ 2 ∣ G 0 + G 1 + G 2 ↔ (G 0 % 2 + G 1 % 2 + G 2 % 2) % 2 = 0 -/ omega
  have q (g : ℤ) : g ^ 2 % 4 = g % 2 ∧ (-1:ℂ) ^ g = 1 - 2 * (g % 2 : ℤ) := by
    obtain ⟨k, rfl | rfl⟩ := g.even_or_odd' <;> refine ⟨by ring_nf; omega, by norm_num [zpow_add₀, zpow_mul]⟩
  have r : nn G % 4 = (G 0 % 2 + G 1 % 2 + G 2 % 2).toNat := by
    have := (q (G 0)).1; have := (q (G 1)).1; have := (q (G 2)).1; have := nn_z G; rw [Fin.sum_univ_three] at this; /-> this✝² : G 0 ^ 2 % 4 = G 0 % 2;  this✝¹ : G 1 ^ 2 % 4 = G 1 % 2;  this✝ : G 2 ^ 2 % 4 = G 2 % 2;  this : ↑(nn G) = G 0 ^ 2 + G 1 ^ 2 + G 2 ^ 2 -/ omega
  simp only [sf, l, (nn_G h).2, r, h, Int.mul_ediv_cancel_left _ MMz, (q _).2, Fin.prod_univ_three]
  rcases (G 0).emod_two_eq with a | a <;> rcases (G 1).emod_two_eq with b | b <;> rcases (G 2).emod_two_eq with c | c <;> simp [a, b, c, -mul_eq_zero] <;> ring
lemma char_cc (w : ℕ → ℝ) (n m) (l : ℕ) : ∑ j ∈ sites, w (ty j) * (cos (dot (pv n) (RR j) + -(π / 4) + l * (π / 2)) * cos (dot (pv m) (RR j) + -(π / 4) + l * (π / 2))) = 2⁻¹ * sf w (n - m) := by
  have : cos ((-(π / 4) + l * (π / 2)) + (-(π / 4) + l * (π / 2))) = 0 := cos_eq_zero_iff.2 ⟨l - 1, by push_cast; /-> ⊢ -(π / 4) + ↑l * (π / 2) + (-(π / 4) + ↑l * (π / 2)) = (2 * (↑l - 1) + 1) * π / 2 -/ ring⟩
  simp only [add_assoc (dot ..)]; generalize -(π / 4) + l * (π / 2) = t at *
  --> t : ℝ;  this : cos (t + t) = 0
  --> ⊢ ∑ x ∈ sites, w (ty x) * (cos (dot (pv n) (RR x) + t) * cos (dot (pv m) (RR x) + t)) = 2⁻¹ * sf w (n - m)
  simp only [coscos, mul_left_comm (w _), mul_add, sum_add_distrib, ← mul_sum, char3, this]; /-> ⊢ 2⁻¹ * (sf w (n - m) * cos (t - t)) + 2⁻¹ * (sf w (n + m) * 0) = 2⁻¹ * sf w (n - m) -/ simp
omit [FA] in
def VW (S : ℕ) (r : ℝ) := (1 + 1 / tD S) * GS S r + eta0 S * gau bet r
omit [FA] in
def VF (S : ℕ) (q : ℝ) := (1 + 1 / tD S) * ∑ s ∈ range (gn S), gc S s * gft 0 (ga S s) q + eta0 S * gft 0 bet q
lemma VW_cos {S} (h : S < 2) (p t) : HI volume (fun x => VW S ‖x‖ * cos (dot p x + t)) (VF S (‖p‖ ^ 2) * cos t) :=
  (((HI.sum _ fun s k => (gau_cos (ga_pos (g := S) (by omega) k) p t).cmul (gc S s)).cmul (1 + 1 / tD S)).add ((gau_cos bet_pos p t).cmul (eta0 S))).cg
    (fun x => by simp only [VW, GS, add_mul (_ * _), mul_assoc, sum_mul]) (by simp only [VF, add_mul (_ * _), mul_assoc, sum_mul])
lemma Hm_eq (n m) : Hm n m = (if n = m then dia (nn n) else 0) + fil (nn n) * fil (nn m) / LL ^ 3 *
    (∑ M ∈ range 49, sf (fun S => qf nf (AD S (yl M)) (FT1 S (yl M) (nn n)) (FT1 S (yl M) (nn m)) * (YY M (pv n) * YY M (pv m))) (n - m) - sf (VF · (‖pv (n - m)‖ ^ 2)) (n - m)) := by
  by_cases h : Lt (n - m); swap
  --> h : ¬Lt (n - m)
  · have : n ≠ m := by rintro rfl; /-> h : ¬Lt (n - n)  ⊢ False -/ simp [Lt] at h
    simp [Hm, sf, h, this]
  --> h : Lt (n - m)
  obtain ⟨G, a, b⟩ := Lt_iff.1 h
  --> G : Z3;  a : ∀ (d : Fin 3), (n - m) d = ↑MM * G d;  b : 2 ∣ G 0 + G 1 + G 2
  have m0 := MM_pos
  --> m0 : 0 < MM
  have z : nn G = 0 ↔ n = m := by simpa [nn, funext_iff, m0.ne', sub_eq_zero] using (congrArg (· = 0) (nn_G a).1).symm
  have d : nn m ≡ nn n [MOD 2 * MM] := Nat.modEq_of_dvd <| by
    --> ⊢ ↑(2 * MM) ∣ ↑(nn n) - ↑(nn m)
    obtain ⟨k, e⟩ : Even (G 0 ^ 2 + G 1 ^ 2 + G 2 ^ 2) := by simpa [parity_simps] using even_iff_two_dvd.2 b
    simp only [Pi.sub_apply, sub_eq_iff_eq_add] at a
    --> a : ∀ (d : Fin 3), n d = ↑MM * G d + m d
    simp only [nn_z, a, Fin.sum_univ_three]; /-> ⊢ ↑(2 * MM) ∣ (↑MM * G 0 + m 0) ^ 2 + (↑MM * G 1 + m 1) ^ 2 + (↑MM * G 2 + m 2) ^ 2 - (m 0 ^ 2 + m 1 ^ 2 + m 2 ^ 2) -/ exact ⟨MM * k + G 0 * m 0 + G 1 * m 1 + G 2 * m 2, by push_cast; /-> ⊢ … = 2 * ↑MM * (↑MM * k + G 0 * m 0 + G 1 * m 1 + G 2 * m 2) -/ linear_combination (MM:ℤ) ^ 2 * e⟩
  have K (S) (hS : S < 2) (l) (hl : l ∈ range 7) : KA1 (max (nn n) (nn m)) ((max (nn n) (nn m) - min (nn n) (nn m)) / (2 * MM)) l S = qf nf (AD S l) (FT1 S l (nn n)) (FT1 S l (nn m)) * lw l * kp ^ (2 * l) := by
    have k {a b} (h : b ≤ a) (d : b ≡ a [MOD 2 * MM]) : KA1 a ((a - b) / (2 * MM)) l S = qf nf (AD S l) (FT1 S l a) (FT1 S l b) * lw l * kp ^ (2 * l) := by
      rw [KA1, Nat.mul_div_cancel' ((Nat.modEq_iff_dvd' h).1 d), if_pos (by omega), Nat.sub_sub_self h]; simp only [KA0, FT2, qf, mul_sum, sum_mul]; /-> ⊢ ∑ x ∈ range nf, ∑ i ∈ range nf, FT1 S l a x * (lw l * kp ^ (2 * l) * (AD S l x i * FT1 S l b i)) = ∑ x ∈ range nf, ∑ i ∈ range nf, FT1 S l a x * AD S l x i * FT1 S l b i * lw l * kp ^ (2 * l) -/ sring
    rcases le_total (nn m) (nn n) with h | h
    --> h : nn m ≤ nn n
    · simp [h, k h d]
    --> h : nn n ≤ nn m
    · simp only [max_eq_right h, min_eq_left h, k h d.symm]; congr 2; rw [qf, sum_comm]; sc i j
      --> i : ℕ;  hi : i ∈ range nf;  j : ℕ;  hj : j ∈ range nf
      --> ⊢ FT1 S l (nn m) j * AD S l j i * FT1 S l (nn n) i = FT1 S l (nn n) i * AD S l i j * FT1 S l (nn m) j
      rw [FA.Sym S hS l (mem_range.1 hl) i (mem_range.1 hi) j (mem_range.1 hj)]; /-> ⊢ FT1 S l (nn m) j * AD S l j i * FT1 S l (nn n) i = FT1 S l (nn n) i * AD S l j i * FT1 S l (nn m) j -/ ring
  have L (l) (hl : l ∈ range 7) : leg l (∑ d, pv n d * pv m d) ((∑ d, pv n d ^ 2) * ∑ d, pv m d ^ 2) = kp ^ (2 * l) * leg l ((nn n + nn m - MM * MM * nn G) / 2) (nn n * nn m) := by
    have e : (MM * MM * nn G : ℝ) = nn (n - m) := by rw [(nn_G a).1]; push_cast; /-> ⊢ ↑MM * ↑MM * ↑(nn G) = ↑MM ^ 2 * ↑(nn G) -/ ring
    rw [← nsq, ← nsq, pv_sq, pv_sq, show ∑ d, pv n d * pv m d = kp ^ 2 * ((nn n + nn m - MM * MM * nn G) / 2) by rw [e]; simp [nn_r, Fin.sum_univ_three]; /-> ⊢ kp * ↑(n 0) * (kp * ↑(m 0)) + kp * ↑(n 1) * (kp * ↑(m 1)) + kp * ↑(n 2) * (kp * ↑(m 2)) = kp ^ 2 * ((↑(n 0) ^ 2 + ↑(n 1) ^ 2 + ↑(n 2) ^ 2 + (↑(m 0) ^ 2 + ↑(m 1) ^ 2 + ↑(m 2) ^ 2) - ((↑(n 0) - ↑(m 0)) ^ 2 + (↑(n 1) - ↑(m 1)) ^ 2 + (↑(n 2) - ↑(m 2)) ^ 2)) / 2) -/ ring]
    --> ⊢ leg l (kp ^ 2 * …) (kp ^ 2 * ↑(nn n) * (kp ^ 2 * ↑(nn m))) = kp ^ (2 * l) * leg l ((↑(nn n) + ↑(nn m) - ↑MM * ↑MM * ↑(nn G)) / 2) (↑(nn n) * ↑(nn m))
    generalize (_ / 2 : ℝ) = x; rw [mem_range] at hl; /-> hl : l < 7;  x : ℝ  ⊢ leg l (kp ^ 2 * x) (kp ^ 2 * ↑(nn n) * (kp ^ 2 * ↑(nn m))) = kp ^ (2 * l) * leg l x (↑(nn n) * ↑(nn m)) -/ interval_cases l <;> simp [leg] <;> ring
  have V (S) : VF S (‖pv (n - m)‖ ^ 2) = Vh S (nn G) := by rw [pv_sq, (nn_G a).1, Nat.cast_mul, ← mul_assoc]; /-> ⊢ VF S (kp ^ 2 * ↑(MM ^ 2) * ↑(nn G)) = Vh S (nn G) -/ rfl
  simp only [Hm, sf, if_pos h, (nn_G a).2, V, HE, z, max_add_min, max_mul_min]; refine congrArg₂ _ (by simp +contextual) ?_; rw [fn_max_mul_fn_min]; push_cast
  generalize (3 - 2 * (nn G % 4 : ℕ) : ℝ) = s
  --> s : ℝ  ⊢ (long)
  have rr (a b y : ℝ) : a * y + s * (b * y) = (a + s * b) * y := by ring
  simp only [← mul_sum, rr]
  rw [YY_add fun l => qf nf (AD 1 l) (FT1 1 l (nn n)) (FT1 1 l (nn m)) + s * qf nf (AD 0 l) (FT1 0 l (nn n)) (FT1 0 l (nn m))]
  have t {x y f u v : ℝ} (h : x = y) : f * (x - u - v) / 99.588352 = f / LL ^ 3 * (2 * MM ^ 3 * y - 2 * MM ^ 3 * (u + v)) := by rw [h, LL]; field_simp; /-> ⊢ f * (y - u - v) * 5.84 ^ 3 = f * 99.588352 * 2 * (y - (u + v)) -/ ring
  apply t; sc l; rw [K 0 two_pos l hl, K 1 one_lt_two l hl, L l hl]; /-> l : ℕ;  hl : l ∈ range 7  ⊢ (long) -/ ring
theorem low_form (c : Z3 → ℝ) : let φ := TP Low fun n => fil (nn n) * c n
    ∑ n ∈ Low, ∑ m ∈ Low, c n * Hm n m * c m = ∑ n ∈ Low, dia (nn n) * c n ^ 2 +
    (∑ j ∈ sites, ∑ M ∈ range 49, qf nf (AD (ty j) (yl M)) (M3 (ty j) 3 (fun x => φ (x + RR j)) M) (M3 (ty j) 3 (fun x => φ (x + RR j)) M) - ∑ j ∈ sites, ∫ x, VW (ty j) ‖x‖ * φ (x + RR j) ^ 2) := by
  intro φ
  --> φ : Space → ℝ
  --> ⊢ ∑ n ∈ Low, ∑ m ∈ Low, c n * Hm n m * c m = ∑ n ∈ Low, dia (nn n) * c n ^ 2 + (∑ j ∈ sites, ∑ M ∈ range 49, qf nf (AD (ty j) (yl M)) (M3 (ty j) 3 (fun x => φ (x + RR j)) M) (M3 (ty j) 3 (fun x => φ (x + RR j)) M) - ∑ j ∈ sites, ∫ (x : Space), VW (ty j) ‖x‖ * φ (x + RR j) ^ 2)
  let b (n) := fil (nn n) * c n * √(2 / LL ^ 3)
  have e (j x) : φ (x + RR j) = ∑ n ∈ Low, b n * cos (dot (pv n) x + (dot (pv n) (RR j) + -(π / 4))) := by simp only [φ, TP, ee, b, dot_add, mul_assoc, add_assoc]
  have e1 (M) (h : M ∈ range 49) : ∑ j ∈ sites, qf nf (AD (ty j) (yl M)) (M3 (ty j) 3 (fun x => φ (x + RR j)) M) (M3 (ty j) 3 (fun x => φ (x + RR j)) M) =
      ∑ n ∈ Low, ∑ m ∈ Low, b n * b m * (2⁻¹ * sf (fun S => qf nf (AD S (yl M)) (FT1 S (yl M) (nn n)) (FT1 S (yl M) (nn m)) * (YY M (pv n) * YY M (pv m))) (n - m)) := by
    simp only [← char_cc _ _ _ (yl M), mul_sum]; rw [← comm12]; sc j
    --> j : Z3;  hj : j ∈ sites
    --> ⊢ … = ∑ b_1 ∈ Low, ∑ c ∈ Low, b b_1 * b c * (qf nf (AD (ty j) (yl M)) (FT1 (ty j) (yl M) (nn b_1)) (FT1 (ty j) (yl M) (nn c)) * (YY M (pv b_1) * YY M (pv c)) * (cos (dot (pv b_1) (RR j) + -(π / 4) + ↑(yl M) * (π / 2)) * cos (dot (pv c) (RR j) + -(π / 4) + ↑(yl M) * (π / 2))))
    simp only [qf, mul_sum, sum_mul]; rw [comm22]; sc i I
    --> i : ℕ;  hi : i ∈ range nf;  I : ℕ;  hI : I ∈ range nf
    --> ⊢ M3 (ty j) 3 (fun x => φ (x + RR j)) M i * AD (ty j) (yl M) i I * M3 (ty j) 3 (fun x => φ (x + RR j)) M I = ∑ a ∈ Low, ∑ b_1 ∈ Low, b a * b b_1 * (FT1 (ty j) (yl M) (nn a) i * AD (ty j) (yl M) i I * FT1 (ty j) (yl M) (nn b_1) I * (YY M (pv a) * YY M (pv b_1)) * (cos (dot (pv a) (RR j) + -(π / 4) + ↑(yl M) * (π / 2)) * …))
    have t (i) (k : i ∈ range nf) : M3 (ty j) 3 (fun x => φ (x + RR j)) M i = _ := ((HI.sum Low fun n _ => (M3_cos (ty_lt j) (mem_range.1 h) k (pv_sq n) (dot (pv n) (RR j) + -(π / 4))).cmul (b n)).cf fun x => by beta_reduce; rw [e, mul_sum]; sring).2
    --> t : ∀ i ∈ range nf, M3 (ty j) 3 (fun x => φ (x + RR j)) M i = ∑ i_1 ∈ Low, b i_1 * (YY M (pv i_1) * FT1 (ty j) (yl M) (nn i_1) i * cos (dot (pv i_1) (RR j) + -(π / 4) + ↑(yl M) * (π / 2)))
    rw [t i hi, t I hI, sum_mul, sum_mul_sum]; /-> ⊢ ∑ i_1 ∈ Low, ∑ j_1 ∈ Low, b i_1 * (YY M (pv i_1) * FT1 (ty j) (yl M) (nn i_1) i * cos (dot (pv i_1) (RR j) + -(π / 4) + ↑(yl M) * (π / 2))) * AD (ty j) (yl M) i I * (b j_1 * (YY M (pv j_1) * FT1 (ty j) (yl M) (nn j_1) I * cos (dot (pv j_1) (RR j) + -(π / 4) + ↑(yl M) * (π / 2)))) = … -/ sring
  have e2 (j) : ∫ x, VW (ty j) ‖x‖ * φ (x + RR j) ^ 2 = _ := ((HI.sum Low fun n _ => HI.sum Low fun m _ =>
    (((VW_cos (ty_lt j) (pv (n - m)) (dot (pv (n - m)) (RR j) + 0)).add (VW_cos (ty_lt j) (pv (n + m)) (dot (pv (n + m)) (RR j) + -(π / 2)))).cmul 2⁻¹).cmul (b n * b m)).cf fun x => by
      --> j : Z3;  x : Space
      --> ⊢ VW (ty j) ‖x‖ * φ (x + RR j) ^ 2 = ∑ i ∈ Low, ∑ i_1 ∈ Low, b i * b i_1 * (2⁻¹ * (VW (ty j) ‖x‖ * cos (dot (pv (i - i_1)) x + (dot (pv (i - i_1)) (RR j) + 0)) + VW (ty j) ‖x‖ * cos (dot (pv (i + i_1)) x + (dot (pv (i + i_1)) (RR j) + -(π / 2)))))
      rw [e, sq, sum_mul_sum]; simp only [mul_sum]; sc n m; rw [mul_mul_mul_comm (b n), coscos]; simp only [sub_eq_add_neg, pv_add, pv_neg]; ring_nf).2
  --> e2 : ∀ (j : Z3), ∫ (x : Space), VW (ty j) ‖x‖ * φ (x + RR j) ^ 2 = ∑ i ∈ Low, ∑ i_1 ∈ Low, b i * b i_1 * (2⁻¹ * (VF (ty j) (‖pv (i - i_1)‖ ^ 2) * cos (dot (pv (i - i_1)) (RR j) + 0) + VF (ty j) (‖pv (i + i_1)‖ ^ 2) * cos (dot (pv (i + i_1)) (RR j) + -(π / 2))))
  have e3 (q) := char3 (VF · q)
  --> e3 : ∀ (q : ℝ) (n : Z3) (t : ℝ), ∑ j ∈ sites, VF (ty j) q * cos (dot (pv n) (RR j) + t) = sf (fun x => VF x q) n * cos t
  rw [sum_comm (s := sites), sum_congr rfl e1]; simp only [e2]; rw [comm12 (s := sites), comm12 (s := range 49)]
  simp only [← mul_sum, sum_add_distrib, e3, cos_neg, cos_pi_div_two, cos_zero]
  --> ⊢ … = ∑ n ∈ Low, dia (nn n) * c n ^ 2 + (∑ x ∈ Low, ∑ x_1 ∈ Low, b x * b x_1 * (2⁻¹ * ∑ i ∈ range 49, sf (fun S => qf nf (AD S (yl i)) (FT1 S (yl i) (nn x)) (FT1 S (yl i) (nn x_1)) * (YY i (pv x) * YY i (pv x_1))) (x - x_1)) - ∑ x ∈ Low, ∑ x_1 ∈ Low, b x * b x_1 * (2⁻¹ * (sf (fun x_2 => VF x_2 (‖pv (x - x_1)‖ ^ 2)) (x - x_1) * 1 + sf (fun x_2 => VF x_2 (‖pv (x + x_1)‖ ^ 2)) (x + x_1) * 0)))
  simp only [← sum_sub_distrib, ← sum_add_distrib]; sc n
  --> n : Z3;  hn : n ∈ Low
  --> ⊢ ∑ m ∈ Low, c n * Hm n m * c m = dia (nn n) * c n ^ 2 + ∑ x ∈ Low, (b n * b x * (2⁻¹ * ∑ i ∈ range 49, sf (fun S => qf nf (AD S (yl i)) (FT1 S (yl i) (nn n)) (FT1 S (yl i) (nn x)) * (YY i (pv n) * YY i (pv x))) (n - x)) - b n * b x * (2⁻¹ * (sf (fun x_1 => VF x_1 (‖pv (n - x)‖ ^ 2)) (n - x) * 1 + sf (fun x_1 => VF x_1 (‖pv (n + x)‖ ^ 2)) (n + x) * 0)))
  simp only [Hm_eq, mul_add (c n), add_mul, sum_add_distrib]; congr 1
  --> ⊢ ∑ x ∈ Low, (c n * if n = x then dia (nn n) else 0) * c x = dia (nn n) * c n ^ 2
  · simp [hn]; /-> ⊢ c n * dia (nn n) * c n = dia (nn n) * c n ^ 2 -/ ring
  sc m; have := LL_pos
  --> m : Z3;  hm : m ∈ Low;  this : 0 < LL  ⊢ (long)
  rw [show b n * b m = _ from mul_mul_mul_comm .., mul_self_sqrt (by positivity)]; ring
end
end

/-! ## Torus -/
section
open MeasureTheory Finset Real Numerics
noncomputable section
def XX (c : Z3 → ℕ → ℕ → ℝ) (x : Space) := ∑' j, Chi (ty j) (c j) (x - RR j)
def wm (f : Space → ℝ) (j : Z3) := M3 (ty j) 0 fun x => f (x + RR j)
variable [FA] {f g : Space → ℝ} {c : Z3 → ℕ → ℕ → ℝ}
lemma djA : Dj (Rad · 0) := .of (by linarith [Rb_le, Rad_le one_lt_two]) FA.R.2.2.2.1 FA.R.2.2.1
lemma djB : Dj fun S => if S = 1 then Rad 1 1 else -1 := by apply Dj.of <;> simp <;> linarith [Rb_le]
lemma fin_near (x : Space) (R : ℝ) : {j | ‖x - RR j‖ ≤ R}.Finite := (Set.Finite.pi' fun _ => Set.finite_Icc (-⌊R + ‖x‖⌋) ⌊R + ‖x‖⌋).subset fun j h d => by
  --> ⊢ j d ∈ Set.Icc (-⌊R + ‖x‖⌋) ⌊R + ‖x‖⌋
  refine abs_le.1 (Int.le_floor.2 ?_)
  --> ⊢ ↑|j d| ≤ R + ‖x‖
  have := (abs_co (RR j) d).trans (norm_le_insert x _)
  --> this : |(RR j).ofLp d| ≤ ‖x‖ + ‖x - RR j‖
  rw [RR_ap, abs_mul] at this; norm_num at this h ⊢; /-> h : ‖x - RR j‖ ≤ R;  this : 73 / 25 * |↑(j d)| ≤ ‖x‖ + ‖x - RR j‖  ⊢ |↑(j d)| ≤ R + ‖x‖ -/ linarith [abs_nonneg (j d : ℝ)]
lemma XX_loc (x) : ∃ j, (∀ i ≠ j, Rad (ty i) 0 < ‖x - RR i‖) ∧ ∀ c, XX c =ᶠ[nhds x] fun y => Chi (ty j) (c j) (y - RR j) := by
  obtain ⟨j, h⟩ : ∃ j, ∀ i ≠ j, Rad (ty i) 0 < ‖x - RR i‖ := by
    by_contra! h; obtain ⟨i, -, a⟩ := h 0; obtain ⟨j, n, b⟩ := h i; /-> h : ∀ (j : Z3), ∃ i, i ≠ j ∧ ‖x - RR i‖ ≤ Rad (ty i) 0;  i : Z3;  a : ‖x - RR i‖ ≤ Rad (ty i) 0;  j : Z3;  n : j ≠ i;  b : ‖x - RR j‖ ≤ Rad (ty j) 0  ⊢ False -/ exact n (djA x j i b a)
  refine ⟨j, h, fun c => ?_⟩
  --> c : Z3 → ℕ → ℕ → ℝ
  filter_upwards [Metric.ball_mem_nhds x one_pos, (fin_near x 4).eventually_all.2 fun i _ => Filter.eventually_imp_distrib_left.2 fun n =>
    ((continuous_sub_right (RR i)).norm.tendsto x).eventually_const_lt (h i n)] with y a b
  --> y : Space;  a : y ∈ Metric.ball x 1
  --> b : ∀ (i : Z3), ‖x - RR i‖ ≤ 4 → i ≠ j → Rad (ty i) 0 < ‖y - RR i‖
  --> ⊢ XX c y = Chi (ty j) (c j) (y - RR j)
  refine tsum_eq_single j fun i n => (Chi_out ?_).eq_of_nhds
  --> i : Z3;  n : i ≠ j  ⊢ Rad (ty i) 0 < ‖y - RR i‖
  rcases le_or_gt ‖x - RR i‖ 4 with k | k; /-> k : ‖x - RR i‖ ≤ 4 -/ exact b i k n
  --> k : 4 < ‖x - RR i‖
  have := mem_ball_iff_norm.1 a; have := tri y x (RR i); have := ty_lt i
  --> this✝¹ : ‖y - x‖ < 1;  this✝ : ‖x - RR i‖ ≤ ‖y - x‖ + ‖y - RR i‖;  this : ty i < 2
  interval_cases ty i <;> linarith [Rb_le, Rad_le one_lt_two, FA.R.2.2.2.1]
lemma XX_c1 (c) : C1 (XX c) := contDiff_iff_contDiffAt.2 fun x => (XX_loc x).elim fun j h =>
  ((Chi_c1 (ty_lt j) _).comp (contDiff_id.sub contDiff_const)).contDiffAt.congr_of_eventuallyEq (h.2 c)
lemma XX_per (h : ∀ j n, c (j + sL n) = c j) : Per (XX c) := fun n x => by
  --> ⊢ XX c (x + RR (sL n)) = XX c x
  rw [XX, ← (Equiv.addRight (sL n)).tsum_eq]; /-> ⊢ ∑' (c_1 : Z3), Chi (ty ((Equiv.addRight (sL n)) c_1)) (c ((Equiv.addRight (sL n)) c_1)) (x + RR (sL n) - RR ((Equiv.addRight (sL n)) c_1)) = XX c x -/ simp [XX, h, ty_add (ty_sL n), RR_add]
lemma XX_bm (h : ∀ j n, c (j + sL n) = c j) : BM (XX c) := (XX_per h).bm (XX_c1 c).continuous
lemma wm_per (p : Per f) (j n) : wm f (j + sL n) = wm f j := by simp only [wm, ty_add (ty_sL n), RR_add, ← add_assoc, p n]
lemma XX_ip (h : ∀ j n, c (j + sL n) = c j) (p : Per f) (b : BM f) : HI mB (fun x => XX c x * f x) (∑ j ∈ sites, ∑ m ∈ range 49, ∑ i ∈ range nf, c j m i * wm f j m i) := by
  have i (j) := Chi_hi (ty_lt j) (c j) (b.comp (measurable_add_const (RR j)))
  --> i : ∀ (j : Z3), HI volume (fun x => Chi (ty j) (c j) x * f (x + RR j)) (∑ m ∈ range 49, ∑ i ∈ range nf, c j m i * M3 (ty j) 0 (fun y => f (y + RR j)) m i)
  refine ⟨((XX_bm h).mul b).ib.1, (unf_sites (fun j => (i j).1) (fun j n => by simp only [h, ty_add (ty_sL n), RR_add, ← add_assoc, p n]) fun x => ?_).trans (sum_congr rfl fun j _ => (i j).2)⟩
  --> x : Space  ⊢ HasSum (fun j => Chi (ty j) (c j) (x - RR j) * f (x - RR j + RR j)) (XX c x * f x)
  obtain ⟨j, a, e⟩ := XX_loc x
  --> j : Z3;  a : ∀ (i : Z3), i ≠ j → Rad (ty i) 0 < ‖x - RR i‖
  --> e : ∀ (c : Z3 → ℕ → ℕ → ℝ), XX c =ᶠ[nhds x] fun y => Chi (ty j) (c j) (y - RR j)
  exact (hasSum_single j fun i n => by simp [(Chi_out (a i n)).eq_of_nhds]).cg (fun _ => rfl) (by simp [(e c).eq_of_nhds])
lemma XX_in (z : ∀ j, ty j = 0 → c j = 0) {j x} (h : ‖x‖ ≤ Rad (ty j) 1) : XX c =ᶠ[nhds (x + RR j)] fun y => Chi (ty j) (c j) (y - RR j) := by
  obtain ⟨i, a, b⟩ := XX_loc (x + RR j)
  --> i : Z3;  a : ∀ (i_1 : Z3), i_1 ≠ i → Rad (ty i_1) 0 < ‖x + RR j - RR i_1‖
  --> b : ∀ (c : Z3 → ℕ → ℕ → ℝ), XX c =ᶠ[nhds (x + RR j)] fun y => Chi (ty i) (c i) (y - RR i)
  by_cases e : j = i; /-> e : j = i -/ · subst e; /-> a : ∀ (i : Z3), i ≠ j → Rad (ty i) 0 < ‖x + RR j - RR i‖;  b : ∀ (c : Z3 → ℕ → ℕ → ℝ), XX c =ᶠ[nhds (x + RR j)] fun y => Chi (ty j) (c j) (y - RR j) -/ exact b c
  --> e : ¬j = i
  have o (k) (h : Rad (ty k) 0 < ‖x + RR j - RR k‖) := (Chi_out (c := c k) h).comp_tendsto ((continuous_sub_right (RR k)).tendsto _)
  --> o : ∀ (k : Z3), Rad (ty k) 0 < ‖x + RR j - RR k‖ → (Chi (ty k) (c k) ∘ fun x => x - RR k) =ᶠ[nhds (x + RR j)] (fun x => 0) ∘ fun x => x - RR k
  refine (b c).trans (.trans ?_ (o j (a j e)).symm)
  --> ⊢ (fun y => Chi (ty i) (c i) (y - RR i)) =ᶠ[nhds (x + RR j)] (fun x => 0) ∘ fun x => x - RR j
  by_cases t : ty i = 0; /-> t : ty i = 0 -/ · simp [z i t, Chi, Function.comp_def]
  --> t : ¬ty i = 0
  have t1 : ty i = 1 := by have := ty_lt i; /-> this : ty i < 2 -/ omega
  apply o; obtain ⟨u, v⟩ := sep_ij e
  --> u : 2.92 ≤ ‖RR j - RR i‖;  v : ty j = 1 → ty i = 1 → 5.05 ≤ ‖RR j - RR i‖
  --> ⊢ Rad (ty i) 0 < ‖x + RR j - RR i‖
  have w := tri (x + RR j) (RR j) (RR i); rw [add_sub_cancel_right] at w
  --> w : ‖RR j - RR i‖ ≤ ‖x‖ + ‖x + RR j - RR i‖
  have : Rad 0 1 = Rad 0 0 := congrArg (gr 0) FA.RH
  rw [t1]; have := ty_lt j; interval_cases ty j
  --> h : ‖x‖ ≤ Rad 0 1;  v : 0 = 1 → ty i = 1 → 5.05 ≤ ‖RR j - RR i‖;  this : 0 < 2
  --> ⊢ Rad 1 0 < ‖x + RR j - RR i‖
  exacts [by linarith [FA.R.2.2.1], by linarith [v rfl t1, Rb_le, Rad_le one_lt_two]]
omit [FA] in
def ED1 (f : Space → ℝ) (x : Space) := KT * gsq f x - (Vper x + mu) * f x ^ 2
lemma Per.gsq (p : Per f) : Per (gsq f) := fun n x => by simp only [_root_.gsq, p.pd _ n]
lemma Per.sq (p : Per f) : Per (f · ^ 2) := fun n x => by simp only [p n]
lemma Per.ed (p : Per f) : Per (ED1 f) := fun n x => by simp only [ED1, p n, p.gsq n, Vper_sh (ty_sL n)]
lemma ED1_bm (p : Per f) (k : C1 f) : BM (ED1 f) := .sub (.mul (.const _) (p.gsq.bm (gsq_cont k))) ((Vper_bm.add (.const _)).mul (p.bm k.continuous).sq)
lemma stepA (p : Per g) (k : C1 g) (h : ∀ j n, c (j + sL n) = c j) (z : ∀ j, ty j = 0 → c j = 0) (hf : f = fun x => g x + XX c x) :
    ∑ j ∈ sites, ∫ x, EX (ty j) (Chi (ty j) (c j)) (fun x => g (x + RR j)) x ≤ IB (ED1 f) - IB (ED1 g) + eta1 * IB (g · ^ 2) := by
  have pf : Per f := fun n x => by simp only [hf, p n, XX_per h n]
  have a := ED1_bm pf (hf ▸ k.add (XX_c1 c)); have b := ED1_bm p k
  --> a : BM (ED1 f);  b : BM (ED1 g)
  have e (j x) (e : XX c =ᶠ[nhds x] fun y => Chi (ty j) (c j) (y - RR j)) : f x = g x + Chi (ty j) (c j) (x - RR j) ∧ ∀ d, pd d f x = pd d g x + pd d (Chi (ty j) (c j)) (x - RR j) := by
    simp only [hf, pd_add k (XX_c1 c), pd_ev e, e.eq_of_nhds, pd_sh, implies_true, and_self]
  have i (j) := ((a.sub b).comp (measurable_add_const (RR j))).muli (ind_int (Rad (ty j) 0))
  --> i : ∀ (j : Z3), Integrable (fun x => ind (Rad (ty j) 0) ‖x‖ * (ED1 f (x + RR j) - ED1 g (x + RR j))) volume
  have u := unf_sites (g := fun x => ED1 f x - ED1 g x) i (fun j n => by simp only [ty_add (ty_sL n), RR_add, ← add_assoc, p.ed n, pf.ed n]) fun x => by
    --> x : Space
    --> ⊢ HasSum (fun j => ind (Rad (ty j) 0) ‖x - RR j‖ * (ED1 f (x - RR j + RR j) - ED1 g (x - RR j + RR j))) (ED1 f x - ED1 g x)
    obtain ⟨j, a, b⟩ := XX_loc x
    --> j : Z3;  a : ∀ (i : Z3), i ≠ j → Rad (ty i) 0 < ‖x - RR i‖
    --> b : ∀ (c : Z3 → ℕ → ℕ → ℝ), XX c =ᶠ[nhds x] fun y => Chi (ty j) (c j) (y - RR j)
    refine (hasSum_single j fun i n => by simp [ind, (a i n).not_ge]).cg (fun _ => rfl) ?_
    --> ⊢ ED1 f x - ED1 g x = ind (Rad (ty j) 0) ‖x - RR j‖ * (ED1 f (x - RR j + RR j) - ED1 g (x - RR j + RR j))
    rcases le_or_gt ‖x - RR j‖ (Rad (ty j) 0) with l | l; /-> l : ‖x - RR j‖ ≤ Rad (ty j) 0 -/ · simp [ind, l]
    --> l : Rad (ty j) 0 < ‖x - RR j‖
    simp [ED1, gsq, e j x (b c), pd_ev (Chi_out l), (Chi_out l).eq_of_nhds]
  --> u : (IB fun x => ED1 f x - ED1 g x) = ∑ j ∈ sites, ∫ (x : Space), ind (Rad (ty j) 0) ‖x‖ * (ED1 f (x + RR j) - ED1 g (x + RR j))
  have v := djA.lb.le (fun _ _ => ind_int _) (fun _ _ _ => ind_nn ..) p.sq (by fun_prop) fun _ => sq_nonneg _
  --> v : ∑ j ∈ sites, ∫ (x : Space), ind (Rad (ty j) 0) ‖x‖ * g (x + RR j) ^ 2 ≤ 1 * IB fun x => g x ^ 2
  have e0 := eta1_pos
  --> e0 : 0 < eta1
  rw [one_mul] at v; grw [← v]; rw [← (a.ib.sub b.ib).2, ← IB, u, mul_sum, ← sum_add_distrib]
  --> v : ∑ j ∈ sites, ∫ (x : Space), ind (Rad (ty j) 0) ‖x‖ * g (x + RR j) ^ 2 ≤ IB fun x => g x ^ 2
  --> ⊢ … ≤ ∑ x ∈ sites, ((∫ (x_1 : Space), ind (Rad (ty x) 0) ‖x_1‖ * (ED1 f (x_1 + RR x) - ED1 g (x_1 + RR x))) + eta1 * ∫ (x_1 : Space), ind (Rad (ty x) 0) ‖x_1‖ * g (x_1 + RR x) ^ 2)
  refine sum_le_sum fun j _ => ?_
  --> j : Z3;  x✝ : j ∈ sites
  --> ⊢ … ≤ (∫ (x : Space), ind (Rad (ty j) 0) ‖x‖ * (ED1 f (x + RR j) - ED1 g (x + RR j))) + eta1 * ∫ (x : Space), ind (Rad (ty j) 0) ‖x‖ * g (x + RR j) ^ 2
  have bg := (p.bm k.continuous).comp (measurable_add_const (RR j))
  --> bg : BM fun y => g (y + RR j)
  refine (EX_hi (ty_lt j) _ (by fun_prop) bg).1.hi.le ((i j).hi.add ((bg.sq.muli (ind_int _)).hi.cmul _)) fun x => ?_
  --> x : Space
  --> ⊢ EX (ty j) (Chi (ty j) (c j)) (fun y => g (y + RR j)) x ≤ … + eta1 * (ind (Rad (ty j) 0) ‖x‖ * g (x + RR j) ^ 2)
  rcases lt_or_ge (Rad (ty j) 0) ‖x‖ with l | l; /-> l : Rad (ty j) 0 < ‖x‖ -/ · simp [EX_out l, ind, l.not_ge]
  --> l : ‖x‖ ≤ Rad (ty j) 0
  simp only [ind, if_pos l, ED1, gsq, e j _ (XX_in z (l.trans (Rad_le (ty_lt j)))), EX, HB, add_sub_cancel_right, pd_sha, Fin.sum_univ_three, Vt]
  by_cases t : ty j = 0; /-> t : ty j = 0  ⊢ (long) -/ · unfold Chi; simp [z j t]; /-> ⊢ 0 ≤ eta1 * g (x + RR j) ^ 2 -/ positivity
  --> t : ¬ty j = 0  ⊢ (long)
  have t1 : ty j = 1 := by have := ty_lt j; /-> this : ty j < 2 -/ omega
  rw [Vper_sh t1]; rw [t1] at l ⊢
  --> l : ‖x‖ ≤ Rad 1 0  ⊢ (long)
  obtain ⟨n1, n2⟩ := abs_le.1 (Vper_near l)
  --> n1 : -(dv0 + dv1 * ‖x‖ ^ 4) ≤ Vper x - GS 1 ‖x‖ - (v0 + v1 * ‖x‖ ^ 2)
  --> n2 : Vper x - GS 1 ‖x‖ - (v0 + v1 * ‖x‖ ^ 2) ≤ dv0 + dv1 * ‖x‖ ^ 4  ⊢ (long)
  simp [Df, sum_range_succ, dco, -tsub_le_iff_right]
  linear_combination Chi 1 (c j) x ^ 2 * (n2 + eta1⁻¹ * sq_le_sq' n1 n2) + amgm e0 ((Vper x - GS 1 ‖x‖ - (v0 + v1 * ‖x‖ ^ 2)) * Chi 1 (c j) x) (g (x + RR j))
lemma pen_le {n} (h : N0 ≤ n) : pen n ≤ fre n := by
  obtain ⟨-, -, -, a, b⟩ := FA.MM
  --> a : tha + thb ≤ KT;  b : pen N0 ≤ fre N0
  have s : 0 ≤ ssup := lb_s.fin (fun _ _ _ _ => (gau_pos ..).le) 0 ∅
  have := tauS_pos; have := lamS_pos
  --> this✝ : 0 < tauS;  this : 0 < lamS
  have e : exp (-tauS * kp ^ 2 * n) ^ 2 ≤ exp (-tauS * kp ^ 2 * N0) ^ 2 := by simp only [neg_mul]; /-> ⊢ rexp (-(tauS * kp ^ 2 * ↑n)) ^ 2 ≤ rexp (-(tauS * kp ^ 2 * ↑N0)) ^ 2 -/ gcongr
  rify at h; unfold pen fre at *
  --> b : (tha + thb) * kp ^ 2 * ↑N0 + msup + eout * osup + lamS * ssup * rexp (-tauS * kp ^ 2 * ↑N0) ^ 2 ≤ KT * kp ^ 2 * ↑N0 - mu - eta1
  --> h : ↑N0 ≤ ↑n
  --> ⊢ (tha + thb) * kp ^ 2 * ↑n + msup + eout * osup + lamS * ssup * rexp (-tauS * kp ^ 2 * ↑n) ^ 2 ≤ KT * kp ^ 2 * ↑n - mu - eta1
  linear_combination b + lamS * ssup * e + kp ^ 2 * mul_le_mul_of_nonneg_left h (sub_nonneg.2 a)
lemma stepB (p : Per g) (k : C1 g) (h : ∀ j m, mv (CM (ty j) (yl m)) (wm f j m) = c j m) (z : ∀ j, ty j = 0 → c j = 0) (hf : f = fun x => g x + XX c x) :
    ∑ n ∈ Low, ∑ m ∈ Low, co g n * Hm n m * co g m ≤ IB (ED1 g) - eta1 * IB (g · ^ 2) +
      (∑ j ∈ sites, ∫ x, EX (ty j) (Chi (ty j) (c j)) (fun x => g (x + RR j)) x) + ∑ j ∈ sites, ty j * UF fun x => f (x + RR j) := by
  rw [low_form]
  --> ⊢ ∑ n ∈ Low, dia (nn n) * co g n ^ 2 + (∑ j ∈ sites, ∑ M ∈ range 49, qf nf (AD (ty j) (yl M)) (M3 (ty j) 3 (fun x => TP Low (fun n => fil (nn n) * co g n) (x + RR j)) M) (M3 (ty j) 3 (fun x => TP Low (fun n => fil (nn n) * co g n) (x + RR j)) M) - ∑ j ∈ sites, ∫ (x : Space), VW (ty j) ‖x‖ * TP Low (fun n => fil (nn n) * co g n) (x + RR j) ^ 2) ≤ …
  set φ := TP Low fun n => fil (nn n) * co g n
  --> ⊢ ∑ n ∈ Low, dia (nn n) * co g n ^ 2 + (∑ j ∈ sites, ∑ M ∈ range 49, qf nf (AD (ty j) (yl M)) (M3 (ty j) 3 (fun x => φ (x + RR j)) M) (M3 (ty j) 3 (fun x => φ (x + RR j)) M) - ∑ j ∈ sites, ∫ (x : Space), VW (ty j) ‖x‖ * φ (x + RR j) ^ 2) ≤ …
  have kφ : C1 φ := TP_c1 ..
  have bφ : BM φ := TP_bm ..
  have bg := p.bm k.continuous
  --> bg : BM g
  let y (x) := g x - φ x
  have ky : C1 y := k.sub kφ
  have py : Per y := fun n x => by simp only [y, p n, φ, TP_per _ _ n]
  have b := py.bm ky.continuous
  --> b : BM y
  obtain ⟨cs, bs⟩ := heat_c tauS_pos ky.continuous b
  --> cs : Continuous (heat tauS y);  bs : BM (heat tauS y)
  have hs (z x) : heat tauS (fun x => y (x + z)) x = heat tauS y (x + z) := by simp only [heat, add_sub_right_comm]
  have ps : Per (heat tauS y) := fun n x => by simp only [← hs, py n]
  have cy (n) : co y n = co g n - co φ n := (((co_hi bg n).sub (co_hi bφ n)).cf fun x => sub_mul ..).2
  have P := hasSum_le (fun n => by
    --> n : Z3
    --> ⊢ ((tha + thb) * (kp ^ 2 * ↑(nn n) * co y n ^ 2) + (msup + eout * osup) * co y n ^ 2 + lamS * ssup * co (heat tauS y) n ^ 2 + if n ∈ Low then dia (nn n) * co g n ^ 2 else 0) ≤ KT * (kp ^ 2 * ↑(nn n) * co g n ^ 2) - (mu + eta1) * co g n ^ 2
    simp only [co_heat py b, cy, φ, TP_co]; split_ifs with e
    --> e : n ∈ Low
    --> ⊢ (tha + thb) * (kp ^ 2 * ↑(nn n) * (co g n - fil (nn n) * co g n) ^ 2) + (msup + eout * osup) * (co g n - fil (nn n) * co g n) ^ 2 + lamS * ssup * (rexp (-tauS * kp ^ 2 * ↑(nn n)) * (co g n - fil (nn n) * co g n)) ^ 2 + dia (nn n) * co g n ^ 2 ≤ …
    · unfold dia fre pen; apply le_of_eq; /-> ⊢ … + (KT * kp ^ 2 * ↑(nn n) - mu - eta1 - (1 - fil (nn n)) ^ 2 * ((tha + thb) * kp ^ 2 * ↑(nn n) + msup + eout * osup + lamS * ssup * rexp (-tauS * kp ^ 2 * ↑(nn n)) ^ 2)) * co g n ^ 2 = … -/ ring
    --> e : n ∉ Low
    --> ⊢ (tha + thb) * (kp ^ 2 * ↑(nn n) * (co g n - 0) ^ 2) + (msup + eout * osup) * (co g n - 0) ^ 2 + lamS * ssup * (rexp (-tauS * kp ^ 2 * ↑(nn n)) * (co g n - 0)) ^ 2 + 0 ≤ …
    · have := pen_le (not_le.1 (mt mem_Low.2 e)).le; unfold pen fre at this; /-> this : (tha + thb) * kp ^ 2 * ↑(nn n) + msup + eout * osup + lamS * ssup * rexp (-tauS * kp ^ 2 * ↑(nn n)) ^ 2 ≤ KT * kp ^ 2 * ↑(nn n) - mu - eta1 -/ linear_combination co g n ^ 2 * this)
    (((((parseval1 py ky).mul_left (tha + thb)).add ((parseval b).mul_left (msup + eout * osup))).add ((parseval bs).mul_left (lamS * ssup))).add
      (hasSum_sum_of_ne_finset_zero (s := Low) (f := fun n => if n ∈ Low then dia (nn n) * co g n ^ 2 else 0) fun _ h => if_neg h))
    (((parseval1 p k).mul_left KT).sub ((parseval bg).mul_left (mu + eta1)))
  --> P : ((((tha + thb) * IB (gsq y) + (msup + eout * osup) * IB fun x => y x ^ 2) + lamS * ssup * IB fun x => heat tauS y x ^ 2) + ∑ b ∈ Low, if b ∈ Low then dia (nn b) * co g b ^ 2 else 0) ≤ KT * IB (gsq g) - (mu + eta1) * IB fun x => g x ^ 2
  rw [sum_ite_of_true fun _ h => h] at P
  --> P : … + ∑ x ∈ Low, dia (nn x) * co g x ^ 2 ≤ …
  have io (S) (h : S < 2) := ((BM.const 1).sub (ind_bm3 (Rad S 1))).imul ((GS_int (g := S) (by omega)).const_mul (1 + tD S))
  --> io : ∀ S < 2, Integrable (fun x => (1 - ind (Rad S 1) ‖x‖) * ((1 + tD S) * GS S ‖x‖)) volume
  have l1 := djA.lb.le (fun _ _ => ind_int _) (fun _ _ _ => ind_nn ..) py.gsq (gsq_cont ky) fun _ => gsq_nn
  --> l1 : ∑ j ∈ sites, ∫ (x : Space), ind (Rad (ty j) 0) ‖x‖ * gsq y (x + RR j) ≤ 1 * IB (gsq y)
  have l2 := djB.lb.le (fun _ _ => ind_int _) (fun _ _ _ => ind_nn ..) py.gsq (gsq_cont ky) fun _ => gsq_nn
  --> l2 : ∑ j ∈ sites, ∫ (x : Space), ind (if ty j = 1 then Rad 1 1 else -1) ‖x‖ * gsq y (x + RR j) ≤ 1 * IB (gsq y)
  have l3 := lb_out.le io (fun _ => out_nn) py.sq (ky.continuous.pow 2) fun _ => sq_nonneg _
  --> l3 : ∑ j ∈ sites, ∫ (x : Space), (1 - ind (Rad (ty j) 1) ‖x‖) * ((1 + tD (ty j)) * GS (ty j) ‖x‖) * y (x + RR j) ^ 2 ≤ msup * IB fun x => y x ^ 2
  have l4 := lb_o.le (fun _ _ => (gau3_hi bet_pos).1) (fun _ _ _ => (gau_pos ..).le) py.sq (ky.continuous.pow 2) fun _ => sq_nonneg _
  --> l4 : ∑ j ∈ sites, ∫ (x : Space), gau bet ‖x‖ * y (x + RR j) ^ 2 ≤ osup * IB fun x => y x ^ 2
  have l5 := lb_s.le (fun _ _ => (gau3_hi betS_pos).1) (fun _ _ _ => (gau_pos ..).le) ps.sq (cs.pow 2) fun _ => sq_nonneg _
  --> l5 : ∑ j ∈ sites, ∫ (x : Space), gau betS ‖x‖ * heat tauS y (x + RR j) ^ 2 ≤ ssup * IB fun x => heat tauS y x ^ 2
  have l6 := unf_rad (fun _ _ => GS_int (by omega)) Vper_hs p.sq bg.sq
  --> l6 : ∑ j ∈ sites, ∫ (x : Space), GS (ty j) ‖x‖ * g (x + RR j) ^ 2 = IB fun x => Vper x * g x ^ 2
  have l7 := (ED1_bm p k).ib.eq ((((p.gsq.bm (gsq_cont k)).ib.cmul KT).sub (Vper_bm.mul bg.sq).ib).sub (bg.sq.ib.cmul mu)) fun x => by unfold ED1; /-> x : Space  ⊢ KT * gsq g x - (Vper x + mu) * g x ^ 2 = KT * gsq g x - Vper x * g x ^ 2 - mu * g x ^ 2 -/ ring
  --> l7 : IB (ED1 g) = (KT * IB (gsq g) - IB fun x => Vper x * g x ^ 2) - mu * IB fun x => g x ^ 2
  have sh {f} (b : BM f) (j) := b.comp (measurable_add_const (RR j))
  --> sh : ∀ {f : Space → ℝ}, BM f → ∀ (j : Z3), BM fun y => f (y + RR j)
  have ks {f : Space → ℝ} (k : C1 f) (j) : C1 fun x => f (x + RR j) := by fun_prop
  have s1 := sum_le_sum (s := sites) fun j _ => site (f := fun x => f (x + RR j)) (ty_lt j) (ks kφ j) (sh bφ j) (ks ky j) (sh b j) (c j) (h j) fun x l => by
    --> j : Z3;  x✝ : j ∈ sites;  x : Space;  l : ‖x‖ ≤ Rad (ty j) 1
    --> ⊢ f (x + RR j) = φ (x + RR j) + y (x + RR j) + Chi (ty j) (c j) x
    simp [hf, (XX_in z l).eq_of_nhds, y]
  have s2 := sum_le_sum (s := sites) fun j _ => site_heat (ty_lt j) (ks ky j).continuous (sh b j)
  --> s2 : ∑ i ∈ sites, ∑ m ∈ range 49, ∑ i_1 ∈ range nf, M3 (ty i) 5 (fun x => y (x + RR i)) m i_1 ^ 2 ≤ ∑ i ∈ sites, lamS * ∫ (x : Space), gau betS ‖x‖ * heat tauS (fun x => y (x + RR i)) x ^ 2
  have bq := py.gsq.bm (gsq_cont ky)
  --> bq : BM (gsq y)
  have iV (j) := GS_int (g := ty j) (by have := ty_lt j; /-> j : Z3;  this : ty j < 2  ⊢ ty j < 9 ∧ ty j ≠ 5 -/ omega)
  --> iV : ∀ (j : Z3), Integrable (fun x => GS (ty j) ‖x‖) volume
  have iW (j) : Integrable fun x : Space => VW (ty j) ‖x‖ := ((iV j).const_mul _).add ((gau3_hi bet_pos).1.const_mul _)
  have s3 := sum_congr (s₁ := sites) rfl fun j _ => ((((((((((sh bq j).muli (ind_int (Rad (ty j) 0))).hi.cmul tha).add (((sh bq j).muli (ind_int (if ty j = 1 then Rad 1 1 else -1))).hi.cmul thb)).add
    ((sh b j).sq.muli (io _ (ty_lt j))).hi).add ((sh bφ j).sq.muli (iW j)).hi).sub ((sh bg j).sq.muli (iV j)).hi).sub (((sh bφ j).sq.muli (gau3_hi bet_pos).1).hi.cmul (eta0 (ty j)))).sub
    ((((sh bφ j).sub (.mul (.const (tD (ty j))) (sh b j))).sq.muli (iV j)).hi.cmul (tD (ty j))⁻¹)).cf
    (g := fun x => thf (ty j) ‖x‖ * gsq (fun x => y (x + RR j)) x + wf (ty j) ‖x‖ * y (x + RR j) ^ 2) fun x => by
      --> j : Z3;  x✝ : j ∈ sites;  x : Space  ⊢ (long)
      have t := tD_pos (ty_lt j)
      --> t : 0 < tD (ty j)  ⊢ (long)
      have : ind (if ty j = 1 then Rad 1 1 else -1) ‖x‖ = ty j * ind (Rad (ty j) 1) ‖x‖ := by
        have := ty_lt j; interval_cases ty j <;> simp [ind]; /-> t : 0 < tD 0;  this : 0 < 2  ⊢ -1 < ‖x‖ -/ linarith [norm_nonneg x]
      simp only [gsq, pd_sha, this]; simp only [thf, wf, VW, y]; field_simp; ring).2
  simp only [sum_add_distrib, sum_sub_distrib, ← mul_sum, hs, show ∀ x, φ x + y x = g x from fun _ => add_sub_cancel ..] at s1 s2 s3
  --> s2 : … ≤ lamS * ∑ i ∈ sites, ∫ (x : Space), gau betS ‖x‖ * heat tauS y (x + RR i) ^ 2
  have := FA.R.1; have := FA.R.2.1; have := eout_pos; have := lamS_pos
  --> this✝² : 0 ≤ tha;  this✝¹ : 0 ≤ thb;  this✝ : 0 < eout;  this : 0 < lamS
  linear_combination s1 + s2 + s3 + tha * l1 + thb * l2 + l3 + eout * l4 + lamS * l5 - l6 - l7 + P
lemma contract (p : Per f) (b : BM f) : IB (fun x => (f x - XX (fun j m => mv (fun i I => CM (ty j) (yl m) I i) (wm f j m)) x) ^ 2) ≤ IB (f · ^ 2) := by
  set c := fun j m => mv (fun i I => CM (ty j) (yl m) I i) (wm f j m)
  --> ⊢ (IB fun x => (f x - XX c x) ^ 2) ≤ IB fun x => f x ^ 2
  have h (j n) : c (j + sL n) = c j := by simp only [c, wm_per p, ty_add (ty_sL n)]
  have z (j) (h : ty j = 0) : c j = 0 := by ext; /-> x✝¹ x✝ : ℕ  ⊢ c j x✝¹ x✝ = 0 x✝¹ x✝ -/ simp [c, mv, CM, h]
  rw [(b.sub (XX_bm h)).sq.ib.eq (b.sq.ib.sub (((XX_ip h p b).cmul 2).sub (XX_ip h (XX_per h) (XX_bm h)))) fun x => by ring]
  --> ⊢ (IB fun x => f x ^ 2) - (2 * ∑ j ∈ sites, ∑ m ∈ range 49, ∑ i ∈ range nf, c j m i * wm f j m i - ∑ j ∈ sites, ∑ m ∈ range 49, ∑ i ∈ range nf, c j m i * wm (XX c) j m i) ≤ IB fun x => f x ^ 2
  apply sub_le_self; rw [mul_sum, ← sum_sub_distrib]; refine sum_nonneg fun j _ => ?_
  --> j : Z3;  x✝ : j ∈ sites
  --> ⊢ 0 ≤ 2 * ∑ m ∈ range 49, ∑ i ∈ range nf, c j m i * wm f j m i - ∑ m ∈ range 49, ∑ i ∈ range nf, c j m i * wm (XX c) j m i
  by_cases t : ty j = 0; /-> t : ty j = 0 -/ · simp [z j t]
  --> t : ¬ty j = 0
  have t1 : ty j = 1 := by have := ty_lt j; omega
  have e : wm (XX c) j = M3 1 0 (Chi 1 (c j)) := by
    ext m i; rw [← t1]; unfold wm M3; ic x
    --> m i : ℕ;  x : Space  ⊢ F3 (ty j) 0 m i x * XX c (x + RR j) = F3 (ty j) 0 m i x * Chi (ty j) (c j) x
    by_cases l : ‖x‖ ≤ Rad (ty j) 0
    --> l : ‖x‖ ≤ Rad (ty j) 0
    · simp [(XX_in z (l.trans (Rad_le (ty_lt j)))).eq_of_nhds]
    --> l : ¬‖x‖ ≤ Rad (ty j) 0
    · simp [F3_0, ind, l]
  rw [mul_sum, ← sum_sub_distrib]; refine sum_nonneg fun m k => ?_
  --> m : ℕ;  k : m ∈ range 49
  --> ⊢ 0 ≤ 2 * ∑ i ∈ range nf, c j m i * wm f j m i - ∑ i ∈ range nf, c j m i * wm (XX c) j m i
  have P : 0 ≤ qf nf _ _ _ := FA.Con _ (yl_lt m) (wm f j m)
  --> P : 0 ≤ qf nf (fun j J => 2 * CD (yl m) J j - ∑ i ∈ range nf, CD (yl m) j i * ∑ I ∈ range nf, Spp (yl m) i I * CD (yl m) J I) (wm f j m) (wm f j m)
  rw [qf_sub, qf_cmul, ← qf_mv (Spp _) fun i I => CD _ I i, qf_mv1, qf_mv1] at P
  --> P : 0 ≤ 2 * ∑ i ∈ range nf, mv (fun j J => CD (yl m) J j) (wm f j m) i * wm f j m i - ∑ i ∈ range nf, mv (Spp (yl m)) (mv (fun i I => CD (yl m) I i) (wm f j m)) i * mv (fun i I => CD (yl m) I i) (wm f j m) i
  simp only [e, M3_chi one_lt_two _ _ _ (mem_range.1 k)]; simp only [c, CM, t1, Nat.cast_one, one_mul]
  --> ⊢ 0 ≤ 2 * ∑ x ∈ range nf, mv (fun i I => CD (yl m) I i) (wm f j m) x * wm f j m x - ∑ x ∈ range nf, mv (fun i I => CD (yl m) I i) (wm f j m) x * mv (fun i => FG 1 (yl m) 0 2 0 i 0) (mv (fun i I => CD (yl m) I i) (wm f j m)) x
  exact P.trans_eq (congrArg _ (sum_congr rfl fun _ _ => mul_comm ..))
theorem torus : ∃ (ι : Type) (t : Finset ι) (y : ι → Space → ℝ), (∀ v, Per (y v) ∧ Continuous (y v)) ∧ ∑ v ∈ t, IB (y v · ^ 2) ≤ cost ∧
    ∀ f, Per f → C1 f → 0 ≤ IB (ED1 f) + ∑ j ∈ sites, ty j * UF (fun x => f (x + RR j)) + ∑ v ∈ t, IB (fun x => y v x * f x) ^ 2 := by
  obtain ⟨ι, t, Y, a, b⟩ := good_all
  --> ι : Type;  t : Finset ι;  Y : ι → Z3 → ℝ;  a : ∑ v ∈ t, ∑ n ∈ Low, Y v n ^ 2 = cost
  --> b : ∀ (c : Z3 → ℝ), 0 ≤ ∑ n ∈ Low, ∑ m ∈ Low, c n * Hm n m * c m + ∑ v ∈ t, (∑ n ∈ Low, Y v n * c n) ^ 2
  let d (v j m) := mv (fun i I => CM (ty j) (yl m) I i) (wm (TP Low (Y v)) j m)
  have hd (v j n) : d v (j + sL n) = d v j := by simp only [d, wm_per (TP_per _ _), ty_add (ty_sL n)]
  refine ⟨ι, t, fun v x => TP Low (Y v) x - XX (d v) x, fun v => ⟨fun n x => by simp only [TP_per _ _ n, XX_per (hd v) n], ((TP_c1 ..).sub (XX_c1 _)).continuous⟩,
    a ▸ sum_le_sum fun v _ => (contract (TP_per _ _) (TP_bm ..)).trans_eq (TP_sq ..), fun f p k => ?_⟩
  --> f : Space → ℝ;  p : Per f;  k : C1 f
  --> ⊢ 0 ≤ … + ∑ v ∈ t, (IB fun x => (fun v x => TP Low (Y v) x - XX (d v) x) v x * f x) ^ 2
  let c (j m) := mv (CM (ty j) (yl m)) (wm f j m)
  have h (j n) : c (j + sL n) = c j := by simp only [c, wm_per p, ty_add (ty_sL n)]
  have z (j) (h : ty j = 0) : c j = 0 := by ext; simp [c, mv, CM, h]
  let g (x) := f x - XX c x
  have pg : Per g := fun n x => by simp only [g, p n, XX_per h n]
  have kg : C1 g := k.sub (XX_c1 c)
  have hf : f = fun x => g x + XX c x := by simp [g]
  have bf := p.bm k.continuous
  --> bf : BM f
  have e (v) : IB (fun x => (TP Low (Y v) x - XX (d v) x) * f x) = ∑ n ∈ Low, Y v n * co g n := by
    refine ((((TP_ip Low (Y v) (pg.bm kg.continuous)).add (XX_ip h (TP_per Low (Y v)) (TP_bm ..))).sub (XX_ip (hd v) p bf)).cg (fun x => by simp only [g]; ring) ?_).2
    --> ⊢ ∑ n ∈ Low, Y v n * co g n = ∑ n ∈ Low, Y v n * co g n + ∑ j ∈ sites, ∑ m ∈ range 49, ∑ i ∈ range nf, c j m i * wm (TP Low (Y v)) j m i - ∑ j ∈ sites, ∑ m ∈ range 49, ∑ i ∈ range nf, d v j m i * wm f j m i
    rw [eq_sub_iff_add_eq]; congr 1; sc j m; simp only [c, d, mv, sum_mul]; rw [sum_comm]; /-> j : Z3;  hj : j ∈ sites;  m : ℕ;  hm : m ∈ range 49  ⊢ ∑ y ∈ range nf, ∑ x ∈ range nf, CM (ty j) (yl m) y x * wm (TP Low (Y v)) j m y * wm f j m x = ∑ x ∈ range nf, ∑ i ∈ range nf, CM (ty j) (yl m) x i * wm f j m i * wm (TP Low (Y v)) j m x -/ sring
  simp only [e]; /-> ⊢ 0 ≤ (IB (ED1 f) + ∑ j ∈ sites, ↑(ty j) * UF fun x => f (x + RR j)) + ∑ x ∈ t, (∑ n ∈ Low, Y x n * co g n) ^ 2 -/ linarith [stepA pg kg h z hf, stepB (c := c) pg kg (fun _ _ => rfl) z hf, b (co g)]
end
end

/-! ## Win -/
section
open MeasureTheory Finset Real Numerics
noncomputable section
def AW : ℝ := LL / 2 - 2.521
def InW (z : Space) (f : Space → ℝ) := ∀ x d, AW < |x d - z d| → f x = 0
variable [FA] {f g : Space → ℝ} {z : Space}
lemma AW_pos : 0 < AW := by have : (1:ℝ) ≤ MM := mod_cast MM_pos
                            unfold AW LL; /-> ⊢ 0 < 5.84 * ↑MM / 2 - 2.521 -/ linarith
lemma F3_out {c m i} (h : c ≤ 2) {x : Space} (k : 2.52 < ‖x‖) : F3 1 c m i x = 0 := by
  rw [F3, show rho c = min (rho c) 1 by unfold rho; omega, cut_min one_lt_two, show cut 1 1 ‖x‖ = 0 by simp [cut, ind, Rb_le.trans_lt k]]; /-> ⊢ YY m x * (cut 1 (rho c) ‖x‖ * 0 * fn0 1 (yl m) c i ‖x‖) = 0 -/ simp
lemma M3_loc {c} (h : c ≤ 2) (k : ∀ x, ‖x‖ ≤ 2.52 → f x = g x) : M3 1 c f = M3 1 c g := by
  ext m i; unfold M3; ic x; rcases le_or_gt ‖x‖ 2.52 with l | l; rw [k x l]; /-> m i : ℕ;  x : Space;  l : 2.52 < ‖x‖  ⊢ F3 1 c m i x * f x = F3 1 c m i x * g x -/ simp [F3_out h l]
lemma UF_loc (k : ∀ x, ‖x‖ ≤ 2.52 → f x = g x) : UF f = UF g := by simp only [UF, M3_loc le_rfl k, M3_loc (Nat.zero_le _) k]
lemma UF_far (h : InW z f) (x : Space) (d) (k : LL / 2 ≤ |x d - z d|) : UF (fun y => f (y + x)) = 0 := by
  rw [UF_loc (g := fun _ => 0) fun y l => h _ d (by have := (abs_co y d).trans l; simp only [AW, PiLp.add_apply]; clear l; rw [abs_le] at this; rw [lt_abs]; /-> y : Space;  this : -2.52 ≤ y.ofLp d ∧ y.ofLp d ≤ 2.52  ⊢ LL / 2 - 2.521 < y.ofLp d + x.ofLp d - z.ofLp d ∨ LL / 2 - 2.521 < -(y.ofLp d + x.ofLp d - z.ofLp d) -/ refine (le_abs.1 k).imp ?_ ?_ <;> intro _ <;> linarith)]
  --> ⊢ (UF fun x => 0) = 0
  simp [UF, M3, qf, mv]
lemma near_m (z x : Space) : ∃ m, ∀ d, |(x - RR (sL m)) d - z d| ≤ LL / 2 := by
  choose m a b using fun d => existsUnique_sub_zsmul_mem_Ioc LL_pos (x d) (z d - LL / 2)
  --> m : Fin 3 → ℤ
  --> a : ∀ (d : Fin 3), (fun m => x.ofLp d - m • LL ∈ Set.Ioc (z.ofLp d - LL / 2) (z.ofLp d - LL / 2 + LL)) (m d)
  --> b : ∀ (d : Fin 3) (y : ℤ), (fun m => x.ofLp d - m • LL ∈ Set.Ioc (z.ofLp d - LL / 2) (z.ofLp d - LL / 2 + LL)) y → y = m d
  refine ⟨m, fun d => ?_⟩; have := a d; simp only [zsmul_eq_mul, Set.mem_Ioc, PiLp.sub_apply, sL_ap, abs_le] at this ⊢; /-> d : Fin 3;  this : z.ofLp d - LL / 2 < x.ofLp d - ↑(m d) * LL ∧ x.ofLp d - ↑(m d) * LL ≤ z.ofLp d - LL / 2 + LL  ⊢ -(LL / 2) ≤ x.ofLp d - ↑(m d) * LL - z.ofLp d ∧ x.ofLp d - ↑(m d) * LL - z.ofLp d ≤ LL / 2 -/ constructor <;> linarith
lemma far_m {x : Space} {r : ℝ} {n} (h : ∀ d, |x d - z d| ≤ r) (k : n ≠ 0) : ∃ d, LL - r ≤ |(x - RR (sL n)) d - z d| := (Function.ne_iff.1 k).imp fun d k => by
  --> ⊢ LL - r ≤ |(x - RR (sL n)).ofLp d - z.ofLp d|
  have : LL ≤ |n d * LL| := by rw [abs_mul, abs_of_pos LL_pos]; /-> ⊢ LL ≤ |↑(n d)| * LL -/ exact le_mul_of_one_le_left LL_pos.le (mod_cast Int.one_le_abs k)
  replace h := h d; simp only [PiLp.sub_apply, sL_ap]; generalize n d * LL = y at *; rw [abs_le] at h; rw [le_abs]; /-> h : -r ≤ x.ofLp d - z.ofLp d ∧ x.ofLp d - z.ofLp d ≤ r;  y : ℝ;  this : LL ≤ |y|  ⊢ LL - r ≤ x.ofLp d - y - z.ofLp d ∨ LL - r ≤ -(x.ofLp d - y - z.ofLp d) -/ refine (le_abs.1 this).symm.imp ?_ ?_ <;> intro _ <;> linarith
lemma per_hs (p : Per g) (a : ∀ x d, LL / 2 ≤ |x d - z d| → f x = 0) (b : ∀ x : Space, (∀ d, |x d - z d| ≤ LL / 2) → g x = f x) (x) : HasSum (fun n => f (x - RR (sL n))) (g x) := by
  obtain ⟨m, h⟩ := near_m z x
  --> m : Z3;  h : ∀ (d : Fin 3), |(x - RR (sL m)).ofLp d - z.ofLp d| ≤ LL / 2
  rw [← p.sub m, b _ h]; refine hasSum_single (f := fun n => f (x - RR (sL n))) m fun n k => ?_
  --> n : Z3;  k : n ≠ m  ⊢ f (x - RR (sL n)) = 0
  obtain ⟨d, k⟩ := far_m h (sub_ne_zero.2 k)
  --> d : Fin 3;  k : LL - LL / 2 ≤ |(x - RR (sL m) - RR (sL (n - m))).ofLp d - z.ofLp d|
  rw [sub_half] at k; /-> k : LL / 2 ≤ |(x - RR (sL m) - RR (sL (n - m))).ofLp d - z.ofLp d| -/ exact a _ d (k.trans_eq (by simp [sL]; /-> ⊢ |x.ofLp d - 2.92 * (2 * ↑MM * ↑(m d)) - 2.92 * (2 * ↑MM * (↑(n d) - ↑(m d))) - z.ofLp d| = |x.ofLp d - 2.92 * (2 * ↑MM * ↑(n d)) - z.ofLp d| -/ ring_nf))
lemma window : ∃ (ι : Type) (t : Finset ι) (y : ι → Space → ℝ), (∀ v, Per (y v) ∧ Continuous (y v)) ∧ ∑ v ∈ t, IB (y v · ^ 2) ≤ cost ∧
    ∀ f z (Λ : Finset Z3), InW z f → C1 f → CC f → (∀ j, (∀ d, |RR j d - z d| < LL / 2) → j ∈ Λ) →
    Integrable (ED1 f) ∧ 0 ≤ (∫ x, ED1 f x) + ∑ j ∈ Λ, ty j * UF (fun x => f (x + RR j)) + ∑ v ∈ t, (∫ x, y v x * f x) ^ 2 := by
  obtain ⟨ι, t, y, a, b, c⟩ := torus
  --> ι : Type;  t : Finset ι;  y : ι → Space → ℝ;  a : ∀ (v : ι), Per (y v) ∧ Continuous (y v)
  --> b : (∑ v ∈ t, IB fun x => y v x ^ 2) ≤ cost
  --> c : ∀ (f : Space → ℝ), Per f → C1 f → 0 ≤ (IB (ED1 f) + ∑ j ∈ sites, ↑(ty j) * UF fun x => f (x + RR j)) + ∑ v ∈ t, (IB fun x => y v x * f x) ^ 2
  refine ⟨ι, t, y, a, b, fun f z Λ w k cc l => ?_⟩
  --> f : Space → ℝ;  z : Space;  Λ : Finset Z3;  w : InW z f;  k : C1 f;  cc : CC f
  --> l : ∀ (j : Z3), (∀ (d : Fin 3), |(RR j).ofLp d - z.ofLp d| < LL / 2) → j ∈ Λ
  let F (x) := ∑' n, f (x - RR (sL n))
  have p : Per F := fun n x => by
    --> n : Z3;  x : Space  ⊢ F (x + RR (sL n)) = F x
    simp only [F]; rw [← (Equiv.addRight n).tsum_eq]; /-> ⊢ ∑' (c : Z3), f (x + RR (sL n) - RR (sL ((Equiv.addRight n) c))) = ∑' (n : Z3), f (x - RR (sL n)) -/ exact tsum_congr fun m => congrArg f (by ext; simp [sL]; /-> m : Z3;  i✝ : Fin 3  ⊢ x.ofLp i✝ + 2.92 * (2 * ↑MM * ↑(n i✝)) - 2.92 * (2 * ↑MM * (↑(m i✝) + ↑(n i✝))) = x.ofLp i✝ - 2.92 * (2 * ↑MM * ↑(m i✝)) -/ ring)
  have e (x y : Space) (h : ∀ d, |x d - z d| ≤ LL / 2) (l : ‖y‖ ≤ 2.52) : F (y + x) = f (y + x) := by
    refine (tsum_eq_single 0 fun n k => ?_).trans (congrArg f (by ext; /-> i✝ : Fin 3  ⊢ (y + x - RR (sL 0)).ofLp i✝ = (y + x).ofLp i✝ -/ simp [sL]))
    --> n : Z3;  k : n ≠ 0  ⊢ f (y + x - RR (sL n)) = 0
    obtain ⟨d, k⟩ := far_m (x := y + x) (z := z) (fun d => by rw [PiLp.add_apply, add_sub_assoc]; exact (abs_add_le ..).trans (add_le_add ((abs_co y d).trans l) (h d))) k
    --> d : Fin 3;  k : LL - (2.52 + LL / 2) ≤ |(y + x - RR (sL n)).ofLp d - z.ofLp d|
    exact w _ d (by unfold AW; /-> ⊢ LL / 2 - 2.521 < |(y + x - RR (sL n)).ofLp d - z.ofLp d| -/ linarith)
  have e2 (x : Space) (h) : F =ᶠ[nhds x] f := Filter.eventually_of_mem (Metric.closedBall_mem_nhds x (by norm_num : (0:ℝ) < 2.52)) fun y l => by
    --> a : ∀ (v : ι), Per (y✝ v) ∧ Continuous (y✝ v);  b : (∑ v ∈ t, IB fun x => y✝ v x ^ 2) ≤ cost
    --> c : ∀ (f : Space → ℝ), Per f → C1 f → 0 ≤ … + ∑ v ∈ t, (IB fun x => y✝ v x * f x) ^ 2;  x : Space
    --> h : ?m.493 x;  y : Space;  l : y ∈ Metric.closedBall x 2.52  ⊢ F y = f y
    simpa using e x _ h (mem_closedBall_iff_norm.1 l)
  have kF : C1 F := contDiff_iff_contDiffAt.2 fun x => (near_m z x).elim fun m h => by
    --> x : Space;  m : Z3;  h : ∀ (d : Fin 3), |(x - RR (sL m)).ofLp d - z.ofLp d| ≤ LL / 2
    --> ⊢ ContDiffAt ℝ 1 F x
    simpa only [Function.comp_def, p.sub] using (k.contDiffAt.congr_of_eventuallyEq (e2 _ h)).comp (f := (· - RR (sL m))) x (by fun_prop)
  have i : Integrable (ED1 f) := ((CC.sum _ fun d _ => (pd_cc k cc).sq).int.const_mul _).sub ((Vper_bm.add (.const _)).imul cc.sq.int)
  have o (x : Space) (d) (h : LL / 2 ≤ |x d - z d|) : f =ᶠ[nhds x] fun _ => 0 :=
    ((Continuous.tendsto (f := fun x : Space => |x d - z d|) (by fun_prop) x).eventually_const_lt (by unfold AW; linarith : AW < _)).mono (w · d)
  --> o : ∀ (x : Space) (d : Fin 3), LL / 2 ≤ |x.ofLp d - z.ofLp d| → f =ᶠ[nhds x] fun x => 0
  refine ⟨i, (c F p kF).trans_eq ?_⟩; congr 1; congr 1
  --> ⊢ IB (ED1 F) = ∫ (x : Space), ED1 f x
  · exact unf i (per_hs p.ed (fun x d h => by simp [ED1, gsq, pd_ev (o x d h), (o x d h).eq_of_nhds]) (z := z) fun x h => by simp [ED1, gsq, pd_ev (e2 x h), (e2 x h).eq_of_nhds])
  --> ⊢ (∑ j ∈ sites, ↑(ty j) * UF fun x => F (x + RR j)) = ∑ j ∈ Λ, ↑(ty j) * UF fun x => f (x + RR j)
  · have s := per_hs (g := fun x => UF fun y => F (y + x)) (fun n x => by simp only [← add_assoc, p n]) (UF_far w) fun x h => UF_loc fun y => e x y h
    --> s : ∀ (x : Space), HasSum (fun n => UF fun y => f (y + (x - RR (sL n)))) (UF fun y => F (y + x))
    refine HasSum.unique (hasSum_sum fun j _ => (((Equiv.neg Z3).hasSum_iff.2 (s (RR j))).mul_left _).cg (fun n => ?_) rfl) (hs_sites (hasSum_sum_of_ne_finset_zero fun j h => ?_))
    --> j : Z3;  x✝ : j ∈ sites;  n : Z3
    --> ⊢ (↑(ty (j + sL n)) * UF fun x => f (x + RR (j + sL n))) = ↑(ty j) * ((fun n => UF fun y => f (y + (RR j - RR (sL n)))) ∘ ⇑(Equiv.neg Z3)) n
    · simp [ty_add (ty_sL n), RR_add, show RR (sL (-n)) = -RR (sL n) by ext; /-> i✝ : Fin 3  ⊢ (RR (sL (-n))).ofLp i✝ = (-RR (sL n)).ofLp i✝ -/ simp [sL]]
    --> j : Z3;  h : j ∉ Λ  ⊢ (↑(ty j) * UF fun x => f (x + RR j)) = 0
    · have := mt (l j) h; push Not at this; obtain ⟨d, h⟩ := this; /-> d : Fin 3;  h : LL / 2 ≤ |(RR j).ofLp d - z.ofLp d| -/ rw [UF_far w _ d h, mul_zero]
  --> ⊢ ∑ v ∈ t, (IB fun x => y v x * F x) ^ 2 = ∑ v ∈ t, (∫ (x : Space), y v x * f x) ^ 2
  · sc v; congr 1
    --> v : ι;  hv : v ∈ t  ⊢ (IB fun x => y v x * F x) = ∫ (x : Space), y v x * f x
    exact unf (cc.lmul (a v).2).int (per_hs (f := fun x => y v x * f x) (z := z) (fun n x => by simp only [p n, (a v).1 n]) (fun x d h => by simp [(o x d h).eq_of_nhds]) fun x h => by simp [(e2 x h).eq_of_nhds])
omit [FA] in
def cube (a b : ℝ) (x : Space) : ℝ := ∏ d, (Set.Ioc a b).indicator 1 (x d)
lemma cube_eq (a b x) : cube a b x = if ∀ d, a < x d ∧ x d ≤ b then 1 else 0 := by simp [cube, Set.indicator, Fintype.prod_ite_zero]
lemma cube_bm (a b) : BM (cube a b) := by rw [funext (cube_eq a b)]; /-> ⊢ BM fun x => if ∀ (d : Fin 3), a < x.ofLp d ∧ x.ofLp d ≤ b then 1 else 0 -/ exact .ite (by measurability)
lemma cube_hi (p : Per f) (b : BM f) (a) (k : ℕ) : HI volume (fun x => cube a (a + k * LL) x * f x) (k ^ 3 * IB f) := by
  have i := b.muli (HI.pi3 fun _ => ((integrable_indicator_iff measurableSet_Ioc).2 ((continuous_one (M := ℝ)).integrableOn_Ioc (μ := volume) (a := a) (b := a + k * LL))).hi).1
  --> i : Integrable (fun x => (∏ d, (Set.Ioc a (a + ↑k * LL)).indicator 1 (x.ofLp d)) * f x) volume
  refine ⟨i, (unf i fun x => ?_).symm.trans (b.ib.cmul _).2⟩
  --> x : Space
  --> ⊢ HasSum (fun n => (∏ d, (Set.Ioc a (a + ↑k * LL)).indicator 1 ((x - RR (sL n)).ofLp d)) * f (x - RR (sL n))) (↑k ^ 3 * f x)
  have l := LL_pos
  --> l : 0 < LL
  have s (x : ℝ) : HasSum (fun n : ℤ => (Set.Ioc a (a + k * LL)).indicator 1 (x - n * LL)) (k:ℝ) := by
    have e (n : ℤ) : x - n * LL ∈ Set.Ioc a (a + k * LL) ↔ n ∈ Ico (⌈(x - a) / LL⌉ - k) ⌈(x - a) / LL⌉ := by
      rw [mem_Ico, sub_le_iff_le_add, Int.ceil_le, Int.lt_ceil, div_le_iff₀ l, lt_div_iff₀ l]; push_cast; /-> ⊢ x - ↑n * LL ∈ Set.Ioc a (a + ↑k * LL) ↔ x - a ≤ (↑n + ↑k) * LL ∧ ↑n * LL < x - a -/ constructor <;> rintro ⟨u, v⟩ <;> constructor <;> linarith
    simp only [Set.indicator, e]
    --> ⊢ HasSum (fun n => if n ∈ Ico (⌈(x - a) / LL⌉ - ↑k) ⌈(x - a) / LL⌉ then 1 (x - ↑n * LL) else 0) ↑k
    exact (hasSum_sum_of_ne_finset_zero fun _ h => if_neg h).cg (fun _ => rfl) (by rw [sum_ite_of_true fun _ h => h]; /-> ⊢ ↑k = ∑ x_1 ∈ Ico (⌈(x - a) / LL⌉ - ↑k) ⌈(x - a) / LL⌉, 1 (x - ↑x_1 * LL) -/ simp)
  exact ((hs3 fun d => s (x d)).mul_right (f x)).cg (fun n => by simp only [p.sub, PiLp.sub_apply, sL_ap]) (by simp)
omit [FA]
lemma p2_d (x : ℝ) : HasDerivAt (fun x : ℝ => max x 0 ^ 2) (2 * max x 0) x := …  -- left out, as it's much like another proof
lemma c1_of {t t' : ℝ → ℝ} (d : ∀ x, HasDerivAt t (t' x) x) (c : Continuous t') : C1 t :=
  contDiff_one_iff_deriv.2 ⟨fun r => (d r).differentiableAt, by rwa [funext fun r => (d r).deriv]⟩
lemma prod3 {t t' : Fin 3 → ℝ → ℝ} (d : ∀ i x, HasDerivAt (t i) (t' i x) x) (c : ∀ i, Continuous (t' i)) :
    C1 (fun x : Space => ∏ i, t i (x i)) ∧ ∀ j x, pd j (fun x => ∏ i, t i (x i)) x = ∏ i, if i = j then t' i (x i) else t i (x i) := by
  have k (i) : C1 fun x : Space => t i (x i) := (c1_of (d i) (c i)).comp (c1co i)
  refine ⟨contDiff_prod fun i _ => k i, fun j x => ?_⟩
  --> j : Fin 3;  x : Space
  simp only [Fin.prod_univ_three, pd_mul ((k 0).mul (k 1)) (k 2), pd_mul (k 0) (k 1), pd_comp (c1co _) (d _ _), pd_co]
  --> ⊢ t 0 (x.ofLp 0) * t 1 (x.ofLp 1) * (t' 2 (x.ofLp 2) * if 2 = j then 1 else 0) + t 2 (x.ofLp 2) * (t 0 (x.ofLp 0) * (t' 1 (x.ofLp 1) * if 1 = j then 1 else 0) + t 1 (x.ofLp 1) * (t' 0 (x.ofLp 0) * if 0 = j then 1 else 0)) = ((if 0 = j then t' 0 (x.ofLp 0) else t 0 (x.ofLp 0)) * if 1 = j then t' 1 (x.ofLp 1) else t 1 (x.ofLp 1)) * if 2 = j then t' 2 (x.ofLp 2) else t 2 (x.ofLp 2)
  fin_cases j <;> simp <;> ring
lemma cc_cube (c : Continuous f) {R : ℝ} (h : ∀ x d, R < |x d| → f x = 0) : CC f := .of c (2 * R) fun x n => by
  --> ⊢ ‖x‖ ≤ 2 * R
  have a (d) := not_lt.1 (mt (h x d) n)
  --> a : ∀ (d : Fin 3), |x.ofLp d| ≤ R
  have t (d) := pow_le_pow_left₀ (abs_nonneg _) (a d) 2
  --> t : ∀ (d : Fin 3), |x.ofLp d| ^ 2 ≤ R ^ 2
  simp only [sq_abs] at t
  --> t : ∀ (d : Fin 3), x.ofLp d ^ 2 ≤ R ^ 2
  exact le_of_sq_le_sq (by rw [nsq, Fin.sum_univ_three]; linarith [t 0, t 1, t 2, sq_nonneg R]) (by linarith [a 0, abs_nonneg (x 0)])
lemma theta1 : ∃ (t t' : ℝ → ℝ) (a b : ℝ), (∀ x, HasDerivAt t (t' x) x) ∧ Continuous t' ∧ (∀ x, 1 < |x| → t x = 0) ∧ HI volume (t · ^ 2) a ∧ HI volume (t' · ^ 2) b ∧ 0 < a ∧ b / a ≤ 2.63 := by
  have m (k : ℕ) : HI volume (fun u : ℝ => ind 1 (u ^ 2) * u ^ k) ((1 - (-1) ^ (k+1)) / (k+1)) :=
    ((integrable_indicator_iff measurableSet_Icc).2 ((continuous_pow k).integrableOn_Icc (μ := volume) (a := (-1:ℝ)) (b := 1))).hi.cg
      (by simp [ind, Set.indicator, abs_le]) (by rw [integral_indicator measurableSet_Icc, integral_Icc_eq_integral_Ioc, ← intervalIntegral.integral_of_le (by norm_num)]; /-> k : ℕ  ⊢ (1 - (-1) ^ (k + 1)) / (↑k + 1) = ∫ (x : ℝ) in -1..1, x ^ k -/ simp)
  have e (u : ℝ) : max (1 - u) 0 = ind 1 u * (1 - u) := by unfold ind; /-> ⊢ max (1 - u) 0 = (if u ≤ 1 then 1 else 0) * (1 - u) -/ grind
  have p (k) (x : ℝ) := (hasDerivAt_pow k x).const_add 1
  --> p : ∀ (k : ℕ) (x : ℝ), HasDerivAt (fun x => 1 + x ^ k) (↑k * x ^ (k - 1)) x
  have q (k a b c) := (((m k).cmul a).add ((m (k+2)).cmul b)).add ((m (k+4)).cmul c)
  --> q : ∀ (k : ℕ) (a b c : ℝ), HI volume (fun x => a * (ind 1 (x ^ 2) * x ^ k) + b * (ind 1 (x ^ 2) * x ^ (k + 2)) + c * (ind 1 (x ^ 2) * x ^ (k + 4))) (a * ((1 - (-1) ^ (k + 1)) / (↑k + 1)) + b * ((1 - (-1) ^ (k + 2 + 1)) / (↑(k + 2) + 1)) + c * ((1 - (-1) ^ (k + 4 + 1)) / (↑(k + 4) + 1)))
  refine ⟨fun u => max (1 - u ^ 2) 0 ^ 2 * (1 + u ^ 2) * (1 + u ^ 4) * (1 + u ^ 8), _, _, _, fun x => ((((p2_d _).comp x ((hasDerivAt_pow 2 x).const_sub 1)).fun_mul (p 2 x)).fun_mul (p 4 x)).fun_mul (p 8 x),
    by fun_prop, fun x h => by simp [h.le], (((q 0 1 (-2) 1).add (q 16 (-2) 4 (-2))).add (q 32 1 (-2) 1)).cf fun x => ?_,
    (((q 0 0 4 0).add (q 16 64 (-72) 0)).add (q 30 256 (-576) 324)).cf fun x => ?_, by norm_num, by norm_num⟩ <;>
  simp only [Function.comp, e, ind] <;> split_ifs <;> push_cast <;> ring
lemma theta3 [FA] : ∃ θ κ, C1 θ ∧ CC θ ∧ InW 0 θ ∧ HI volume (θ · ^ 2) 1 ∧ HI volume (gsq θ) κ ∧ κ ≤ 7.89 / AW ^ 2 := by
  obtain ⟨t, t', a, b, d, c, z, p, q, a0, r⟩ := theta1
  --> t t' : ℝ → ℝ;  a b : ℝ;  d : ∀ (x : ℝ), HasDerivAt t (t' x) x;  c : Continuous t'
  --> z : ∀ (x : ℝ), 1 < |x| → t x = 0;  p : HI volume (fun x => t x ^ 2) a
  --> q : HI volume (fun x => t' x ^ 2) b;  a0 : 0 < a;  r : b / a ≤ 2.63
  have A := AW_pos
  --> A : 0 < AW
  have s {f : ℝ → ℝ} {a} (h : HI volume f a) : HI volume (fun x => f (x / AW)) (AW * a) := ⟨h.1.comp_div A.ne', by rw [Measure.integral_comp_div, h.2, abs_of_pos A]; /-> p : HI volume (fun x => t x ^ 2) a✝;  a0 : 0 < a✝;  r : b / a✝ ≤ 2.63;  f : ℝ → ℝ;  h : HI volume f a  ⊢ AW • a = AW * a -/ rfl⟩
  obtain ⟨k, e⟩ := prod3 (t := fun _ x => t (x / AW)) (fun _ x => (d _).comp x ((hasDerivAt_id' x).div_const AW)) (by fun_prop)
  --> k : C1 fun x => ∏ i, t (x.ofLp i / AW)
  --> e : ∀ (j : Fin 3) (x : Space), pd j (fun x => ∏ i, t (x.ofLp i / AW)) x = ∏ i, if i = j then t' (x.ofLp i / AW) * (1 / AW) else t (x.ofLp i / AW)
  have n : √((AW * a) ^ 3)⁻¹ ^ 2 = _ := sq_sqrt (by positivity)
  --> n : √((AW * a) ^ 3)⁻¹ ^ 2 = ((AW * a) ^ 3)⁻¹
  have w (x : Space) (d) (h : AW < |x d|) : √((AW * a) ^ 3)⁻¹ * ∏ i, t (x i / AW) = 0 := by
    rw [prod_eq_zero (mem_univ d) (z _ (by rwa [abs_div, abs_of_pos A, one_lt_div A])), mul_zero]
  refine ⟨_, _, contDiff_const.mul k, cc_cube (continuous_const.mul k.continuous) w, fun x d h => w x d (by simpa using h),
    ((HI.pi3 fun _ => s p).cmul ((AW * a) ^ 3)⁻¹).cg (fun x => by simp only [mul_pow (√_), n, prod_pow]) (by simp [field]),
    (HI.sum univ fun j _ => (HI.pi3 (f := fun i x => (if i = j then t' (x / AW) * (1 / AW) else t (x / AW)) ^ 2) (a := fun i => if i = j then AW * b * (1 / AW) ^ 2 else AW * a) fun i => by
      --> j : Fin 3;  x✝ : j ∈ univ;  i : Fin 3
      --> ⊢ HI volume (fun x => (if i = j then t' (x / AW) * (1 / AW) else t (x / AW)) ^ 2) (if i = j then AW * b * (1 / AW) ^ 2 else AW * a)
      split_ifs; exacts [((s q).mulc _).cf fun _ => mul_pow .., s p]).cmul ((AW * a) ^ 3)⁻¹).cf fun x => by simp only [gsq, pd_cmul _ k, e, mul_pow (√_), n, prod_pow], ?_⟩
  --> ⊢ (∑ i, ((AW * a) ^ 3)⁻¹ * ∏ d, if d = i then AW * b * (1 / AW) ^ 2 else AW * a) ≤ 7.89 / AW ^ 2
  trans 3 * (b / a) / AW ^ 2
  --> ⊢ (∑ i, ((AW * a) ^ 3)⁻¹ * ∏ d, if d = i then AW * b * (1 / AW) ^ 2 else AW * a) ≤ 3 * (b / a) / AW ^ 2
  · apply le_of_eq; simp [Fin.sum_univ_three, Fin.prod_univ_three]; field_simp; /-> ⊢ b * (1 + 1 + 1) = b * 3 -/ ring
  --> ⊢ 3 * (b / a) / AW ^ 2 ≤ 7.89 / AW ^ 2
  · gcongr; /-> ⊢ 3 * (b / a) ≤ 7.89 -/ linarith
lemma inv_int {R} (h : 0 ≤ R) : HI volume (fun x : Space => ind R ‖x‖ / ‖x‖) (2 * π * R ^ 2) := by
  have a := (ind_ioc h (ftc h (fun r => (hasDerivAt_pow 2 r).div_const 2) (by fun_prop))).cr (g := fun r => r ^ 2 * (ind R r / r)) fun r h => by simp [field]
  --> a : HI mR (fun r => r ^ 2 * (ind R r / r)) (R ^ 2 / 2 - 0 ^ 2 / 2)
  refine ⟨(integrable_fun_norm_addHaar volume (f := fun r => ind R r / r)).2 (by simpa [IntegrableOn] using a.1), ?_⟩
  --> ⊢ ∫ (x : Space), (fun x => ind R ‖x‖ / ‖x‖) x = 2 * π * R ^ 2
  rw [integral_fun_norm_addHaar volume fun r => ind R r / r]
  --> ⊢ Module.finrank ℝ Space • volume.real (Metric.ball 0 1) • ∫ (y : ℝ) in Set.Ioi 0, y ^ (Module.finrank ℝ Space - 1) • (ind R y / y) = 2 * π * R ^ 2
  simp [a.2, Measure.real, ENNReal.toReal_ofReal (show 0 ≤ π * 4 / 3 by positivity)]; /-> ⊢ 3 * (π * 4 / 3 * (R ^ 2 / 2)) = 2 * π * R ^ 2 -/ ring
lemma hardy1 (k : C1 f) (b : BM f) : ∫ x, ind 1e-8 ‖x‖ / ‖x‖ * f x ^ 2 ≤ 1e-8 * ∫ x, ind 1 ‖x‖ * (2 * gsq f x + 8 * f x ^ 2) := by
  have c := k.continuous
  --> c : Continuous f
  let G (r : ℝ) (w : Space) := r ^ 2 * (2 * gsq f (r • w) + 8 * f (r • w) ^ 2)
  have I : Integrable (fun p : ℝ × S2 => G p.1 p.2) ((mI 0 1).prod mS) := by
    rw [Measure.restrict_prod_eq_prod_univ]
    --> ⊢ Integrable (fun p => G p.1 ↑p.2) ((volume.prod mS).restrict (Set.Ioc 0 1 ×ˢ Set.univ))
    exact ((Continuous.continuousOn (by fun_prop)).integrableOn_compact (isCompact_Icc.prod isCompact_univ)).mono_set (Set.prod_mono_left Set.Ioc_subset_Icc_self)
  have e := (ind_mul 1 (f := fun x => 2 * gsq f x + 8 * f x ^ 2) (by fun_prop)).hi.polar.2.symm.trans ((ind_ioc zero_le_one I.integral_prod_left.hi).cr fun r h => by
    --> r : ℝ;  h : 0 < r
    --> ⊢ (r ^ 2 * SI fun w => ind 1 ‖r • w‖ * (2 * gsq f (r • w) + 8 * f (r • w) ^ 2)) = ind 1 r * ∫ (y : ↑S2), G (r, y).1 ↑(r, y).2 ∂mS
    change _ = _ * SI (G r); simp only [← SI_cmul]; exact SI_cg fun w hw => by simp only [nsm h hw, G]; ring).2
  --> e : ∫ (x : Space), ind 1 ‖x‖ * (2 * gsq f x + 8 * f x ^ 2) = ∫ (x : ℝ), ∫ (y : ↑S2), G (x, y).1 ↑(x, y).2 ∂mS ∂mI 0 1
  rw [integral_integral_swap I] at e
  --> e : … = ∫ (y : ↑S2), ∫ (x : ℝ), G (x, y).1 ↑(x, y).2 ∂mI 0 1 ∂mS
  have r0 : (0:ℝ) ≤ 1e-8 := by norm_num
  refine ((b.sq.muli (inv_int r0).1).hi.polar.lr (ind_ioc r0 (ftc r0 (fun r => hasDerivAt_mul_const (∫ w, ∫ r, G r w.1 ∂mI 0 1 ∂mS)) continuous_const)) fun r h => ?_).trans_eq (by rw [e]; /-> ⊢ 1e-8 * ∫ (w : ↑S2), ∫ (r : ℝ), G r ↑w ∂mI 0 1 ∂mS - 0 * ∫ (w : ↑S2), ∫ (r : ℝ), G r ↑w ∂mI 0 1 ∂mS = 1e-8 * ∫ (y : ↑S2), ∫ (x : ℝ), G (x, y).1 ↑(x, y).2 ∂mI 0 1 ∂mS -/ ring)
  --> r : ℝ;  h : 0 < r
  --> ⊢ (r ^ 2 * SI fun w => ind 1e-8 ‖r • w‖ / ‖r • w‖ * f (r • w) ^ 2) ≤ ind 1e-8 r * ∫ (w : ↑S2), ∫ (r : ℝ), G r ↑w ∂mI 0 1 ∂mS
  trans ind 1e-8 r * SI fun w => r * f (r • w) ^ 2
  --> ⊢ (r ^ 2 * SI fun w => ind 1e-8 ‖r • w‖ / ‖r • w‖ * f (r • w) ^ 2) ≤ ind 1e-8 r * SI fun w => r * f (r • w) ^ 2
  · simp only [← SI_cmul]; /-> ⊢ (SI fun x => r ^ 2 * (ind 1e-8 ‖r • x‖ / ‖r • x‖ * f (r • x) ^ 2)) ≤ SI fun x => ind 1e-8 r * (r * f (r • x) ^ 2) -/ exact (SI_cg fun w hw => by rw [nsm h hw]; field_simp).le
  --> ⊢ (ind 1e-8 r * SI fun w => r * f (r • w) ^ 2) ≤ ind 1e-8 r * ∫ (w : ↑S2), ∫ (r : ℝ), G r ↑w ∂mI 0 1 ∂mS
  unfold ind; split_ifs with l <;> simp only [one_mul, zero_mul, le_rfl]
  --> l : r ≤ 1e-8  ⊢ (SI fun w => r * f (r • w) ^ 2) ≤ ∫ (w : ↑S2), ∫ (r : ℝ), G r ↑w ∂mI 0 1 ∂mS
  refine (SI_hi (by fun_prop)).le I.integral_prod_right.hi fun ⟨w, hw⟩ => ?_
  --> x✝ : ↑S2;  w : Space;  hw : w ∈ S2
  --> ⊢ r * f (r • ↑⟨w, hw⟩) ^ 2 ≤ ∫ (x : ℝ), G (x, ⟨w, hw⟩).1 ↑(x, ⟨w, hw⟩).2 ∂mI 0 1
  have i {g : ℝ → ℝ} (c : Continuous g) (a b) : HI (mI a b) g _ := Integrable.hi c.integrableOn_Ioc
  --> i : ∀ {g : ℝ → ℝ}, Continuous g → ∀ (a b : ℝ), HI (mI a b) g (∫ (x : ℝ), g x ∂mI a b)
  have i1 := i (g := fun r => r ^ 2 * (∑ i, w i * pd i f (r • w)) ^ 2) (by fun_prop) 0 1
  --> i1 : HI (mI 0 1) (fun r => r ^ 2 * (∑ i, w.ofLp i * pd i f (r • w)) ^ 2) (∫ (x : ℝ), x ^ 2 * (∑ i, w.ofLp i * pd i f (x • w)) ^ 2 ∂mI 0 1)
  have i2 := i (g := fun r => r ^ 2 * f (r • w) ^ 2) (by fun_prop)
  --> i2 : ∀ (a b : ℝ), HI (mI a b) (fun r => r ^ 2 * f (r • w) ^ 2) (∫ (x : ℝ), x ^ 2 * f (x • w) ^ 2 ∂mI a b)
  refine le_trans ?_ (((i1.cmul 2).add ((i2 0 1).cmul 8)).le (i (by fun_prop) 0 1) fun r => by
    --> h : 0 < r✝;  l : r✝ ≤ 1e-8
    --> ⊢ 2 * (r ^ 2 * (∑ i, w.ofLp i * pd i f (r • w)) ^ 2) + 8 * (r ^ 2 * f (r • w) ^ 2) ≤ G (r, ⟨w, hw⟩).1 ↑(r, ⟨w, hw⟩).2
    have := sum_mul_sq_le_sq_mul_sq univ w (pd · f (r • w)); rw [← nsq, mem_sphere_zero_iff_norm.1 hw] at this
    --> this : (∑ i, w.ofLp i * pd i f (r • w)) ^ 2 ≤ 1 ^ 2 * ∑ i, pd i f (r • w) ^ 2
    simp only [G, gsq]; /-> ⊢ 2 * (r ^ 2 * (∑ x, w.ofLp x * pd x f (r • w)) ^ 2) + 8 * (r ^ 2 * f (r • w) ^ 2) ≤ r ^ 2 * (2 * ∑ i, pd i f (r • w) ^ 2 + 8 * f (r • w) ^ 2) -/ linear_combination 2 * r ^ 2 * this)
  --> ⊢ r * f (r • ↑⟨w, hw⟩) ^ 2 ≤ 2 * ∫ (x : ℝ), x ^ 2 * (∑ i, w.ofLp i * pd i f (x • w)) ^ 2 ∂mI 0 1 + 8 * ∫ (x : ℝ), x ^ 2 * f (x • w) ^ 2 ∂mI 0 1
  set E := ∫ r, r ^ 2 * (∑ i, w i * pd i f (r • w)) ^ 2 ∂mI 0 1
  --> ⊢ r * f (r • ↑⟨w, hw⟩) ^ 2 ≤ 2 * E + 8 * ∫ (x : ℝ), x ^ 2 * f (x • w) ^ 2 ∂mI 0 1
  have u := (ftc (show (1/2:ℝ) ≤ 1 by norm_num) (fun _ => hasDerivAt_mul_const (r * f (r • w) ^ 2 - 2 * E)) continuous_const).ae ((i2 _ _).cmul 4) (ae_restrict_of_forall_mem measurableSet_Ioc fun s ⟨p, q⟩ => by
    --> s : ℝ;  x✝ : s ∈ Set.Ioc (1 / 2) 1;  p : 1 / 2 < s;  q : s ≤ 1
    --> ⊢ r * f (r • w) ^ 2 - 2 * E ≤ 4 * (s ^ 2 * f (s • w) ^ 2)
    have s0 : 0 < s := by linarith
    have a : r * s * (f (s • w) - f (r • w)) ^ 2 ≤ s * E := (cell_dev (ray k w) (by fun_prop) h.le (by linarith)).trans (mul_le_mul (by linarith)
      (setIntegral_mono_set i1.1 (.of_forall fun r => by positivity) (Set.Ioc_subset_Ioc h.le q).eventuallyLE) (by positivity) s0.le)
    replace a : r * (f (s • w) - f (r • w)) ^ 2 ≤ E := le_of_mul_le_mul_left (by linarith) s0
    have rs : r ≤ 2 * s ^ 2 := by nlinarith
    linear_combination 2 * a + r * sq_nonneg (2 * f (s • w) - f (r • w)) + 2 * f (s • w) ^ 2 * rs)
  --> u : 1 * (r * f (r • w) ^ 2 - 2 * E) - 1 / 2 * (r * f (r • w) ^ 2 - 2 * E) ≤ 4 * ∫ (x : ℝ), x ^ 2 * f (x • w) ^ 2 ∂mI (1 / 2) 1
  have v := setIntegral_mono_set (i2 0 1).1 (.of_forall fun r => by positivity) (Set.Ioc_subset_Ioc_left (show (0:ℝ) ≤ 1/2 by norm_num)).eventuallyLE
  --> v : ∫ (x : ℝ) in Set.Ioc (1 / 2) 1, x ^ 2 * f (x • w) ^ 2 ∂volume ≤ ∫ (x : ℝ) in Set.Ioc 0 1, x ^ 2 * f (x • w) ^ 2 ∂volume
  dsimp only; /-> ⊢ r * f (r • w) ^ 2 ≤ 2 * E + 8 * ∫ (x : ℝ), x ^ 2 * f (x • w) ^ 2 ∂mI 0 1 -/ linarith
lemma hardy (k : C1 f) (c : CC f) (s : Finset Z3) : ∫ x, (∑ j ∈ s, ind 1e-8 ‖x - RR j‖ / ‖x - RR j‖) * f x ^ 2 ≤ 1e-8 * (2 * (∫ x, gsq f x) + 8 * ∫ x, f x ^ 2) := by
  have i (j) := ((c.sha (RR j)).bm.sq.muli (inv_int (show (0:ℝ) ≤ 1e-8 by norm_num)).1).hi.sh (RR j)
  --> i : ∀ (j : Z3), HI volume (fun x => ind 1e-8 ‖x - RR j‖ / ‖x - RR j‖ * f (x - RR j + RR j) ^ 2) (∫ (x : Space), ind 1e-8 ‖x‖ / ‖x‖ * f (x + RR j) ^ 2 ∂volume)
  simp only [sub_add_cancel] at i; simp only [sum_mul]; rw [(HI.sum s fun j _ => i j).2]
  --> i : ∀ (j : Z3), HI volume (fun x => ind 1e-8 ‖x - RR j‖ / ‖x - RR j‖ * f x ^ 2) …
  --> ⊢ ∑ i ∈ s, ∫ (x : Space), ind 1e-8 ‖x‖ / ‖x‖ * f (x + RR i) ^ 2 ∂volume ≤ …
  refine (sum_le_sum fun j _ => hardy1 (by fun_prop) (c.sha (RR j)).bm).trans ?_
  --> ⊢ ∑ i ∈ s, 1e-8 * ∫ (x : Space), ind 1 ‖x‖ * (2 * gsq (fun x => f (x + RR i)) x + 8 * f (x + RR i) ^ 2) ≤ …
  rw [← mul_sum]; gcongr
  --> ⊢ ∑ i ∈ s, … ≤ (2 * ∫ (x : Space), gsq f x) + 8 * ∫ (x : Space), f x ^ 2
  refine (HI.sum s fun j _ => (ind_mul 1 (by fun_prop)).hi.sh (RR j)).le (((CC.sum _ fun d _ => (pd_cc k c).sq).int.hi.cmul 2).add (c.sq.int.hi.cmul 8)) fun x => ?_
  --> x : Space
  --> ⊢ ∑ i ∈ s, ind 1 ‖x - RR i‖ * (2 * gsq (fun x => f (x + RR i)) (x - RR i) + 8 * f (x - RR i + RR i) ^ 2) ≤ 2 * ∑ i, pd i f x ^ 2 + 8 * f x ^ 2
  simp only [gsq, pd_sha, sub_add_cancel, ← sum_mul]
  --> ⊢ (∑ i ∈ s, ind 1 ‖x - RR i‖) * (2 * ∑ x_1, pd x_1 f x ^ 2 + 8 * f x ^ 2) ≤ 2 * ∑ x_1, pd x_1 f x ^ 2 + 8 * f x ^ 2
  exact mul_le_of_le_one_left (by positivity) ((Dj.of (R := fun _ => 1) (by norm_num) (by norm_num) (by norm_num)).lb.fin (fun _ _ _ _ => ind_nn ..) x s)
end
end

/-! ## Ens -/
section
open MeasureTheory Finset Real Numerics Fock
noncomputable section
variable {n N u : ℕ}
@[fun_prop] lemma ins_c {Y : Type} [TopologicalSpace Y] {f : Y → Space} {g : Y → Fin n → Space} (i) (a : Continuous f) (b : Continuous g) : Continuous fun y => ins i (f y) (g y) :=
  Continuous.finInsertNth (A := fun _ => Space) i a b
lemma ins_n (i) (y : Space) (x : Fin n → Space) : ‖x‖ ≤ ‖ins i y x‖ ∧ ‖y‖ ≤ ‖ins i y x‖ :=
  ⟨(pi_norm_le_iff_of_nonneg (norm_nonneg _)).2 fun j => by simpa using norm_le_pi_norm (ins i y x) (i.succAbove j), by simpa using norm_le_pi_norm (ins i y x) i⟩
lemma CC.slc {φ : WF (n+1)} (c : CC φ) : CC fun p : (Fin n → Space) × Space => φ (ins 0 p.2 p.1) := c.comp (by fun_prop) fun _ => max_le_iff.2 (ins_n ..)
lemma CC.sl1 {φ : WF (n+1)} (c : CC φ) (x) : CC fun y => φ (ins 0 y x) := c.comp (by fun_prop) fun _ => (ins_n ..).2
lemma CC.perm {ψ : WF N} (c : CC ψ) (σ : Equiv.Perm (Fin N)) : CC fun x => ψ (x ∘ σ) := c.comp (by fun_prop) fun y =>
  (pi_norm_le_iff_of_nonneg (norm_nonneg _)).2 fun i => by simpa using norm_le_pi_norm (y ∘ σ) (σ.symm i)
lemma CC.int1 {Y : Type} [NormedAddCommGroup Y] [ProperSpace Y] {F : Y × Space → ℝ} (h : CC F) : CC fun y => ∫ x, F (y, x) := by
  obtain ⟨R, r⟩ := h.bd
  --> R : ℝ;  r : ∀ (x : Y × Space), F x ≠ 0 → ‖x‖ ≤ R
  convert h.cint (ind_int R) using 2 with y; ic x
  --> y : Y;  x : Space  ⊢ F (y, x) = ind R ‖x‖ * F (y, x)
  by_cases e : F (y, x) = 0; /-> e : F (y, x) = 0 -/ · simp [e]
  --> e : ¬F (y, x) = 0
  simp [ind, (norm_snd_le (y, x)).trans (r _ e)]
def LI (B : WF N) := ∀ g, CC g → Integrable fun x => B x * g x
lemma BM.li {B : WF N} (h : BM B) : LI B := fun _ c => h.imul c.int
lemma LI.add {A B : WF N} (h : LI A) (k : LI B) : LI fun x => A x + B x := fun g c => by simp only [add_mul]; /-> ⊢ Integrable (fun x => A x * g x + B x * g x) volume -/ exact (h g c).add (k g c)
lemma LI.sub {A B : WF N} (h : LI A) (k : LI B) : LI fun x => A x - B x := fun g c => by simp only [sub_mul]; /-> ⊢ Integrable (fun x => A x * g x - B x * g x) volume -/ exact (h g c).sub (k g c)
lemma LI.lmul {A B : WF N} (h : LI A) (k : BM B) : LI fun x => B x * A x := fun g c => by simp only [mul_assoc]; /-> ⊢ Integrable (fun x => B x * (A x * g x)) volume -/ exact k.imul (h g c)
lemma LI.sum {ι} (s : Finset ι) {B : ι → WF N} (h : ∀ i ∈ s, LI (B i)) : LI fun x => ∑ i ∈ s, B i x := fun g c => by
  --> ⊢ Integrable (fun x => (fun x => ∑ i ∈ s, B i x) x * g x) volume
  simp only [sum_mul]; /-> ⊢ Integrable (fun x => ∑ i ∈ s, B i x * g x) volume -/ exact integrable_finset_sum _ fun i k => h i k g c
lemma li_inv (i : Fin (n+1)) {h : (Fin (n+1) → Space) → Space} (c : Continuous h) (e : ∀ y x, h (ins i y x) = h (ins i 0 x)) : LI fun x => 1 / ‖x i - h x‖ := fun g k => by
  --> ⊢ Integrable (fun x => (fun x => 1 / ‖x i - h x‖) x * g x) volume
  have b : BM fun x : Fin (n+1) → Space => (1 - ind 1 ‖x i - h x‖) / ‖x i - h x‖ := ⟨by have := (ind_bm 1).1; fun_prop, 1, fun x => by
    --> x : Fin (n + 1) → Space  ⊢ |(fun x => (1 - ind 1 ‖x i - h x‖) / ‖x i - h x‖) x| ≤ 1
    simp only [ind]; split_ifs with l <;> simp; /-> l : ¬‖x i - h x‖ ≤ 1  ⊢ ‖x i - h x‖⁻¹ ≤ 1 -/ exact inv_le_one_of_one_le₀ (by linarith)⟩
  suffices a : Integrable fun x => ind 1 ‖x i - h x‖ / ‖x i - h x‖ * g x from (((b.li g k).hi.add a.hi).cf fun x => by ring).1
  obtain ⟨R, r⟩ := k.bd
  --> R : ℝ;  r : ∀ (x : Fin (n + 1) → Space), g x ≠ 0 → ‖x‖ ≤ R
  have j := (integrable_indicator_iff measurableSet_closedBall).2 ((continuous_const (y := (1:ℝ))).continuousOn.integrableOn_compact (μ := volume) (isCompact_closedBall (0:Fin n → Space) R))
  --> j : Integrable ((Metric.closedBall 0 R).indicator fun x => 1) volume
  have m := (MeasurePreserving.id volume).skew_product (g := fun x y => y - h (ins i 0 x)) (Continuous.measurable (by fun_prop)) (.of_forall fun x => map_sub_right_eq_self volume _)
  --> m : MeasurePreserving (fun p => (id p.1, p.2 - h (ins i 0 p.1))) (volume.prod volume) (volume.prod volume)
  refine (ins_int i).1 (((k.bm.comp ((ins_meas i).comp measurable_swap)).muli (m.integrable_comp_of_integrable (j.mul_prod (inv_int zero_le_one).1))).swap.hi.cf fun p => ?_).1
  --> p : Space × (Fin n → Space)
  --> ⊢ ind 1 ‖ins i p.1 p.2 i - h (ins i p.1 p.2)‖ / ‖ins i p.1 p.2 i - h (ins i p.1 p.2)‖ * g (ins i p.1 p.2) = ((fun x => ((fun z => (Metric.closedBall 0 R).indicator (fun x => 1) z.1 * (ind 1 ‖z.2‖ / ‖z.2‖)) ∘ fun p => (id p.1, p.2 - h (ins i 0 p.1))) x * g (((fun p => ins i p.1 p.2) ∘ Prod.swap) x)) ∘ Prod.swap) p
  by_cases z : g (ins i p.1 p.2) = 0; /-> z : g (ins i p.1 p.2) = 0 -/ · simp [z]
  --> z : ¬g (ins i p.1 p.2) = 0
  simp [e p.1, (ins_n ..).1.trans (r _ z)]
lemma li1 (i : Fin N) (a : Space) : LI fun x => 1 / ‖x i - a‖ := by cases N; /-> i : Fin 0 -/ exacts [i.elim0, li_inv i continuous_const fun _ _ => rfl]
lemma li2 (i j : Fin N) : LI fun x => 1 / ‖x i - x j‖ := by
  cases N; /-> i j : Fin 0 -/ exact i.elim0
  --> i j : Fin (n✝ + 1)
  obtain rfl | ⟨j, rfl⟩ := i.eq_self_or_eq_succAbove j
  --> ⊢ LI fun x => 1 / ‖x j - x j‖
  · simpa using (BM.const 0).li
  --> j : Fin n✝  ⊢ LI fun x => 1 / ‖x i - x (i.succAbove j)‖
  · exact li_inv i (by fun_prop) (by simp)
lemma LI.perm {B : WF N} (h : LI B) (σ : Equiv.Perm (Fin N)) {g : WF N} (c : CC g) : HI volume (fun x => B (x ∘ σ) * g x) (∫ x, B x * g (x ∘ σ.symm)) := by
  simpa [Function.comp_def, HI] using And.intro ((perm_mp σ).integrable_comp_of_integrable (h _ (c.perm σ.symm))) (int_perm σ fun x => B x * g (x ∘ σ.symm))
lemma Av_pot {B ψ : WF N} (h : LI B) (c : CC ψ) : HI volume (fun x => (N.factorial : ℝ)⁻¹ * (∑ σ : Equiv.Perm (Fin N), B (x ∘ σ)) * ψ x ^ 2) (Av ψ fun φ => ∫ x, B x * φ x ^ 2) :=
  ((HI.sum univ fun σ _ => h.perm σ c.sq).cmul _).cg (fun x => by rw [mul_assoc, sum_mul]) (congrArg ((N.factorial : ℝ)⁻¹ * ·) (Fintype.sum_equiv (Equiv.inv _) _ _ fun _ => rfl))
lemma perm1 (f : Fin (n+1) → ℝ) : ∑ σ : Equiv.Perm (Fin (n+1)), f (σ 0) = n.factorial * ∑ i, f i := by
  rw [← Equiv.Perm.decomposeFin.symm.sum_comp]; simp [Fintype.sum_prod_type, Fintype.card_perm, mul_sum]
lemma perm2 (f : Fin (n+2) → Fin (n+2) → ℝ) (z : ∀ i, f i i = 0) : ∑ σ : Equiv.Perm (Fin (n+2)), f (σ 0) (σ 1) = n.factorial * ∑ i, ∑ j, f i j := by
  rw [← Equiv.Perm.decomposeFin.symm.sum_comp, Fintype.sum_prod_type, mul_sum]; sc i
  --> i : Fin (n + 1).succ;  hi : i ∈ univ
  --> ⊢ ∑ y, f ((Equiv.Perm.decomposeFin.symm (i, y)) 0) ((Equiv.Perm.decomposeFin.symm (i, y)) 1) = ↑n.factorial * ∑ j, f i j
  rw [← Equiv.sum_comp (Equiv.swap 0 i), Fin.sum_univ_succ]; /-> ⊢ … = ↑n.factorial * (f i ((Equiv.swap 0 i) 0) + ∑ i_1, f i ((Equiv.swap 0 i) i_1.succ)) -/ simpa [z] using perm1 fun j => f i (Equiv.swap 0 i j.succ)
lemma Av_le {ψ : WF N} (c : CC ψ) {p q : WF N → ℝ} (h : ∀ φ, CC φ → (C1 ψ → C1 φ) → p φ ≤ q φ) : Av ψ p ≤ Av ψ q := by
  unfold Av; gcongr with σ; /-> σ : Equiv.Perm (Fin N);  a✝ : σ ∈ univ  ⊢ (p fun x => ψ (x ∘ ⇑σ)) ≤ q fun x => ψ (x ∘ ⇑σ) -/ exact h _ (c.perm σ) fun k => k.comp (contDiff_pi.2 fun i => contDiff_apply ..)
lemma Av_cg {ψ : WF N} (c : CC ψ) {p q : WF N → ℝ} (h : ∀ φ, CC φ → p φ = q φ) : Av ψ p = Av ψ q := congrArg ((N.factorial : ℝ)⁻¹ * ·) (sum_congr rfl fun σ _ => h _ (c.perm σ))
lemma Av_add (ψ : WF N) (p q) : Av ψ (fun φ => p φ + q φ) = Av ψ p + Av ψ q := by simp only [Av, sum_add_distrib, mul_add]
lemma Av_cmul (ψ : WF N) (c q) : Av ψ (fun φ => c * q φ) = c * Av ψ q := by simp only [Av, ← mul_sum]; /-> ⊢ (↑N.factorial)⁻¹ * (c * ∑ i, q fun x => ψ (x ∘ ⇑i)) = c * ((↑N.factorial)⁻¹ * ∑ i, q fun x => ψ (x ∘ ⇑i)) -/ ring
lemma Av_hi {ψ : WF N} (c : CC ψ) {p : Space → WF N → ℝ} {q} (h : ∀ φ, CC φ → HI volume (p · φ) (q φ)) : HI volume (fun z => Av ψ (p z)) (Av ψ q) :=
  (HI.sum _ fun σ _ => h _ (c.perm σ)).cmul _
abbrev QF := (Space → ℝ) → ℝ
def Qd (U : QF) := ∀ {Y : Type} [NormedAddCommGroup Y] [ProperSpace Y] (F : Y × Space → ℝ), CC F → CC fun y => U fun x => F (y, x)
def En (ψ : WF (n+3)) (U : QF) := (n+3) * Av ψ fun φ => ∫ x, U fun y => φ (ins 0 y x)
def Qi (n : ℕ) (U : QF) := ∀ φ : WF (n+3), CC φ → Integrable fun x => U fun y => φ (ins 0 y x)
lemma Qd.qi {U} (h : Qd U) : Qi n U := fun _ c => (h _ c.slc).int
lemma En_add {ψ : WF (n+3)} (c : CC ψ) {U V} (h : Qi n U) (k : Qi n V) : En ψ (fun f => U f + V f) = En ψ U + En ψ V := by
  simp only [En, ← mul_add, ← Av_add]; /-> ⊢ ((↑n + 3) * Av ψ fun φ => ∫ (x : Fin (n + 2) → Space), (U fun y => φ (ins 0 y x)) + V fun y => φ (ins 0 y x)) = (↑n + 3) * Av ψ fun φ => (∫ (x : Fin (n + 2) → Space), U fun y => φ (ins 0 y x)) + ∫ (x : Fin (n + 2) → Space), V fun y => φ (ins 0 y x) -/ exact congrArg _ (Av_cg c fun φ c => integral_add (h φ c) (k φ c))
lemma En_cmul (ψ : WF (n+3)) (c U) : En ψ (fun f => c * U f) = c * En ψ U := by simp only [En, integral_const_mul, Av_cmul]; /-> ⊢ (↑n + 3) * (c * Av ψ fun φ => ∫ (a : Fin (n + 2) → Space), U fun y => φ (ins 0 y a)) = c * ((↑n + 3) * Av ψ fun φ => ∫ (x : Fin (n + 2) → Space), U fun y => φ (ins 0 y x)) -/ ring
structure Valid (U : QF) (B : WF (n+3)) : Prop where
  q : Qd U
  l : LI B
  le : ∀ u ψ, PA u ψ → CC ψ → En ψ U ≤ Av ψ fun φ => ∫ x, B x * φ x ^ 2
variable {U V : QF} {A B ψ : WF (n+3)}
lemma Valid.add (h : Valid U A) (k : Valid V B) : Valid (fun f => U f + V f) fun x => A x + B x := ⟨fun F c => (h.q F c).add (k.q F c), h.l.add k.l, fun u ψ p c => by
  --> ⊢ (En ψ fun f => U f + V f) ≤ Av ψ fun φ => ∫ (x : Fin (n + 3) → Space), (A x + B x) * φ x ^ 2
  grw [En_add c (Qd.qi h.q) (Qd.qi k.q), h.le u ψ p c, k.le u ψ p c, ← Av_add]
  --> ⊢ (Av ψ fun φ => (∫ (x : Fin (n + 3) → Space), A x * φ x ^ 2) + ∫ (x : Fin (n + 3) → Space), B x * φ x ^ 2) ≤ …
  exact (Av_cg c fun φ c => by simp only [add_mul, integral_add (h.l _ c.sq) (k.l _ c.sq)]).le⟩
lemma Valid.cmul (h : Valid U A) {a} (k : 0 ≤ a) : Valid (fun f => a * U f) fun x => a * A x := ⟨fun F c => (h.q F c).lmul continuous_const, h.l.lmul (.const _), fun u ψ p c => by
  --> ⊢ (En ψ fun f => a * U f) ≤ Av ψ fun φ => ∫ (x : Fin (n + 3) → Space), a * A x * φ x ^ 2
  simp only [En_cmul, mul_assoc, integral_const_mul, Av_cmul]; /-> ⊢ a * En ψ U ≤ a * Av ψ fun φ => ∫ (a : Fin (n + 3) → Space), A a * φ a ^ 2 -/ grw [h.le u ψ p c]⟩
lemma Valid.sum {ι} (s : Finset ι) {U : ι → QF} {B : ι → WF (n+3)} (h : ∀ i ∈ s, Valid (U i) (B i)) : Valid (fun f => ∑ i ∈ s, U i f) fun x => ∑ i ∈ s, B i x := by
  induction s using Finset.cons_induction with
  --> h : ∀ i ∈ ∅, Valid (U i) (B i)  ⊢ Valid (fun f => ∑ i ∈ ∅, U i f) fun x => ∑ i ∈ ∅, B i x
  | empty => exact ⟨fun _ _ => ⟨continuous_const (y := 0), .zero⟩, (BM.const 0).li, by simp [En, Av]⟩
  --> a : ι;  h✝ : a ∉ s
  --> ih : (∀ i ∈ s, Valid (U i) (B i)) → Valid (fun f => ∑ i ∈ s, U i f) fun x => ∑ i ∈ s, B i x
  --> h : ∀ i ∈ cons a s h✝, Valid (U i) (B i)
  --> ⊢ Valid (fun f => ∑ i ∈ cons a s h✝, U i f) fun x => ∑ i ∈ cons a s h✝, B i x
  | cons a s _ ih => rw [forall_mem_cons] at h; /-> h : Valid (U a) (B a) ∧ ∀ x ∈ s, Valid (U x) (B x) -/ simpa using h.1.add (ih h.2)
lemma Av_const (ψ : WF N) (C) : (Av ψ fun φ => ∫ x, C * φ x ^ 2) = C * rdm0 ψ := by simp only [integral_const_mul, Av_cmul, sq, rdm0]
lemma pauli {g : Space → ℝ} (h : Nice g) : Valid (n := n) (fun f => (∫ x, g x * f x) ^ 2) fun _ => 2 * ∫ x, g x ^ 2 := by
  refine ⟨fun F c => (c.cint h.2).sq, (BM.const _).li, fun u ψ p c => ?_⟩
  --> u : ℕ;  ψ : WF (n + 3);  p : PA u ψ;  c : CC ψ
  --> ⊢ (En ψ fun f => (∫ (x : Space), g x * f x) ^ 2) ≤ Av ψ fun φ => ∫ (x : Fin (n + 3) → Space), (2 * ∫ (x : Space), g x ^ 2) * φ x ^ 2
  rw [Av_const]; simp only [sq]
  --> ⊢ (En ψ fun f => (∫ (x : Space), g x * f x) * ∫ (x : Space), g x * f x) ≤ (2 * ∫ (x : Space), g x * g x) * rdm0 ψ
  refine ge_of_tendsto (x := nhdsWithin _ (Set.Ioi (∫ x, g x * g x))) (f := fun t => 2 * t * rdm0 ψ) (tendsto_nhdsWithin_of_tendsto_nhds (Continuous.tendsto (by fun_prop) _)) (eventually_nhdsWithin_of_forall fun t e => ?_)
  --> t : ℝ;  e : t ∈ Set.Ioi (∫ (x : Space), g x * g x)
  --> ⊢ (En ψ fun f => (∫ (x : Space), g x * f x) * ∫ (x : Space), g x * f x) ≤ 2 * t * rdm0 ψ
  have t0 : 0 < t := (integral_nonneg fun _ => mul_self_nonneg _).trans_lt e
  have s (a b : ℝ) : (√t)⁻¹ * a * ((√t)⁻¹ * b) = t⁻¹ * (a * b) := by rw [mul_mul_mul_comm, ← mul_inv, mul_self_sqrt t0.le]
  have := le_of_abs_le ((rdm_rp p c (fun (_ : Fin 1) x => (√t)⁻¹ * g x) (fun _ => h.cmul _) fun w => by
    --> w : Fin 1 → ℝ
    --> ⊢ 0 ≤ ∑ i, ∑ j, w i * w j * (fun p q => dl ↑p ↑q - ∫ (x : Space), (√t)⁻¹ * g x * ((√t)⁻¹ * g x)) i j
    simp only [s, integral_const_mul, Fin.sum_univ_one]; exact mul_nonneg (mul_self_nonneg _) (sub_nonneg.2 (inv_mul_le_one_of_le₀ (le_of_lt e) t0.le))).b1 0 0)
  --> this : (rdm1 ψ (fun x => (√t)⁻¹ * g x) fun x => (√t)⁻¹ * g x) ≤ 2 * rdm0 ψ
  have ac (φ : WF (n+3)) (x) : an (fun x => (√t)⁻¹ * g x) φ x = (√t)⁻¹ * an g φ x := by simp only [an, mul_assoc, integral_const_mul]
  simp only [rdm1, ac, s, integral_const_mul, Av_cmul] at this
  --> this : (↑n + 3) * (t⁻¹ * Av ψ fun φ => ∫ (a : Fin (n + 2) → Space), an g φ a * an g φ a) ≤ 2 * rdm0 ψ
  rw [mul_left_comm, inv_mul_le_iff₀ t0] at this; /-> this : ((↑n + 3) * Av ψ fun φ => ∫ (a : Fin (n + 2) → Space), an g φ a * an g φ a) ≤ t * (2 * rdm0 ψ) -/ exact this.trans_eq (by ring)
lemma cc_win {Y : Type} [NormedAddCommGroup Y] [ProperSpace Y] {θ : Space → ℝ} {g : Y → ℝ} (a : CC θ) (b : CC g) {h : Y → Space} (c : Continuous h) : CC fun p : Space × Y => θ (h p.2 - p.1) * g p.2 := by
  have := a.1; have := b.1
  --> this✝ : Continuous θ;  this : Continuous g
  refine ⟨by fun_prop, .intro ((IsCompact.prod a.2 b.2).image (f := fun p => (h p.2 - p.1, p.2)) (by fun_prop)) fun p k => by_contra fun e =>
    k ⟨(h p.2 - p.1, p.2), ⟨subset_tsupport _ (left_ne_zero_of_mul e), subset_tsupport _ (right_ne_zero_of_mul e)⟩, by simp⟩⟩
lemma hi_win {Y : Type} [NormedAddCommGroup Y] [ProperSpace Y] [MeasureSpace Y] [BorelSpace Y] [SFinite (volume : Measure Y)] {θ : Space → ℝ} {g : Y → ℝ} {s t} (a : HI volume θ s) (b : HI volume g t) {h : Y → Space} (c : Continuous h) :
    HI volume (fun z => ∫ y, θ (h y - z) * g y) (s * t) := by
  have m := (MeasurePreserving.id volume).skew_product (g := fun y z => h y - z) (Continuous.measurable (by fun_prop)) (.of_forall fun x => Measure.map_sub_left_eq_self volume _)
  --> m : MeasurePreserving (fun p => (id p.1, h p.1 - p.2)) (volume.prod volume) (volume.prod volume)
  have i : Integrable (fun p : Y × Space => θ (h p.1 - p.2) * g p.1) (volume.prod volume) := ((m.integrable_comp_of_integrable (b.1.mul_prod a.1)).hi.cf fun _ => mul_comm ..).1
  exact ⟨i.integral_prod_right, by rw [← integral_integral_swap i]; /-> ⊢ ∫ (x : Y) (y : Space), θ (h x - y) * g x = s * t -/ simp only [integral_mul_const, integral_sub_left_eq_self, integral_const_mul, a.2, b.2]⟩
variable {θ : Space → ℝ}
lemma Qd.win (q : Qd U) (t : CC θ) (c : CC ψ) {h : (Fin (n+2) → Space) → Space} (k : Continuous h) :
    CC fun p : Space × _ => U fun y => θ (y + h p.2 - p.1) * ψ (ins 0 y p.2) :=
  q _ ((cc_win t c.slc (h := fun p => p.2 + h p.1) (by fun_prop)).comp (k := fun p : (Space × _) × Space => (p.1.1, p.1.2, p.2)) (by fun_prop) fun _ => (max_assoc ..).le)
def WA (θ : Space → ℝ) (w : Space → ℝ) (U : QF) : QF := fun f => ∫ z, w z * U fun y => θ (y - z) * f y
lemma Qd.wa (q : Qd U) (t : CC θ) {w} (b : BM w) : Qi n (WA θ w U) ∧ ∀ ψ : WF (n+3), CC ψ → HI volume (fun z => w z * En ψ fun f => U fun y => θ (y - z) * f y) (En ψ (WA θ w U)) := by
  have i (φ : WF (n+3)) (c : CC φ) := (b.comp measurable_fst).imul (μ := volume.prod volume) (Qd.win q t c (continuous_const (y := 0))).int
  --> i : ∀ (φ : WF (n + 3)), CC φ → Integrable (fun x => w x.1 * U fun y => θ (y + 0 - x.1) * φ (ins 0 y x.2)) (volume.prod volume)
  simp only [add_zero] at i
  --> i : ∀ (φ : WF (n + 3)), CC φ → Integrable (fun x => w x.1 * U fun y => θ (y - x.1) * φ (ins 0 y x.2)) (volume.prod volume)
  refine ⟨fun φ c => (i φ c).integral_prod_right, fun ψ c => ((Av_hi c (p := fun z φ => ∫ x, w z * U fun y => θ (y - z) * φ (ins 0 y x)) fun φ c => ⟨(i φ c).integral_prod_left, integral_integral_swap (i φ c)⟩).cmul _).cf fun z => ?_⟩
  --> ψ : WF (n + 3);  c : CC ψ;  z : Space
  --> ⊢ (w z * …) = (↑n + 3) * Av ψ fun φ => ∫ (x : Fin (n + 2) → Space), w z * U fun y => θ (y - z) * φ (ins 0 y x)
  simp only [integral_const_mul, Av_cmul, En]; /-> ⊢ w z * ((↑n + 3) * Av ψ fun φ => ∫ (x : Fin (n + 2) → Space), …) = (↑n + 3) * (w z * Av ψ fun φ => ∫ (a : Fin (n + 2) → Space), U fun y => θ (y - z) * φ (ins 0 y a)) -/ ring
lemma Valid.gauge (v : Valid U B) (t : CC θ) (o : HI volume (θ · ^ 2) 1) (p : PA u ψ) (c : CC ψ) : En ψ (WA θ (fun _ => 1) U) ≤ Av ψ fun φ => ∫ x, B x * φ x ^ 2 := by
  have a := (Av_hi c (p := fun z φ => ∫ x, U fun y => θ (y + ∑ i, x i - z) * φ (ins 0 y x)) (q := fun φ => ∫ x, WA θ (fun _ => 1) U fun y => φ (ins 0 y x)) fun φ c => by
    --> φ : (Fin (n + 3) → Space) → ℝ;  c : CC φ
    --> ⊢ HI volume (fun x => ∫ (x_1 : Fin (n + 2) → Space), U fun y => θ (y + ∑ i, x_1 i - x) * φ (ins 0 y x_1)) (∫ (x : Fin (n + 2) → Space), WA θ (fun x => 1) U fun y => φ (ins 0 y x))
    have i := (Qd.win v.q t c (h := fun x => ∑ i, x i) (by fun_prop)).int (μ := volume.prod volume)
    --> i : Integrable (fun p => U fun y => θ (y + ∑ i, p.2 i - p.1) * φ (ins 0 y p.2)) (volume.prod volume)
    refine ⟨i.integral_prod_left, (integral_integral_swap i).trans ?_⟩
    --> ⊢ (∫ (y : Fin (n + 2) → Space) (x : Space), U fun y_1 => θ (y_1 + ∑ i, y i - x) * φ (ins 0 y_1 y)) = ∫ (x : Fin (n + 2) → Space), …
    ic x; rw [← integral_add_right_eq_self _ (∑ i, x i)]; simp [WA]).cmul (n+3)
  --> a : HI volume (fun x => (↑n + 3) * Av ψ fun φ => ∫ (x_1 : Fin (n + 2) → Space), U fun y => θ (y + ∑ i, x_1 i - x) * φ (ins 0 y x_1)) ((↑n + 3) * Av ψ fun φ => ∫ (x : Fin (n + 2) → Space), WA θ (fun x => 1) U fun y => φ (ins 0 y x))
  have b := Av_hi c fun φ c => hi_win o (v.l _ c.sq).hi (h := fun x => ∑ i, x i) (by fun_prop)
  --> b : HI volume (fun z => Av ψ fun φ => ∫ (y : Fin (n + 3) → Space), θ (∑ i, y i - z) ^ 2 * (B y * φ y ^ 2)) (Av ψ fun φ => 1 * ∫ (x : Fin (n + 3) → Space), B x * φ x ^ 2 ∂volume)
  simp only [one_mul] at b; have := t.1
  --> b : HI volume … (Av ψ fun φ => …);  this : Continuous θ
  refine a.le b fun z => ?_
  --> z : Space
  --> ⊢ ((↑n + 3) * Av ψ fun φ => ∫ (x : Fin (n + 2) → Space), U fun y => θ (y + ∑ i, x i - z) * φ (ins 0 y x)) ≤ Av ψ fun φ => ∫ (y : Fin (n + 3) → Space), θ (∑ i, y i - z) ^ 2 * (B y * φ y ^ 2)
  simpa [En, Av, Equiv.sum_comp, ins0, Fin.sum_univ_succ (Matrix.vecCons _ _), mul_pow, mul_left_comm (B _)] using v.le u (fun x => θ (∑ i, x i - z) * ψ x)
    (fun i j a b x => by simp [p i j a b, Equiv.sum_comp]) (c.lmul (by fun_prop))
lemma gsq_cc {f} (k : C1 f) (c : CC f) : CC (gsq f) := CC.sum _ fun d _ => (pd_cc k c).sq
lemma ims {f κ} (k : C1 f) (c : CC f) (kθ : C1 θ) (t : CC θ) (o : HI volume (θ · ^ 2) 1) (g : HI volume (gsq θ) κ) :
    HI volume (fun z => ∫ y, gsq (fun y => θ (y - z) * f y) y) ((∫ y, gsq f y) + κ * ∫ y, f y ^ 2) := by
  have k2 := kθ.mul kθ; have t2 := t.mul t.1
  --> k2 : C1 fun x => θ x * θ x;  t2 : CC fun x => θ x * θ x
  refine (((hi_win o (gsq_cc k c).int.hi continuous_id').add (hi_win g c.sq.int.hi continuous_id')).add
    (HI.sum univ fun d _ => hi_win (pd_hi (i := d) k2 t2.int (pd_cc k2 t2).int) (c.mul (pd_cont (i := d) k)).int.hi continuous_id')).cg (fun z => ?_) (by simp)
  --> z : Space
  --> ⊢ … = ((∫ (y : Space), θ (y - z) ^ 2 * gsq f y) + ∫ (y : Space), gsq θ (y - z) * f y ^ 2) + ∑ i, ∫ (y : Space), pd i (fun x => θ x * θ x) (y - z) * (f y * pd i f y)
  refine (((((gsq_cc k c).lmul (by fun_prop)).int.hi.add (c.sq.lmul (by fun_prop)).int.hi).add (HI.sum univ fun d _ => ((c.mul (pd_cont k)).lmul (by fun_prop)).int.hi)).cf fun y => ?_).2
  --> y : Space
  --> ⊢ gsq (fun y => θ (y - z) * f y) y = θ (y - z) ^ 2 * gsq f y + gsq θ (y - z) * f y ^ 2 + ∑ i, …
  simp only [gsq, pd_mul kθ kθ, pd_mul (f := fun y => θ (y - z)) (by fun_prop) k, pd_sh, Fin.sum_univ_three]; ring
def PD (i : Fin N) (d : Fin 3) (ψ : WF N) : WF N := fun x => fderiv ℝ ψ x (Pi.single i (EuclideanSpace.single d 1))
lemma PD_cc {ψ : WF N} (k : C1 ψ) (c : CC ψ) (i d) : CC (PD i d ψ) := ⟨(k.continuous_fderiv one_ne_zero).clm_apply continuous_const, c.2.fderiv_apply ℝ _⟩
lemma PD_eq {ψ : WF N} (k : C1 ψ) (i d x) : PD i d ψ x = pd d (fun y => ψ (Function.update x i y)) (x i) := by
  unfold pd; erw [((k.differentiable one_ne_zero _).hasFDerivAt.comp (x i) (hasFDerivAt_update x (i := i) (x i))).fderiv]
  --> ⊢ PD i d ψ x = (fderiv ℝ ψ (Function.update x i (x i)) ∘SL ContinuousLinearMap.pi (Pi.single i (ContinuousLinearMap.id ℝ Space))) (EuclideanSpace.single d 1)
  simp [PD]; congr 1; funext j; /-> j : Fin N  ⊢ Pi.single i (EuclideanSpace.single d 1) j = (Pi.single i (ContinuousLinearMap.id ℝ Space) j) (EuclideanSpace.single d 1) -/ by_cases h : j = i <;> simp [h]
lemma gsq_sl (k : C1 ψ) (x y) : gsq (fun y => ψ (ins 0 y x)) y = ∑ d, PD 0 d ψ (ins 0 y x) ^ 2 := by simp [gsq, PD_eq k, ins]
lemma En_kin (k : C1 ψ) (c : CC ψ) : En ψ (fun f => ∫ y, gsq f y) = 2 * kinetic ψ := by
  have i {ψ : WF (n+3)} (k : C1 ψ) (c : CC ψ) (i) := (CC.sum univ fun d _ => (PD_cc k c i d).sq).int (μ := volume)
  --> i : ∀ {ψ : WF (n + 3)}, C1 ψ → CC ψ → ∀ (i : Fin (n + 3)), Integrable (fun x => ∑ i_1, PD i i_1 ψ x ^ 2) volume
  have e (σ : Equiv.Perm (Fin (n+3))) : ∫ x, ∫ y, gsq (fun y => ψ (ins 0 y x ∘ σ)) y = ∫ x, ∑ d, PD (σ⁻¹ 0) d ψ x ^ 2 := by
    have l : C1 fun x : Fin (n+3) → Space => ψ (x ∘ σ) := k.comp (contDiff_pi.2 fun i => contDiff_apply ..)
    simp only [gsq_sl l]; rw [← int_ins 0 (i l (c.perm σ) 0)]; symm; rw [← int_perm σ]
    --> ⊢ ∫ (x : Fin (n + 3) → Space), ∑ d, PD (σ⁻¹ 0) d ψ (x ∘ ⇑σ) ^ 2 = ∫ (x : Fin (n + 2 + 1) → Space), ∑ i, PD 0 i (fun x => ψ (x ∘ ⇑σ)) x ^ 2
    simp [PD_eq l, PD_eq k, Function.update_comp_equiv]
  simp only [En, Av, e]; rw [← Equiv.sum_comp (Equiv.inv _)]; simp only [Equiv.inv_apply, inv_inv]
  --> ⊢ (↑n + 3) * ((↑(n + 3).factorial)⁻¹ * ∑ x, ∫ (x_1 : Fin (n + 3) → Space), ∑ x_2, PD (x 0) x_2 ψ x_1 ^ 2) = 2 * kinetic ψ
  rw [perm1 fun i => ∫ x, ∑ d, PD i d ψ x ^ 2, ← integral_finset_sum _ fun j _ => i k c j, Nat.factorial_succ, kinetic]; unfold PD; push_cast; field_simp; /-> ⊢ (↑n + 3) * ∫ (a : Fin (n + 3) → Space), ∑ x, ∑ x_1, (fderiv ℝ ψ a) (Pi.single x (EuclideanSpace.single x_1 1)) ^ 2 = (↑n + 2 + 1) * ∫ (a : Fin (n + 3) → Space), ∑ x, ∑ x_1, (fderiv ℝ ψ a) (Pi.single x (EuclideanSpace.single x_1 1)) ^ 2 -/ ring
lemma En_pot {w : Space → ℝ} (l : LI fun x : Fin (n+3) → Space => w (x 0)) (c : CC ψ) : Qi n (fun f => ∫ y, w y * f y ^ 2) ∧
    HI volume (fun x => (∑ i, w (x i)) * ψ x ^ 2) (En ψ fun f => ∫ y, w y * f y ^ 2) := by
  refine ⟨fun φ c => by simpa using ((ins_int 0).2 (l _ c.sq)).integral_prod_right, ((Av_pot l c).cmul (n+3)).cg (fun x => ?_) (congrArg _ (Av_cg c fun φ c => by simp [int_ins 0 (l _ c.sq)]))⟩
  --> x : Fin (n + 3) → Space
  --> ⊢ (∑ i, w (x i)) * ψ x ^ 2 = (↑n + 3) * (((↑(n + 3).factorial)⁻¹ * ∑ σ, w ((x ∘ ⇑σ) 0)) * ψ x ^ 2)
  simp only [Function.comp]; rw [perm1 fun i => w (x i), Nat.factorial_succ]; push_cast; field_simp; /-> ⊢ (∑ i, w (x i)) * ψ x ^ 2 * (↑n + 2 + 1) = (∑ i, w (x i)) * ψ x ^ 2 * (↑n + 3) -/ ring
def Sing (s : Finset Z3) (x : Space) := ∑ j ∈ s, ind 1e-8 ‖x - RR j‖ / ‖x - RR j‖
lemma Sing_li (s) (i : Fin N) : LI fun x => Sing s (x i) := .sum _ fun j _ => by
  --> ⊢ LI fun x => ind 1e-8 ‖x i - RR j‖ / ‖x i - RR j‖
  simpa only [mul_one_div] using (li1 i (RR j)).lmul ((ind_bm 1e-8).comp (h := fun x => ‖x i - RR j‖) (by fun_prop))
theorem onebody [FA] (v : Valid U B) (p : PA u ψ) (k : C1 ψ) (c : CC ψ) (o : ∫ x, ψ x ^ 2 = 1) (Λ s : Finset Z3) {w : Space → ℝ} (bw : BM w) (a : ℝ) (K : ℕ)
    (hw : ∀ x, w x ≤ Vper x + mu) (hU : ∀ f, ∑ j ∈ Λ, ty j * UF (fun x => f (x + RR j)) ≤ U f)
    (near : ∀ j, (∀ d, a ≤ RR j d ∧ RR j d ≤ a + K * LL) → j ∈ Λ)
    (far : ∀ f : Space → ℝ, (∀ x : Space, (∀ d, a + 2 * LL ≤ x d ∧ x d ≤ a + K * LL - 2 * LL) → f x = 0) → 0 ≤ U f ∧ ∀ x, w x * f x ^ 2 ≤ 0) :
    En ψ (fun f => ∫ y, w y * f y ^ 2) + 16 * En ψ (fun f => ∫ y, Sing s y * f y ^ 2) ≤ kinetic ψ + (3.945 / AW ^ 2 + 2e-6) * (n+3) + (Av ψ fun φ => ∫ x, B x * φ x ^ 2) + 2 * K ^ 3 * cost := by
  obtain ⟨ι, t, y, y1, y2, y3⟩ := window
  --> ι : Type;  t : Finset ι;  y : ι → Space → ℝ;  y1 : ∀ (v : ι), Per (y v) ∧ Continuous (y v)
  --> y2 : (∑ v ∈ t, IB fun x => y v x ^ 2) ≤ cost
  --> y3 : ∀ (f : Space → ℝ) (z : Space) (Λ : Finset Z3), InW z f → C1 f → CC f → (∀ (j : Z3), (∀ (d : Fin 3), |(RR j).ofLp d - z.ofLp d| < LL / 2) → j ∈ Λ) → Integrable (ED1 f) volume ∧ 0 ≤ ((∫ (x : Space), ED1 f x) + ∑ j ∈ Λ, ↑(ty j) * UF fun x => f (x + RR j)) + ∑ v ∈ t, (∫ (x : Space), y v x * f x) ^ 2
  obtain ⟨θ, κ, kθ, cθ, wθ, oθ, gθ, hκ⟩ := theta3
  --> θ : Space → ℝ;  κ : ℝ;  kθ : C1 θ;  cθ : CC θ;  wθ : InW 0 θ;  oθ : HI volume (fun x => θ x ^ 2) 1
  --> gθ : HI volume (gsq θ) κ;  hκ : κ ≤ 7.89 / AW ^ 2
  have L := LL_pos
  --> L : 0 < LL
  let P : QF := fun f => ∑ v ∈ t, (∫ x, y v x * f x) ^ 2
  have qP : Qd P := fun F c => .sum _ fun v _ => (c.lmul ((y1 v).2.comp continuous_snd)).int1.sq
  let ν := cube (a + LL) (a + K * LL - LL)
  have ν0 (a b z) : 0 ≤ cube a b z := by rw [cube_eq]; /-> ⊢ 0 ≤ if ∀ (d : Fin 3), a < z.ofLp d ∧ z.ofLp d ≤ b then 1 else 0 -/ positivity
  have wz (x z : Space) (h : θ (x - z) ≠ 0) (d) : -(LL / 2) ≤ x d - z d ∧ x d - z d ≤ LL / 2 := abs_le.1 (by
    --> x z : Space;  h : θ (x - z) ≠ 0;  d : Fin 3  ⊢ |x.ofLp d - z.ofLp d| ≤ LL / 2
    have := mt (wθ _ d) h; simp [AW] at this; /-> this : |x.ofLp d - z.ofLp d| ≤ LL / 2 - 2.521 -/ linarith)
  have one (f) (c : CC f) (k : C1 f) : (∫ y, w y * f y ^ 2) + 16 * ∫ y, Sing s y * f y ^ 2 ≤ 2⁻¹ * (∫ y, gsq f y) + ((∫ y, (3.945 / AW ^ 2 + 2e-6) * f y ^ 2) + WA θ (fun _ => 1) U f + WA θ ν P f) := by
    have F := cc_win cθ c continuous_id'
    --> F : CC fun p => θ (p.2 - p.1) * f p.2
    have h := (((((ims k c kθ cθ oθ gθ).cmul KT).sub (hi_win oθ (bw.imul c.sq.int).hi continuous_id')).add ((v.q _ F).int.const_mul 1).hi).add ((cube_bm (a + LL) (a + K * LL - LL)).imul (qP _ F).int).hi).pos fun z => by
      --> z : Space
      --> ⊢ 0 ≤ (((KT * ∫ (y : Space), gsq (fun y => θ (y - z) * f y) y) - ∫ (y : Space), θ (y - z) ^ 2 * (w y * f y ^ 2)) + 1 * U fun x => θ ((z, x).2 - (z, x).1) * f (z, x).2) + cube (a + LL) (a + ↑K * LL - LL) z * P fun x => θ ((z, x).2 - (z, x).1) * f (z, x).2
      have cg := (cθ.sh z).mul c.1
      --> cg : CC fun x => θ (x - z) * f x
      have kg : C1 fun y => θ (y - z) * f y := (kθ.comp (contDiff_id.sub contDiff_const)).mul k
      have e (y) : θ (y - z) ^ 2 * (w y * f y ^ 2) = w y * (θ (y - z) * f y) ^ 2 := by ring
      simp only [e, cube_eq]; split_ifs with h
      --> h : ∀ (d : Fin 3), a + LL < z.ofLp d ∧ z.ofLp d ≤ a + ↑K * LL - LL
      --> ⊢ 0 ≤ ((… - ∫ (y : Space), w y * (θ (y - z) * f y) ^ 2) + 1 * U fun y => θ (y - z) * f y) + 1 * P fun y => θ (y - z) * f y
      · obtain ⟨i, l⟩ := y3 _ z Λ (fun x d h => by simp [wθ (x - z) d (by simpa)]) kg cg fun j l => near j fun d => by constructor <;> linarith [abs_lt.1 (l d), h d]
        --> i : Integrable (ED1 fun y => θ (y - z) * f y) volume
        --> l : 0 ≤ ((∫ (x : Space), ED1 (fun y => θ (y - z) * f y) x) + ∑ j ∈ Λ, ↑(ty j) * UF fun x => θ (x + RR j - z) * f (x + RR j)) + ∑ v ∈ t, (∫ (x : Space), y v x * (θ (x - z) * f x)) ^ 2
        have := i.hi.le (((gsq_cc kg cg).int.hi.cmul KT).sub (bw.imul cg.sq.int).hi) fun x => by unfold ED1; /-> x : Space  ⊢ KT * gsq (fun y => θ (y - z) * f y) x - (Vper x + mu) * (fun y => θ (y - z) * f y) x ^ 2 ≤ KT * gsq (fun y => θ (y - z) * f y) x - w x * (θ (x - z) * f x) ^ 2 -/ grw [hw]
        --> this : ∫ (x : Space), ED1 (fun y => θ (y - z) * f y) x ∂volume ≤ KT * ∫ (x : Space), gsq (fun y => θ (y - z) * f y) x ∂volume - ∫ (x : Space), w x * (θ (x - z) * f x) ^ 2 ∂volume
        simp only [P]; /-> ⊢ 0 ≤ … + 1 * ∑ x ∈ t, (∫ (x_1 : Space), y x x_1 * (θ (x_1 - z) * f x_1)) ^ 2 -/ linarith [hU fun y => θ (y - z) * f y]
      --> h : ¬∀ (d : Fin 3), a + LL < z.ofLp d ∧ z.ofLp d ≤ a + ↑K * LL - LL
      --> ⊢ 0 ≤ ((… - ∫ (y : Space), w y * (θ (y - z) * f y) ^ 2) + 1 * U fun y => θ (y - z) * f y) + 0 * P fun y => θ (y - z) * f y
      · obtain ⟨l, m⟩ := far (fun y => θ (y - z) * f y) fun x l => mul_eq_zero_of_left (by_contra fun e => h fun d => by constructor <;> linarith [wz x z e d, l d]) _
        --> l : 0 ≤ U fun y => θ (y - z) * f y;  m : ∀ (x : Space), w x * (θ (x - z) * f x) ^ 2 ≤ 0
        have := integral_nonpos (μ := volume) m
        --> this : ∫ (x : Space), w x * (θ (x - z) * f x) ^ 2 ≤ 0
        have : 0 ≤ ∫ x, gsq (fun y => θ (y - z) * f y) x := integral_nonneg fun x => gsq_nn
        unfold KT; /-> ⊢ 0 ≤ (((0.49999968 * …) - …) + 1 * U fun y => θ (y - z) * f y) + 0 * P fun y => θ (y - z) * f y -/ linarith
    --> h : 0 ≤ KT * ((∫ (y : Space), gsq f y) + κ * ∫ (y : Space), f y ^ 2) - 1 * ∫ (x : Space), w x * f x ^ 2 ∂volume + ∫ (x : Space), 1 * U fun x_1 => θ ((x, x_1).2 - (x, x_1).1) * f (x, x_1).2 ∂volume + ∫ (x : Space), cube (a + LL) (a + ↑K * LL - LL) x * P fun x_1 => θ ((x, x_1).2 - (x, x_1).1) * f (x, x_1).2 ∂volume
    have h1 : 0 ≤ ∫ x, gsq f x := integral_nonneg fun x => gsq_nn
    have := AW_pos
    --> this : 0 < AW
    have h2 : KT * κ + 2e-6 ≤ 3.945 / AW ^ 2 + 2e-6 := by unfold KT; grw [hκ, ← mul_div_assoc]; gcongr; /-> ⊢ 0.49999968 * 7.89 ≤ 3.945 -/ norm_num
    have h3 : 0 ≤ ∫ y, f y ^ 2 := by positivity
    simp only [integral_const_mul, WA, Sing, KT, ν] at h h2 ⊢
    --> h2 : 0.49999968 * κ + 2e-6 ≤ 3.945 / AW ^ 2 + 2e-6
    --> h : 0 ≤ 0.49999968 * … - … + 1 * ∫ (a : Space), U fun x => θ (x - a) * f x ∂volume + ∫ (x : Space), cube (a + LL) (a + ↑K * LL - LL) x * P fun x_1 => θ (x_1 - x) * f x_1 ∂volume
    --> ⊢ (∫ (y : Space), w y * f y ^ 2) + 16 * ∫ (y : Space), (∑ j ∈ s, ind 1e-8 ‖y - RR j‖ / ‖y - RR j‖) * f y ^ 2 ≤ (2⁻¹ * ∫ (y : Space), gsq f y) + ((((3.945 / AW ^ 2 + 2e-6) * ∫ (a : Space), f a ^ 2) + 1 * ∫ (a : Space), U fun y => θ (y - a) * f y) + ∫ (z : Space), cube (a + LL) (a + ↑K * LL - LL) z * P fun y => θ (y - z) * f y)
    linarith [hardy k c s, mul_le_mul_of_nonneg_right h2 h3]
  --> one : ∀ (f : Space → ℝ), CC f → C1 f → (∫ (y : Space), w y * f y ^ 2) + 16 * ∫ (y : Space), Sing s y * f y ^ 2 ≤ (2⁻¹ * ∫ (y : Space), gsq f y) + ((∫ (y : Space), (3.945 / AW ^ 2 + 2e-6) * f y ^ 2) + WA θ (fun x => 1) U f + WA θ ν P f)
  have q1 := (En_pot (bw.comp (measurable_pi_apply 0)).li c).1
  --> q1 : Qi n fun f => ∫ (y : Space), w y * f y ^ 2
  have q2 := (En_pot (Sing_li s 0) c).1
  --> q2 : Qi n fun f => ∫ (y : Space), Sing s y * f y ^ 2
  obtain ⟨q3, e3⟩ := En_pot (w := fun _ => 3.945 / AW ^ 2 + 2e-6) (BM.const _).li c
  --> q3 : Qi n fun f => ∫ (y : Space), (3.945 / AW ^ 2 + 2e-6) * f y ^ 2
  --> e3 : HI volume (fun x => (∑ i, (3.945 / AW ^ 2 + 2e-6)) * ψ x ^ 2) (En ψ fun f => ∫ (y : Space), (3.945 / AW ^ 2 + 2e-6) * f y ^ 2)
  have q4 := (Qd.wa (n := n) v.q cθ (.const 1)).1
  --> q4 : Qi n (WA θ (fun x => 1) U)
  obtain ⟨q5, e5⟩ := Qd.wa (n := n) qP cθ (w := ν) (cube_bm ..)
  --> q5 : Qi n (WA θ ν P)
  --> e5 : ∀ (ψ : WF (n + 3)), CC ψ → HI volume (fun z => ν z * En ψ fun f => P fun y => θ (y - z) * f y) (En ψ (WA θ ν P))
  have all := Av_le c fun φ c l => ((q1 φ c).hi.add ((q2 φ c).hi.cmul 16)).le ((Integrable.hi (f := fun x => ∫ y, gsq (fun y => φ (ins 0 y x)) y) (by
    --> φ : (Fin (n + 3) → Space) → ℝ;  c : CC φ;  l : C1 ψ → C1 φ
    --> ⊢ Integrable (fun x => ∫ (y : Space), gsq (fun y => φ (ins 0 y x)) y) volume
    simp only [gsq_sl (l k)]; exact (CC.sum univ fun d _ => (PD_cc (l k) c 0 d).sq).slc.int1.int)).cmul 2⁻¹ |>.add (((q3 φ c).hi.add (q4 φ c).hi).add (q5 φ c).hi))
    fun x => one _ (c.sl1 x) ((l k).comp (by convert contDiff_update (𝕜 := ℝ) 1 (ins 0 0 x) 0 using 2; /-> φ : (Fin (n + 3) → Space) → ℝ;  c : CC φ;  l : C1 ψ → C1 φ;  x : Fin (n + 2) → Space;  x✝ : Space  ⊢ ins 0 x✝ x = Function.update (ins 0 0 x) 0 x✝ -/ simp [ins]))
  simp only [Av_add, Av_cmul] at all
  have e4 := v.gauge cθ oθ p c
  --> e4 : En ψ (WA θ (fun x => 1) U) ≤ Av ψ fun φ => ∫ (x : Fin (n + 3) → Space), B x * φ x ^ 2
  have e6 := (e5 ψ c).le (HI.sum t fun v _ => (hi_win oθ (cube_hi (y1 v).1.sq ((y1 v).1.bm (y1 v).2).sq a K) continuous_id').cmul 2) fun z => by
    --> z : Space
    --> ⊢ (ν z * En ψ fun f => P fun y => θ (y - z) * f y) ≤ ∑ i ∈ t, 2 * ∫ (y_1 : Space), θ (y_1 - z) ^ 2 * (cube a (a + ↑K * LL) y_1 * y i y_1 ^ 2)
    have cy (v) := (cθ.sh z).lmul (y1 v).2
    --> cy : ∀ (v : ι), CC fun x => y v x * θ (x - z)
    have := (Valid.sum t fun v _ => pauli ⟨(cy v).bm, (cy v).int⟩).le u ψ p c
    --> this : (En ψ fun f => ∑ i ∈ t, (∫ (x : Space), y i x * θ (x - z) * f x) ^ 2) ≤ Av ψ fun φ => ∫ (x : Fin (n + 3) → Space), (∑ i ∈ t, 2 * ∫ (x : Space), (y i x * θ (x - z)) ^ 2) * φ x ^ 2
    have r : rdm0 ψ = 1 := by simp [rdm0, Av, ← sq, int_perm _ (ψ · ^ 2), o, Fintype.card_perm, Nat.factorial_ne_zero]
    simp only [Av_const, r, mul_one, mul_assoc] at this
    --> this : (En ψ fun f => ∑ x ∈ t, (∫ (x_1 : Space), y x x_1 * (θ (x_1 - z) * f x_1)) ^ 2) ≤ ∑ i ∈ t, …
    refine (mul_le_mul_of_nonneg_left this (ν0 ..)).trans ?_
    --> ⊢ cube (a + LL) (a + ↑K * LL - LL) z * ∑ i ∈ t, 2 * ∫ (x : Space), (y i x * θ (x - z)) ^ 2 ≤ …
    rw [mul_sum]; gcongr 1 with v; rw [mul_left_comm, ← integral_const_mul]; gcongr 1
    --> v : ι;  a✝ : v ∈ t
    --> ⊢ ∫ (a_1 : Space), cube (a + LL) (a + ↑K * LL - LL) z * (y v a_1 * θ (a_1 - z)) ^ 2 ≤ ∫ (y_1 : Space), θ (y_1 - z) ^ 2 * (cube a (a + ↑K * LL) y_1 * y v y_1 ^ 2)
    refine integral_mono ((cy v).sq.int.const_mul _) (((cube_bm ..).mul ((y1 v).1.bm (y1 v).2).sq).muli (cθ.sh z).sq.int) fun x => ?_
    --> x : Space
    --> ⊢ cube (a + LL) (a + ↑K * LL - LL) z * (y v x * θ (x - z)) ^ 2 ≤ θ (x - z) ^ 2 * (cube a (a + ↑K * LL) x * y v x ^ 2)
    by_cases e : θ (x - z) = 0; /-> e : θ (x - z) = 0 -/ · simp [e]
    --> e : ¬θ (x - z) = 0
    have : ν z ≤ cube a (a + K * LL) x := by
      simp only [ν, cube_eq _ _ z]; split_ifs with h; swap; /-> h : ¬∀ (d : Fin 3), a + LL < z.ofLp d ∧ z.ofLp d ≤ a + ↑K * LL - LL  ⊢ 0 ≤ cube a (a + ↑K * LL) x -/ apply ν0
      --> h : ∀ (d : Fin 3), a + LL < z.ofLp d ∧ z.ofLp d ≤ a + ↑K * LL - LL  ⊢ 1 ≤ cube a (a + ↑K * LL) x
      rw [cube_eq, if_pos fun d => by constructor <;> linarith [wz x z e d, h d]]
    linear_combination (y v x * θ (x - z)) ^ 2 * this
  --> e6 : En ψ (WA θ ν P) ≤ ∑ i ∈ t, 2 * (1 * (↑K ^ 3 * IB fun x => y i x ^ 2))
  replace e3 := e3.2
  --> e3 : ∫ (x : Fin (n + 3) → Space), … x = En ψ …
  simp only [integral_const_mul _ (ψ · ^ 2), o, sum_const, card_univ, Fintype.card_fin, nsmul_eq_mul] at e3
  --> e3 : ↑(n + 3) * (3.945 / AW ^ 2 + 2e-6) * 1 = En ψ fun f => ∫ (y : Space), (3.945 / AW ^ 2 + 2e-6) * f y ^ 2
  have e7 := En_kin k c
  --> e7 : (En ψ fun f => ∫ (y : Space), gsq f y) = 2 * kinetic ψ
  simp only [En, ← mul_sum] at e3 e4 e6 e7 ⊢; push_cast at e3
  --> e4 : ((↑n + 3) * Av ψ fun φ => ∫ (x : Fin (n + 2) → Space), WA θ (fun x => 1) U fun y => φ (ins 0 y x)) ≤ …
  --> e7 : ((↑n + 3) * Av ψ fun φ => ∫ (x : Fin (n + 2) → Space) (y : Space), gsq (fun y => φ (ins 0 y x)) y) = 2 * kinetic ψ
  --> e6 : ((↑n + 3) * Av ψ fun φ => ∫ (x : Fin (n + 2) → Space), WA θ ν P fun y => φ (ins 0 y x)) ≤ 2 * (1 * (↑K ^ 3 * ∑ i ∈ t, IB fun x => y i x ^ 2))
  --> e3 : (↑n + 3) * (3.945 / AW ^ 2 + 2e-6) * 1 = (↑n + 3) * Av ψ fun φ => ∫ (x : Fin (n + 2) → Space) (y : Space), (3.945 / AW ^ 2 + 2e-6) * φ (ins 0 y x) ^ 2
  --> ⊢ ((↑n + 3) * Av ψ fun φ => ∫ (x : Fin (n + 2) → Space) (y : Space), w y * φ (ins 0 y x) ^ 2) + 16 * ((↑n + 3) * Av ψ fun φ => ∫ (x : Fin (n + 2) → Space) (y : Space), Sing s y * φ (ins 0 y x) ^ 2) ≤ …
  linear_combination (n+3:ℝ) * all + e4 + e6 - e3 + 2⁻¹ * e7 + 2 * (K:ℝ) ^ 3 * y2
end
end

/-! ## Lower -/
section
open MeasureTheory Finset Real Numerics Fock
noncomputable section
variable {n N : ℕ}
lemma sum_JB (n) (f : Z3 → ℝ) : ∑ j ∈ CB (2 * n), f j = ∑ a ∈ NB n, f (JT a.1 a.2) := by
  symm; refine sum_nbij' (fun a => JT a.1 a.2) (fun j => (fun d => j d / 2, (4 * (j 0 % 2) + 2 * (j 1 % 2) + j 2 % 2).toNat)) ?_ ?_ ?_ ?_ fun _ _ => rfl
  --> ⊢ ∀ a ∈ NB n, JT a.1 a.2 ∈ CB (2 * n)
  all_goals simp [NB, CB, JT, obit, funext_iff, Fin.forall_fin_succ, -Fintype.coe_piFinset]; intros; omega
lemma sum_oty (n) : ∑ a ∈ NB n, (oty a.2 : ℝ) = 2 * n ^ 3 := by simp [NB, sum_product, sum_range_succ, oty, CB_card, -sum_boole]; /-> ⊢ ↑n ^ 3 + ↑n ^ 3 = 2 * ↑n ^ 3 -/ ring
lemma li_Wt {t} (h : 0 < t) {r : WF N} (c : Continuous r) (l : LI fun x => 1 / r x) : LI fun x => Wt t (r x) := by
  convert l.sub ((((BM.ite (p := (· ≠ 0)) (by measurability)).mul (Et_bm h)).comp c.measurable).li) using 2 with x
  --> x : Fin N → Space  ⊢ Wt t (r x) = 1 / r x - (if r x ≠ 0 then 1 else 0) * Et t (r x)
  by_cases e : r x = 0; simp [e, Wt]; /-> e : ¬r x = 0 -/ simp [e, Wt_eq]
lemma ae_ins (i : Fin (n+1)) {h : (Fin (n+1) → Space) → Space} (c : Continuous h) (e : ∀ y x, h (ins i y x) = h (ins i 0 x)) : ∀ᵐ x, x i ≠ h x := by
  have : ∀ᵐ p : (Fin n → Space) × Space, p.2 ≠ h (ins i 0 p.1) := (Measure.ae_prod_iff_ae_ae (isOpen_ne_fun (by fun_prop) (by fun_prop)).measurableSet).2 (.of_forall fun x => volume.ae_ne (h (ins i 0 x)))
  filter_upwards [(Measure.measurePreserving_swap.comp (volume_preserving_piFinSuccAbove (fun _ => Space) i)).quasiMeasurePreserving.ae this] with x k
  --> x : Fin (n + 1) → Space
  --> k : ((Prod.swap ∘ ⇑(MeasurableEquiv.piFinSuccAbove (fun x => Space) i)) x).2 ≠ h (ins i 0 ((Prod.swap ∘ ⇑(MeasurableEquiv.piFinSuccAbove (fun x => Space) i)) x).1)
  rw [← e (x i)] at k; /-> k : … ≠ h (ins i (x i) …) -/ simpa [ins] using k
lemma ae_good : ∀ᵐ x : Fin N → Space, Function.Injective x ∧ ∀ i a, x i ≠ XN a := by
  simp only [Filter.eventually_and, Function.Injective, ae_all_iff]
  --> ⊢ (∀ (i i_1 : Fin N), ∀ᵐ (a : Fin N → Space), a i = a i_1 → i = i_1) ∧ ∀ (i : Fin N) (i_1 : Z3 × ℕ), ∀ᵐ (a : Fin N → Space), a i ≠ XN i_1
  cases N; /-> ⊢ (∀ (i i_1 : Fin 0), ∀ᵐ (a : Fin 0 → Space), a i = a i_1 → i = i_1) ∧ ∀ (i : Fin 0) (i_1 : Z3 × ℕ), ∀ᵐ (a : Fin 0 → Space), a i ≠ XN i_1 -/ · simp
  --> ⊢ (∀ (i i_1 : Fin (n✝ + 1)), ∀ᵐ (a : Fin (n✝ + 1) → Space), a i = a i_1 → i = i_1) ∧ ∀ (i : Fin (n✝ + 1)) (i_1 : Z3 × ℕ), ∀ᵐ (a : Fin (n✝ + 1) → Space), a i ≠ XN i_1
  refine ⟨fun i j => ?_, fun i a => ae_ins i continuous_const fun _ _ => rfl⟩
  --> i j : Fin (n✝ + 1)  ⊢ ∀ᵐ (a : Fin (n✝ + 1) → Space), a i = a j → i = j
  obtain rfl | ⟨j, rfl⟩ := i.eq_self_or_eq_succAbove j; /-> ⊢ ∀ᵐ (a : Fin (n✝ + 1) → Space), a j = a j → j = j -/ · simp
  --> j : Fin n✝  ⊢ ∀ᵐ (a : Fin (n✝ + 1) → Space), a i = a (i.succAbove j) → i = i.succAbove j
  exact (ae_ins i (h := (· (i.succAbove j))) (by fun_prop) (by simp)).mono fun _ a b => (a b).elim
lemma M3_sh (c) (f : Space → ℝ) (R m i) : M3 1 c (fun x => f (x + R)) m i = ∫ x, F3 1 c m i (x - R) * f x := by rw [M3, ← integral_sub_right_eq_self _ R]; /-> ⊢ ∫ (x : Space), F3 1 c m i (x - R) * f (x - R + R) ∂volume = ∫ (x : Space), F3 1 c m i (x - R) * f x -/ simp
lemma Valid.cg {U V : QF} {A B : WF (n+3)} (h : Valid U A) (e : ∀ f, CC f → V f = U f) (k : ∀ x, B x = A x) : Valid V B := by
  rw [funext k]; refine ⟨fun F c => ?_, h.l, fun u ψ p c => le_trans (le_of_eq ?_) (h.le u ψ p c)⟩
  --> Y✝ : Type;  F : Y✝ × Space → ℝ;  c : CC F  ⊢ CC fun y => V fun x => F (y, x)
  · convert h.q F c using 2 with y; /-> y : Y✝  ⊢ (V fun x => F (y, x)) = U fun x => F (y, x) -/ exact e _ (c.comp (by fun_prop) fun x => norm_snd_le (y, x))
  --> u : ℕ;  ψ : WF (n + 3);  p : PA u ψ;  c : CC ψ  ⊢ En ψ V = En ψ U
  · unfold En; congr 1; /-> ⊢ (Av ψ fun φ => ∫ (x : Fin (n + 2) → Space), V fun y => φ (ins 0 y x)) = Av ψ fun φ => ∫ (x : Fin (n + 2) → Space), U fun y => φ (ins 0 y x) -/ exact Av_cg c fun φ c => by simp only [e _ (c.sl1 _)]
variable [FA] [FB]
lemma F3_nice {c} (h : c ≤ 2) (m i R) : Nice fun x => F3 1 c m i (x - R) := by
  refine ⟨BM.comp ?_ (measurable_sub_const R), (F3_int one_lt_two ..).comp_sub_right R⟩
  --> ⊢ BM (F3 1 c m i)
  have k : Continuous fun x => YY m x * fn0 1 (yl m) c i ‖x‖ := by fun_prop
  obtain ⟨C, b⟩ := (isCompact_closedBall 0 2.52).exists_bound_of_continuousOn k.continuousOn
  --> C : ℝ;  b : ∀ x ∈ Metric.closedBall 0 2.52, ‖YY m x * fn0 1 (yl m) c i ‖x‖‖ ≤ C
  refine ⟨by have := (cut_bm 1 (rho c)).1; unfold F3; fun_prop, |C|, fun x => ?_⟩
  --> x : Space  ⊢ |F3 1 c m i x| ≤ |C|
  rcases lt_or_ge 2.52 ‖x‖ with l | l; /-> l : 2.52 < ‖x‖ -/ · simp [F3_out h l]
  --> l : ‖x‖ ≤ 2.52
  have := (b x (by simpa)).trans (le_abs_self C)
  --> this : ‖YY m x * fn0 1 (yl m) c i ‖x‖‖ ≤ |C|
  unfold F3 cut ind; /-> ⊢ |YY m x * ((if rho c < 2 then if ‖x‖ ≤ Rad 1 (rho c) then 1 else 0 else 1) * fn0 1 (yl m) c i ‖x‖)| ≤ |C| -/ split_ifs <;> simp at this ⊢ <;> exact this
lemma F3_gram (c) {m M} (h : m < 49) (k : M < 49) (i I) : ∫ x, F3 1 c m i x * F3 1 c M I x = (if m = M then FG 1 (yl m) 0 2 c i c I else 0) ∨ 2 < c := by
  refine (le_or_gt c 2).imp_left fun l => ?_
  --> l : c ≤ 2
  --> ⊢ ∫ (x : Space), F3 1 c m i x * F3 1 c M I x = if m = M then FG 1 (yl m) 0 2 c i c I else 0
  rw [← M3, ← M3_mo one_lt_two (by simpa using (F3_nice l M I 0).1) c h]
  --> ⊢ mo 1 (yl m) c (rp (F3 1 c M I) (YY m)) i = if m = M then FG 1 (yl m) 0 2 c i c I else 0
  have e (r) (hr : 0 < r) : rp (F3 1 c M I) (YY m) r = fn 1 (yl M) c I r * if m = M then 1 else 0 := by
    rw [← YY_on h k, SP, ← SI_cmul]; /-> ⊢ rp (F3 1 c M I) (YY m) r = SI fun x => fn 1 (yl M) c I r * (YY m x * YY M x) -/ exact SI_cg fun w hw => by rw [F3, fn, nsm hr hw, YY_smul k]; /-> w : Space;  hw : ‖w‖ = 1  ⊢ r ^ yl M * YY M w * (cut 1 (rho c) r * fn0 1 (yl M) c I r) * YY m w = r ^ yl M * (cut 1 (rho c) r * fn0 1 (yl M) c I r) * (YY m w * YY M w) -/ ring
  refine (((FG_hi one_lt_two (yl_lt m) 0 2 c i c I).mulc (if m = M then 1 else 0)).cr fun r hr => ?_).2.trans (by simp)
  --> r : ℝ;  hr : 0 < r
  --> ⊢ r ^ 2 * (fn 1 (yl m) c i r * rp (F3 1 c M I) (YY m) r) = cut 1 2 r * r ^ 2 * wgt 0 r * (fn 1 (yl m) c i r * fn 1 (yl m) c I r) * if m = M then 1 else 0
  rw [e r hr]; /-> ⊢ r ^ 2 * (fn 1 (yl m) c i r * (fn 1 (yl M) c I r * if m = M then 1 else 0)) = … -/ split_ifs with z <;> simp [z, cut, wgt]
lemma Wb_li (R) : LI fun x : Fin (n+3) → Space => Wb (x 0 - R, x 1 - R) := by
  simp only [Wb, sub_sub_sub_cancel_right]
  --> ⊢ LI fun x => ind 2.52 ‖x 0 - R‖ * ind 2.52 ‖x 1 - R‖ * Wt tau0 ‖x 0 - x 1‖
  exact (li_Wt tau0_pos (by fun_prop) (li2 0 1)).lmul (.mul ((ind_bm _).comp (by fun_prop)) ((ind_bm _).comp (by fun_prop)))
lemma valid_u (R) : Valid (n := n) (fun f => ∑ a : Ob, ∑ b : Ob, uu a b * ((∫ x, orb a (x - R) * f x) * ∫ x, orb b (x - R) * f x)) fun x => (n+3) * (n+2) / 2 * Wb (x 0 - R, x 1 - R) + Csos := by
  let g (a : Ob) (x) := orb a (x - R)
  have ng (a) : Nice (g a) := F3_nice le_rfl ..
  refine ⟨fun F c => .sum _ fun a _ => .sum _ fun b _ => ((c.cint (ng a).2).mul (c.cint (ng b).2).1).lmul continuous_const, ((Wb_li R).lmul (.const _)).add (BM.const _).li, fun u ψ p c => ?_⟩
  --> u : ℕ;  ψ : WF (n + 3);  p : PA u ψ;  c : CC ψ
  --> ⊢ (En ψ fun f => …) ≤ Av ψ fun φ => ∫ (x : Fin (n + 3) → Space), (… + Csos) * φ x ^ 2
  have S := sos_main (rdm_rp p c g ng fun w => (FB.S fun i => if h : i < nob then w ⟨i, h⟩ else 0).trans_eq (by
    --> w : Fin nob → ℝ
    --> ⊢ (∑ i ∈ range nob, ∑ j ∈ range nob, (if h : i < nob then w ⟨i, h⟩ else 0) * (fun p q => (if p = q then 1 else 0) - if om p = om q then FG 1 (yl (om p)) 0 2 2 (oa p) 2 (oa q) else 0) i j * if h : j < nob then w ⟨j, h⟩ else 0) = ∑ i, ∑ j, w i * w j * (fun p q => dl ↑p ↑q - ∫ (x : Space), g p x * g q x) i j
    simp only [sum_range]; sc a b
    --> a : Fin nob;  ha : a ∈ univ;  b : Fin nob;  hb : b ∈ univ
    --> ⊢ ((if h : ↑a < nob then w ⟨↑a, h⟩ else 0) * ((if ↑a = ↑b then 1 else 0) - if om ↑a = om ↑b then FG 1 (yl (om ↑a)) 0 2 2 (oa ↑a) 2 (oa ↑b) else 0) * if h : ↑b < nob then w ⟨↑b, h⟩ else 0) = w a * w b * (dl ↑a ↑b - ∫ (x : Space), g a x * g b x)
    rw [← (F3_gram 2 (FB.Ob.2.2.1 a a.2).1 (FB.Ob.2.2.1 b b.2).1 ..).resolve_right (by omega), ← integral_sub_right_eq_self _ R]; simp [g, orb, dl]; /-> ⊢ w a * ((if ↑a = ↑b then 1 else 0) - ∫ (x : Space), F3 1 2 (om ↑a) (oa ↑a) (x - R) * F3 1 2 (om ↑b) (oa ↑b) (x - R) ∂volume) * w b = w a * w b * ((if ↑a = ↑b then 1 else 0) - ∫ (x : Space), F3 1 2 (om ↑a) (oa ↑a) (x - R) * F3 1 2 (om ↑b) (oa ↑b) (x - R)) -/ ring))
  --> S : 2 * ∑ a, ∑ b, uu ↑a ↑b * rdm1 ψ (g a) (g b) ≤ 2 * Csos * rdm0 ψ + ∑ i, ∑ j, ker 0 0 (pa ↑i.1 ↑i.2) (pr ↑i.1 ↑i.2) (pa ↑j.1 ↑j.2) (pr ↑j.1 ↑j.2) * rdm2 ψ (g i.1) (g i.2) (g j.1) (g j.2)
  have e1 : En ψ (fun f => ∑ a : Ob, ∑ b : Ob, uu a b * ((∫ x, g a x * f x) * ∫ x, g b x * f x)) = ∑ a : Ob, ∑ b : Ob, uu a b * rdm1 ψ (g a) (g b) := by
    rw [En, Av_cg c fun φ c => (HI.sum _ fun (a : Ob) _ => HI.sum _ fun (b : Ob) _ => ((c.slc.cint (ng a).2).mul (c.slc.cint (ng b).2).1).int.hi.cmul (uu a b)).2]
    --> ⊢ ((↑n + 3) * Av ψ fun φ => ∑ i, ∑ i_1, uu ↑i ↑i_1 * ∫ (x : Fin (n + 2) → Space), (∫ (x_1 : Space), g i x_1 * φ (ins 0 (x, x_1).2 (x, x_1).1)) * ∫ (x_1 : Space), g i_1 x_1 * φ (ins 0 (x, x_1).2 (x, x_1).1) ∂volume) = …
    simp only [rdm1, Av, mul_sum, an]; rw [comm12]; /-> ⊢ ∑ b, ∑ c, ∑ a, (↑n + 3) * ((↑(n + 3).factorial)⁻¹ * (uu ↑b ↑c * ∫ (x : Fin (n + 2) → Space), (∫ (x_1 : Space), g b x_1 * ψ (ins 0 x_1 x ∘ ⇑a)) * ∫ (x_1 : Space), g c x_1 * ψ (ins 0 x_1 x ∘ ⇑a) ∂volume)) = ∑ x, ∑ x_1, ∑ i, uu ↑x ↑x_1 * ((↑n + 3) * ((↑(n + 3).factorial)⁻¹ * ∫ (x_2 : Fin (n + 2) → Space), (∫ (y : Space), g x y * ψ (ins 0 y x_2 ∘ ⇑i)) * ∫ (y : Space), g x_1 y * ψ (ins 0 y x_2 ∘ ⇑i))) -/ sring
  have B := Av_le c (p := fun φ => ∑ i : Ob × Ob, ∑ j : Ob × Ob, ker 0 0 (pa i.1 i.2) (pr i.1 i.2) (pa j.1 j.2) (pr j.1 j.2) * ∫ x, an (g i.2) (an (g i.1) φ) x * an (g j.2) (an (g j.1) φ) x)
    (q := fun φ => ∫ x, Wb (x 0 - R, x 1 - R) * φ x ^ 2) fun φ c _ => by
    --> φ : (Fin (n + 3) → Space) → ℝ;  c : CC φ;  x✝ : C1 ψ → C1 φ
    --> ⊢ ∑ i, ∑ j, ker 0 0 (pa ↑i.1 ↑i.2) (pr ↑i.1 ↑i.2) (pa ↑j.1 ↑j.2) (pr ↑j.1 ↑j.2) * ∫ (x : Fin (n + 1) → Space), an (g i.2) (an (g i.1) φ) x * an (g j.2) (an (g j.1) φ) x ≤ ∫ (x : Fin (n + 3) → Space), Wb (x 0 - R, x 1 - R) * φ x ^ 2
    have a (i : Ob × Ob) := an_nice (ng i.2) (an_nice (ng i.1) ⟨c.bm, c.int⟩)
    --> a : ∀ (i : Ob × Ob), Nice (an (g i.2) (an (g i.1) φ))
    have m : MeasurePreserving fun p : SS × (Fin (n+1) → Space) => ins 0 p.1.1 (ins 0 p.1.2 p.2) := (volume_preserving_piFinSuccAbove (fun _ => Space) 0).symm.comp
      (((MeasurePreserving.id volume).prod (volume_preserving_piFinSuccAbove (fun _ => Space) 0).symm).comp volume_preserving_prodAssoc)
    have i := Wb_li R _ c.sq
    --> i : Integrable (fun x => (fun x => Wb (x 0 - R, x 1 - R)) x * φ x ^ 2) volume
    have j := m.integrable_comp_of_integrable i
    --> j : Integrable ((fun x => (fun x => Wb (x 0 - R, x 1 - R)) x * φ x ^ 2) ∘ fun p => ins 0 p.1.1 (ins 0 p.1.2 p.2)) volume
    rw [← m.map_eq, integral_map m.aemeasurable (m.map_eq.symm ▸ i.1)]
    --> ⊢ … ≤ ∫ (x : SS × (Fin (n + 1) → Space)), Wb (ins 0 x.1.1 (ins 0 x.1.2 x.2) 0 - R, ins 0 x.1.1 (ins 0 x.1.2 x.2) 1 - R) * φ (ins 0 x.1.1 (ins 0 x.1.2 x.2)) ^ 2 ∂volume
    exact (HI.sum _ fun i _ => HI.sum _ fun j _ => ((a i).1.imul (a j).2).hi.cmul _).ae ⟨j.integral_prod_right, (integral_prod_symm _ j).symm⟩
      (j.prod_left_ae.mono fun x k => by
        --> x : Fin (n + 1) → Space
        --> k : Integrable (fun x_1 => ((fun x => (fun x => Wb (x 0 - R, x 1 - R)) x * φ x ^ 2) ∘ fun p => ins 0 p.1.1 (ins 0 p.1.2 p.2)) (x_1, x)) volume
        --> ⊢ ∑ i, ∑ i_1, ker 0 0 (pa ↑i.1 ↑i.2) (pr ↑i.1 ↑i.2) (pa ↑i_1.1 ↑i_1.2) (pr ↑i_1.1 ↑i_1.2) * (an (g i.2) (an (g i.1) φ) x * an (g i_1.2) (an (g i_1.1) φ) x) ≤ ∫ (x_1 : SS), ((fun x => (fun x => Wb (x 0 - R, x 1 - R)) x * φ x ^ 2) ∘ fun p => ins 0 p.1.1 (ins 0 p.1.2 p.2)) (x_1, x)
        have s {f : SS → ℝ} {a} (h : HI volume f a) : HI (volume.prod volume) (fun p => f (p + (R, R))) a := ⟨Integrable.comp_add_right (μ := volume.prod volume) h.1 _, (integral_add_right_eq_self ..).trans h.2⟩
        exact bazley (f := fun p => φ (ins 0 (p.1 + R) (ins 0 (p.2 + R) x))) (fun i => (s (an2 (ng i.1) (ng i.2) c.bm x)).cf (by simp [g])) ((s k.hi).cf (by simp [ins0])))
  --> B : (Av ψ fun φ => ∑ i, ∑ j, ker 0 0 (pa ↑i.1 ↑i.2) (pr ↑i.1 ↑i.2) (pa ↑j.1 ↑j.2) (pr ↑j.1 ↑j.2) * ∫ (x : Fin (n + 1) → Space), an (g i.2) (an (g i.1) φ) x * an (g j.2) (an (g j.1) φ) x) ≤ Av ψ fun φ => ∫ (x : Fin (n + 3) → Space), Wb (x 0 - R, x 1 - R) * φ x ^ 2
  rw [e1, Av_cg c fun φ c => ((((Wb_li R _ c.sq).hi.cmul ((n+3) * (n+2) / 2)).add (c.sq.int.const_mul Csos).hi).cf (g := fun x => ((n+3) * (n+2) / 2 * Wb (x 0 - R, x 1 - R) + Csos) * φ x ^ 2) fun x => by ring).2, Av_add, Av_const, Av_cmul]
  --> ⊢ ∑ a, ∑ b, uu ↑a ↑b * rdm1 ψ (g a) (g b) ≤ ((↑n + 3) * (↑n + 2) / 2 * Av ψ fun φ => ∫ (x : Fin (n + 3) → Space), (fun x => Wb (x 0 - R, x 1 - R)) x * φ x ^ 2 ∂volume) + Csos * rdm0 ψ
  grw [← B]; refine le_of_mul_le_mul_left (S.trans_eq ?_) two_pos
  --> ⊢ 2 * Csos * rdm0 ψ + ∑ i, ∑ j, ker 0 0 (pa ↑i.1 ↑i.2) (pr ↑i.1 ↑i.2) (pa ↑j.1 ↑j.2) (pr ↑j.1 ↑j.2) * rdm2 ψ (g i.1) (g i.2) (g j.1) (g j.2) = 2 * (((↑n + 3) * (↑n + 2) / 2 * Av ψ fun φ => ∑ i, ∑ j, ker 0 0 (pa ↑i.1 ↑i.2) (pr ↑i.1 ↑i.2) (pa ↑j.1 ↑j.2) (pr ↑j.1 ↑j.2) * ∫ (x : Fin (n + 1) → Space), an (g i.2) (an (g i.1) φ) x * an (g j.2) (an (g j.1) φ) x) + Csos * rdm0 ψ)
  rw [mul_add, add_comm, mul_assoc]; congr 1; simp only [rdm2, Av, mul_sum]; rw [← comm12]; sring
lemma valid_site (R) : Valid (n := n) (fun f => UF fun x => f (x + R)) fun x => (n+3) * (n+2) / 2 * Wb (x 0 - R, x 1 - R) + Csos + Ccore := by
  have k (m j) := F3_nice (Nat.zero_le _) m j R
  --> k : ∀ (m j : ℕ), Nice fun x => F3 1 0 m j (x - R)
  refine Valid.cg ((valid_u R).add (.sum (range 49) fun m _ => .sum (range nf) fun i _ => pauli (.sum (range nf) fun j _ => (k m j).cmul (YC (yl m) i j)))) (fun f c => ?_) fun x => ?_
  --> f : Space → ℝ;  c : CC f
  --> ⊢ (UF fun x => f (x + R)) = ∑ a, ∑ b, uu ↑a ↑b * ((∫ (x : Space), orb (↑a) (x - R) * f x) * ∫ (x : Space), orb (↑b) (x - R) * f x) + ∑ i ∈ range 49, ∑ i_1 ∈ range nf, (∫ (x : Space), (∑ i_2 ∈ range nf, YC (yl i) i_1 i_2 * F3 1 0 i i_2 (x - R)) * f x) ^ 2
  · rw [UF, sum_add_distrib]; congr 1
    --> ⊢ ∑ x ∈ range 49, qf nf (uD (yl x)) (M3 1 2 (fun x => f (x + R)) x) (M3 1 2 (fun x => f (x + R)) x) = …
    · simp only [orb, ← M3_sh, uu]; generalize (M3 1 2 fun x => f (x + R)) = z
      --> z : ℕ → ℕ → ℝ
      --> ⊢ ∑ x ∈ range 49, qf nf (uD (yl x)) (z x) (z x) = ∑ x, ∑ b, (if om ↑x = om ↑b then uD (yl (om ↑x)) (oa ↑x) (oa ↑b) else 0) * (z (om ↑x) (oa ↑x) * z (om ↑b) (oa ↑b))
      rw [sum_ob fun m a => ∑ b : Ob, (if m = om b then uD (yl m) a (oa b) else 0) * (z m a * z (om b) (oa b))]; sc m
      --> m : ℕ;  hm : m ∈ range 49
      --> ⊢ qf nf (uD (yl m)) (z m) (z m) = ∑ a ∈ range (nF (yl m)), ∑ b, (if m = om ↑b then uD (yl m) a (oa ↑b) else 0) * (z m a * z (om ↑b) (oa ↑b))
      obtain ⟨p, -, -, q⟩ := FB.F _ (yl_lt m)
      --> p : nF (yl m) ≤ nf;  q : ∀ a < nf, ∀ b < nf, a < nF (yl m) ∧ b < nF (yl m) ∨ uD (yl m) a b = 0
      symm; refine sum_subset_zero_on_sdiff (range_mono p) (fun a h => sum_eq_zero fun b k => ?_) fun a h => ?_
      --> a : ℕ;  h : a ∈ range nf \ range (nF (yl m));  b : ℕ;  k : b ∈ range nf
      --> ⊢ z m a * uD (yl m) a b * z m b = 0
      · simp at h k; /-> h : a < nf ∧ nF (yl m) ≤ a;  k : b < nf -/ simp [(q a h.1 b k).resolve_left (by omega)]
      --> a : ℕ;  h : a ∈ range (nF (yl m))  ⊢ … = ∑ j ∈ range nf, z m a * uD (yl m) a j * z m j
      rw [sum_ob fun M b => (if m = M then uD (yl m) a b else 0) * (z m a * z M b)]; simp [mem_range.1 hm]
      --> ⊢ ∑ x ∈ range (nF (yl m)), uD (yl m) a x * (z m a * z m x) = ∑ j ∈ range nf, z m a * uD (yl m) a j * z m j
      refine sum_subset_zero_on_sdiff (range_mono p) (fun b k => ?_) fun _ _ => by ring
      --> b : ℕ;  k : b ∈ range nf \ range (nF (yl m))  ⊢ z m a * uD (yl m) a b * z m b = 0
      simp at h k; /-> h : a < nF (yl m);  k : b < nf ∧ nF (yl m) ≤ b -/ simp [(q a (by omega) b k.1).resolve_left (by omega)]
    --> ⊢ ∑ x ∈ range 49, ∑ i ∈ range nf, mv (YC (yl x)) (M3 1 0 (fun x => f (x + R)) x) i ^ 2 = …
    sc m i; simp only [mv, M3_sh, sum_mul, mul_assoc]; /-> m : ℕ;  hm : m ∈ range 49;  i : ℕ;  hi : i ∈ range nf  ⊢ (∑ x ∈ range nf, YC (yl m) i x * ∫ (x_1 : Space), F3 1 0 m x (x_1 - R) * f x_1) ^ 2 = (∫ (x : Space), ∑ x_1 ∈ range nf, YC (yl m) i x_1 * (F3 1 0 m x_1 (x - R) * f x)) ^ 2 -/ rw [(HI.sum _ fun j _ => (c.bm.muli (k m j).2).hi.cmul _).2]
  --> x : Fin (n + 3) → Space
  --> ⊢ … = (↑n + 3) * (↑n + 2) / 2 * Wb (x 0 - R, x 1 - R) + Csos + ∑ i ∈ range 49, ∑ i_1 ∈ range nf, 2 * ∫ (x : Space), (∑ i_2 ∈ range nf, YC (yl i) i_1 i_2 * F3 1 0 i i_2 (x - R)) ^ 2
  congr 1; unfold Ccore; sc m i; simp only [sq]; congr 1
  --> m : ℕ;  hm : m ∈ range 49;  i : ℕ;  hi : i ∈ range nf
  --> ⊢ ∑ j ∈ range nf, YC (yl m) i j * ∑ J ∈ range nf, YC (yl m) i J * Spp (yl m) j J = ∫ (x : Space), (∑ i_1 ∈ range nf, YC (yl m) i i_1 * F3 1 0 m i_1 (x - R)) * ∑ i_1 ∈ range nf, YC (yl m) i i_1 * F3 1 0 m i_1 (x - R)
  refine (HI.bil _ _ _ _ fun j _ J _ => ⟨(k m j).1.imul (k m J).2, ?_⟩).2.symm
  --> j : ℕ;  x✝¹ : j ∈ range nf;  J : ℕ;  x✝ : J ∈ range nf
  --> ⊢ ∫ (x : Space), (fun x => F3 1 0 m j (x - R) * F3 1 0 m J (x - R)) x = Spp (yl m) j J
  have := F3_gram 0 (mem_range.1 hm) (mem_range.1 hm) j J
  --> this : (∫ (x : Space), F3 1 0 m j x * F3 1 0 m J x = if m = m then FG 1 (yl m) 0 2 0 j 0 J else 0) ∨ 2 < 0
  rw [← integral_sub_right_eq_self _ R] at this; /-> this : (∫ (x : Space), F3 1 0 m j (x - R) * F3 1 0 m J (x - R) ∂volume = …) ∨ 2 < 0 -/ simpa [Spp] using this
lemma valid_P : ∃ (P : QF) (K : ℝ), (∀ n R, Valid (n := n) (fun f => P fun x => f (x + R)) fun _ => K) ∧ ∀ f, 0 ≤ P f ∧ 0 ≤ UF f + P f := by
  refine ⟨fun f => ∑ m ∈ range 49, ∑ i ∈ range nf, ∑ j ∈ range nf, |uD (yl m) i j| * (M3 1 2 f m i ^ 2 + M3 1 2 f m j ^ 2),
    ∑ m ∈ range 49, ∑ i ∈ range nf, ∑ j ∈ range nf, |uD (yl m) i j| * (2 * (∫ x, F3 1 2 m i x ^ 2) + 2 * ∫ x, F3 1 2 m j x ^ 2), fun n R => ?_, fun f => ⟨by positivity, ?_⟩⟩
  --> n : ℕ;  R : Space
  --> ⊢ Valid (fun f => (fun f => ∑ m ∈ range 49, ∑ i ∈ range nf, ∑ j ∈ range nf, |uD (yl m) i j| * (M3 1 2 f m i ^ 2 + M3 1 2 f m j ^ 2)) fun x => f (x + R)) fun x => ∑ m ∈ range 49, ∑ i ∈ range nf, ∑ j ∈ range nf, |uD (yl m) i j| * ((2 * ∫ (x : Space), F3 1 2 m i x ^ 2) + 2 * ∫ (x : Space), F3 1 2 m j x ^ 2)
  · have p (m i) := pauli (n := n) (F3_nice le_rfl m i R)
    --> p : ∀ (m i : ℕ), Valid (fun f => (∫ (x : Space), F3 1 2 m i (x - R) * f x) ^ 2) fun x => 2 * ∫ (x : Space), F3 1 2 m i (x - R) ^ 2
    have e (m i) : ∫ x, F3 1 2 m i (x - R) ^ 2 = ∫ x, F3 1 2 m i x ^ 2 := integral_sub_right_eq_self (F3 1 2 m i · ^ 2) R
    simp only [← M3_sh, e] at p
    --> p : ∀ (m i : ℕ), Valid (fun f => M3 1 2 (fun x => f (x + R)) m i ^ 2) fun x => 2 * ∫ (x : Space), F3 1 2 m i x ^ 2
    exact .sum _ fun m _ => .sum _ fun i _ => .sum _ fun j _ => ((p m i).add (p m j)).cmul (abs_nonneg _)
  --> f : Space → ℝ
  --> ⊢ 0 ≤ UF f + (fun f => ∑ m ∈ range 49, ∑ i ∈ range nf, ∑ j ∈ range nf, |uD (yl m) i j| * (M3 1 2 f m i ^ 2 + M3 1 2 f m j ^ 2)) f
  rw [UF, ← sum_add_distrib]; refine sum_nonneg fun m _ => ?_
  --> m : ℕ;  x✝ : m ∈ range 49
  --> ⊢ 0 ≤ qf nf (uD (yl m)) (M3 1 2 f m) (M3 1 2 f m) + ∑ i ∈ range nf, mv (YC (yl m)) (M3 1 0 f m) i ^ 2 + …
  rw [add_right_comm]; refine add_nonneg ?_ (by positivity)
  --> ⊢ 0 ≤ qf nf (uD (yl m)) (M3 1 2 f m) (M3 1 2 f m) + ∑ i ∈ range nf, ∑ j ∈ range nf, |uD (yl m) i j| * (M3 1 2 f m i ^ 2 + M3 1 2 f m j ^ 2)
  simp only [qf, ← sum_add_distrib]; refine sum_nonneg fun i _ => sum_nonneg fun j _ => ?_
  --> i : ℕ;  x✝¹ : i ∈ range nf;  j : ℕ;  x✝ : j ∈ range nf
  --> ⊢ 0 ≤ M3 1 2 f m i * uD (yl m) i j * M3 1 2 f m j + |uD (yl m) i j| * (M3 1 2 f m i ^ 2 + M3 1 2 f m j ^ 2)
  generalize M3 1 2 f m = z, uD (yl m) i j = u
  --> z : ℕ → ℝ;  u : ℝ  ⊢ 0 ≤ z i * u * z j + |u| * (z i ^ 2 + z j ^ 2)
  rcases abs_cases u with ⟨a, b⟩ | ⟨a, b⟩ <;> rw [a] <;> nlinarith [sq_nonneg (z i + z j), sq_nonneg (z i - z j)]
lemma decay : ∃ D, ∀ x (s : Finset Z3), (∀ j ∈ s, D ≤ ‖x - RR j‖) → ∑ j ∈ s, (GS (ty j) ‖x - RR j‖ + GS 4 ‖x - RR j‖) ≤ wsup - mu := by
  obtain ⟨C, l⟩ : ∃ C, LB (fun _ => gau 0.005) C := ⟨_, fun x => (flat_gen le_rfl le_rfl (fun x h => ⟨by unfold thu gau; positivity, sum_le_sum fun o _ => (thu_bd le_rfl h (abs_nonneg x) h o).2⟩) x).imp fun _ h => ⟨h.1, h.2.2⟩⟩
  --> C : ℝ;  l : LB (fun x => gau 5e-3) C
  let K := ∑ g ∈ range 5, ∑ s ∈ range (gn g), |gc g s|
  have t : Filter.Tendsto (fun D => 2 * K * gau 0.005 D * C) .atTop (nhds (2 * K * 0 * C)) :=
    ((tendsto_exp_atBot.comp ((Filter.tendsto_pow_atTop two_ne_zero).const_mul_atTop_of_neg (by norm_num))).const_mul _).mul_const _
  obtain ⟨D, d, e⟩ := ((Filter.eventually_ge_atTop 0).and (t.eventually_le_const (u := wsup - mu) (by simp [FA.Far.1]))).exists
  --> D : ℝ;  d : 0 ≤ D;  e : 2 * K * gau 5e-3 D * C ≤ wsup - mu
  have b (g) (h : g < 2 ∨ g = 4) (r) (k : D ≤ r) : GS g r ≤ K * (gau 0.005 D * gau 0.005 r) := by
    have := gau_pos 0.005 D; have := gau_pos 0.005 r
    --> this✝ : 0 < gau 5e-3 D;  this : 0 < gau 5e-3 r
    grw [← gau_mono (by norm_num) d k, ← gau_add]
    --> ⊢ GS g r ≤ K * gau (5e-3 + 5e-3) r
    refine le_trans ?_ (mul_le_mul_of_nonneg_right (single_le_sum (a := g) (fun _ _ => by positivity) (by simp; omega)) (gau_pos ..).le)
    --> ⊢ GS g r ≤ (∑ s ∈ range (gn g), |gc g s|) * gau (5e-3 + 5e-3) r
    rw [sum_mul]; refine sum_le_sum fun s hs => mul_le_mul (le_abs_self _) ?_ (gau_pos ..).le (abs_nonneg _)
    --> s : ℕ;  hs : s ∈ range (gn g)  ⊢ gau (ga g s) r ≤ gau (5e-3 + 5e-3) r
    have := ((FA.G g (by omega)).2 s (mem_range.1 hs)).1
    --> this : ga g 0 ≤ ga g s
    unfold gau; gcongr; obtain ⟨-, a, b, c, -⟩ := FA.Far
    --> a : 1e-2 ≤ ga 0 0;  b : 1e-2 ≤ ga 1 0;  c : 1e-2 ≤ ga 4 0  ⊢ 5e-3 + 5e-3 ≤ ga g s
    obtain rfl | rfl | rfl : g = 0 ∨ g = 1 ∨ g = 4 := by omega
    --> ⊢ 5e-3 + 5e-3 ≤ ga 0 s
    all_goals linarith
  refine ⟨D, fun x s h => le_trans ?_ e⟩
  --> x : Space;  s : Finset Z3;  h : ∀ j ∈ s, D ≤ ‖x - RR j‖
  --> ⊢ ∑ j ∈ s, (GS (ty j) ‖x - RR j‖ + GS 4 ‖x - RR j‖) ≤ 2 * K * gau 5e-3 D * C
  have := gau_pos 0.005 D
  --> this : 0 < gau 5e-3 D
  grw [← l.fin (fun _ _ _ _ => (gau_pos ..).le) x s, mul_sum]
  --> ⊢ ∑ j ∈ s, (GS (ty j) ‖x - RR j‖ + GS 4 ‖x - RR j‖) ≤ ∑ i ∈ s, 2 * K * gau 5e-3 D * LS (fun x => gau 5e-3) x i
  exact sum_le_sum fun j k => by unfold LS; /-> j : Z3;  k : j ∈ s  ⊢ GS (ty j) ‖x - RR j‖ + GS 4 ‖x - RR j‖ ≤ 2 * K * gau 5e-3 D * (fun x => gau 5e-3) (ty j) ‖x - RR j‖ -/ linarith [b _ (.inl (ty_lt j)) _ (h j k), b _ (.inr rfl) _ (h j k)]
lemma G4_nn {r} (h : 0 ≤ r) : 0 ≤ GS 4 r := by
  obtain ⟨-, -, -, -, a, b, c, d⟩ := FA.Far
  --> a : bp 9 0 ≤ 0;  b : 0 ≤ bend 9;  c : 0 ≤ gtail 4 (bend 9)
  --> d : ∀ gi < bn 9, ∀ gj < bsub 9 gi + 1, 0 ≤ pt 9 gi gj ∧ 0 ≤ glo 4 (pt 9 gi gj) (pt 9 gi (gj + 1))
  rcases le_or_gt (bend 9) r with l | l; /-> l : bend 9 ≤ r -/ · exact gtail_use (by omega) b l c (by simp)
  --> l : r < bend 9
  obtain ⟨i, p, j, q, u, v⟩ := grid (a.trans h) l
  --> i : ℕ;  p : i < bn 9;  j : ℕ;  q : j < bsub 9 i + 1;  u : pt 9 i j ≤ r;  v : r ≤ pt 9 i (j + 1)
  exact (d i p j q).2.trans (glo_le _ (d i p j q).1 u v)
lemma Vex_le {S r} (h : S < 2) (k : 0 < r) : Vex S r ≤ GS S r + GS 4 r + 16 * (ind 1e-8 r / r) := by
  obtain ⟨a, b, c, d, e⟩ := FA.V S h
  --> a : bp S 0 ≤ 1e-8;  b : 0 < bend S
  --> c : ∀ gi < bn S, ∀ gj < bsub S gi + 1, 0 < pt S gi gj ∧ Vex S (pt S gi gj) ≤ glo S (pt S gi gj) (pt S gi (gj + 1)) + glo 4 (pt S gi gj) (pt S gi (gj + 1))
  --> d : Vex S (bend S) ≤ gtail 4 (bend S);  e : ∀ c < 3, ga 4 0 ≤ 1 / (4 * (tau0 / 2 + cw S c))
  have t {c} (k : c ∈ range 3) := (cw_ok h (mem_range.1 k)).imp_right (add_pos (half_pos tau0_pos))
  --> t : ∀ {c : ℕ}, c ∈ range 3 → 0 ≤ cq S c ∧ 0 < tau0 / 2 + cw S c
  have g := GS_nn (.inl h) r
  --> g : 0 ≤ GS S r
  unfold ind; split_ifs with l
  --> l : r ≤ 1e-8  ⊢ Vex S r ≤ GS S r + GS 4 r + 16 * (1 / r)
  · have : Vex S r ≤ ∑ c ∈ range 3, cq S c * (1 / r) := sum_le_sum fun c m => mul_le_mul_of_nonneg_left (by rw [Wt_eq _ k.ne']; exact sub_le_self _ (Et_nn (t m).2 r)) (t m).1
    rw [← sum_mul, (FA.Cl S h).1] at this
    --> this : Vex S r ≤ ↑(1 + 15 * S) * (1 / r)
    exact le_add_of_nonneg_of_le (add_nonneg g (G4_nn k.le)) (this.trans (by gcongr; norm_cast; /-> ⊢ 1 + 15 * S ≤ 16 -/ omega))
  --> l : ¬r ≤ 1e-8  ⊢ Vex S r ≤ GS S r + GS 4 r + 16 * (0 / r)
  rw [zero_div, mul_zero, add_zero]; rcases le_or_gt (bend S) r with w | w
  --> w : bend S ≤ r  ⊢ Vex S r ≤ GS S r + GS 4 r
  · refine le_add_of_nonneg_of_le g (gtail_use (by omega) b.le w d ?_)
    --> ⊢ Vex S r ≤ Vex S (bend S) * (gau (ga 4 0) r / gau (ga 4 0) (bend S))
    simp only [Vex, sum_mul, mul_assoc]; /-> ⊢ ∑ c ∈ range 3, cq S c * Wt (tau0 / 2 + cw S c) r ≤ ∑ x ∈ range 3, cq S x * (Wt (tau0 / 2 + cw S x) (bend S) * …) -/ exact sum_le_sum fun c m => mul_le_mul_of_nonneg_left (Wt_dec (t m).2 (e c (mem_range.1 m)) b w) (t m).1
  --> w : r < bend S  ⊢ Vex S r ≤ GS S r + GS 4 r
  obtain ⟨i, p, j, q, u, v⟩ := grid (by linarith) w
  --> i : ℕ;  p : i < bn S;  j : ℕ;  q : j < bsub S i + 1;  u : pt S i j ≤ r;  v : r ≤ pt S i (j + 1)
  obtain ⟨p, q⟩ := c i p j q
  --> p : 0 < pt S i j
  --> q : Vex S (pt S i j) ≤ glo S (pt S i j) (pt S i (j + 1)) + glo 4 (pt S i j) (pt S i (j + 1))
  exact (sum_le_sum fun c m => mul_le_mul_of_nonneg_left (Wt_mono (t m).2 p u) (t m).1).trans (q.trans (add_le_add (glo_le _ p.le u v) (glo_le _ p.le u v)))
lemma lower_n : ∃ (d : ℕ) (C : ℝ), ∀ n N u ψ, IsState (N+3) u ψ → 2⁻¹ * NNn n + (N+3) * (mu - wsup - (3.945 / AW ^ 2 + 2e-6) - Et tau0 0 / 2) - 2 * n ^ 3 * (Csos + Ccore) -
    C * ((2 * n + 4 * MM * (d+6)) ^ 3 - (2 * n) ^ 3) - 2 * (n / MM + 2 * d + 8) ^ 3 * cost ≤ energy (coulomb (crystal n)) ψ := by
  obtain ⟨P, K, P1, P2⟩ := valid_P
  --> P : QF;  K : ℝ;  P1 : ∀ (n : ℕ) (R : Space), Valid (fun f => P fun x => f (x + R)) fun x => K
  --> P2 : ∀ (f : Space → ℝ), 0 ≤ P f ∧ 0 ≤ UF f + P f
  obtain ⟨D, hD⟩ := decay
  --> D : ℝ
  --> hD : ∀ (x : Space) (s : Finset Z3), (∀ j ∈ s, D ≤ ‖x - RR j‖) → ∑ j ∈ s, (GS (ty j) ‖x - RR j‖ + GS 4 ‖x - RR j‖) ≤ wsup - mu
  have L := LL_pos; have M := MM_pos
  --> L : 0 < LL;  M : 0 < MM
  obtain ⟨d, hd⟩ := exists_nat_ge (D / LL); rw [div_le_iff₀ L] at hd
  --> d : ℕ;  hd : D ≤ ↑d * LL
  refine ⟨d, |Csos + Ccore + K|, fun n N u ψ ⟨k, c, p, o⟩ => ?_⟩
  --> n N u : ℕ;  ψ : (Fin (N + 3) → Space) → ℝ;  x✝ : IsState (N + 3) u ψ;  k : ContDiff ℝ (↑⊤) ψ
  --> c : HasCompactSupport ψ
  --> p : ∀ (i j : Fin (N + 3)), i ≠ j → (↑i < u ↔ ↑j < u) → ∀ (x : Fin (N + 3) → Space), ψ (x ∘ ⇑(Equiv.swap i j)) = -ψ x
  --> o : ∫ (x : Fin (N + 3) → Space), ψ x ^ 2 = 1
  --> ⊢ … - |Csos + Ccore + K| * … - … ≤ energy (coulomb (crystal n)) ψ
  replace k : C1 ψ := k.of_le (by simp)
  replace c : CC ψ := ⟨k.continuous, c⟩
  obtain ⟨E, hE⟩ : ∃ E, E = 2 * MM * (d+6) := ⟨_, rfl⟩
  rify at hE
  --> hE : ↑E = 2 * ↑MM * (↑d + 6)
  let Λ : Finset Z3 := Fintype.piFinset fun _ => Ico (-E) (2 * n + E)
  have sub : CB (2 * n) ⊆ Λ := Fintype.piFinset_subset _ _ fun _ => Ico_subset_Ico (by omega) (by omega)
  have v := (Valid.sum Λ fun j _ => (valid_site (n := N) (RR j)).cmul (ty j).cast_nonneg).add (.sum (Λ \ CB (2 * n)) fun j _ => (P1 N (RR j)).cmul (ty j).cast_nonneg)
  --> v : Valid (fun f => (∑ i ∈ Λ, ↑(ty i) * UF fun x => f (x + RR i)) + ∑ i ∈ Λ \ CB (2 * n), ↑(ty i) * P fun x => f (x + RR i)) fun x => ∑ i ∈ Λ, ↑(ty i) * ((↑N + 3) * (↑N + 2) / 2 * Wb (x 0 - RR i, x 1 - RR i) + Csos + Ccore) + ∑ i ∈ Λ \ CB (2 * n), ↑(ty i) * K
  let w (x) := ∑ j ∈ CB (2 * n), (GS (ty j) ‖x - RR j‖ + GS 4 ‖x - RR j‖) + (mu - wsup)
  have bw : BM w := .add (.sum _ fun j _ => ((GS_bm (by have := ty_lt j; omega)).add (GS_bm (by omega))).comp (by fun_prop)) (.const _)
  have k1 : (n / MM : ℕ) * LL ≤ 5.84 * n ∧ 5.84 * n ≤ (n / MM : ℕ) * LL + LL := by
    have a := Nat.div_mul_le_self n MM; have b := Nat.lt_div_mul_add (a := n) M
    --> a : n / MM * MM ≤ n;  b : n < n / MM * MM + MM
    generalize n / MM = q at *; rify at a b; unfold LL; /-> q : ℕ;  a : ↑q * ↑MM ≤ ↑n;  b : ↑n < ↑q * ↑MM + ↑MM  ⊢ ↑q * (5.84 * ↑MM) ≤ 5.84 * ↑n ∧ 5.84 * ↑n ≤ ↑q * (5.84 * ↑MM) + 5.84 * ↑MM -/ constructor <;> linarith
  have dL : 0 ≤ d * LL := by positivity
  have O := onebody v p k c o Λ (CB (2 * n)) bw (-(d+3) * LL) (n / MM + 2 * d + 8) (fun x => by
      --> x : Space  ⊢ w x ≤ Vper x + mu
      have a := sum_le_hasSum (CB (2 * n)) (fun j _ => GS_nn (.inl (ty_lt j)) _) (Vper_hs x)
      --> a : ∑ i ∈ CB (2 * n), GS (ty i) ‖x - RR i‖ ≤ Vper x
      have b := lb_w.fin (fun _ _ _ => G4_nn) x (CB (2 * n))
      --> b : ∑ j ∈ CB (2 * n), LS (fun x => GS 4) x j ≤ wsup
      simp only [w, sum_add_distrib, LS] at a b ⊢; /-> b : ∑ j ∈ CB (2 * n), GS 4 ‖x - RR j‖ ≤ wsup  ⊢ ∑ x_1 ∈ CB (2 * n), GS (ty x_1) ‖x - RR x_1‖ + ∑ x_1 ∈ CB (2 * n), GS 4 ‖x - RR x_1‖ + (mu - wsup) ≤ Vper x + mu -/ linarith)
    (fun f => le_add_of_nonneg_right (sum_nonneg fun j _ => mul_nonneg (by positivity) (P2 _).1))
    (fun j h => Fintype.mem_piFinset.2 fun i => by
      --> j : Z3
      --> h : ∀ (d_1 : Fin 3), -(↑d + 3) * LL ≤ (RR j).ofLp d_1 ∧ (RR j).ofLp d_1 ≤ -(↑d + 3) * LL + ↑(n / MM + 2 * d + 8) * LL
      --> i : Fin 3  ⊢ j i ∈ Ico (-↑E) (2 * ↑n + ↑E)
      have := h i; rw [mem_Ico]; rify; simp only [Nat.cast_add, Nat.cast_mul, Nat.cast_ofNat, RR_ap, LL] at this k1 L; /-> L : 0 < 5.84 * ↑MM;  k1 : ↑(n / MM) * (5.84 * ↑MM) ≤ 5.84 * ↑n ∧ 5.84 * ↑n ≤ ↑(n / MM) * (5.84 * ↑MM) + 5.84 * ↑MM;  this : -(↑d + 3) * (5.84 * ↑MM) ≤ 2.92 * ↑(j i) ∧ 2.92 * ↑(j i) ≤ -(↑d + 3) * (5.84 * ↑MM) + (↑(n / MM) + 2 * ↑d + 8) * (5.84 * ↑MM)  ⊢ -↑E ≤ ↑(j i) ∧ ↑(j i) < 2 * ↑n + ↑E -/ constructor <;> linarith)
    fun f h => by
      --> f : Space → ℝ
      --> h : ∀ (x : Space), (∀ (d_1 : Fin 3), -(↑d + 3) * LL + 2 * LL ≤ x.ofLp d_1 ∧ x.ofLp d_1 ≤ -(↑d + 3) * LL + ↑(n / MM + 2 * d + 8) * LL - 2 * LL) → f x = 0
      --> ⊢ (0 ≤ (∑ i ∈ Λ, ↑(ty i) * UF fun x => f (x + RR i)) + ∑ i ∈ Λ \ CB (2 * n), ↑(ty i) * P fun x => f (x + RR i)) ∧ ∀ (x : Space), w x * f x ^ 2 ≤ 0
      have far (x) (e : f x ≠ 0) (j) (m : j ∈ CB (2 * n)) : d * LL + LL ≤ ‖x - RR j‖ := le_of_not_gt fun l => e <| h x fun i => by
        --> x : Space;  e : f x ≠ 0;  j : Z3;  m : j ∈ CB (2 * n);  l : ‖x - RR j‖ < ↑d * LL + LL;  i : Fin 3
        --> ⊢ -(↑d + 3) * LL + 2 * LL ≤ x.ofLp i ∧ x.ofLp i ≤ -(↑d + 3) * LL + ↑(n / MM + 2 * d + 8) * LL - 2 * LL
        have a := abs_lt.1 ((abs_co _ i).trans_lt l); have b := mem_Ico.1 (Fintype.mem_piFinset.1 m i)
        --> a : -(↑d * LL + LL) < (x - RR j).ofLp i ∧ (x - RR j).ofLp i < ↑d * LL + LL
        --> b : 0 ≤ j i ∧ j i < ↑(2 * n)
        rify at b; simp only [Nat.cast_add, Nat.cast_mul, Nat.cast_ofNat, RR_ap, PiLp.sub_apply] at a ⊢; /-> a : -(↑d * LL + LL) < x.ofLp i - 2.92 * ↑(j i) ∧ x.ofLp i - 2.92 * ↑(j i) < ↑d * LL + LL;  b : 0 ≤ ↑(j i) ∧ ↑(j i) < 2 * ↑n  ⊢ -(↑d + 3) * LL + 2 * LL ≤ x.ofLp i ∧ x.ofLp i ≤ -(↑d + 3) * LL + (↑(n / MM) + 2 * ↑d + 8) * LL - 2 * LL -/ constructor <;> linarith
      refine ⟨?_, fun x => ?_⟩
      --> ⊢ 0 ≤ (∑ i ∈ Λ, ↑(ty i) * UF fun x => f (x + RR i)) + ∑ i ∈ Λ \ CB (2 * n), ↑(ty i) * P fun x => f (x + RR i)
      · rw [← sum_sdiff sub, sum_eq_zero (s := CB _) fun j m => ?_, add_zero, ← sum_add_distrib]
        --> ⊢ 0 ≤ ∑ x ∈ Λ \ CB (2 * n), ((↑(ty x) * UF fun x_1 => f (x_1 + RR x)) + ↑(ty x) * P fun x_1 => f (x_1 + RR x))
        · exact sum_nonneg fun j _ => by rw [← mul_add]; /-> j : Z3;  x✝ : j ∈ Λ \ CB (2 * n)  ⊢ 0 ≤ ↑(ty j) * ((UF fun x => f (x + RR j)) + P fun x => f (x + RR j)) -/ exact mul_nonneg (by positivity) (P2 _).2
        --> j : Z3;  m : j ∈ CB (2 * n)  ⊢ (↑(ty j) * UF fun x => f (x + RR j)) = 0
        rw [UF_loc (g := fun _ => 0) fun y l => by_contra fun e => by have := far _ e j m; rw [add_sub_cancel_right] at this; have := AW_pos; unfold AW at this; /-> y : Space;  l : ‖y‖ ≤ 2.52;  e : ¬f (y + RR j) = 0;  this✝ : ↑d * LL + LL ≤ ‖y‖;  this : 0 < LL / 2 - 2.521  ⊢ False -/ linarith]
        --> ⊢ (↑(ty j) * UF fun x => 0) = 0
        simp [UF, M3, qf, mv]
      --> x : Space
      by_cases e : f x = 0; /-> e : f x = 0 -/ · simp [e]
      --> e : ¬f x = 0
      exact mul_nonpos_of_nonpos_of_nonneg (by simp only [w]; linarith [hD x _ fun j m => le_trans (by linarith) (far x e j m)]) (sq_nonneg _)
  --> O : ((En ψ fun f => ∫ (y : Space), w y * f y ^ 2) + 16 * En ψ fun f => ∫ (y : Space), Sing (CB (2 * n)) y * f y ^ 2) ≤ (kinetic ψ + (3.945 / AW ^ 2 + 2e-6) * (↑N + 3) + Av ψ fun φ => ∫ (x : Fin (N + 3) → Space), (∑ i ∈ Λ, ↑(ty i) * ((↑N + 3) * (↑N + 2) / 2 * Wb (x 0 - RR i, x 1 - RR i) + Csos + Ccore) + ∑ i ∈ Λ \ CB (2 * n), ↑(ty i) * K) * φ x ^ 2) + 2 * ↑(n / MM + 2 * d + 8) ^ 3 * cost
  have I : HI volume (ψ · ^ 2) 1 := ⟨c.sq.int, o⟩
  have lc : LI (coulomb (N := N+3) (crystal n)) := by
    rw [funext (coul_eq n)]; /-> ⊢ LI fun x => 2⁻¹ * ∑ i, ∑ j, 1 / ‖x i - x j‖ - ∑ i, ∑ a ∈ NB n, ZN a * (1 / ‖x i - XN a‖) + 2⁻¹ * ∑ a ∈ NB n, ∑ b ∈ NB n, ZN a * ZN b * (1 / ‖XN a - XN b‖) -/ exact .add (.sub (.lmul (.sum _ fun _ _ => .sum _ fun _ _ => li2 _ _) (.const _)) (.sum _ fun _ _ => .sum _ fun _ _ => (li1 _ _).lmul (.const _))) (BM.const _).li
  have Q := ((((Av_pot v.l c).sub (En_pot (bw.comp (measurable_pi_apply 0)).li c).2).sub ((En_pot (Sing_li (CB (2 * n)) 0) c).2.cmul 16)).add
    (I.cmul (2⁻¹ * NNn n + (N+3) * (mu - wsup - Et tau0 0 / 2) - (∑ j ∈ Λ, ty j * (Csos + Ccore) + ∑ j ∈ Λ \ CB (2 * n), ty j * K)))).ae (lc _ c.sq).hi <| ae_good.mono fun x h => by
    --> x : Fin (N + 3) → Space;  h : Function.Injective x ∧ ∀ (i : Fin (N + 3)) (a : Z3 × ℕ), x i ≠ XN a
    --> ⊢ (long)
    have a := onsager n x h.1 h.2
    --> a : 2⁻¹ * ∑ i, ∑ j, Wt tau0 ‖x i - x j‖ - ∑ i, ∑ a ∈ NB n, Vex (oty a.2) ‖x i - XN a‖ + 2⁻¹ * (NNn n - ↑(N + 3) * Et tau0 0) ≤ coulomb (crystal n) x
    --> ⊢ (long)
    have b := sum_le_sum (s := univ) fun i _ => sum_le_sum (s := NB n) fun a _ => Vex_le (oty_lt a.2) (norm_sub_pos_iff.2 (h.2 i a))
    --> b : ∑ i, ∑ i_1 ∈ NB n, Vex (oty i_1.2) ‖x i - XN i_1‖ ≤ ∑ i, ∑ i_1 ∈ NB n, (GS (oty i_1.2) ‖x i - XN i_1‖ + GS 4 ‖x i - XN i_1‖ + 16 * (ind 1e-8 ‖x i - XN i_1‖ / ‖x i - XN i_1‖))
    --> ⊢ (long)
    have e (y) : w y = ∑ a ∈ NB n, (GS (oty a.2) ‖y - XN a‖ + GS 4 ‖y - XN a‖) + (mu - wsup) := by
      simp only [w, sum_JB]; congr 1; sc a; rw [ty_JT _ (mem_product.1 ha).2]; /-> a : Z3 × ℕ;  ha : a ∈ NB n  ⊢ GS (oty a.2) ‖y - RR (JT a.1 a.2)‖ + GS 4 ‖y - RR (JT a.1 a.2)‖ = GS (oty a.2) ‖y - XN a‖ + GS 4 ‖y - XN a‖ -/ rfl
    have t (x y) : ∑ j ∈ Λ, ty j * Wb (x - RR j, y - RR j) ≤ Wt tau0 ‖x - y‖ := by
      simp only [Wb, sub_sub_sub_cancel_right, ← mul_assoc, ← sum_mul]
      --> ⊢ (∑ i ∈ Λ, ↑(ty i) * ind 2.52 ‖x - RR i‖ * ind 2.52 ‖y - RR i‖) * Wt tau0 ‖x - y‖ ≤ Wt tau0 ‖x - y‖
      refine mul_le_of_le_one_left (Wt_nn _ (norm_nonneg _)) (le_trans (sum_le_sum fun j _ => ?_) ((Dj.of (R := fun S => if S = 1 then 2.52 else 0) (by norm_num) (by norm_num) (by norm_num)).lb.fin (fun _ _ _ _ => ind_nn ..) x Λ))
      --> h : Function.Injective x✝¹ ∧ ∀ (i : Fin (N + 3)) (a : Z3 × ℕ), x✝¹ i ≠ XN a
      --> a : 2⁻¹ * ∑ i, ∑ j, Wt tau0 ‖x✝¹ i - x✝¹ j‖ - ∑ i, ∑ a ∈ NB n, Vex (oty a.2) ‖x✝¹ i - XN a‖ + … ≤ coulomb (crystal n) x✝¹
      --> b : ∑ i, ∑ i_1 ∈ NB n, Vex (oty i_1.2) ‖x✝¹ i - XN i_1‖ ≤ ∑ i, ∑ i_1 ∈ NB n, (GS (oty i_1.2) ‖x✝¹ i - XN i_1‖ + GS 4 ‖x✝¹ i - XN i_1‖ + 16 * (ind 1e-8 ‖x✝¹ i - XN i_1‖ / ‖x✝¹ i - XN i_1‖))
      --> j : Z3;  x✝ : j ∈ Λ
      --> ⊢ ↑(ty j) * ind 2.52 ‖x - RR j‖ * ind 2.52 ‖y - RR j‖ ≤ LS (fun S => ind (if S = 1 then 2.52 else 0)) x j
      unfold LS ind; have := ty_lt j; /-> this : ty j < 2  ⊢ ((↑(ty j) * if ‖x - RR j‖ ≤ 2.52 then 1 else 0) * if ‖y - RR j‖ ≤ 2.52 then 1 else 0) ≤ (fun S r => if r ≤ if S = 1 then 2.52 else 0 then 1 else 0) (ty j) ‖x - RR j‖ -/ interval_cases ty j <;> simp <;> split_ifs <;> simp
    simp only [add_assoc _ Csos, mul_add _ (_ * Wb _), sum_add_distrib (s := Λ), mul_left_comm (ty _ : ℝ), ← mul_sum]
    grw [sum_le_sum fun (σ : Equiv.Perm _) _ => add_le_add_left (add_le_add_left (mul_le_mul_of_nonneg_left (t _ _) (by positivity)) _) _]
    simp only [e, Sing, sum_JB, sum_add_distrib, ← mul_sum, Function.comp, perm2 (fun i j => Wt tau0 ‖x i - x j‖) (by simp [Wt]), sum_const, card_univ, Fintype.card_perm, Fintype.card_fin, nsmul_eq_mul, XN] at a b ⊢
    --> a : 2⁻¹ * ∑ i, ∑ j, Wt tau0 ‖x i - x j‖ - ∑ i, ∑ a ∈ NB n, Vex (oty a.2) ‖x i - RR (JT a.1 a.2)‖ + … ≤ coulomb (crystal n) x
    --> b : ∑ i, ∑ i_1 ∈ NB n, Vex (oty i_1.2) ‖x i - RR (JT i_1.1 i_1.2)‖ ≤ ∑ x_1, ∑ x_2 ∈ NB n, GS (oty x_2.2) ‖x x_1 - RR (JT x_2.1 x_2.2)‖ + ∑ x_1, ∑ x_2 ∈ NB n, GS 4 ‖x x_1 - RR (JT x_2.1 x_2.2)‖ + 16 * ∑ i, ∑ i_1 ∈ NB n, ind 1e-8 ‖x i - RR (JT i_1.1 i_1.2)‖ / ‖x i - RR (JT i_1.1 i_1.2)‖
    --> ⊢ (long)
    have r (x y z : ℝ) : ((N+3).factorial : ℝ)⁻¹ * ((N+3) * (N+2) / 2 * ((N+1).factorial * x) + (N+3).factorial * y + (N+3).factorial * z) = 2⁻¹ * x + y + z := by
      simp only [Nat.factorial_succ]; push_cast; field_simp; /-> ⊢ (↑N + 2) * (↑N + 3) * x + 2 * (↑N + 2 + 1) * (↑N + 1 + 1) * y + 2 * (↑N + 2 + 1) * (↑N + 1 + 1) * z = (↑N + 2 + 1) * (↑N + 1 + 1) * (x + 2 * y + 2 * z) -/ ring
    rw [r]; push_cast at a ⊢; /-> a : … + 2⁻¹ * (NNn n - (↑N + 3) * Et tau0 0) ≤ coulomb (crystal n) x  ⊢ (long) -/ linear_combination ψ x ^ 2 * (a + b)
  have S : ∑ j ∈ Λ, ty j * (Csos + Ccore) + ∑ j ∈ Λ \ CB (2 * n), ty j * K ≤ |Csos + Ccore + K| * ((2 * n + 2 * E) ^ 3 - (2 * n) ^ 3) + 2 * n ^ 3 * (Csos + Ccore) := by
    rw [← sum_sdiff sub, add_right_comm, ← sum_add_distrib, sum_JB, ← sum_oty, sum_mul]
    --> ⊢ ∑ x ∈ Λ \ CB (2 * n), (↑(ty x) * (Csos + Ccore) + ↑(ty x) * K) + ∑ a ∈ NB n, ↑(ty (JT a.1 a.2)) * (Csos + Ccore) ≤ … + ∑ i ∈ NB n, ↑(oty i.2) * (Csos + Ccore)
    refine add_le_add ((sum_le_sum (g := fun _ => |Csos + Ccore + K|) fun j _ => ?_).trans_eq ?_) (sum_le_sum fun a h => by rw [ty_JT _ (mem_product.1 h).2])
    --> j : Z3;  x✝ : j ∈ Λ \ CB (2 * n)  ⊢ ↑(ty j) * (Csos + Ccore) + ↑(ty j) * K ≤ |Csos + Ccore + K|
    · have := ty_lt j; interval_cases ty j <;> simp [le_abs_self]
    --> ⊢ ∑ i ∈ Λ \ CB (2 * n), |Csos + Ccore + K| = |Csos + Ccore + K| * ((2 * ↑n + 2 * ↑E) ^ 3 - (2 * ↑n) ^ 3)
    · rw [sum_sdiff_eq_sub sub]; simp [Λ, CB_card, show (2 * n + E + E : ℤ).toNat = 2 * n + 2 * E by omega]; /-> ⊢ (2 * ↑n + 2 * ↑E) ^ 3 * |Csos + Ccore + K| - (2 * ↑n) ^ 3 * |Csos + Ccore + K| = … -/ ring
  have T : ((n / MM + 2 * d + 8 : ℕ) : ℝ) ^ 3 * cost ≤ (n / MM + 2 * d + 8) ^ 3 * cost := by
    push_cast; gcongr; /-> ⊢ 0 ≤ cost -/ · unfold cost kcost; /-> ⊢ 0 ≤ ∑ a ∈ range MM, ∑ b ∈ range MM, ∑ c ∈ range (2 * MM), ∑ v ∈ range (kny (ksym a b c 6)), ∑ i ∈ range (ksz (ksym a b c 6)), kY (ksym a b c 6) v i ^ 2 -/ positivity
    --> ⊢ ↑(n / MM) ≤ ↑n / ↑MM
    exact Nat.cast_div_le
  rw [hE] at S; unfold energy; /-> S : … ≤ |Csos + Ccore + K| * ((2 * ↑n + 2 * (2 * ↑MM * (↑d + 6))) ^ 3 - (2 * ↑n) ^ 3) + 2 * ↑n ^ 3 * (Csos + Ccore)  ⊢ … ≤ kinetic ψ + ∫ (x : Fin (N + 3) → Space), coulomb (crystal n) x * ψ x ^ 2 -/ linear_combination O + Q + S + 2 * T
open Filter in
theorem lower_bound {b} (h : b < lower) : Claim b := by
  obtain ⟨d, C, k⟩ := lower_n
  --> d : ℕ;  C : ℝ
  --> k : ∀ (n N u : ℕ) (ψ : (Fin (N + 3) → Space) → ℝ), IsState (N + 3) u ψ → 2⁻¹ * NNn n + (↑N + 3) * (mu - wsup - (3.945 / AW ^ 2 + 2e-6) - Et tau0 0 / 2) - 2 * ↑n ^ 3 * (Csos + Ccore) - C * ((2 * ↑n + 4 * ↑MM * (↑d + 6)) ^ 3 - (2 * ↑n) ^ 3) - 2 * (↑n / ↑MM + 2 * ↑d + 8) ^ 3 * cost ≤ energy (coulomb (crystal n)) ψ
  have t := (Continuous.tendsto (f := fun x : ℝ => C * ((2 + 4 * MM * (d+6) * x) ^ 3 - 2 ^ 3) + 2 * (1 / MM + (2 * d + 8) * x) ^ 3 * cost) (by fun_prop) 0).comp tendsto_inv_atTop_nhds_zero_nat
  --> t : Tendsto ((fun x => C * ((2 + 4 * ↑MM * (↑d + 6) * x) ^ 3 - 2 ^ 3) + 2 * (1 / ↑MM + (2 * ↑d + 8) * x) ^ 3 * cost) ∘ fun n => (↑n)⁻¹) atTop (nhds (C * ((2 + 4 * ↑MM * (↑d + 6) * 0) ^ 3 - 2 ^ 3) + 2 * (1 / ↑MM + (2 * ↑d + 8) * 0) ^ 3 * cost))
  filter_upwards [NN_lim (sub_lt_self _ (sub_pos.2 h)), t.eventually_le_const (lt_add_of_pos_right _ (sub_pos.2 h)), eventually_gt_atTop 0] with n p q r
  --> n : ℕ;  p : NNsum - (lower - b) ≤ NNn n / ↑n ^ 3
  --> q : ((fun x => C * ((2 + 4 * ↑MM * (↑d + 6) * x) ^ 3 - 2 ^ 3) + 2 * (1 / ↑MM + (2 * ↑d + 8) * x) ^ 3 * cost) ∘ fun n => (↑n)⁻¹) n ≤ C * ((2 + 4 * ↑MM * (↑d + 6) * 0) ^ 3 - 2 ^ 3) + 2 * (1 / ↑MM + (2 * ↑d + 8) * 0) ^ 3 * cost + (lower - b)
  --> r : 0 < n
  --> ⊢ ∀ (ψ : (Fin (38 * n ^ 3) → Space) → ℝ), IsState (38 * n ^ 3) (19 * n ^ 3) ψ → 2 * ↑n ^ 3 * b ≤ energy (coulomb (crystal n)) ψ
  obtain ⟨N, e⟩ : ∃ N, 38 * n ^ 3 = N + 3 := Nat.exists_eq_add_of_le' (by have := pow_pos r 3; /-> this : 0 < n ^ 3  ⊢ 3 ≤ 38 * n ^ 3 -/ omega)
  rw [e]; refine fun ψ s => le_trans ?_ (k n N _ ψ s)
  --> ψ : (Fin (N + 3) → Space) → ℝ;  s : IsState (N + 3) (19 * n ^ 3) ψ
  --> ⊢ 2 * ↑n ^ 3 * b ≤ 2⁻¹ * NNn n + (↑N + 3) * (mu - wsup - (3.945 / AW ^ 2 + 2e-6) - Et tau0 0 / 2) - 2 * ↑n ^ 3 * (Csos + Ccore) - C * ((2 * ↑n + 4 * ↑MM * (↑d + 6)) ^ 3 - (2 * ↑n) ^ 3) - 2 * (↑n / ↑MM + 2 * ↑d + 8) ^ 3 * cost
  rify at e; rw [← e]
  --> e : 38 * ↑n ^ 3 = ↑N + 3
  --> ⊢ 2 * ↑n ^ 3 * b ≤ 2⁻¹ * NNn n + 38 * ↑n ^ 3 * … - 2 * ↑n ^ 3 * (Csos + Ccore) - … - …
  linear_combination (norm := skip) (n:ℝ) ^ 3 * (2⁻¹ * p + q + 2⁻¹ * h.le)
  --> ⊢ 2 * ↑n ^ 3 * b + ↑n ^ 3 * (2⁻¹ * (NNn n / ↑n ^ 3) + (C * ((2 + 4 * ↑MM * (↑d + 6) * 0) ^ 3 - 2 ^ 3) + 2 * (1 / ↑MM + (2 * ↑d + 8) * 0) ^ 3 * cost + (lower - b)) + 2⁻¹ * lower) - (… + ↑n ^ 3 * (2⁻¹ * (NNsum - (lower - b)) + ((fun x => C * ((2 + 4 * ↑MM * (↑d + 6) * x) ^ 3 - 2 ^ 3) + 2 * (1 / ↑MM + (2 * ↑d + 8) * x) ^ 3 * cost) ∘ fun n => (↑n)⁻¹) n + 2⁻¹ * b)) ≤ 0
  apply le_of_eq; simp only [Function.comp, lower, ← show AW = 5.84 * MM / 2 - 2.521 from rfl]
  have := MM_pos; have := AW_pos; field_simp; /-> this✝ : 0 < MM;  this : 0 < AW  ⊢ (long) -/ ring
end
end

/-! ## Spl -/
section
open MeasureTheory Finset Real Numerics
noncomputable section
def Chn (G : ℕ → ℝ → ℝ) := Continuous (G 0) ∧ ∀ k x, HasDerivAt (G (k+1)) (G k x) x
lemma Chn.c {G} (h : Chn G) (k) : Continuous (G k) := by cases k; /-> ⊢ Continuous (G 0) -/ exacts [h.1, continuous_iff_continuousAt.2 fun x => (h.2 _ x).continuousAt]
lemma Chn.sh {G} (h : Chn G) (n y) : Chn fun k x => G (n + k) (x - y) := ⟨(h.c _).comp (by fun_prop), fun k x => (h.2 _ _).comp_sub_const⟩
lemma Chn.sum {ι} (s : Finset ι) (c : ι → ℝ) {G : ι → ℕ → ℝ → ℝ} (h : ∀ i, Chn (G i)) : Chn fun k x => ∑ i ∈ s, c i * G i k x :=
  ⟨continuous_finset_sum _ fun i _ => continuous_const.mul (h i).1, fun k x => .fun_sum fun i _ => ((h i).2 k x).const_mul _⟩
lemma Chn.neg {G} (h : Chn G) (y) : Chn fun k x => (-1) ^ k * G k (y - x) := ⟨by have := h.1; fun_prop, fun k x => ((h.2 _ _).comp_const_sub.const_mul _).congr_deriv (by ring)⟩
lemma jumps {ι} {s : Finset ι} {c p : ι → ℝ} {n : ι → ℕ} {f : ℝ → ℝ} (e : ∀ x, f x = ∑ i ∈ s, c i * max (x - p i) 0 ^ n i) (hn : ∀ i ∈ s, 0 < n i ∧ n i < 5) (z : ∀ x, 8 ≤ x → f x = 0) {G} (h : Chn G) :
    HI volume (fun x => f x * G 0 x) (∑ i ∈ s, c i * ((-1) ^ (n i + 1) * (n i).factorial) * G (n i + 1) (p i)) := by
  obtain ⟨B, b, u⟩ := ((Filter.eventually_ge_atTop 8).and (s.eventually_all.2 fun i _ => Filter.eventually_ge_atTop (p i))).exists
  --> B : ℝ;  b : 8 ≤ B;  u : ∀ i ∈ s, p i ≤ B
  let F (n : ℕ) (p x) := ∑ k ∈ range 5, (x - p) ^ (n - k) * n.choose k * ((-1) ^ k * k.factorial * G (k+1) x)
  have one (n p) (l : p ≤ B) (a : 0 < n) (b : n < 5) : HI volume (fun x => ind B x * (max (x - p) 0 ^ n * G 0 x)) (F n p B + (-1) ^ (n+1) * n.factorial * G (n+1) p) := by
    have := h.1
    --> this : Continuous (G 0)
    have i := ftc l (F := F n p) (f := fun x => (x - p) ^ n * G 0 x) (fun x => (HasDerivAt.fun_sum fun k _ => ((((hasDerivAt_id' x).sub_const p).fun_pow _).mul_const _).fun_mul ((h.2 k x).const_mul _)).congr_deriv (by
      --> x : ℝ
      --> ⊢ ∑ i ∈ range 5, (↑(n - i) * (x - p) ^ (n - i - 1) * 1 * ↑(n.choose i) * ((-1) ^ i * ↑i.factorial * G (i + 1) x) + (x - p) ^ (n - i) * ↑(n.choose i) * ((-1) ^ i * ↑i.factorial * G i x)) = (x - p) ^ n * G 0 x
      interval_cases n <;> simp [sum_range_succ, Nat.choose, Nat.factorial] <;> ring)) (by fun_prop)
    --> i : HI (mI p B) (fun x => (x - p) ^ n * G 0 x) (F n p B - F n p p)
    refine ((integrable_indicator_iff measurableSet_Ioc).2 i.1).hi.cg (fun x => ?_) ?_
    --> x : ℝ
    --> ⊢ ind B x * (max (x - p) 0 ^ n * G 0 x) = (Set.Ioc p B).indicator (fun x => (x - p) ^ n * G 0 x) x
    · rcases le_or_gt x p with e | e; simp [e, a.ne']; /-> e : p < x -/ simp [ind, Set.indicator, e, e.le]
    --> ⊢ F n p B + … = ∫ (x : ℝ), (Set.Ioc p B).indicator (fun x => (x - p) ^ n * G 0 x) x ∂volume
    rw [integral_indicator measurableSet_Ioc, i.2, sub_eq_add_neg, add_right_inj]; /-> ⊢ (-1) ^ (n + 1) * ↑n.factorial * G (n + 1) p = -F n p p -/ interval_cases n <;> norm_num [F, sum_range_succ, Nat.choose]
  have Q : ∑ i ∈ s, c i • (Polynomial.X + .C (B - p i) : Polynomial ℝ) ^ n i = 0 := Polynomial.eq_zero_of_infinite_isRoot _ ((Set.Ici_infinite 0).mono fun x (l : 0 ≤ x) => by
    --> x : ℝ;  l : 0 ≤ x
    --> ⊢ x ∈ {x | (∑ i ∈ s, c i • (Polynomial.X + Polynomial.C (B - p i)) ^ n i).IsRoot x}
    refine Eq.trans ?_ ((e _).symm.trans (z (x + B) (by linarith)))
    --> ⊢ Polynomial.eval x … = ∑ i ∈ s, c i * max (x + B - p i) 0 ^ n i
    rw [Polynomial.eval_finset_sum]; sc i; rw [max_eq_left (by linarith [u i hi])]; /-> i : ι;  hi : i ∈ s  ⊢ Polynomial.eval x (c i • (Polynomial.X + Polynomial.C (B - p i)) ^ n i) = c i * (x + B - p i) ^ n i -/ simp [add_sub_assoc])
  have Z : ∑ i ∈ s, c i * F (n i) (p i) B = 0 := by
    simp only [F, mul_sum]; rw [sum_comm]; refine sum_eq_zero fun k _ => ?_
    --> k : ℕ;  x✝ : k ∈ range 5
    --> ⊢ ∑ x ∈ s, c x * ((B - p x) ^ (n x - k) * ↑((n x).choose k) * ((-1) ^ k * ↑k.factorial * G (k + 1) B)) = 0
    simpa only [Polynomial.finset_sum_coeff, Polynomial.coeff_smul, Polynomial.coeff_X_add_C_pow, smul_eq_mul, Polynomial.coeff_zero, zero_mul, sum_mul, mul_assoc] using congrArg (·.coeff k * ((-1) ^ k * k.factorial * G (k+1) B)) Q
  refine (HI.sum s fun i k => (one _ _ (u i k) (hn i k).1 (hn i k).2).cmul (c i)).cg (fun x => ?_) (by simp only [mul_add, sum_add_distrib, Z, zero_add, mul_assoc])
  --> x : ℝ  ⊢ f x * G 0 x = ∑ i ∈ s, c i * (ind B x * (max (x - p i) 0 ^ n i * G 0 x))
  by_cases l : x ≤ B; simp [ind, l, e, sum_mul, mul_assoc]; /-> l : ¬x ≤ B -/ simp [ind, l, z x (by linarith)]
lemma chn_tp : Chn fun k x => 2 / (k+2).factorial * max x 0 ^ (k+2) := ⟨by fun_prop, fun k x => by
  --> ⊢ HasDerivAt ((fun k x => 2 / ↑(k + 2).factorial * max x 0 ^ (k + 2)) (k + 1)) ((fun k x => 2 / ↑(k + 2).factorial * max x 0 ^ (k + 2)) k x) x
  have e (x : ℝ) : max x 0 ^ (k+1+2) = x ^ (k+1) * max x 0 ^ 2 := by rcases le_total x 0 with h | h <;> simp [h, pow_add]
  simp only [e]; refine (((hasDerivAt_pow _ x).fun_mul (p2_d x)).const_mul _).congr_deriv ?_
  --> ⊢ 2 / ↑(k + 1 + 2).factorial * (↑(k + 1) * x ^ (k + 1 - 1) * max x 0 ^ 2 + x ^ (k + 1) * (2 * max x 0)) = …
  rcases le_total x 0 with h | h <;> simp [h, Nat.factorial_succ]; field_simp; /-> h : 0 ≤ x  ⊢ x * ((↑k + 1) * x ^ k * x + 2 * x ^ (k + 1)) = (↑k + 2 + 1) * x ^ (k + 2) -/ ring⟩
lemma chn_G {a} (h : 0 < a) : Chn (Gk a) := by
  have r (n k x p q) : chn (n+2) k a x p q = (x * chn (n+1) k a x p q + chn n k a x p q / (2 * a)) / (n + k + 1) := by
    have s (n k p q) : chn (n+1) k a x p q = chn n (k+1) a x q ((x * q + p / (2 * a)) / (k+1)) := by rw [chn]; /-> ⊢ (if n + 1 = 0 then p else chn (n + 1 - 1) (k + 1) a x q ((x * q + p / (2 * a)) / ↑(k + 1))) = … -/ simp
    have z (k p q) : chn 0 k a x p q = p := by rw [chn]; /-> ⊢ (if 0 = 0 then p else chn (0 - 1) (k + 1) a x q ((x * q + p / (2 * a)) / ↑(k + 1))) = p -/ simp
    induction' n with n ih generalizing k p q; /-> ⊢ chn (0 + 2) k a x p q = (x * chn (0 + 1) k a x p q + chn 0 k a x p q / (2 * a)) / (↑0 + ↑k + 1) -/ · simp [s, z]
    --> ih : ∀ (k : ℕ) (p q : ℝ), chn (n + 2) k a x p q = (x * chn (n + 1) k a x p q + chn n k a x p q / (2 * a)) / (↑n + ↑k + 1)
    --> ⊢ chn (n + 1 + 2) k a x p q = (x * chn (n + 1 + 1) k a x p q + chn (n + 1) k a x p q / (2 * a)) / (↑(n + 1) + ↑k + 1)
    rw [s, ih, ← s, ← s]; push_cast; /-> ⊢ … / (↑n + (↑k + 1) + 1) = (x * chn (n + 1 + 1) k a x p q + chn (n + 1) k a x p q / (2 * a)) / (↑n + 1 + ↑k + 1) -/ ring
  have g0 : Gk a 0 = gau a := by ext; rw [Gk, chn]; /-> ⊢ (if 0 = 0 then gau a x✝ else chn (0 - 1) (0 + 1) a x✝ (rO 0 a x✝) ((x✝ * rO 0 a x✝ + gau a x✝ / (2 * a)) / ↑(0 + 1))) = gau a x✝ -/ simp
  have g1 : Gk a 1 = rO 0 a := by ext; rw [Gk, chn, chn]; /-> ⊢ (if 1 = 0 then gau a x✝ else if 1 - 1 = 0 then rO 0 a x✝ else chn (1 - 1 - 1) (0 + 1 + 1) a x✝ ((x✝ * rO 0 a x✝ + gau a x✝ / (2 * a)) / ↑(0 + 1)) ((x✝ * ((x✝ * rO 0 a x✝ + gau a x✝ / (2 * a)) / ↑(0 + 1)) + rO 0 a x✝ / (2 * a)) / ↑(0 + 1 + 1))) = rO 0 a x✝ -/ simp
  have g2 (n) : Gk a (n+2) = fun x => (x * Gk a (n+1) x + Gk a n x / (2 * a)) / (n+1) := by ext; /-> ⊢ Gk a (n + 2) x✝ = (x✝ * Gk a (n + 1) x✝ + Gk a n x✝ / (2 * a)) / (↑n + 1) -/ simp [Gk, r]
  refine ⟨g0 ▸ gau_c a, fun k x => ?_⟩
  --> k : ℕ;  x : ℝ  ⊢ HasDerivAt (Gk a (k + 1)) (Gk a k x) x
  induction k using Nat.twoStepInduction with
  --> ⊢ HasDerivAt (Gk a (0 + 1)) (Gk a 0 x) x
  | zero => simpa [g0, g1] using rO_d h 0 x
  --> ⊢ HasDerivAt (Gk a (1 + 1)) (Gk a 1 x) x
  | one => rw [g2, g1, g0]; /-> ⊢ HasDerivAt (fun x => (x * rO 0 a x + gau a x / (2 * a)) / (↑0 + 1)) (rO 0 a x) x -/ exact ((((hasDerivAt_id' x).fun_mul (rO_d h 0 x)).fun_add ((gau_d a x).div_const _)).div_const _).congr_deriv (by simp; field_simp; /-> ⊢ rO 0 a x + x * gau a x + -(x * gau a x) = rO 0 a x -/ ring)
  --> n : ℕ;  u : HasDerivAt (Gk a (n + 1)) (Gk a n x) x
  --> v : HasDerivAt (Gk a (n + 1 + 1)) (Gk a (n + 1) x) x
  --> ⊢ HasDerivAt (Gk a (n + 2 + 1)) (Gk a (n + 2) x) x
  | more n u v => rw [g2 (n+1)]; /-> ⊢ HasDerivAt (fun x => (x * Gk a (n + 1 + 1) x + Gk a (n + 1) x / (2 * a)) / (↑(n + 1) + 1)) (Gk a (n + 2) x) x -/ exact ((((hasDerivAt_id' x).fun_mul v).fun_add (u.div_const _)).div_const _).congr_deriv (by simp [g2]; field_simp; /-> ⊢ x * Gk a (n + 1) x * 2 * a + Gk a n x + x * Gk a (n + 1) x * 2 * a * (↑n + 1) + Gk a n x * (↑n + 1) = (x * Gk a (n + 1) x * 2 * a + Gk a n x) * (↑n + 1 + 1) -/ ring)
lemma chn_Z {a} (h : 0 < a) (N) : Chn (GZ a N) := by unfold GZ; /-> ⊢ Chn fun k x => ∑ n ∈ range (2 * N + 1), Gk a k (x - 5.84 * (↑n - ↑N)) -/ simpa using Chn.sum (range (2 * N + 1)) 1 fun n => (chn_G h).sh 0 (5.84 * (n - N))
lemma Gk_0 (a x) : Gk a 0 x = gau a x := by rw [Gk, chn]; /-> ⊢ (if 0 = 0 then gau a x else chn (0 - 1) (0 + 1) a x (rO 0 a x) ((x * rO 0 a x + gau a x / (2 * a)) / ↑(0 + 1))) = gau a x -/ simp
def sp (c : ℕ) (x : ℝ) := ∑ j ∈ range (nk c), cf c j * max (x - kx c j) 0 ^ 2
def sp' (c : ℕ) (x : ℝ) := ∑ j ∈ range (nk c), cf c j * 2 * max (x - kx c j) 0 ^ 1
@[fun_prop] lemma sp_c (c) : Continuous (sp c) := by unfold sp; /-> ⊢ Continuous fun x => ∑ j ∈ range (nk c), cf c j * max (x - kx c j) 0 ^ 2 -/ fun_prop
@[fun_prop] lemma sp'_c (c) : Continuous (sp' c) := by unfold sp'; /-> ⊢ Continuous fun x => ∑ j ∈ range (nk c), cf c j * 2 * max (x - kx c j) 0 ^ 1 -/ fun_prop
lemma sp_d (c x) : HasDerivAt (sp c) (sp' c x) x := .fun_sum fun j _ => ((p2_d _).comp_sub_const.const_mul _).congr_deriv (by ring)
def PQ (c d : ℕ) (t : ℤ) (x : ℝ) := sp c x * sp d (x - 5.84 * t)
def PP (p : ℕ) := PQ (pcs p 0) (pcs p 1) (pcs p 2 - 1)
def I1 (p : ℕ) (h : ℝ → ℝ) := ∫ x, PP p x * h x
lemma HI.sh1 {f : ℝ → ℝ} {a} (h : HI volume f a) (z : ℝ) : HI volume (fun x => f (x - z)) a := ⟨h.1.comp_sub_right z, by rw [integral_sub_right_eq_self, h.2]⟩
variable [FC] {c d p q : ℕ}
lemma KX_add (i T) : KX (i + NK * T) = KX i + 5.84 * T := by simp [KX, Nat.add_mul_div_left _ _ FC.Kn.1]; /-> ⊢ xk (i % NK) + 5.84 * (↑(i / NK) + ↑T) = xk (i % NK) + 5.84 * ↑(i / NK) + 5.84 * ↑T -/ ring
lemma KX_mono : Monotone KX := monotone_nat_of_le_succ fun i => by
  --> ⊢ KX i ≤ KX (i + 1)
  rw [← Nat.mod_add_div i NK, add_right_comm, KX_add, KX_add]; /-> ⊢ KX (i % NK) + 5.84 * ↑(i / NK) ≤ KX (i % NK + 1) + 5.84 * ↑(i / NK) -/ linarith [FC.Kn.2.1 _ (i.mod_lt FC.Kn.1)]
lemma KX_kx (c j T) : KX (kn c j + NK * T) = kx c j + 5.84 * (T - 1) := by have := KX_add (kn c j) 1; simp at this; rw [kx, this, KX_add]; /-> this : KX (kn c j + NK) = KX (kn c j) + 5.84  ⊢ KX (kn c j) + 5.84 * ↑T = KX (kn c j) + 5.84 + 5.84 * (↑T - 1) -/ ring
lemma sp_z (h : c < nc1) {x} (k : x ≤ kx c 0 ∨ kx c 1 ≤ x) : sp c x = 0 ∧ sp' c x = 0 := by
  obtain ⟨n, -, a, b, -, m, -⟩ := FC.Kn.2.2 c h
  --> n : 3 ≤ nk c;  a : kx c 0 < kx c 2;  b : kx c 2 < kx c 1
  --> m : ∀ j < nk c, kn c 0 ≤ kn c j ∧ kn c j ≤ kn c 1
  have l (j) (h : j ∈ range (nk c)) : kx c 0 ≤ kx c j ∧ kx c j ≤ kx c 1 := by have := m j (mem_range.1 h); /-> this : kn c 0 ≤ kn c j ∧ kn c j ≤ kn c 1 -/ constructor <;> apply KX_mono <;> omega
  rcases k with k | k
  --> k : x ≤ kx c 0
  · constructor <;> refine sum_eq_zero fun j h => ?_ <;> simp [k.trans (l j h).1]
  --> k : kx c 1 ≤ x
  have z (u v : ℝ) : ∑ j ∈ range (nk c), cf c j * (u * (x - kx c j) + v * (x - kx c j) ^ 2) = 0 := by
    simp only [cf, sub_mul, sum_sub_distrib, ite_mul, zero_mul, sum_ite_eq', mem_range]
    --> ⊢ (((∑ x_1 ∈ range (nk c), cf0 c x_1 * (u * (x - kx c x_1) + v * (x - kx c x_1) ^ 2) - if 0 < nk c then cfix c 0 1 2 * (u * (x - kx c 0) + v * (x - kx c 0) ^ 2) else 0) - if 1 < nk c then cfix c 1 0 2 * (u * (x - kx c 1) + v * (x - kx c 1) ^ 2) else 0) - if 2 < nk c then cfix c 2 0 1 * (u * (x - kx c 2) + v * (x - kx c 2) ^ 2) else 0) = 0
    rw [if_pos (by omega), if_pos (by omega), if_pos (by omega)]
    --> ⊢ ∑ x_1 ∈ range (nk c), cf0 c x_1 * (u * (x - kx c x_1) + v * (x - kx c x_1) ^ 2) - cfix c 0 1 2 * (u * (x - kx c 0) + v * (x - kx c 0) ^ 2) - cfix c 1 0 2 * (u * (x - kx c 1) + v * (x - kx c 1) ^ 2) - cfix c 2 0 1 * (u * (x - kx c 2) + v * (x - kx c 2) ^ 2) = 0
    simp only [cfix, sum_div, sum_mul, ← sum_sub_distrib]; refine sum_eq_zero fun e _ => ?_
    --> e : ℕ;  x✝ : e ∈ range (nk c)
    --> ⊢ cf0 c e * (u * (x - kx c e) + v * (x - kx c e) ^ 2) - cf0 c e * (kx c e - kx c 1) * (kx c e - kx c 2) / ((kx c 0 - kx c 1) * (kx c 0 - kx c 2)) * … - cf0 c e * (kx c e - kx c 0) * (kx c e - kx c 2) / ((kx c 1 - kx c 0) * (kx c 1 - kx c 2)) * … - cf0 c e * (kx c e - kx c 0) * (kx c e - kx c 1) / ((kx c 2 - kx c 0) * (kx c 2 - kx c 1)) * … = 0
    have := sub_ne_zero.2 a.ne; have := sub_ne_zero.2 a.ne'; have := sub_ne_zero.2 b.ne; have := sub_ne_zero.2 b.ne'; have := sub_ne_zero.2 (a.trans b).ne; have := sub_ne_zero.2 (a.trans b).ne'
    --> this✝⁴ : kx c 0 - kx c 2 ≠ 0;  this✝³ : kx c 2 - kx c 0 ≠ 0;  this✝² : kx c 2 - kx c 1 ≠ 0
    --> this✝¹ : kx c 1 - kx c 2 ≠ 0;  this✝ : kx c 0 - kx c 1 ≠ 0;  this : kx c 1 - kx c 0 ≠ 0
    field_simp; ring
  refine ⟨.trans ?_ (z 0 1), .trans ?_ (z 2 0)⟩ <;> sc j <;> simp [(l j hj).2.trans k, mul_assoc]
lemma sp_8 (h : c < nc1) {x} (k : 8 ≤ |x|) : sp c x = 0 ∧ sp' c x = 0 := sp_z h (by
  --> ⊢ x ≤ kx c 0 ∨ kx c 1 ≤ x
  obtain ⟨-, a, -, -, b, -⟩ := FC.Kn.2.2 c h; /-> a : -8 ≤ kx c 0;  b : kx c 1 ≤ 8 -/ exact (le_abs'.1 k).imp (·.trans a) b.trans)
lemma sp_cc (h : c < nc1) : CC (sp c) := .of (sp_c c) 8 fun _ k => le_of_not_ge fun l => k (sp_8 h l).1
lemma sp_bd (h : c < nc1) (x) : |sp c x| ≤ 10000 := by
  obtain ⟨-, -, -, -, -, m, b, -⟩ := FC.Kn.2.2 c h
  --> m : ∀ j < nk c, kn c 0 ≤ kn c j ∧ kn c j ≤ kn c 1
  --> b : ∑ j ∈ range (nk c), |cf c j| * (kx c 1 - kx c j) ^ 2 ≤ 10000
  rcases le_total (kx c 1) x with l | l; /-> l : kx c 1 ≤ x -/ · simp [sp_z h (.inr l)]
  --> l : x ≤ kx c 1
  refine (abs_sum_le_sum_abs ..).trans ((sum_le_sum fun j k => ?_).trans b)
  --> j : ℕ;  k : j ∈ range (nk c)  ⊢ |cf c j * max (x - kx c j) 0 ^ 2| ≤ |cf c j| * (kx c 1 - kx c j) ^ 2
  rw [abs_mul, abs_sq]; gcongr; /-> ⊢ max (x - kx c j) 0 ≤ kx c 1 - kx c j -/ exact max_le (by linarith) (sub_nonneg.2 (KX_mono (by simp [m j (mem_range.1 k)])))
lemma PQ_z (hc : c < nc1) (hd : d < nc1) {t : ℤ} (h : ∀ T : ℕ, T < 3 → t = T - 1 → nP ≤ pid c d T) (x) : PQ c d t x = 0 ∧ sp' c x * sp' d (x - 5.84 * t) = 0 := by
  have : kx c 1 ≤ kx d 0 + 5.84 * t ∨ kx d 1 + 5.84 * t ≤ kx c 0 := by
    have m {c d T U} (h : kn c 1 + NK * T ≤ kn d 0 + NK * U) : kx c 1 + 5.84 * T ≤ kx d 0 + 5.84 * U := by have := KX_mono h; simp only [KX_kx] at this; /-> this : kx c 1 + 5.84 * (↑T - 1) ≤ kx d 0 + 5.84 * (↑U - 1) -/ linarith
    have a := m (T := 0) ((FC.Kn.2.2 c hc).2.2.2.2.2.2.2 d hd); have b := m (T := 0) ((FC.Kn.2.2 d hd).2.2.2.2.2.2.2 c hc)
    --> a : kx c 1 + 5.84 * ↑0 ≤ kx d 0 + 5.84 * ↑2;  b : kx d 1 + 5.84 * ↑0 ≤ kx c 0 + 5.84 * ↑2
    push_cast at a b
    --> a : kx c 1 + 5.84 * 0 ≤ kx d 0 + 5.84 * 2;  b : kx d 1 + 5.84 * 0 ≤ kx c 0 + 5.84 * 2
    rcases le_or_gt 2 t with u | u; /-> u : 2 ≤ t -/ · rify at u; left; /-> u : 2 ≤ ↑t  ⊢ kx c 1 ≤ kx d 0 + 5.84 * ↑t -/ linarith
    --> u : t < 2
    rcases le_or_gt t (-2) with v | v; /-> v : t ≤ -2 -/ · rify at v; right; /-> v : ↑t ≤ -2  ⊢ kx d 1 + 5.84 * ↑t ≤ kx c 0 -/ linarith
    --> v : -2 < t
    obtain ⟨T, l, rfl⟩ : ∃ T : ℕ, T < 3 ∧ t = T - 1 := ⟨(t+1).toNat, by omega⟩
    --> ⊢ kx c 1 ≤ kx d 0 + 5.84 * ↑(↑T - 1) ∨ kx d 1 + 5.84 * ↑(↑T - 1) ≤ kx c 0
    have := (FC.Pid.2 c hc d hd T l).2.2; rw [if_neg (h T l rfl).not_gt] at this
    --> this : kn c 1 + NK * 1 ≤ kn d 0 + NK * T ∨ kn d 1 + NK * T ≤ kn c 0 + NK * 1
    refine (this.imp m m).imp ?_ ?_ <;> push_cast <;> intro _ <;> linarith
  by_cases k : x ≤ kx c 0 ∨ kx c 1 ≤ x; /-> k : x ≤ kx c 0 ∨ kx c 1 ≤ x -/ · simp [PQ, sp_z hc k]
  --> k : ¬(x ≤ kx c 0 ∨ kx c 1 ≤ x)
  push Not at k; /-> k : kx c 0 < x ∧ x < kx c 1 -/ simp [PQ, sp_z hd (x := x - 5.84 * t) (this.imp (fun _ => by linarith) fun _ => by linarith)]
lemma PQ_eq (hc : c < nc1) (hd : d < nc1) {T} (l : T < 3) (h : pid c d T < nP) (x) : PQ c d (T - 1) x = PP (pid c d T) (x - 5.84 * (psh c d T - 1)) := by
  have := (FC.Pid.2 c hc d hd T l).2.2; rw [if_pos h] at this
  --> this : pcs (pid c d T) 0 = c ∧ pcs (pid c d T) 1 = d ∧ pcs (pid c d T) 2 = T ∧ psh c d T = 1 ∨ pcs (pid c d T) 0 = d ∧ pcs (pid c d T) 1 = c ∧ pcs (pid c d T) 2 = 2 - T ∧ psh c d T = T
  rcases this with e | e <;> simp [PP, PQ, e]; rw [Nat.cast_sub (by omega)]; push_cast; /-> e : pcs (pid c d T) 0 = d ∧ pcs (pid c d T) 1 = c ∧ pcs (pid c d T) 2 = 2 - T ∧ psh c d T = T  ⊢ sp c x * sp d (x - 5.84 * (↑T - 1)) = sp d (x - 5.84 * (↑T - 1)) * sp c (x - 5.84 * (↑T - 1) - 5.84 * (2 - ↑T - 1)) -/ ring_nf
lemma PQ_cc (hc : c < nc1) (d t) : CC (PQ c d t) := (sp_cc hc).mul (by fun_prop)
lemma PP_cc (h : p < nP) : CC (PP p) := PQ_cc (FC.Pid.1 p h).1 ..
lemma MA_hi (hc : c < nc1) (d) (T : ℕ) : (∀ o < 2, HI volume (fun x => PQ c d (T - 1) x * x ^ o) (MA o c d T)) ∧ HI volume (fun x => sp' c x * sp' d (x - 5.84 * (T - 1))) (MA 2 c d T) := by
  have g := (Chn.sum (range (nk d)) (cf d) fun j => chn_tp.sh 0 (kx d j)).sh 0 (5.84 * (T - 1))
  --> g : Chn fun k x => ∑ i ∈ range (nk d), cf d i * (2 / ↑(0 + (0 + k) + 2).factorial * max (x - 5.84 * (↑T - 1) - kx d i) 0 ^ (0 + (0 + k) + 2))
  have z (x) (h : 8 ≤ x) := sp_8 hc (le_abs.2 (.inl h))
  --> z : ∀ (x : ℝ), 8 ≤ x → sp c x = 0 ∧ sp' c x = 0
  have xm {G} (h : Chn G) (o : ℕ) (k : o < 2) : Chn fun k x => x ^ o * G k x - o * k * G (k+1) x := ⟨by have := h.c; fun_prop, fun k x =>
    (((hasDerivAt_pow o x).fun_mul (h.2 ..)).fun_sub ((h.2 ..).const_mul _)).congr_deriv (by interval_cases o <;> simp; /-> G : ℕ → ℝ → ℝ;  h : Chn G;  o : ℕ;  x : ℝ;  k : 1 < 2  ⊢ G (k✝ + 1) x + x * G k✝ x - (↑k✝ + 1) * G (k✝ + 1) x = x * G k✝ x - ↑k✝ * G (k✝ + 1) x -/ ring)⟩
  refine ⟨fun o k => (jumps (sp.eq_1 c) (by simp) (z · · |>.1) (xm g o k)).cg (fun x => ?_) ?_, (jumps (sp'.eq_1 c) (by simp) (z · · |>.2)
    (G := fun k x => Nat.casesOn k (sp' d (x - 5.84 * (T - 1))) fun k => ∑ j ∈ range (nk d), cf d j * (2 / (k+2).factorial * max (x - 5.84 * (T - 1) - kx d j) 0 ^ (k+2))) ⟨by dsimp; fun_prop, fun k x => ?_⟩).cg (fun _ => rfl) ?_⟩
  --> o : ℕ;  k : o < 2;  x : ℝ
  --> ⊢ PQ c d (↑T - 1) x * x ^ o = sp c x * (x ^ o * ∑ i ∈ range (nk d), cf d i * (2 / ↑(0 + (0 + 0) + 2).factorial * max (x - 5.84 * (↑T - 1) - kx d i) 0 ^ (0 + (0 + 0) + 2)) - ↑o * ↑0 * ∑ i ∈ range (nk d), cf d i * (2 / ↑(0 + (0 + (0 + 1)) + 2).factorial * max (x - 5.84 * (↑T - 1) - kx d i) 0 ^ (0 + (0 + (0 + 1)) + 2)))
  · simp [PQ, sp.eq_1 d, -mul_eq_mul_left_iff]; /-> ⊢ (sp c x * ∑ j ∈ range (nk d), cf d j * max (x - 5.84 * (↑T - 1) - kx d j) 0 ^ 2) * x ^ o = sp c x * (x ^ o * ∑ x_1 ∈ range (nk d), cf d x_1 * max (x - 5.84 * (↑T - 1) - kx d x_1) 0 ^ 2) -/ ring
  --> o : ℕ;  k : o < 2
  --> ⊢ MA o c d T = ∑ i ∈ range (nk c), cf c i * ((-1) ^ (2 + 1) * ↑(Nat.factorial 2)) * (kx c i ^ o * ∑ i_1 ∈ range (nk d), cf d i_1 * (2 / ↑(0 + (0 + (2 + 1)) + 2).factorial * max (kx c i - 5.84 * (↑T - 1) - kx d i_1) 0 ^ (0 + (0 + (2 + 1)) + 2)) - ↑o * ↑(2 + 1) * ∑ i_1 ∈ range (nk d), cf d i_1 * (2 / ↑(0 + (0 + (2 + 1 + 1)) + 2).factorial * max (kx c i - 5.84 * (↑T - 1) - kx d i_1) 0 ^ (0 + (0 + (2 + 1 + 1)) + 2)))
  · rw [MA, if_neg k.ne]; simp only [mul_sum, ← sum_sub_distrib]; sc i j; norm_num [Nat.factorial]; /-> i : ℕ;  hi : i ∈ range (nk c);  j : ℕ;  hj : j ∈ range (nk d)  ⊢ cf c i * cf d j * (max (kx c i - 146 / 25 * (↑T - 1) - kx d j) 0 ^ 6 * ↑o / 60 - max (kx c i - 146 / 25 * (↑T - 1) - kx d j) 0 ^ 5 * kx c i ^ o / 30) = -(cf c i * 2 * (kx c i ^ o * (cf d j * (1 / 60 * max (kx c i - 146 / 25 * (↑T - 1) - kx d j) 0 ^ 5)) - ↑o * 3 * (cf d j * (1 / 360 * max (kx c i - 146 / 25 * (↑T - 1) - kx d j) 0 ^ 6)))) -/ ring
  --> k : ℕ;  x : ℝ
  --> ⊢ HasDerivAt ((fun k x => Nat.casesOn k (sp' d (x - 5.84 * (↑T - 1))) fun k => ∑ j ∈ range (nk d), cf d j * (2 / ↑(k + 2).factorial * max (x - 5.84 * (↑T - 1) - kx d j) 0 ^ (k + 2))) (k + 1)) ((fun k x => Nat.casesOn k (sp' d (x - 5.84 * (↑T - 1))) fun k => ∑ j ∈ range (nk d), cf d j * (2 / ↑(k + 2).factorial * max (x - 5.84 * (↑T - 1) - kx d j) 0 ^ (k + 2))) k x) x
  · cases k; /-> ⊢ HasDerivAt (… (0 + 1)) (… 0 x) x -/ exacts [by simpa [sp] using (sp_d d (x - 5.84 * (T - 1))).comp_sub_const, by simpa using g.2 _ x]
  --> ⊢ MA 2 c d T = ∑ i ∈ range (nk c), cf c i * 2 * ((-1) ^ (1 + 1) * ↑(Nat.factorial 1)) * Nat.casesOn (1 + 1) (sp' d (kx c i - 5.84 * (↑T - 1))) fun k => ∑ j ∈ range (nk d), cf d j * (2 / ↑(k + 2).factorial * max (kx c i - 5.84 * (↑T - 1) - kx d j) 0 ^ (k + 2))
  · simp [MA, mul_sum, Nat.factorial]; /-> ⊢ ∑ j ∈ range (nk c), ∑ J ∈ range (nk d), cf c j * cf d J * max (kx c j - 5.84 * (↑T - 1) - kx d J) 0 ^ 3 * 2 / 3 = ∑ x ∈ range (nk c), ∑ i ∈ range (nk d), cf c x * 2 * (cf d i * (2 / 6 * max (kx c x - 5.84 * (↑T - 1) - kx d i) 0 ^ 3)) -/ sring
lemma PP_hi (h : p < nP) {G} (g : Chn G) : I1 p (G 0) = ∑ j ∈ range (pn p), ∑ m ∈ range 3, pj p j m * G (m+3) (KX (pk p j)) := by
  rw [← sum_product']
  --> ⊢ I1 p (G 0) = ∑ x ∈ range (pn p) ×ˢ range 3, pj p x.1 x.2 * G (x.2 + 3) (KX (pk p x.1))
  refine (jumps (n := fun i : ℕ × ℕ => i.2 + 2) (fun x => ?_) (by simp; omega) (fun x l => by simp [PP, PQ, sp_8 (FC.Pid.1 p h).1 (le_abs.2 (.inl l))]) g).2
  --> x : ℝ
  --> ⊢ PP p x = ∑ i ∈ range (pn p) ×ˢ range 3, (if i.1 < nk (pcs p 0) then jump (pcs p 0) 1 (pcs p 1) (pcs p 2) 1 i.1 i.2 else jump (pcs p 1) (pcs p 2) (pcs p 0) 1 0 (i.1 - nk (pcs p 0)) i.2) * max (x - KX (pk p i.1)) 0 ^ (i.2 + 2)
  have e (c T d U w j) (l : w ≤ 1) : ∑ m ∈ range 3, jump c T d U w j m * max (x - KX (kn c j + NK * T)) 0 ^ (m+2) =
      ∑ J ∈ range (nk d), if kn d J + NK * U < kn c j + NK * T + w then cf c j * cf d J * max (x - KX (kn c j + NK * T)) 0 ^ 2 * max (x - KX (kn d J + NK * U)) 0 ^ 2 else 0 := by
    simp only [jump, mul_sum, sum_mul]; rw [sum_comm]; sc J; split_ifs with k; swap; /-> J : ℕ;  hJ : J ∈ range (nk d);  k : ¬kn d J + NK * U < kn c j + NK * T + w  ⊢ ∑ x_1 ∈ range 3, cf c j * 0 * max (x - KX (kn c j + NK * T)) 0 ^ (x_1 + 2) = 0 -/ simp
    --> J : ℕ;  hJ : J ∈ range (nk d);  k : kn d J + NK * U < kn c j + NK * T + w
    --> ⊢ ∑ x_1 ∈ range 3, cf c j * (cf d J * (KX (kn c j + NK * T) - KX (kn d J + NK * U)) ^ (2 - x_1) * ↑(Nat.choose 2 x_1)) * max (x - KX (kn c j + NK * T)) 0 ^ (x_1 + 2) = …
    have : KX (kn d J + NK * U) ≤ KX (kn c j + NK * T) := KX_mono (by omega)
    rcases le_total x (KX (kn c j + NK * T)) with u | u; simp [u]; simp [u, this.trans u, sum_range_succ]; /-> u : KX (kn c j + NK * T) ≤ x  ⊢ cf c j * (cf d J * … ^ 2) * (x - KX (kn c j + NK * T)) ^ 2 + cf c j * (cf d J * (KX (kn c j + NK * T) - KX (kn d J + NK * U)) * 2) * (x - KX (kn c j + NK * T)) ^ 3 + cf c j * cf d J * (x - KX (kn c j + NK * T)) ^ 4 = cf c j * cf d J * (x - KX (kn c j + NK * T)) ^ 2 * (x - KX (kn d J + NK * U)) ^ 2 -/ ring
  rw [sum_product, pn, sum_range_add, sum_congr rfl fun j k => Eq.trans (by simp only [pk, if_pos (mem_range.1 k)]) (e (pcs p 0) 1 (pcs p 1) (pcs p 2) 1 j le_rfl)]
  simp only [pk, (Nat.le_add_right ..).not_gt, if_false, Nat.add_sub_cancel_left, e _ _ _ _ 0 _ zero_le_one]
  rw [sum_comm (s := range (nk (pcs p 1))), PP, PQ, sp, sp, sum_mul_sum]; simp only [← sum_add_distrib, KX_kx]; sc i j
  --> i : ℕ;  hi : i ∈ range (nk (pcs p 0));  j : ℕ;  hj : j ∈ range (nk (pcs p 1))  ⊢ (long)
  push_cast; split_ifs <;> first | omega | ring_nf
lemma ERI_eq {a} (h : 0 < a) (hp : p < nP) (hq : q < nP) (N nR s R) : ERI a N nR s q p R = I1 p fun x => I1 q fun y => GZ a N 0 (x - y - 5.84 * (R - nR)) := by
  have e (x) := PP_hi hq (((chn_Z h N).sh 0 (5.84 * (R - nR))).neg x)
  --> e : ∀ (x : ℝ), (I1 q fun x_1 => (-1) ^ 0 * GZ a N (0 + 0) (x - x_1 - 5.84 * (↑R - ↑nR))) = ∑ j ∈ range (pn q), ∑ m ∈ range 3, pj q j m * ((-1) ^ (m + 3) * GZ a N (0 + (m + 3)) (x - KX (pk q j) - 5.84 * (↑R - ↑nR)))
  simp only [pow_zero, one_mul, zero_add, ← sum_product', ← mul_assoc] at e; simp only [e]
  --> e : ∀ (x : ℝ), (I1 q fun x_1 => GZ a N 0 (x - x_1 - 5.84 * (↑R - ↑nR))) = ∑ x_1 ∈ range (pn q) ×ˢ range 3, pj q x_1.1 x_1.2 * (-1) ^ (x_1.2 + 3) * GZ a N (x_1.2 + 3) (x - KX (pk q x_1.1) - 5.84 * (↑R - ↑nR))
  --> ⊢ ERI a N nR s q p R = I1 p fun x => ∑ x_1 ∈ range (pn q) ×ˢ range 3, pj q x_1.1 x_1.2 * (-1) ^ (x_1.2 + 3) * GZ a N (x_1.2 + 3) (x - KX (pk q x_1.1) - 5.84 * (↑R - ↑nR))
  refine .trans ?_ (PP_hi hp (Chn.sum _ _ fun i : ℕ × ℕ => ((chn_Z h N).sh (i.2 + 3) (5.84 * (R - nR))).sh 0 (KX (pk q i.1)))).symm
  --> ⊢ ERI a N nR s q p R = ∑ j ∈ range (pn p), ∑ m ∈ range 3, pj p j m * ∑ i ∈ range (pn q) ×ˢ range 3, pj q i.1 i.2 * (-1) ^ (i.2 + 3) * GZ a N (i.2 + 3 + (0 + (m + 3))) (KX (pk p j) - KX (pk q i.1) - 5.84 * (↑R - ↑nR))
  sc j m; refine congrArg _ ?_; rw [sum_product_right]; sc M; rw [mul_sum]; sc J
  --> j : ℕ;  hj : j ∈ range (pn p);  m : ℕ;  hm : m ∈ range 3;  M : ℕ;  hM : M ∈ range 3;  J : ℕ
  --> hJ : J ∈ range (pn q)
  --> ⊢ (-1) ^ (M + 3) * (pj q J M * TG1 a N nR s (pk p j % NK) (pk q J % NK) (R + (4 - pk p j / NK) + pk q J / NK) (m + M)) = pj q (J, M).1 (J, M).2 * (-1) ^ ((J, M).2 + 3) * GZ a N ((J, M).2 + 3 + (0 + (m + 3))) (KX (pk p j) - KX (pk q (J, M).1) - 5.84 * (↑R - ↑nR))
  rw [← mul_assoc, mul_comm (pj ..)]; refine congrArg _ ?_; sc n
  --> n : ℕ;  hn : n ∈ range (2 * N + 1)
  --> ⊢ TG0 a N nR s (pk p j % NK) (pk q J % NK) (R + (4 - pk p j / NK) + pk q J / NK + n) (m + M) = Gk a ((J, M).2 + 3 + (0 + (m + 3))) (KX (pk p j) - KX (pk q (J, M).1) - 5.84 * (↑R - ↑nR) - 5.84 * (↑n - ↑N))
  have l : pk p j / NK ≤ 4 := Nat.le_of_lt_succ <| Nat.div_lt_of_lt_mul <| by
    --> ⊢ pk p j < NK * Nat.succ 4
    obtain ⟨u, v, w⟩ := FC.Pid.1 p hp
    --> u : pcs p 0 < nc1;  v : pcs p 1 < nc1;  w : pcs p 2 < 3
    have b (c) (h) (j) (k) := (((FC.Kn.2.2 c h).2.2.2.2.2.1 j k).2).trans_lt (FC.Pid.2 c h c h 0 (by omega)).1
    --> b : ∀ c < nc1, ∀ j < nk c, kn c j < 3 * NK
    simp [pn] at hj; have := b _ u j; have := b _ v (j - nk (pcs p 0)); unfold pk; /-> hj : j < nk (pcs p 0) + nk (pcs p 1);  this✝ : j < nk (pcs p 0) → kn (pcs p 0) j < 3 * NK;  this : j - nk (pcs p 0) < nk (pcs p 1) → kn (pcs p 1) (j - nk (pcs p 0)) < 3 * NK  ⊢ (if j < nk (pcs p 0) then kn (pcs p 0) j + NK * 1 else kn (pcs p 1) (j - nk (pcs p 0)) + NK * pcs p 2) < NK * Nat.succ 4 -/ interval_cases pcs p 2 <;> split_ifs <;> omega
  rw [TG0]; congr 1; /-> ⊢ m + M + 6 = (J, M).2 + 3 + (0 + (m + 3)) -/ omega
  --> ⊢ xk (pk p j % NK) - xk (pk q J % NK) - 5.84 * (↑… - ↑nR - 4 - ↑N) = … - 5.84 * (↑n - ↑N)
  simp only [KX]; generalize pk p j / NK = u, pk q J / NK = v at *; push_cast [l]; /-> u v : ℕ;  l : u ≤ 4  ⊢ xk (pk p j % NK) - xk (pk q J % NK) - 5.84 * (↑R + (4 - ↑u) + ↑v + ↑n - ↑nR - 4 - ↑N) = xk (pk p j % NK) + 5.84 * ↑u - (xk (pk q J % NK) + 5.84 * ↑v) - 5.84 * (↑R - ↑nR) - 5.84 * (↑n - ↑N) -/ ring
omit [FC]
def OKa (a : ℝ) (N : ℕ) := 0 < a ∧ 3 ≤ N ∧ N ≤ 40 ∧ 250 ≤ a * (5.84 * N - 11) ^ 2
def Th (a x : ℝ) := ∑' n : ℤ, gau a (x - 5.84 * n)
lemma Th_per (a x) (n : ℤ) : Th a (x - 5.84 * n) = Th a x := by rw [Th, ← (Equiv.subRight n).tsum_eq]; /-> ⊢ ∑' (c : ℤ), gau a (x - 5.84 * ↑n - 5.84 * ↑((Equiv.subRight n) c)) = Th a x -/ simp [Th, mul_sub]
lemma Th_hs {a N} (h : OKa a N) (x) : HasSum (fun n : ℤ => gau a (x - 5.84 * n)) (Th a x) ∧ |Th a x| ≤ 100 ∧ (|x| ≤ 16 → |Th a x - GZ a N 0 x| ≤ 1e-105) := by
  obtain ⟨a0, u, v, w⟩ := h; rify at u v
  --> a0 : 0 < a;  w : 250 ≤ a * (5.84 * ↑N - 11) ^ 2;  u : 3 ≤ ↑N;  v : ↑N ≤ 40
  have e : 4 * gau a (5.84 * N - 11) ≤ 1e-105 := by
    trans 4 * exp (-1) ^ 250; /-> ⊢ 4 * gau a (5.84 * ↑N - 11) ≤ 4 * rexp (-1) ^ 250 -/ · rw [gau, ← exp_nat_mul]; gcongr 2; push_cast; /-> ⊢ -a * (5.84 * ↑N - 11) ^ 2 ≤ 250 * -1 -/ linarith
    --> ⊢ 4 * rexp (-1) ^ 250 ≤ 1e-105
    grw [show exp (-1) ≤ 0.37 by linarith [exp_neg_one_lt_d9]]; /-> ⊢ 4 * 0.37 ^ 250 ≤ 1e-105 -/ norm_num
  have key (x) (l : |x| ≤ 16) : HasSum (fun n : ℤ => gau a (x - 5.84 * n)) (Th a x) ∧ |Th a x| ≤ 100 ∧ |Th a x - GZ a N 0 x| ≤ 1e-105 := by
    have d : (0:ℝ) ≤ 5.84 * N - 11 := by linarith
    obtain ⟨t, s, p, q⟩ := theta (h := 5.84) (x := x) N _ (fun _ => ⟨(gau_pos ..).le, le_rfl⟩) a0.le (by norm_num) d (by linarith) (by nlinarith [mul_nonneg a0.le d])
    --> t : ℝ
    --> s : HasSum (fun x_1 => gau a (x - 5.84 * ↑x_1)) (∑ n ∈ range (2 * N + 1), gau a (x - 5.84 * ↑(↑n - ↑N)) + t)
    --> p : 0 ≤ t;  q : t ≤ 4 * gau a (5.84 * ↑N - 11)
    rw [Th, s.tsum_eq, abs_of_nonneg (s.nonneg fun _ => (gau_pos ..).le)]; refine ⟨s, ?_, by simp [GZ, Gk_0, abs_of_nonneg p, q.trans e]⟩
    --> ⊢ ∑ n ∈ range (2 * N + 1), gau a (x - 5.84 * ↑(↑n - ↑N)) + t ≤ 100
    grw [sum_le_sum fun _ _ => gau_le1 a0.le _]; simp; /-> ⊢ 2 * ↑N + 1 + t ≤ 100 -/ linarith
  obtain ⟨p, q, -⟩ := key (x - 5.84 * round (x / 5.84)) (by have := abs_le.1 (abs_sub_round (x / 5.84)); generalize round (x / 5.84) = n at *; rw [abs_le]; norm_num at this ⊢; /-> n : ℤ;  this : ↑n ≤ x / (146 / 25) + 1 / 2 ∧ x / (146 / 25) ≤ 1 / 2 + ↑n  ⊢ 146 / 25 * ↑n ≤ x + 16 ∧ x ≤ 16 + 146 / 25 * ↑n -/ constructor <;> linarith)
  --> p : HasSum (fun n => gau a (x - 5.84 * ↑(round (x / 5.84)) - 5.84 * ↑n)) (Th a (x - 5.84 * ↑(round (x / 5.84))))
  --> q : |Th a (x - 5.84 * ↑(round (x / 5.84)))| ≤ 100
  rw [Th_per] at p q
  --> p : HasSum (fun n => gau a (x - 5.84 * ↑(round (x / 5.84)) - 5.84 * ↑n)) (Th a x);  q : |Th a x| ≤ 100
  exact ⟨((Equiv.subRight (round (x / 5.84))).hasSum_iff.2 p).cg (by simp [mul_sub]) rfl, q, fun l => (key x l).2.2⟩
lemma Th_bm {a N} (h : OKa a N) : BM (Th a) := ⟨.tsum fun _ => by fun_prop, _, fun x => (Th_hs h x).2.1⟩
def Nr (x y : ℝ) := |x| ≤ 1e21 ∧ |x - y| ≤ 1e-86
lemma Nr.prod {x y : Fin 3 → ℝ} (h : ∀ d, Nr (x d) (y d)) : |∏ d, x d - ∏ d, y d| ≤ 1e-40 := by
  have k (d) : |y d| ≤ 2e21 := by linarith [(h d).1, (h d).2, abs_sub_abs_le_abs_sub (y d) (x d), abs_sub_comm (x d) (y d)]
  rw [show ∏ d, x d - ∏ d, y d = (x 0 - y 0) * x 1 * x 2 + y 0 * (x 1 - y 1) * x 2 + y 0 * y 1 * (x 2 - y 2) by simp only [Fin.prod_univ_three]; /-> ⊢ x 0 * x 1 * x 2 - y 0 * y 1 * y 2 = … -/ ring]
  --> ⊢ |(x 0 - y 0) * x 1 * x 2 + y 0 * (x 1 - y 1) * x 2 + y 0 * y 1 * (x 2 - y 2)| ≤ 1e-40
  grw [abs_add_three]; simp only [abs_mul]; grw [(h 0).2, (h 1).2, (h 2).2, (h 1).1, (h 2).1, k 0, k 1]; /-> ⊢ 1e-86 * 1e21 * 1e21 + 2e21 * 1e-86 * 1e21 + 2e21 * 2e21 * 1e-86 ≤ 1e-40 -/ norm_num
lemma Nr.th {a N x} (h : OKa a N) (l : |x| ≤ 16) : Nr (Th a x) (GZ a N 0 x) := ⟨by linarith [(Th_hs h x).2.1], by linarith [(Th_hs h x).2.2 l]⟩
variable [FC]
lemma I1_bd (h : p < nP) {f : ℝ → ℝ} {C} (k : ∀ x, |x| ≤ 8 → |f x| ≤ C) : |I1 p f| ≤ 16e8 * C := by
  obtain ⟨u, v, -⟩ := FC.Pid.1 p h
  --> u : pcs p 0 < nc1;  v : pcs p 1 < nc1
  rw [I1, ← setIntegral_eq_integral_of_forall_compl_eq_zero (s := Set.Icc (-8) 8) fun x l => by simp [PP, PQ, sp_8 u (le_of_not_ge (mt abs_le.1 l))]]
  --> ⊢ |∫ (x : ℝ) in Set.Icc (-8) 8, PP p x * f x| ≤ 16e8 * C
  refine (norm_setIntegral_le_of_norm_le_const (f := fun x => PP p x * f x) (C := 10000 * 10000 * C) (by simp) fun x l => ?_).trans_eq (by norm_num; /-> ⊢ 100000000 * C * 16 = 1600000000 * C -/ ring)
  --> x : ℝ;  l : x ∈ Set.Icc (-8) 8  ⊢ ‖PP p x * f x‖ ≤ 10000 * 10000 * C
  simp only [PP, PQ, norm_eq_abs, abs_mul]; /-> ⊢ |sp (pcs p 0) x| * |sp (pcs p 1) (x - 5.84 * ↑(↑(pcs p 2) - 1))| * |f x| ≤ 10000 * 10000 * C -/ grw [sp_bd u, sp_bd v, k x (abs_le.2 l)]
lemma I1_sub (h : p < nP) {f g : ℝ → ℝ} (b : BM f) (c : Continuous g) : I1 p f - I1 p g = I1 p fun x => f x - g x := by
  simp only [I1, mul_sub, integral_sub (b.muli (PP_cc h).int) ((PP_cc h).mul c).int]
lemma I1_bm (h : p < nP) {f : ℝ → ℝ} (b : BM f) : BM fun x => I1 p fun y => f (x - y) := b.2.elim fun _ k =>
  ⟨(((PP_cc h).bm.1.comp measurable_snd).mul (b.1.comp measurable_sub)).stronglyMeasurable.integral_prod_right'.measurable, _, fun _ => I1_bd h fun _ _ => k _⟩
lemma Nr.one {a N y} (h : OKa a N) (hp : p < nP) (l : |y| ≤ 8) : Nr (I1 p fun x => Th a (x - y)) (I1 p fun x => GZ a N 0 (x - y)) := by
  have := (chn_Z h.1 N).1
  --> this : Continuous (GZ a N 0)
  rw [Nr, I1_sub hp ((Th_bm h).comp (by fun_prop)) (by fun_prop)]
  --> ⊢ |I1 p fun x => Th a (x - y)| ≤ 1e21 ∧ |I1 p fun x => Th a (x - y) - GZ a N 0 (x - y)| ≤ 1e-86
  exact ⟨(I1_bd hp fun _ _ => (Th_hs h _).2.1).trans (by norm_num), (I1_bd hp fun x _ => (Th_hs h _).2.2 (by linarith [abs_sub x y])).trans (by norm_num)⟩
lemma Nr.two {a N} (h : OKa a N) (hp : p < nP) (hq : q < nP) (s) : Nr (I1 p fun x => I1 q fun y => Th a (x - y)) (ERI a N 0 s q p 0) := by
  have := (chn_Z h.1 N).c
  --> this : ∀ (k : ℕ), Continuous (GZ a N k)
  have e (x) := PP_hi hq ((chn_Z h.1 N).neg x); simp only [pow_zero, one_mul] at e
  --> e : ∀ (x : ℝ), (I1 q fun x_1 => GZ a N 0 (x - x_1)) = ∑ j ∈ range (pn q), ∑ m ∈ range 3, pj q j m * ((-1) ^ (m + 3) * GZ a N (m + 3) (x - KX (pk q j)))
  simp only [ERI_eq h.1 hp hq, sub_self, mul_zero, sub_zero]
  --> ⊢ Nr (I1 p fun x => I1 q fun y => Th a (x - y)) (I1 p fun x => I1 q fun y => GZ a N 0 (x - y))
  rw [Nr, I1_sub hp (I1_bm hq (Th_bm h)) (by simp only [e]; /-> ⊢ Continuous fun x => ∑ j ∈ range (pn q), ∑ m ∈ range 3, pj q j m * ((-1) ^ (m + 3) * GZ a N (m + 3) (x - KX (pk q j))) -/ fun_prop)]
  --> ⊢ |I1 p fun x => I1 q fun y => Th a (x - y)| ≤ 1e21 ∧ |I1 p fun x => (I1 q fun y => Th a (x - y)) - I1 q fun y => GZ a N 0 (x - y)| ≤ 1e-86
  refine ⟨(I1_bd hp fun _ _ => I1_bd hq fun _ _ => (Th_hs h _).2.1).trans (by norm_num), (I1_bd hp (C := 16e8 * 1e-105) fun x _ => ?_).trans (by norm_num)⟩
  --> x : ℝ;  x✝ : |x| ≤ 8
  --> ⊢ |(I1 q fun y => Th a (x - y)) - I1 q fun y => GZ a N 0 (x - y)| ≤ 16e8 * 1e-105
  rw [I1_sub hq ((Th_bm h).comp (by fun_prop)) (by fun_prop)]; /-> ⊢ |I1 q fun x_1 => Th a (x - x_1) - GZ a N 0 (x - x_1)| ≤ 16e8 * 1e-105 -/ exact I1_bd hq fun y _ => (Th_hs h _).2.2 (by linarith [abs_sub x y])
omit [FC] in
def TL {X ι : Type} [MeasureSpace X] [Sub X] (g : X → ℝ) (sh : ι → X) (f h : X → ℝ) (v : ℝ) := ∃ F : ι → ℝ, (∀ D, HI volume (fun p => g p * f p * h (p - sh D)) (F D)) ∧ HasSum F v
lemma TL.r {X ι κ : Type} [MeasureSpace X] [Sub X] {g f : X → ℝ} {sh : ι → X} (s : Finset κ) (c : κ → ℝ) {h : κ → X → ℝ} {v : κ → ℝ} (k : ∀ i ∈ s, TL g sh f (h i) (v i)) :
    TL g sh f (fun p => ∑ i ∈ s, c i * h i p) (∑ i ∈ s, c i * v i) := by
  choose! F a b using k
  --> F : κ → ι → ℝ;  a : ∀ i ∈ s, ∀ (D : ι), HI volume (fun p => g p * f p * h i (p - sh D)) (F i D)
  --> b : ∀ i ∈ s, HasSum (F i) (v i)
  exact ⟨_, fun D => (HI.sum s fun i h => (a i h D).cmul (c i)).cf fun p => by rw [mul_sum]; sring, hasSum_sum fun i h => (b i h).mul_left _⟩
lemma TL.l {X ι κ : Type} [MeasureSpace X] [Sub X] {g f : X → ℝ} {sh : ι → X} (s : Finset κ) (c : κ → ℝ) {h : κ → X → ℝ} {v : κ → ℝ} (k : ∀ i ∈ s, TL g sh (h i) f (v i)) :
    TL g sh (fun p => ∑ i ∈ s, c i * h i p) f (∑ i ∈ s, c i * v i) := by
  choose! F a b using k
  --> F : κ → ι → ℝ;  a : ∀ i ∈ s, ∀ (D : ι), HI volume (fun p => g p * h i p * f (p - sh D)) (F i D)
  --> b : ∀ i ∈ s, HasSum (F i) (v i)
  exact ⟨_, fun D => (HI.sum s fun i h => (a i h D).cmul (c i)).cf fun p => by rw [mul_sum, sum_mul]; sring, hasSum_sum fun i h => (b i h).mul_left _⟩
abbrev TL1 (a) := TL (fun p : ℝ × ℝ => gau a (p.1 - p.2)) fun n : ℤ => (5.84 * n, 5.84 * n)
def ek (c C : ℕ) (t T : ℤ) (p : ℝ × ℝ) := sp c (p.1 - 5.84 * t) * sp C (p.2 - 5.84 * T)
def KI := range nc1 ×ˢ range nc1 ×ˢ range nD
def kk (s m : ℕ) (p : ℝ × ℝ) := ∑ i ∈ KI, xka s i.1 i.2.1 i.2.2 m * ek i.1 i.2.1 0 (i.2.2 + 1 - nT) p
lemma ek_kk {a C} (h : 0 < a) (hc : c < nc1) (hC : C < nc1) (s m R : ℕ) (t t' : ℤ) (e : t' = t + (R + 1 - nT)) : TL1 a (ek c C t t') (kk s m) (KK1 a 0 (nT+1) s c C R m) := by
  let r : ℝ := R + 1 - nT
  let E (d D u v) := ∫ p : ℝ × ℝ, PQ c d u p.1 * PQ C D v p.2 * gau a (p.1 - p.2 - 5.84 * r)
  have I (d D u v) : HI volume _ (E d D u v) := (((gau_bm h.le).comp (by fun_prop)).muli ((PQ_cc hc d u).int.mul_prod (PQ_cc hC D v).int)).hi
  --> I : ∀ (d D : ℕ) (u v : ℤ), HI volume (fun x => PQ c d u x.1 * PQ C D v x.2 * gau a (x.1 - x.2 - 5.84 * r)) (E d D u v)
  have sh {f : ℝ × ℝ → ℝ} {a} (h : HI volume f a) (z) : HI (volume.prod volume) (fun p => f (p - z)) a := ⟨Integrable.comp_sub_right (μ := volume.prod volume) h.1 _, (integral_sub_right_eq_self ..).trans h.2⟩
  have one (i) (k : i ∈ KI) : TL1 a (ek c C t t') (ek i.1 i.2.1 0 (i.2.2 + 1 - nT)) (∑ T ∈ range 3, E i.1 i.2.1 (T - 1) (T - 1 + i.2.2 - R)) := by
    refine ⟨fun n => E i.1 i.2.1 (n - t) (n - t + i.2.2 - R), fun n => (sh (I ..) (5.84 * t, 5.84 * t')).cf fun p => by simp only [ek, PQ, e, r, Prod.fst_sub, Prod.snd_sub]; push_cast; /-> n : ℤ;  p : ℝ × ℝ  ⊢ (long) -/ ring_nf,
      (hasSum_sum_of_ne_finset_zero (s := (range 3).image fun T : ℕ => T - 1 + t) fun n l => ?_).cg (fun _ => rfl) (by rw [sum_image (by simp [Set.InjOn])]; /-> ⊢ ∑ T ∈ range 3, … = ∑ x ∈ range 3, E i.1 i.2.1 (↑x - 1 + t - t) (↑x - 1 + t - t + ↑i.2.2 - ↑R) -/ simp)⟩
    --> n : ℤ;  l : n ∉ image (fun T => ↑T - 1 + t) (range 3)
    --> ⊢ E i.1 i.2.1 (n - t) (n - t + ↑i.2.2 - ↑R) = 0
    simp [KI] at k l; /-> k : i.1 < nc1 ∧ i.2.1 < nc1 ∧ i.2.2 < nD;  l : ∀ x < 3, ¬↑x - 1 + t = n -/ simp [E, PQ_z hc k.1 (t := n - t) fun T u v => (l T u (by omega)).elim]
  refine (congrArg _ ?_).mp (TL.r KI (fun i => xka s i.1 i.2.1 i.2.2 m) one)
  --> ⊢ ∑ i ∈ KI, xka s i.1 i.2.1 i.2.2 m * ∑ T ∈ range 3, E i.1 i.2.1 (↑T - 1) (↑T - 1 + ↑i.2.2 - ↑R) = KK1 a 0 (nT + 1) s c C R m
  simp only [KI, sum_product, mul_sum]; sc d; rw [← comm12]; sc T; rw [mem_range] at hd hT
  --> d : ℕ;  hd : d < nc1;  T : ℕ;  hT : T < 3
  --> ⊢ ∑ b ∈ range nc1, ∑ c ∈ range nD, xka s d b c m * E d b (↑T - 1) (↑T - 1 + ↑c - ↑R) = if pid c d T < nP then ∑ D ∈ range nc1, ∑ U ∈ range 3, if pid C D U < nP ∧ T ≤ R + U ∧ R + U < nD + T then xka s d D (R + U - T) m * ERI a 0 (nT + 1) s (pid C D U) (pid c d T) (R + psh C D U + 2 - psh c d T) else 0 else 0
  split_ifs with p; swap; /-> p : ¬pid c d T < nP  ⊢ ∑ b ∈ range nc1, ∑ c ∈ range nD, xka s d b c m * E d b (↑T - 1) (↑T - 1 + ↑c - ↑R) = 0 -/ · simp [E, PQ_z hc hd (t := T - 1) fun U _ v => by rw [show U = T by omega]; /-> U : ℕ;  x✝ : U < 3;  v : ↑T - 1 = ↑U - 1  ⊢ nP ≤ pid c d T -/ omega]
  --> p : pid c d T < nP
  --> ⊢ ∑ b ∈ range nc1, ∑ c ∈ range nD, xka s d b c m * E d b (↑T - 1) (↑T - 1 + ↑c - ↑R) = ∑ D ∈ range nc1, ∑ U ∈ range 3, if pid C D U < nP ∧ T ≤ R + U ∧ R + U < nD + T then xka s d D (R + U - T) m * ERI a 0 (nT + 1) s (pid C D U) (pid c d T) (R + psh C D U + 2 - psh c d T) else 0
  sc D; rw [mem_range] at hD
  --> D : ℕ;  hD : D < nc1  ⊢ ∑ c ∈ range nD, xka s d D c m * E d D (↑T - 1) (↑T - 1 + ↑c - ↑R) = …
  have k (v) : E d D (T - 1) v = ∑ U ∈ range 3, if v = U - 1 ∧ pid C D U < nP then ERI a 0 (nT+1) s (pid C D U) (pid c d T) (R + psh C D U + 2 - psh c d T) else 0 := by
    by_cases! z : ∀ U : ℕ, U < 3 → v = U - 1 → nP ≤ pid C D U
    --> z : ∀ U < 3, v = ↑U - 1 → nP ≤ pid C D U
    · rw [sum_eq_zero fun U u => if_neg fun w => (z U (mem_range.1 u) w.1).not_gt w.2]; /-> ⊢ E d D (↑T - 1) v = 0 -/ simp [E, PQ_z hC hD z]
    --> z : ∃ U < 3, v = ↑U - 1 ∧ pid C D U < nP
    obtain ⟨U, u, rfl, q⟩ := z
    --> U : ℕ;  u : U < 3;  q : pid C D U < nP
    --> ⊢ E d D (↑T - 1) (↑U - 1) = ∑ U_1 ∈ range 3, if ↑U - 1 = ↑U_1 - 1 ∧ pid C D U_1 < nP then ERI a 0 (nT + 1) s (pid C D U_1) (pid c d T) (R + psh C D U_1 + 2 - psh c d T) else 0
    rw [sum_eq_single_of_mem U (mem_range.2 u) fun _ _ _ => if_neg (by omega), if_pos ⟨rfl, q⟩, ERI_eq h p q]
    --> ⊢ E d D (↑T - 1) (↑U - 1) = I1 (pid c d T) fun x => I1 (pid C D U) fun y => GZ a 0 0 (x - y - 5.84 * (↑(R + psh C D U + 2 - psh c d T) - ↑(nT + 1)))
    have i := sh (I d D (T - 1) (U - 1)) (-(5.84 * (psh c d T - 1)), -(5.84 * (psh C D U - 1)))
    --> i : HI (volume.prod volume) (fun p => PQ c d (↑T - 1) (p - (-(5.84 * (↑(psh c d T) - 1)), -(5.84 * (↑(psh C D U) - 1)))).1 * PQ C D (↑U - 1) (p - (-(5.84 * (↑(psh c d T) - 1)), -(5.84 * (↑(psh C D U) - 1)))).2 * gau a ((p - (-(5.84 * (↑(psh c d T) - 1)), -(5.84 * (↑(psh C D U) - 1)))).1 - (p - (-(5.84 * (↑(psh c d T) - 1)), -(5.84 * (↑(psh C D U) - 1)))).2 - 5.84 * r)) (E d D (↑T - 1) (↑U - 1))
    have := (FC.Pid.2 c hc d hd T hT).2.1
    --> this : psh c d T < 3
    rw [← i.2, integral_prod _ i.1, Nat.cast_sub (by omega)]; simp only [I1, ← integral_const_mul]; ic x; ic y
    --> x y : ℝ  ⊢ (long)
    simp [PQ_eq hc hd hT p, PQ_eq hC hD u q, GZ, Gk_0, r]; /-> ⊢ PP (pid c d T) x * PP (pid C D U) y * gau a (x + 5.84 * (↑(psh c d T) - 1) - (y + 5.84 * (↑(psh C D U) - 1)) - 5.84 * (↑R + 1 - ↑nT)) = PP (pid c d T) x * (PP (pid C D U) y * gau a (x - y - 5.84 * (↑R + ↑(psh C D U) + 2 - ↑(psh c d T) - (↑nT + 1)))) -/ ring_nf
  simp only [k, mul_sum]; rw [sum_comm]; sc U; split_ifs with z
  --> U : ℕ;  hU : U ∈ range 3;  z : pid C D U < nP ∧ T ≤ R + U ∧ R + U < nD + T
  --> ⊢ (∑ x ∈ range nD, xka s d D x m * if ↑T - 1 + ↑x - ↑R = ↑U - 1 ∧ pid C D U < nP then … else 0) = xka s d D (R + U - T) m * ERI a 0 (nT + 1) s (pid C D U) (pid c d T) (R + psh C D U + 2 - psh c d T)
  · rw [sum_eq_single_of_mem (R + U - T) (by simp; omega) fun _ _ _ => by rw [if_neg (by omega), mul_zero], if_pos (by omega)]
  --> U : ℕ;  hU : U ∈ range 3;  z : ¬(pid C D U < nP ∧ T ≤ R + U ∧ R + U < nD + T)
  --> ⊢ (∑ x ∈ range nD, xka s d D x m * if ↑T - 1 + ↑x - ↑R = ↑U - 1 ∧ pid C D U < nP then … else 0) = 0
  · exact sum_eq_zero fun _ u => by rw [mem_range] at u; /-> u : x✝ < nD  ⊢ (xka s d D x✝ m * if ↑T - 1 + ↑x✝ - ↑R = ↑U - 1 ∧ pid C D U < nP then … else 0) = 0 -/ rw [if_neg (by omega), mul_zero]
lemma kk_kk {a} (h : 0 < a) (s M m) : TL1 a (kk s M) (kk s m) (KK2 a 0 (nT+1) s M m) :=
  (congrArg _ (by simp only [KI, sum_product, KK2])).mp (TL.l KI (fun i => xka s i.1 i.2.1 i.2.2 M) fun i k =>
    ek_kk h (c := i.1) (C := i.2.1) (by simp [KI] at k; omega) (by simp [KI] at k; omega) s m i.2.2 0 _ (zero_add _).symm)
lemma hart_eq (a N s) : hart a N 0 s 0 = ∑ K ∈ range nI, DI K * ∑ k ∈ range nI, DI k * ∏ d : Fin 3, ERI a N 0 s (ipr K d) (ipr k d) 0 := by
  obtain ⟨p, q, r, u, v, w, x⟩ := FC.Tree
  --> p : iof 0 0 = 0;  q : iof 1 0 = 0;  r : iof 1 (iof 0 nP) = nI;  u : ∀ p < nP, iof 0 p ≤ iof 0 (p + 1)
  --> v : ∀ v < iof 0 nP, iof 1 v ≤ iof 1 (v + 1)
  --> w : ∀ p < nP, ∀ v < iof 0 (p + 1) - iof 0 p, ∀ j < iof 1 (iof 0 p + v + 1) - iof 1 (iof 0 p + v), ipr (iof 1 (iof 0 p + v) + j) 0 = p ∧ ipr (iof 1 (iof 0 p + v) + j) 1 = iof 2 (iof 0 p + v)
  --> x : ∀ k < nI, iof 3 (iof 5 k) = ipr k 1 ∧ iof 4 (iof 5 k) = ipr k 2
  have t (o : ℕ → ℕ) (n) (z : o 0 = 0) (m : ∀ i < n, o i ≤ o (i+1)) (f : ℕ → ℝ) : ∑ k ∈ range (o n), f k = ∑ i ∈ range n, ∑ j ∈ range (o (i+1) - o i), f (o i + j) := by
    induction' n with n ih; /-> m : ∀ i < 0, o i ≤ o (i + 1)  ⊢ ∑ k ∈ range (o 0), f k = ∑ i ∈ range 0, ∑ j ∈ range (o (i + 1) - o i), f (o i + j) -/ · simp [z]
    --> ih : (∀ i < n, o i ≤ o (i + 1)) → ∑ k ∈ range (o n), f k = ∑ i ∈ range n, ∑ j ∈ range (o (i + 1) - o i), f (o i + j)
    --> m : ∀ i < n + 1, o i ≤ o (i + 1)
    --> ⊢ ∑ k ∈ range (o (n + 1)), f k = ∑ i ∈ range (n + 1), ∑ j ∈ range (o (i + 1) - o i), f (o i + j)
    rw [sum_range_succ, ← ih fun i _ => m i (by omega), ← sum_range_add, Nat.add_sub_cancel' (m n (by omega))]
  sc K; refine congrArg _ ?_; rw [← r, t _ _ q v, t _ _ p u]; sc i; rw [HA2, mul_sum]; sc j; simp only [HA1, mul_sum]; sc k
  --> K : ℕ;  hK : K ∈ range nI;  i : ℕ;  hi : i ∈ range nP;  j : ℕ
  --> hj : j ∈ range (iof 0 (i + 1) - iof 0 i);  k : ℕ
  --> hk : k ∈ range (iof 1 (iof 0 i + j + 1) - iof 1 (iof 0 i + j))
  --> ⊢ ERI a N 0 s (ipr K 0) i 0 * (ERI a N 0 s (iof 3 (iof 5 K)) (iof 2 (iof 0 i + j)) 0 * (DI (iof 1 (iof 0 i + j) + k) * ERI a N 0 s (iof 4 (iof 5 K)) (ipr (iof 1 (iof 0 i + j) + k) 2) 0)) = DI (iof 1 (iof 0 i + j) + k) * ∏ d, ERI a N 0 s (ipr K ↑d) (ipr (iof 1 (iof 0 i + j) + k) ↑d) 0
  rw [mem_range] at *; simp [Fin.prod_univ_three, w i hi j hj k hk, x K hK]; ring
end
end

/-! ## Slater -/
section
open MeasureTheory Finset Real
noncomputable section
variable {N n u : ℕ}
lemma sm_cc {f β : (Fin N → Space) → ℝ} (c : CC f) (b : CC β) {t : ℝ → ℝ} (k : CC t) : CC fun p : ℝ × (Fin N → Space) => t p.1 * ∫ z, β z * f (p.2 - p.1 • z) := by
  obtain ⟨R, r⟩ := c.bd; obtain ⟨S, s⟩ := b.bd; obtain ⟨T, q⟩ := k.bd; obtain ⟨C, e⟩ := c.bm.2
  --> R : ℝ;  r : ∀ (x : Fin N → Space), f x ≠ 0 → ‖x‖ ≤ R;  S : ℝ
  --> s : ∀ (x : Fin N → Space), β x ≠ 0 → ‖x‖ ≤ S;  T : ℝ;  q : ∀ (x : ℝ), t x ≠ 0 → ‖x‖ ≤ T;  C : ℝ
  --> e : ∀ (x : Fin N → Space), |f x| ≤ C
  have := c.1; have := b.1
  --> this✝ : Continuous f;  this : Continuous β
  refine .of (k.1.fst'.mul (continuous_of_dominated (bound := fun z => ‖β z‖ * C) (fun _ => Continuous.aestronglyMeasurable (by fun_prop))
    (fun y => .of_forall fun x => by rw [norm_mul]; gcongr; apply e) (b.int.norm.mul_const _) (.of_forall fun x => by fun_prop))) (max T (T * S + R)) fun p h => ?_
  --> p : ℝ × (Fin N → Space);  h : t p.1 * ∫ (z : Fin N → Space), β z * f (p.2 - p.1 • z) ≠ 0
  --> ⊢ ‖p‖ ≤ max T (T * S + R)
  obtain ⟨z, l⟩ := exists_ne_zero_of_integral_ne_zero (right_ne_zero_of_mul h)
  --> z : Fin N → Space;  l : β z * f (p.2 - p.1 • z) ≠ 0
  have a := q _ (left_ne_zero_of_mul h)
  --> a : ‖p.1‖ ≤ T
  exact max_le_max a ((norm_le_insert' _ _).trans (add_le_add ((norm_smul ..).trans_le (mul_le_mul a (s _ (left_ne_zero_of_mul l)) (norm_nonneg _) ((norm_nonneg _).trans a))) (r _ (right_ne_zero_of_mul l))))
lemma LI.cont {B : WF N} (l : LI B) {F : ℝ × (Fin N → Space) → ℝ} (c : CC F) : Continuous fun e => ∫ x, B x * F (e, x) := by
  obtain ⟨R, r⟩ := c.bd
  --> R : ℝ;  r : ∀ (x : ℝ × (Fin N → Space)), F x ≠ 0 → ‖x‖ ≤ R
  let b : ContDiffBump (0 : Fin N → Space) := ⟨|R| + 1, |R| + 2, by positivity, by simp⟩
  convert (c.cint (l b ⟨b.continuous, b.hasCompactSupport⟩)).1 using 2 with e; ic x
  --> e : ℝ;  x : Fin N → Space  ⊢ B x * F (e, x) = B x * ↑b x * F (e, x)
  by_cases z : F (e, x) = 0; /-> z : F (e, x) = 0 -/ · simp [z]
  --> z : ¬F (e, x) = 0
  rw [b.one_of_mem_closedBall (mem_closedBall_zero_iff.2 (((norm_snd_le (e, x)).trans (r _ z)).trans (by simp only [b]; linarith [le_abs_self R]))), mul_one]
lemma energy_cmul (B ψ : WF N) (c : ℝ) : energy B (fun x => c * ψ x) = c ^ 2 * energy B ψ := by
  change energy B (c • ψ) = _
  --> ⊢ energy B (c • ψ) = c ^ 2 * energy B ψ
  simp [energy, kinetic, fderiv_const_smul_field, mul_pow, ← mul_sum, mul_left_comm _ (c ^ 2), integral_const_mul]; /-> ⊢ c ^ 2 * (2⁻¹ * ∫ (a : Fin N → Space), ∑ i, ∑ i_1, (fderiv ℝ ψ a) (Pi.single i (EuclideanSpace.single i_1 1)) ^ 2) + c ^ 2 * ∫ (a : Fin N → Space), B a * ψ a ^ 2 = c ^ 2 * ((2⁻¹ * ∫ (x : Fin N → Space), ∑ i, ∑ k, (fderiv ℝ ψ x) (Pi.single i (EuclideanSpace.single k 1)) ^ 2) + ∫ (x : Fin N → Space), B x * ψ x ^ 2) -/ ring
open scoped Convolution in
lemma smoothing {B ψ : WF N} (l : LI B) (k : C1 ψ) (c : CC ψ) (p : PA u ψ) (o : 0 < ∫ x, ψ x ^ 2) {E} (h : energy B ψ < E * ∫ x, ψ x ^ 2) : ∃ φ, IsState N u φ ∧ energy B φ < E := by
  obtain ⟨β, sb, cb, ib, pb⟩ : ∃ β : WF N, ContDiff ℝ (⊤ : ℕ∞) β ∧ CC β ∧ ∫ x, β x = 1 ∧ ∀ (σ : Equiv.Perm _) x, β (x ∘ σ) = β x := by
    let b : ContDiffBump (0 : Fin N → Space) := default
    have c : CC (b.normed volume) := ⟨b.continuous_normed, b.hasCompactSupport_normed⟩
    refine ⟨fun x => (N.factorial : ℝ)⁻¹ * ∑ σ : Equiv.Perm _, b.normed volume (x ∘ σ), contDiff_const.mul (.sum fun σ _ => b.contDiff_normed.comp (contDiff_pi.2 fun i => contDiff_apply ..)),
      .lmul (.sum _ fun σ _ => c.perm σ) continuous_const, ?_, fun σ x => congrArg ((N.factorial : ℝ)⁻¹ * ·) (Fintype.sum_equiv (Equiv.mulLeft σ) _ _ fun _ => rfl)⟩
    --> ⊢ ∫ (x : Fin N → Space), (fun x => (↑N.factorial)⁻¹ * ∑ σ, b.normed volume (x ∘ ⇑σ)) x = 1
    rw [integral_const_mul, integral_finset_sum _ fun σ _ => (c.perm σ).int]; /-> ⊢ (↑N.factorial)⁻¹ * ∑ i, ∫ (a : Fin N → Space), b.normed volume (a ∘ ⇑i) ∂volume = 1 -/ simp [int_perm _ (b.normed volume), b.integral_normed, Fintype.card_perm, Nat.factorial_ne_zero]
  --> β : WF N;  sb : ContDiff ℝ (↑⊤) β;  cb : CC β;  ib : ∫ (x : Fin N → Space), β x = 1
  --> pb : ∀ (σ : Equiv.Perm (Fin N)) (x : Fin N → Space), β (x ∘ ⇑σ) = β x
  let t : ContDiffBump (0:ℝ) := default
  have ct : CC t := ⟨t.continuous, t.hasCompactSupport⟩
  let M (e : ℝ) (f : WF N) (x) := t e * ∫ z, β z * f (x - e • z)
  have M0 (f) : M 0 f = f := by simp [M, integral_mul_const, ib, t.one_of_mem_closedBall (Metric.mem_closedBall_self t.rIn_pos.le)]
  have a1 := (BM.const 1).li.cont (sm_cc c cb ct).sq
  --> a1 : Continuous fun e => ∫ (x : Fin N → Space), 1 * (↑t (e, x).1 * ∫ (z : Fin N → Space), β z * ψ ((e, x).2 - (e, x).1 • z)) ^ 2
  have a2 := (BM.const 1).li.cont (.sum univ fun i _ => .sum univ fun d _ => (sm_cc (PD_cc k c i d) cb ct).sq)
  --> a2 : Continuous fun e => ∫ (x : Fin N → Space), 1 * ∑ i, ∑ i_1, (↑t (e, x).1 * ∫ (z : Fin N → Space), β z * PD i i_1 ψ ((e, x).2 - (e, x).1 • z)) ^ 2
  simp only [one_mul] at a1 a2
  --> a1 : Continuous fun e => ∫ (x : Fin N → Space), (↑t e * ∫ (z : Fin N → Space), β z * ψ (x - e • z)) ^ 2
  --> a2 : Continuous fun e => ∫ (x : Fin N → Space), ∑ x_1, ∑ x_2, (↑t e * ∫ (z : Fin N → Space), β z * PD x_1 x_2 ψ (x - e • z)) ^ 2
  replace a1 : Continuous fun e => ∫ x, M e ψ x ^ 2 := a1
  replace a2 : Continuous fun e => 1 / 2 * (∫ x, ∑ i, ∑ d, M e (PD i d ψ) x ^ 2) + ∫ x, B x * M e ψ x ^ 2 := (continuous_const.mul a2).add (l.cont (sm_cc c cb ct).sq)
  obtain ⟨e, e0, e1, e2⟩ := (((a1.tendsto 0).eventually_const_lt (u := 0) (by rwa [M0])).and ((a2.tendsto 0).eventually_lt ((a1.tendsto 0).const_mul E) (by simp only [M0]; exact h))).exists_gt
  --> e : ℝ;  e0 : 0 < e;  e1 : 0 < ∫ (x : Fin N → Space), M e ψ x ^ 2
  --> e2 : (1 / 2 * ∫ (x : Fin N → Space), ∑ i, ∑ d, M e (PD i d ψ) x ^ 2) + ∫ (x : Fin N → Space), B x * M e ψ x ^ 2 < E * ∫ (x : Fin N → Space), M e ψ x ^ 2
  let γ (z) := t e * (e ^ Module.finrank ℝ (Fin N → Space))⁻¹ * β (e⁻¹ • z)
  have sγ : ContDiff ℝ (⊤ : ℕ∞) γ := contDiff_const.mul (sb.comp (contDiff_const_smul _))
  have cγ : CC γ := ⟨sγ.continuous, (cb.2.comp_smul (inv_ne_zero e0.ne')).mul_left⟩
  have cv (f) : M e f = γ ⋆ f := by
    ext x; have := Measure.integral_comp_smul_of_nonneg volume (fun z => β (e⁻¹ • z) * f (x - z)) e (hR := e0.le)
    --> x : Fin N → Space
    --> this : ∫ (x_1 : Fin N → Space), β (e⁻¹ • e • x_1) * f (x - e • x_1) = (e ^ Module.finrank ℝ (Fin N → Space))⁻¹ • ∫ (x_1 : Fin N → Space), β (e⁻¹ • x_1) * f (x - x_1)
    --> ⊢ M e f x = (γ ⋆[ContinuousLinearMap.lsmul ℝ ℝ, volume] f) x
    simp only [inv_smul_smul₀ e0.ne'] at this; /-> this : ∫ (x_1 : Fin N → Space), β x_1 * f (x - e • x_1) = … -/ simp [M, this, MeasureTheory.convolution, γ, mul_assoc, integral_const_mul]
  have d (i d) : M e (PD i d ψ) = PD i d (M e ψ) := by
    ext x; rw [cv, cv, PD, (c.2.hasFDerivAt_convolution_right _ cγ.1.locallyIntegrable k x).fderiv, convolution_precompR_apply _ cγ.1.locallyIntegrable (c.2.fderiv ℝ) (k.continuous_fderiv one_ne_zero)]; /-> x : Fin N → Space  ⊢ (γ ⋆[ContinuousLinearMap.lsmul ℝ ℝ, volume] PD i d ψ) x = (γ ⋆[ContinuousLinearMap.lsmul ℝ ℝ, volume] fun a => (fderiv ℝ ψ a) (Pi.single i (EuclideanSpace.single d 1))) x -/ rfl
  simp only [d] at e2
  --> e2 : (1 / 2 * ∫ (x : Fin N → Space), ∑ x_1, ∑ x_2, PD x_1 x_2 (M e ψ) x ^ 2) + … < …
  have : (volume : Measure (Fin N → Space)).IsNegInvariant := Measure.pi.isNegInvariant _
  refine ⟨fun x => (√(∫ x, M e ψ x ^ 2))⁻¹ * M e ψ x, ⟨contDiff_const.mul (cv ψ ▸ cγ.2.contDiff_convolution_left _ sγ c.1.locallyIntegrable), .mul_left (cv ψ ▸ cγ.2.convolution _ c.2), fun i j a b x => ?_, ?_⟩, ?_⟩
  --> i j : Fin N;  a : i ≠ j;  b : ↑i < u ↔ ↑j < u;  x : Fin N → Space
  --> ⊢ (fun x => (√(∫ (x : Fin N → Space), M e ψ x ^ 2))⁻¹ * M e ψ x) (x ∘ ⇑(Equiv.swap i j)) = -(fun x => (√(∫ (x : Fin N → Space), M e ψ x ^ 2))⁻¹ * M e ψ x) x
  · simp only [← mul_neg]; congr 1; simp only [M, ← mul_neg, ← integral_neg, ← p i j a b]; rw [← int_perm (Equiv.swap i j)]; simp only [pb]; /-> ⊢ ↑t e * ∫ (x_1 : Fin N → Space), β x_1 * ψ (x ∘ ⇑(Equiv.swap i j) - e • x_1 ∘ ⇑(Equiv.swap i j)) = ↑t e * ∫ (a : Fin N → Space), β a * ψ ((x - e • a) ∘ ⇑(Equiv.swap i j)) -/ rfl
  --> ⊢ ∫ (x : Fin N → Space), (fun x => (√(∫ (x : Fin N → Space), M e ψ x ^ 2))⁻¹ * M e ψ x) x ^ 2 = 1
  · simp only [mul_pow _ (M ..), integral_const_mul, inv_pow, sq_sqrt e1.le, inv_mul_cancel₀ e1.ne']
  --> ⊢ (energy B fun x => (√(∫ (x : Fin N → Space), M e ψ x ^ 2))⁻¹ * M e ψ x) < E
  · rwa [energy_cmul, inv_pow, sq_sqrt e1.le, inv_mul_lt_iff₀' e1]
lemma HI.ins {f : Space × (Fin n → Space) → ℝ} {F : WF (n+1)} {a} (h : HI volume f a) (i) (e : ∀ y x, F (ins i y x) = f (y, x)) : HI volume F a := by
  replace h := h.cf fun p => e p.1 p.2
  --> h : HI volume (fun p => F (_root_.ins i p.1 p.2)) a
  exact ⟨(ins_int i).1 h.1, ((volume_preserving_piFinSuccAbove (fun _ => Space) i).symm.integral_comp' F).symm.trans h.2⟩
lemma HI.piN {f : Fin N → Space → ℝ} {a : Fin N → ℝ} (h : ∀ d, HI volume (f d) (a d)) : HI volume (fun x : Fin N → Space => ∏ d, f d (x d)) (∏ d, a d) :=
  ⟨.fintype_prod fun d => (h d).1, by rw [integral_fintype_prod_volume_eq_prod]; /-> ⊢ ∏ i, ∫ (x : Space), f i x = ∏ d, a d -/ simp only [(h _).2]⟩
lemma HI.mp {X Y : Type} [MeasurableSpace X] [MeasurableSpace Y] {μ : Measure X} {ν : Measure Y} {g : X → Y} (m : MeasurePreserving g μ ν) {f a} (p : HI ν f a) : HI μ (f ∘ g) a :=
  ⟨m.integrable_comp_of_integrable p.1, by rw [← m.map_eq] at p; /-> p : HI (Measure.map g μ) f a  ⊢ ∫ (x : X), (f ∘ g) x ∂μ = a -/ exact (integral_map m.aemeasurable p.1.1).symm.trans p.2⟩
lemma hi_one {f : Fin N → Space → ℝ} {a : Fin N → ℝ} (h : ∀ d, HI volume (f d) (a d)) {w : Space → ℝ} {b} (k : HI volume w b) (i) :
    HI volume (fun x : Fin N → Space => w (x i) * ∏ d, if d = i then 1 else f d (x d)) (b * ∏ d, if d = i then 1 else a d) := by
  cases N; /-> f : Fin 0 → Space → ℝ;  a : Fin 0 → ℝ;  h : ∀ (d : Fin 0), HI volume (f d) (a d);  i : Fin 0 -/ exact i.elim0
  --> f : Fin (n✝ + 1) → Space → ℝ;  a : Fin (n✝ + 1) → ℝ;  h : ∀ (d : Fin (n✝ + 1)), HI volume (f d) (a d)
  --> i : Fin (n✝ + 1)
  simp only [Fin.prod_univ_succAbove _ i, Fin.succAbove_ne, if_true, if_false, one_mul]
  --> ⊢ HI volume (fun x => w (x i) * ∏ x_1, f (i.succAbove x_1) (x (i.succAbove x_1))) (b * ∏ x, a (i.succAbove x))
  exact (k.prod (.piN fun _ => h _)).ins i (by simp)
lemma hi_two {f : Fin N → Space → ℝ} {a : Fin N → ℝ} (h : ∀ d, HI volume (f d) (a d)) {w : Space × Space → ℝ} {b} (k : HI volume w b) {i j} (e : j ≠ i) :
    HI volume (fun x : Fin N → Space => w (x i, x j) * ∏ d, if d = i ∨ d = j then 1 else f d (x d)) (b * ∏ d, if d = i ∨ d = j then 1 else a d) := by
  rcases N with _ | _ | N; exact i.elim0; /-> f : Fin (0 + 1) → Space → ℝ;  a : Fin (0 + 1) → ℝ;  h : ∀ (d : Fin (0 + 1)), HI volume (f d) (a d);  i j : Fin (0 + 1) -/ omega
  --> f : Fin (N + 1 + 1) → Space → ℝ;  a : Fin (N + 1 + 1) → ℝ
  --> h : ∀ (d : Fin (N + 1 + 1)), HI volume (f d) (a d);  i j : Fin (N + 1 + 1)
  obtain ⟨j, rfl⟩ := Fin.exists_succAbove_eq e
  --> j : Fin (N + 1);  e : i.succAbove j ≠ i
  --> ⊢ HI volume (fun x => w (x i, x (i.succAbove j)) * ∏ d, if d = i ∨ d = i.succAbove j then 1 else f d (x d)) (b * ∏ d, if d = i ∨ d = i.succAbove j then 1 else a d)
  simp [Fin.prod_univ_succAbove _ i, Fin.prod_univ_succAbove _ j]
  --> ⊢ HI volume (fun x => w (x i, x (i.succAbove j)) * ∏ x_1, f (i.succAbove (j.succAbove x_1)) (x (i.succAbove (j.succAbove x_1)))) (b * ∏ x, a (i.succAbove (j.succAbove x)))
  have p := k.prod (.piN fun d => h (i.succAbove (j.succAbove d)))
  --> p : HI (volume.prod volume) (fun p => w p.1 * ∏ d, f (i.succAbove (j.succAbove d)) (p.2 d)) (b * ∏ d, a (i.succAbove (j.succAbove d)))
  have m := volume_preserving_prodAssoc.symm.comp (((MeasurePreserving.id volume).prod (volume_preserving_piFinSuccAbove (fun _ => Space) j)).comp (volume_preserving_piFinSuccAbove (fun _ => Space) i))
  --> m : MeasurePreserving (⇑MeasurableEquiv.prodAssoc.symm ∘ Prod.map id ⇑(MeasurableEquiv.piFinSuccAbove (fun x => Space) j) ∘ ⇑(MeasurableEquiv.piFinSuccAbove (fun x => Space) i)) volume volume
  exact (HI.mp m p :)
lemma li_pair {F : Space × Space → ℝ} (c : CC F) : Integrable fun p : Space × Space => 1 / ‖p.1 - p.2‖ * F p :=
  ((volume_preserving_finTwoArrow Space).integrable_comp_emb (MeasurableEquiv.measurableEmbedding _)).1 (li2 0 1 (fun x : Fin 2 → Space => F (x 0, x 1)) ⟨c.1.comp (by fun_prop), c.2.comp_homeomorph .finTwoArrow⟩)
lemma li_one {F : Space → ℝ} (c : CC F) (a) : Integrable fun x => 1 / ‖x - a‖ * F x :=
  ((volume_preserving_funUnique (Fin 1) Space).integrable_comp_emb (MeasurableEquiv.measurableEmbedding _)).1 (li1 0 a (fun x : Fin 1 → Space => F (x 0)) ⟨c.1.comp (by fun_prop), c.2.comp_homeomorph (.funUnique _ _)⟩)
lemma CC.tens {f g : Space → ℝ} (a : CC f) (b : CC g) : CC fun p : Space × Space => f p.1 * g p.2 := a.bd.elim fun R r => b.bd.elim fun S s =>
  .of (a.1.fst'.mul b.1.snd') (max R S) fun _ h => max_le_max (r _ (left_ne_zero_of_mul h)) (s _ (right_ne_zero_of_mul h))
def h1f (v f : Space → ℝ) (x) := 2⁻¹ * gsq f x + v x * f x ^ 2
def h2f (e : ℝ) (f g : Space → ℝ) (p : Space × Space) := 1 / ‖p.1 - p.2‖ * (f p.1 * g p.2 * (f p.1 * g p.2 - e * (g p.1 * f p.2)))
lemma h2f_hi {f g} (a : CC f) (b : CC g) (e) : HI volume (h2f e f g) (∫ p, h2f e f g p) := (li_pair ((a.tens b).mul (by have := a.1; have := b.1; fun_prop))).hi
variable {v : Space → ℝ} (lv : ∀ f, CC f → Integrable fun x => v x * f x)
include lv
lemma h1f_hi {f} (k : C1 f) (c : CC f) : HI volume (h1f v f) (2⁻¹ * (∫ x, gsq f x) + ∫ x, v x * f x ^ 2) := ((gsq_cc k c).int.hi.cmul _).add (lv _ c.sq).hi
open Equiv in
lemma slater (f : Fin N → Space → ℝ) (k : ∀ i, C1 (f i)) (c : ∀ i, CC (f i)) (s : Fin N → Bool) (hs : ∀ i, s i = decide (i.1 < u))
    (o : ∀ i j, s i = s j → ∫ x, f i x * f j x = if i = j then 1 else 0) (C : ℝ) : ∃ ψ : WF N, C1 ψ ∧ CC ψ ∧ PA u ψ ∧ 0 < ∫ x, ψ x ^ 2 ∧
    energy (fun x => 2⁻¹ * ∑ i, ∑ j, 1 / ‖x i - x j‖ + ∑ i, v (x i) + C) ψ = ((∑ i, ∫ x, h1f v (f i) x) + 2⁻¹ * (∑ i, ∑ j, ∫ p, h2f (if s i = s j then 1 else 0) (f i) (f j) p) + C) * ∫ x, ψ x ^ 2 := by
  obtain ⟨G, hG⟩ : ∃ G : Finset (Perm (Fin N)), ∀ σ, σ ∈ G ↔ ∀ i, s (σ i) = s i := ⟨({σ | ∀ i, s (σ i) = s i} : Finset (Perm _)), by simp⟩
  have sw {i j} (h : s i = s j) (k) : s (swap i j k) = s k := apply_swap_eq_self h k
  let Φ (σ : Perm (Fin N)) : WF N := fun x => ∏ i, f (σ i) (x i)
  let ψ : WF N := fun x => ∑ σ ∈ G, sg σ * Φ σ x
  have kΦ (σ) : C1 (Φ σ) := contDiff_prod fun i _ => (k _).comp (contDiff_apply ..)
  have kψ : C1 ψ := .sum fun σ _ => contDiff_const.mul (kΦ σ)
  have cψ : CC ψ := .sum _ fun σ _ => .lmul ⟨(kΦ σ).continuous, .intro (isCompact_univ_pi fun i => (c (σ i)).2) fun x h => by_contra fun e =>
    h fun i _ => subset_tsupport _ (prod_ne_zero_iff.1 e i (mem_univ i))⟩ continuous_const
  have O {σ τ} (a : σ ∈ G) (b : τ ∈ G) (d) : HI volume (fun x => f (σ d) x * f (τ d) x) (if σ d = τ d then 1 else 0) := ⟨((c _).mul (c _).1).int, o _ _ (by rw [(hG σ).1 a, (hG τ).1 b])⟩
  have P (σ τ : Perm (Fin N)) (i j) : ∏ d, (if d = i ∨ d = j then 1 else if σ d = τ d then 1 else 0 : ℝ) = if τ = σ ∨ τ = σ * swap i j then 1 else 0 := by
    simp only [← ite_or, Fintype.prod_boole]; congr 1; apply propext
    --> ⊢ (∀ (i_1 : Fin N), (i_1 = i ∨ i_1 = j) ∨ σ i_1 = τ i_1) ↔ τ = σ ∨ τ = σ * swap i j
    obtain ⟨ρ, rfl⟩ := mul_left_surjective σ τ
    --> ρ : Perm (Fin N)
    --> ⊢ (∀ (i_1 : Fin N), (i_1 = i ∨ i_1 = j) ∨ σ i_1 = ((fun x => σ * x) ρ) i_1) ↔ (fun x => σ * x) ρ = σ ∨ (fun x => σ * x) ρ = σ * swap i j
    simp only [Equiv.ext_iff, Perm.mul_apply, σ.injective.eq_iff, swap_apply_def]; clear * -
    --> ⊢ (∀ (i_1 : Fin N), (i_1 = i ∨ i_1 = j) ∨ i_1 = ρ i_1) ↔ (∀ (x : Fin N), ρ x = x) ∨ ∀ (x : Fin N), ρ x = if x = i then j else if x = j then i else x
    refine ⟨fun h => ?_, by grind⟩
    --> h : ∀ (i_1 : Fin N), (i_1 = i ∨ i_1 = j) ∨ i_1 = ρ i_1
    --> ⊢ (∀ (x : Fin N), ρ x = x) ∨ ∀ (x : Fin N), ρ x = if x = i then j else if x = j then i else x
    have a := h (ρ i); have b := h (ρ j); simp only [ρ.injective.eq_iff] at a b; have := ρ.injective.eq_iff (a := i) (b := j)
    --> a : (ρ i = i ∨ ρ i = j) ∨ i = ρ i;  b : (ρ j = i ∨ ρ j = j) ∨ j = ρ j;  this : ρ i = ρ j ↔ i = j
    by_cases e : ρ i = i; left; grind; right; /-> e : ¬ρ i = i  ⊢ ∀ (x : Fin N), ρ x = if x = i then j else if x = j then i else x -/ grind
  have p1 (g : Fin N → ℝ) (i) : ∏ d, g d = g i * ∏ d, if d = i then 1 else g d := by simp [prod_ite, filter_ne', mul_prod_erase]
  have pm (p : Fin N → Prop) [DecidablePred p] (g h : Fin N → ℝ) : ∏ d, (if p d then 1 else g d * h d) = (∏ d, if p d then 1 else g d) * ∏ d, if p d then 1 else h d := by
    rw [← prod_mul_distrib]; /-> ⊢ (∏ d, if p d then 1 else g d * h d) = ∏ x, (if p x then 1 else g x) * if p x then 1 else h x -/ exact prod_congr rfl fun _ _ => by split_ifs <;> simp
  have one (i) (w : Space → ℝ) (g : Fin N → Space → ℝ) (I : ∀ a b, Integrable fun x => w x * (g a x * g b x)) :
      HI volume (fun x : Fin N → Space => w (x i) * (∑ σ ∈ G, sg σ * (g (σ i) (x i) * ∏ d, if d = i then 1 else f (σ d) (x d))) ^ 2) (∑ σ ∈ G, ∫ x, w x * g (σ i) x ^ 2) := by
    refine (HI.sum G fun σ a => HI.sum G fun τ b => (hi_one (O a b) (I (σ i) (τ i)).hi i).cmul (sg σ * sg τ)).cg (fun x => ?_) ?_
    --> x : Fin N → Space
    --> ⊢ … = ∑ i_1 ∈ G, ∑ i_2 ∈ G, sg i_1 * sg i_2 * (w (x i) * (g (i_1 i) (x i) * g (i_2 i) (x i)) * ∏ d, if d = i then 1 else f (i_1 d) (x d) * f (i_2 d) (x d))
    · rw [sq, sum_mul_sum]; simp only [mul_sum, pm]; /-> ⊢ ∑ x_1 ∈ G, ∑ i_1 ∈ G, w (x i) * (sg x_1 * (g (x_1 i) (x i) * ∏ d, if d = i then 1 else f (x_1 d) (x d)) * (sg i_1 * (g (i_1 i) (x i) * ∏ d, if d = i then 1 else f (i_1 d) (x d)))) = ∑ x_1 ∈ G, ∑ x_2 ∈ G, sg x_1 * sg x_2 * (w (x i) * (g (x_1 i) (x i) * g (x_2 i) (x i)) * ((∏ d, if d = i then 1 else f (x_1 d) (x d)) * ∏ d, if d = i then 1 else f (x_2 d) (x d))) -/ sring
    --> ⊢ ∑ σ ∈ G, ∫ (x : Space), w x * g (σ i) x ^ 2 = ∑ i_1 ∈ G, ∑ i_2 ∈ G, sg i_1 * sg i_2 * ((∫ (x : Space), w x * (g (i_1 i) x * g (i_2 i) x) ∂volume) * ∏ d, if d = i then 1 else if i_1 d = i_2 d then 1 else 0)
    sc σ; have := (P σ · i i); simp only [or_self] at this; /-> σ : Perm (Fin N);  hσ : σ ∈ G;  this : ∀ (x : Perm (Fin N)), (∏ x_1, if x_1 = i then 1 else if σ x_1 = x x_1 then 1 else 0) = if x = σ ∨ x = σ * swap i i then 1 else 0  ⊢ ∫ (x : Space), w x * g (σ i) x ^ 2 = ∑ i_1 ∈ G, sg σ * sg i_1 * ((∫ (x : Space), w x * (g (σ i) x * g (i_1 i) x) ∂volume) * ∏ d, if d = i then 1 else if σ d = i_1 d then 1 else 0) -/ simp [this, hσ, sq, ← Perm.one_def]
  have n0 : HI volume (ψ · ^ 2) G.card := (HI.sum G fun σ a => HI.sum G fun τ b => (HI.piN (O a b)).cmul (sg σ * sg τ)).cg
    (fun x => by simp only [ψ, Φ, sq, sum_mul_sum, prod_mul_distrib]; sring) (by simp [Fintype.prod_boole, ← Equiv.ext_iff])
  have n1 (i) : HI volume (fun x => v (x i) * ψ x ^ 2) _ := (one i v f fun a b => lv _ ((c a).mul (c b).1)).cf fun x => by simp only [ψ, Φ, ← p1 fun d => f _ (x d)]
  --> n1 : ∀ (i : Fin N), HI volume (fun x => v (x i) * ψ x ^ 2) (∑ σ ∈ G, ∫ (x : Space), v x * f (σ i) x ^ 2)
  have n2 (i d) : HI volume (PD i d ψ · ^ 2) _ := (one i (fun _ => 1) (fun a => pd d (f a)) fun a b => ((pd_cc (k a) (c a)).mul (pd_cont (k b))).int.const_mul 1).cf fun x => by
    --> i : Fin N;  d : Fin 3;  x : Fin N → Space
    --> ⊢ PD i d ψ x ^ 2 = 1 * (∑ σ ∈ G, sg σ * (pd d (f (σ i)) (x i) * ∏ d, if d = i then 1 else f (σ d) (x d))) ^ 2
    have e (σ y) : Φ σ (Function.update x i y) = (∏ d, if d = i then 1 else f (σ d) (x d)) * f (σ i) y := by
      refine (p1 _ i).trans ?_; rw [mul_comm]; /-> ⊢ (∏ d, if d = i then 1 else f (σ d) (Function.update x i y d)) * f (σ i) (Function.update x i y i) = … -/ simp +contextual
    simp only [PD_eq kψ, one_mul]; simp only [ψ, e, ← mul_assoc]; rw [pd_sum _ fun _ => contDiff_const.mul (k _)]; congr 1; sc σ; rw [pd_cmul _ (k _)]; /-> σ : Perm (Fin N);  hσ : σ ∈ G  ⊢ (sg σ * …) * pd d (f (σ i)) (x i) = sg σ * pd d (f (σ i)) (x i) * ∏ d, if d = i then 1 else f (σ d) (x d) -/ ring
  --> n2 : ∀ (i : Fin N) (d : Fin 3), HI volume (fun x => PD i d ψ x ^ 2) (∑ σ ∈ G, ∫ (x : Space), 1 * pd d (f (σ i)) x ^ 2)
  have n3 (i j) : HI volume (fun x => 1 / ‖x i - x j‖ * ψ x ^ 2) (∑ σ ∈ G, ∫ p, h2f (if s (σ i) = s (σ j) then 1 else 0) (f (σ i)) (f (σ j)) p) := by
    by_cases e : j = i; · simp [e, h2f, HI]
    --> e : ¬j = i
    have I (a b A B) := (li_pair (((c a).tens (c b)).mul ((c A).tens (c B)).1)).hi
    --> I : ∀ (a b A B : Fin N), HI volume (fun p => 1 / ‖p.1 - p.2‖ * (f a p.1 * f b p.2 * (f A p.1 * f B p.2))) (∫ (x : Space × Space), 1 / ‖x.1 - x.2‖ * (f a x.1 * f b x.2 * (f A x.1 * f B x.2)))
    refine (HI.sum G fun σ a => HI.sum G fun τ b => (hi_two (O a b) (I (σ i) (σ j) (τ i) (τ j)) e).cmul (sg σ * sg τ)).cg (fun x => ?_) ?_
    --> x : Fin N → Space
    --> ⊢ 1 / ‖x i - x j‖ * ψ x ^ 2 = ∑ i_1 ∈ G, ∑ i_2 ∈ G, sg i_1 * sg i_2 * (1 / ‖(x i, x j).1 - (x i, x j).2‖ * (f (i_1 i) (x i, x j).1 * f (i_1 j) (x i, x j).2 * (f (i_2 i) (x i, x j).1 * f (i_2 j) (x i, x j).2)) * ∏ d, if d = i ∨ d = j then 1 else f (i_1 d) (x d) * f (i_2 d) (x d))
    · have t (σ) : Φ σ x = f (σ i) (x i) * (f (σ j) (x j) * ∏ d, if d = i ∨ d = j then 1 else f (σ d) (x d)) :=
        (p1 _ i).trans (congrArg _ ((p1 _ j).trans (by simp only [if_neg e, ← ite_or, or_comm])))
      rw [sq, sum_mul_sum]; simp only [mul_sum, pm, t]; sring
    --> ⊢ ∑ σ ∈ G, … = ∑ i_1 ∈ G, ∑ i_2 ∈ G, sg i_1 * sg i_2 * ((∫ (x : Space × Space), 1 / ‖x.1 - x.2‖ * (f (i_1 i) x.1 * f (i_1 j) x.2 * (f (i_2 i) x.1 * f (i_2 j) x.2))) * ∏ d, if d = i ∨ d = j then 1 else if i_1 d = i_2 d then 1 else 0)
    sc σ
    --> σ : Perm (Fin N);  hσ : σ ∈ G
    --> ⊢ … = ∑ i_1 ∈ G, sg σ * sg i_1 * ((∫ (x : Space × Space), 1 / ‖x.1 - x.2‖ * (f (σ i) x.1 * f (σ j) x.2 * (f (i_1 i) x.1 * f (i_1 j) x.2))) * ∏ d, if d = i ∨ d = j then 1 else if σ d = i_1 d then 1 else 0)
    have ne : σ * swap i j ≠ σ := by simp [Ne.symm e]
    have m : σ * swap i j ∈ G ↔ s (σ i) = s (σ j) := by simp only [hG, Perm.mul_apply, (hG σ).1 hσ]; /-> ⊢ (∀ (i_1 : Fin N), s ((swap i j) i_1) = s i_1) ↔ s i = s j -/ exact ⟨fun h => by simpa using h j, sw⟩
    have t (τ) : (if τ = σ ∨ τ = σ * swap i j then 1 else 0 : ℝ) = (if τ = σ then 1 else 0) + if τ = σ * swap i j then 1 else 0 := by clear * - ne; grind
    simp only [P, t, mul_add, sum_add_distrib, mul_ite, mul_zero, sum_ite_eq', hσ, m]
    --> ⊢ … = (if True then sg σ * sg σ * ((∫ (x : Space × Space), 1 / ‖x.1 - x.2‖ * (f (σ i) x.1 * f (σ j) x.2 * (f (σ i) x.1 * f (σ j) x.2))) * 1) else 0) + if s (σ i) = s (σ j) then sg σ * sg (σ * swap i j) * ((∫ (x : Space × Space), 1 / ‖x.1 - x.2‖ * (f (σ i) x.1 * f (σ j) x.2 * (f ((σ * swap i j) i) x.1 * f ((σ * swap i j) j) x.2))) * 1) else 0
    refine (((I (σ i) (σ j) (σ i) (σ j)).sub ((I (σ i) (σ j) (σ j) (σ i)).cmul (if s (σ i) = s (σ j) then 1 else 0))).cg (fun p => by unfold h2f; ring) ?_).2
    --> ⊢ (… + …) = (∫ (x : Space × Space), 1 / ‖x.1 - x.2‖ * (f (σ i) x.1 * f (σ j) x.2 * (f (σ i) x.1 * f (σ j) x.2))) - (if s (σ i) = s (σ j) then 1 else 0) * ∫ (x : Space × Space), 1 / ‖x.1 - x.2‖ * (f (σ i) x.1 * f (σ j) x.2 * (f (σ j) x.1 * f (σ i) x.2))
    simp [show sg (swap i j) = -1 by simp [sg, Ne.symm e]]; /-> ⊢ ((∫ (x : Space × Space), ‖x.1 - x.2‖⁻¹ * …) + if s (σ i) = s (σ j) then -∫ (x : Space × Space), ‖x.1 - x.2‖⁻¹ * … else 0) = (∫ (x : Space × Space), ‖x.1 - x.2‖⁻¹ * (f (σ i) x.1 * f (σ j) x.2 * (f (σ i) x.1 * f (σ j) x.2))) - if s (σ i) = s (σ j) then ∫ (x : Space × Space), ‖x.1 - x.2‖⁻¹ * (f (σ i) x.1 * f (σ j) x.2 * (f (σ j) x.1 * f (σ i) x.2)) else 0 -/ split_ifs <;> ring
  refine ⟨ψ, kψ, cψ, fun i j a b x => ?_, by rw [n0.2]; exact Nat.cast_pos.2 (card_pos.2 ⟨1, by simp [hG]⟩), ?_⟩
  --> i j : Fin N;  a : i ≠ j;  b : ↑i < u ↔ ↑j < u;  x : Fin N → Space  ⊢ ψ (x ∘ ⇑(swap i j)) = -ψ x
  · have e : s i = s j := by simp [hs, b]
    simp only [ψ, ← sum_neg_distrib]; refine sum_equiv (Equiv.mulRight (swap i j)) (fun σ => ?_) fun σ _ => ?_
    --> σ : Perm (Fin N)  ⊢ σ ∈ G ↔ (Equiv.mulRight (swap i j)) σ ∈ G
    · rw [hG, hG, ← (swap i j).forall_congr_right]; /-> ⊢ (∀ (a : Fin N), s (σ ((swap i j) a)) = s ((swap i j) a)) ↔ ∀ (i_1 : Fin N), s (((Equiv.mulRight (swap i j)) σ) i_1) = s i_1 -/ simp [sw e]
    --> σ : Perm (Fin N);  x✝ : σ ∈ G
    --> ⊢ sg σ * Φ σ (x ∘ ⇑(swap i j)) = -(sg ((Equiv.mulRight (swap i j)) σ) * Φ ((Equiv.mulRight (swap i j)) σ) x)
    simp only [Φ]; rw [← Equiv.prod_comp (swap i j)]; /-> ⊢ sg σ * ∏ i_1, f (σ ((swap i j) i_1)) ((x ∘ ⇑(swap i j)) ((swap i j) i_1)) = -(sg ((Equiv.mulRight (swap i j)) σ) * ∏ i_1, f (((Equiv.mulRight (swap i j)) σ) i_1) (x i_1)) -/ simp [sg, a]
  --> ⊢ energy (fun x => 2⁻¹ * ∑ i, ∑ j, 1 / ‖x i - x j‖ + ∑ i, v (x i) + C) ψ = (((∑ i, ∫ (x : Space), h1f v (f i) x) + 2⁻¹ * ∑ i, ∑ j, ∫ (p : Space × Space), h2f (if s i = s j then 1 else 0) (f i) (f j) p) + C) * ∫ (x : Fin N → Space), ψ x ^ 2
  have K : kinetic ψ = _ := congrArg (1 / 2 * ·) (HI.sum univ fun i _ => HI.sum univ fun d _ => n2 i d).2
  --> K : kinetic ψ = 1 / 2 * ∑ i, ∑ i_1, ∑ σ ∈ G, ∫ (x : Space), 1 * pd i_1 (f (σ i)) x ^ 2
  rw [energy, K, n0.2, (((((HI.sum univ fun i _ => HI.sum univ fun j _ => n3 i j).cmul 2⁻¹).add (HI.sum univ fun i _ => n1 i)).add (n0.cmul C)).cf fun x => by simp only [add_mul, mul_assoc, sum_mul]).2]
  --> ⊢ (1 / 2 * ∑ i, ∑ i_1, ∑ σ ∈ G, ∫ (x : Space), 1 * pd i_1 (f (σ i)) x ^ 2) + (((2⁻¹ * ∑ i, ∑ i_1, ∑ σ ∈ G, ∫ (p : Space × Space), h2f (if s (σ i) = s (σ i_1) then 1 else 0) (f (σ i)) (f (σ i_1)) p) + ∑ i, ∑ σ ∈ G, ∫ (x : Space), v x * f (σ i) x ^ 2) + C * ↑(#G)) = … * ↑(#G)
  have e (g : Fin N → ℝ) : ∑ i, ∑ σ ∈ G, g (σ i) = G.card * ∑ i, g i := by rw [sum_comm]; /-> ⊢ ∑ y ∈ G, ∑ x, g (y x) = ↑(#G) * ∑ i, g i -/ simp [Equiv.sum_comp]
  have e2 (g : Fin N → Fin N → ℝ) : ∑ i, ∑ j, ∑ σ ∈ G, g (σ i) (σ j) = G.card * ∑ i, ∑ j, g i j := by rw [← e]; sc i; rw [sum_comm]; /-> i : Fin N;  hi : i ∈ univ  ⊢ ∑ y ∈ G, ∑ x, g (y i) (y x) = ∑ σ ∈ G, ∑ j, g (σ i) j -/ simp only [Equiv.sum_comp]
  have e3 (a) : ∑ d, ∫ x, 1 * pd d (f a) x ^ 2 = ∫ x, gsq (f a) x := by simp only [one_mul]; /-> ⊢ ∑ x, ∫ (x_1 : Space), pd x (f a) x_1 ^ 2 = ∫ (x : Space), gsq (f a) x -/ exact (integral_finset_sum _ fun d _ => (pd_cc (k a) (c a)).sq.int).symm
  rw [e2 fun i j => ∫ p, h2f (if s i = s j then 1 else 0) (f i) (f j) p, e fun i => ∫ x, v x * f i x ^ 2]
  --> ⊢ … + ((2⁻¹ * (↑(#G) * …) + ↑(#G) * ∑ i, ∫ (x : Space), v x * f i x ^ 2) + C * ↑(#G)) = (((∑ i, ∫ (x : Space), h1f v (f i) x) + 2⁻¹ * ∑ i, ∑ j, ∫ (p : Space × Space), h2f (if s i = s j then 1 else 0) (f i) (f j) p) + C) * ↑(#G)
  simp only [sum_comm (s := (univ : Finset (Fin 3))), e3, e fun i => ∫ x, gsq (f i) x, (h1f_hi lv (k _) (c _)).2, sum_add_distrib, ← mul_sum]; /-> ⊢ 1 / 2 * (↑(#G) * ∑ i, ∫ (x : Space), gsq (f i) x) + … = ((((2⁻¹ * ∑ i, ∫ (x : Space), gsq (f i) x) + ∑ i, ∫ (x : Space), v x * f i x ^ 2) + …) + C) * ↑(#G) -/ ring
omit lv in
lemma pipage {ι : Type} [Fintype ι] (h : Bool × ι → ℝ) (V : Bool × ι → Bool × ι → ℝ) (V0 : ∀ i, V i i = 0) (V1 : ∀ i j, 0 ≤ V i j + V j i) (m : ℕ) (l : Bool × ι → ℝ)
    (l0 : l ∈ Set.Icc 0 1) (l1 : ∀ b, ∑ i, l (b, i) = m) {E} (e : ∑ i, l i * h i + ∑ i, ∑ j, l i * l j * V i j < E) :
    ∃ S : Bool → Finset ι, (∀ b, (S b).card = m) ∧ ∑ b, ∑ i ∈ S b, (h (b, i) + ∑ c, ∑ j ∈ S c, V (b, i) (c, j)) < E := by
  classical
  obtain ⟨ε, e0, e1⟩ := exists_pos_mul_lt (sub_pos.2 e) (∑ _ : Bool × ι, 1)
  --> ε : ℝ;  e0 : 0 < ε;  e1 : (∑ x, 1) * ε < E - (∑ i, l i * h i + ∑ i, ∑ j, l i * l j * V i j)
  let F (l : Bool × ι → ℝ) := ∑ i, l i * h i + ∑ i, ∑ j, l i * l j * V i j - ε * ∑ i, l i * l i
  obtain ⟨x, ⟨x0, x1⟩, mi⟩ := (isCompact_Icc.inter_right (t := {l : Bool × ι → ℝ | ∀ b, ∑ i, l (b, i) = m}) (by
    --> ⊢ IsClosed {l | ∀ (b : Bool), ∑ i, l (b, i) = ↑m}
    rw [Set.setOf_forall]; exact isClosed_iInter fun b => isClosed_eq (by fun_prop) (by fun_prop))).exists_isMinOn ⟨l, l0, l1⟩ (f := F) (Continuous.continuousOn (by fun_prop))
  --> x : Bool × ι → ℝ;  mi : IsMinOn F (Set.Icc 0 1 ∩ {l | ∀ (b : Bool), ∑ i, l (b, i) = ↑m}) x
  --> x0 : x ∈ Set.Icc 0 1;  x1 : x ∈ {l | ∀ (b : Bool), ∑ i, l (b, i) = ↑m}
  have z (b i) : x (b, i) = 0 ∨ x (b, i) = 1 := by
    have fr {i} (h : ¬(x i = 0 ∨ x i = 1)) : 0 < x i ∧ x i < 1 := ⟨(x0.1 i).lt_of_ne' (not_or.1 h).1, (x0.2 i).lt_of_ne (not_or.1 h).2⟩
    by_contra p; replace p := fr p
    --> p : 0 < x (b, i) ∧ x (b, i) < 1  ⊢ False
    obtain ⟨j, n, q⟩ : ∃ j ≠ i, ¬(x (b, j) = 0 ∨ x (b, j) = 1) := by
      by_contra! q
      --> q : ∀ (j : ι), j ≠ i → x (b, j) = 0 ∨ x (b, j) = 1  ⊢ False
      obtain ⟨k, r⟩ := Subring.mem_bot.1 (Subring.sum_mem (t := univ.erase i) (f := fun j => x (b, j)) _ fun j h => by rcases q j (ne_of_mem_erase h) with h | h <;> simp only [h, zero_mem, one_mem])
      --> k : ℤ;  r : ↑k = ∑ i ∈ univ.erase i, x (b, i)
      simp [x1 b] at r
      --> r : ↑k = ↑m - x (b, i)
      have : (k:ℝ) < m ∧ (m:ℝ) < k + 1 := by constructor <;> linarith
      norm_cast at this; /-> this : k < ↑m ∧ ↑m < k + 1 -/ omega
    replace q := fr q
    --> q : 0 < x (b, j) ∧ x (b, j) < 1
    obtain ⟨t, t0, t1⟩ := exists_between (lt_min (lt_min p.1 (sub_pos.2 p.2)) (lt_min q.1 (sub_pos.2 q.2)))
    --> t : ℝ;  t0 : 0 < t;  t1 : t < min (min (x (b, i)) (1 - x (b, i))) (min (x (b, j)) (1 - x (b, j)))
    simp only [lt_min_iff] at t1
    --> t1 : (t < x (b, i) ∧ t < 1 - x (b, i)) ∧ t < x (b, j) ∧ t < 1 - x (b, j)
    let d (k : Bool × ι) : ℝ := (if k = (b, i) then 1 else 0) - if k = (b, j) then 1 else 0
    have a (s) (u : -t ≤ s) (v : s ≤ t) : F x ≤ F fun k => x k + s * d k := mi ⟨by
      --> s : ℝ;  u : -t ≤ s;  v : s ≤ t  ⊢ (fun k => x k + s * d k) ∈ Set.Icc 0 1
      constructor <;> intro k <;> have := x0.1 k <;> have := x0.2 k <;> dsimp only [d, Pi.zero_apply, Pi.one_apply] at * <;> split_ifs <;> subst_vars <;> linarith,
      fun c => by by_cases e : c = b <;> simp [sum_add_distrib, x1 _, ← mul_sum, d, e]⟩
    have c : F (fun k => x k + t * d k) + F (fun k => x k + -t * d k) = 2 * F x + 2 * t ^ 2 * (∑ i, d i * ∑ j, d j * V i j - ε * ∑ i, d i * d i) := by
      have s (f g u v : Bool × ι → ℝ) (h : ∀ i, f i + g i = 2 * u i + 2 * t ^ 2 * v i) : ∑ i, f i + ∑ i, g i = 2 * ∑ i, u i + 2 * t ^ 2 * ∑ i, v i := by simp only [mul_sum, ← sum_add_distrib, h]
      simp only [F, mul_sum _ _ ε, ← sum_add_distrib (g := fun _ => ∑ _, _), ← sum_sub_distrib]; refine s _ _ _ _ fun i => ?_
      --> p : 0 < x (b, i✝) ∧ x (b, i✝) < 1;  n : j ≠ i✝
      --> t1 : (t < x (b, i✝) ∧ t < 1 - x (b, i✝)) ∧ t < x (b, j) ∧ t < 1 - x (b, j);  i : Bool × ι
      --> ⊢ (x i + t * d i) * h i + ∑ x_1, (x i + t * d i) * (x x_1 + t * d x_1) * V i x_1 - ε * ((x i + t * d i) * (x i + t * d i)) + ((x i + -t * d i) * h i + ∑ x_1, (x i + -t * d i) * (x x_1 + -t * d x_1) * V i x_1 - ε * ((x i + -t * d i) * (x i + -t * d i))) = 2 * (x i * h i + ∑ x_1, x i * x x_1 * V i x_1 - ε * (x i * x i)) + 2 * t ^ 2 * (d i * ∑ j, d j * V i j - ε * (d i * d i))
      rw [mul_sum]; /-> ⊢ … = … + 2 * t ^ 2 * (∑ i_1, d i * (d i_1 * V i i_1) - ε * (d i * d i)) -/ linear_combination s (fun j => (x i + t * d i) * (x j + t * d j) * V i j) (fun j => (x i + -t * d i) * (x j + -t * d j) * V i j) (fun j => x i * x j * V i j) (fun j => d i * (d j * V i j)) fun j => by ring
    have f : ∑ i, d i * ∑ j, d j * V i j - ε * ∑ i, d i * d i < 0 := by
      simp [d, sub_mul, V0, n, n.symm]; /-> ⊢ -V (b, i) (b, j) - V (b, j) (b, i) < ε * (1 + 1) -/ linarith [V1 (b, i) (b, j)]
    linarith [a t (by linarith) le_rfl, a (-t) le_rfl (by linarith), mul_neg_of_pos_of_neg (pow_pos t0 2) f]
  have s (b) (g : ι → ℝ) : ∑ i with x (b, i) = 1, g i = ∑ i, x (b, i) * g i := by rw [sum_filter]; sc i; /-> i : ι;  hi : i ∈ univ  ⊢ (if x (b, i) = 1 then g i else 0) = x (b, i) * g i -/ rcases z b i with h | h <;> simp [h]
  refine ⟨fun b => {i | x (b, i) = 1}, fun b => by simpa [x1 b] using s b fun _ => 1, ?_⟩
  --> ⊢ ∑ b, ∑ i ∈ (fun b => {i | x (b, i) = 1}) b, (h (b, i) + ∑ c, ∑ j ∈ (fun b => {i | x (b, i) = 1}) c, V (b, i) (c, j)) < E
  have a : F x ≤ F l := mi ⟨l0, l1⟩
  have b : ∑ i, x i * x i ≤ ∑ _ : Bool × ι, 1 := sum_le_sum fun i _ => mul_le_one₀ (x0.2 i) (x0.1 i) (x0.2 i)
  --> b : ∑ i, x i * x i ≤ ∑ x, 1
  have c : 0 ≤ ∑ i, l i * l i := sum_nonneg fun _ _ => mul_self_nonneg _
  have : ∑ i, x i * h i + ∑ i, ∑ j, x i * x j * V i j < E := by simp only [F] at a; /-> a : ∑ i, x i * h i + ∑ i, ∑ j, x i * x j * V i j - ε * ∑ i, x i * x i ≤ ∑ i, l i * h i + ∑ i, ∑ j, l i * l j * V i j - ε * ∑ i, l i * l i -/ linear_combination a + ε * b + ε * c + e1
  simpa only [s, Fintype.sum_prod_type, mul_add, sum_add_distrib, mul_sum, mul_assoc] using this
omit lv in
lemma natural {α : Type} [Fintype α] (w : α → Space → ℝ) (k : ∀ a, C1 (w a)) (c : ∀ a, CC (w a)) (g : ∀ x : α → ℝ, ∑ a, x a * ∑ b, x b * ∫ y, w a y * w b y ≤ ∑ a, x a * x a) :
    ∃ (ι : Type) (_ : Fintype ι) (f : ι → Space → ℝ) (l : ι → ℝ), (∀ i, C1 (f i) ∧ CC (f i) ∧ 0 ≤ l i ∧ l i ≤ 1 ∧ ∫ x, f i x * f i x = 1) ∧ (∀ i j, i ≠ j → ∫ x, f i x * f j x = 0) ∧
    (∀ x y, ∑ a, w a x * w a y = ∑ i, l i * (f i x * f i y)) ∧ ∀ x, ∑ a, gsq (w a) x = ∑ i, l i * gsq (f i) x := by
  classical
  have H : (Matrix.of fun a b => ∫ y, w a y * w b y).IsHermitian := by ext; /-> i✝ j✝ : α  ⊢ ….conjTranspose i✝ j✝ = Matrix.of (fun a b => ∫ (y : Space), w a y * w b y) i✝ j✝ -/ simp [mul_comm]
  obtain ⟨U, l, u1, u2, u3⟩ : ∃ (U : α → α → ℝ) (l : α → ℝ), (∀ i j, ∑ a, U a i * U a j = if i = j then 1 else 0) ∧ (∀ a b, ∑ i, U a i * U b i = if a = b then 1 else 0) ∧ ∀ i a, ∑ b, (∫ y, w a y * w b y) * U b i = l i * U a i :=
    ⟨H.eigenvectorUnitary, H.eigenvalues, congrFun₂ H.eigenvectorUnitary.2.1, congrFun₂ H.eigenvectorUnitary.2.2, fun i => congrFun (H.mulVec_eigenvectorBasis i)⟩
  let v (i x) := ∑ a, U a i * w a x
  have e (i j) : ∑ a, U a i * ∑ b, U b j * ∫ y, w a y * w b y = if i = j then l j else 0 := by
    simp only [mul_comm (U _ j), u3, mul_left_comm _ (l j), ← mul_sum, u1]; /-> ⊢ (l j * if i = j then 1 else 0) = if i = j then l j else 0 -/ simp
  have o (i j) : HI volume (fun x => v i x * v j x) (if i = j then l j else 0) := e i j ▸ HI.bil _ _ _ _ fun a _ b _ => ((c a).mul (c b).1).int.hi
  have l0 (i) : 0 ≤ l i := by simpa using (o i i).pos fun _ => mul_self_nonneg _
  have kv (i) : C1 (v i) := by fun_prop
  let f (i : {i // l i ≠ 0}) (x) := (√(l i))⁻¹ * v i x
  have kf (i) : C1 (f i) := by fun_prop
  have ff (i x y) : f i x * f i y = (l i)⁻¹ * (v i x * v i y) := by simp only [f]; /-> ⊢ (√(l ↑i))⁻¹ * v (↑i) x * ((√(l ↑i))⁻¹ * v (↑i) y) = (l ↑i)⁻¹ * (v (↑i) x * v (↑i) y) -/ rw [mul_mul_mul_comm, ← mul_inv, mul_self_sqrt (l0 _)]
  have γ (x y) : ∑ a, w a x * w a y = ∑ i : {i // l i ≠ 0}, l i * (f i x * f i y) := by
    trans ∑ i, v i x * v i y
    --> ⊢ ∑ a, w a x * w a y = ∑ i, v i x * v i y
    · simp only [v, sum_mul_sum, mul_mul_mul_comm (U ..) (w _ x)]; rw [comm12]; /-> ⊢ ∑ a, w a x * w a y = ∑ b, ∑ c, ∑ a, U b a * U c a * (w b x * w c y) -/ simp [← sum_mul, u2]
    --> ⊢ ∑ i, v i x * v i y = ∑ i, l ↑i * (f i x * f i y)
    refine (Fintype.sum_of_injective _ Subtype.val_injective _ _ (fun i h => ?_) fun i => by rw [ff, mul_inv_cancel_left₀ i.2]).symm
    --> i : α;  h : i ∉ Set.range Subtype.val  ⊢ v i x * v i y = 0
    have := Measure.eq_of_ae_eq ((integral_eq_zero_iff_of_nonneg (fun _ => mul_self_nonneg _) (o i i).1).1 ((o i i).2.trans (by simpa using h))) ((kv i).mul (kv i)).continuous continuous_const
    --> this : (fun x => v i x * v i x) = 0
    rw [mul_self_eq_zero.1 (congrFun this x), zero_mul]
  refine ⟨_, inferInstance, f, (l ·), fun i => ⟨kf i, .lmul (.sum _ fun a _ => (c a).lmul continuous_const) continuous_const, l0 _, by simpa [e, u1] using g (U · i), by simp [ff, integral_const_mul, (o ..).2, i.2]⟩,
    fun i j h => by simp [f, mul_mul_mul_comm _ (v i _) _ (v j _), integral_const_mul, (o ..).2, Subtype.val_inj, h], γ, fun x => ?_⟩
  --> x : Space  ⊢ ∑ a, gsq (w a) x = ∑ i, (fun x => l ↑x) i * gsq (f i) x
  simp only [gsq, mul_sum]; rw [sum_comm, sum_comm (t := (univ : Finset (Fin 3)))]; sc d
  --> d : Fin 3;  hd : d ∈ univ  ⊢ ∑ x_1, pd d (w x_1) x ^ 2 = ∑ x_1, l ↑x_1 * pd d (f x_1) x ^ 2
  clear_value f
  have a (y) := congrArg (pd d · x) (funext (γ y))
  --> a : ∀ (y : Space), pd d (fun x => ∑ a, w a y * w a x) x = pd d (fun x => ∑ i, l ↑i * (f i y * f i x)) x
  simp (disch := intros; fun_prop) only [pd_sum, pd_cmul] at a; simp only [mul_comm _ (pd d _ x)] at a
  --> a : ∀ (y : Space), ∑ x_1, pd d (w x_1) x * w x_1 y = ∑ x_1, l ↑x_1 * (pd d (f x_1) x * f x_1 y)
  replace a := congrArg (pd d · x) (funext a)
  --> a : pd d (fun x_1 => ∑ x_2, pd d (w x_2) x * w x_2 x_1) x = pd d (fun x_1 => ∑ x_2, l ↑x_2 * (pd d (f x_2) x * f x_2 x_1)) x
  simpa (disch := intros; fun_prop) only [pd_sum, pd_cmul, sq] using a
theorem lieb {α : Type} [Fintype α] (w : α → Space → ℝ) (k : ∀ a, C1 (w a)) (c : ∀ a, CC (w a)) (g : ∀ x : α → ℝ, ∑ a, x a * ∑ b, x b * ∫ y, w a y * w b y ≤ ∑ a, x a * x a)
    (m : ℕ) (t : ∫ x, ∑ a, w a x * w a x = m) {C E : ℝ} (li : LI fun x : Fin (m + m) → Space => 2⁻¹ * ∑ i, ∑ j, 1 / ‖x i - x j‖ + ∑ i, v (x i) + C)
    (e : (∫ x, ∑ a, gsq (w a) x + 2 * v x * ∑ a, w a x * w a x) + ∫ p : Space × Space, 1 / ‖p.1 - p.2‖ * (2 * ((∑ a, w a p.1 * w a p.1) * ∑ a, w a p.2 * w a p.2) - (∑ a, w a p.1 * w a p.2) ^ 2) < E - C) :
    ∃ φ, IsState (m + m) m φ ∧ energy (fun x => 2⁻¹ * ∑ i, ∑ j, 1 / ‖x i - x j‖ + ∑ i, v (x i) + C) φ < E := by
  obtain ⟨ι, _, f, l, a, o, γ, τ⟩ := natural w k c g
  --> ι : Type;  w✝ : Fintype ι;  f : ι → Space → ℝ;  l : ι → ℝ
  --> a : ∀ (i : ι), C1 (f i) ∧ CC (f i) ∧ 0 ≤ l i ∧ l i ≤ 1 ∧ ∫ (x : Space), f i x * f i x = 1
  --> o : ∀ (i j : ι), i ≠ j → ∫ (x : Space), f i x * f j x = 0
  --> γ : ∀ (x y : Space), ∑ a, w a x * w a y = ∑ i, l i * (f i x * f i y)
  --> τ : ∀ (x : Space), ∑ a, gsq (w a) x = ∑ i, l i * gsq (f i) x
  choose k c l0 l1 o1 using a
  --> k : ∀ (i : ι), C1 (f i);  c : ∀ (i : ι), CC (f i);  l0 : ∀ (i : ι), 0 ≤ l i;  l1 : ∀ (i : ι), l i ≤ 1
  --> o1 : ∀ (i : ι), ∫ (x : Space), f i x * f i x = 1
  simp only [γ, τ] at e t
  --> e : (∫ (x : Space), ∑ i, l i * gsq (f i) x + 2 * v x * ∑ i, l i * (f i x * f i x)) + ∫ (p : Space × Space), 1 / ‖p.1 - p.2‖ * (2 * ((∑ i, l i * (f i p.1 * f i p.1)) * ∑ i, l i * (f i p.2 * f i p.2)) - (∑ i, l i * (f i p.1 * f i p.2)) ^ 2) < E - C
  --> t : ∫ (x : Space), ∑ i, l i * (f i x * f i x) = ↑m
  rw [(HI.sum _ fun i _ => ((c i).mul (c i).1).int.hi.cmul _).2] at t
  --> t : ∑ i, l i * ∫ (x : Space), f i x * f i x ∂volume = ↑m
  have I (i) := (h1f_hi lv (k i) (c i)).1.hi
  --> I : ∀ (i : ι), HI volume (h1f v (f i)) (∫ (x : Space), h1f v (f i) x)
  obtain ⟨S, s1, s2⟩ := pipage (fun i => ∫ x, h1f v (f i.2) x) (fun i j => 2⁻¹ * ∫ p, h2f (if i.1 = j.1 then 1 else 0) (f i.2) (f j.2) p) (by simp [h2f])
    (fun i j => (((h2f_hi (c _) (c _) _).cmul _).add ((h2f_hi (c _) (c _) _).cmul _)).pos fun p => by
      --> i j : Bool × ι;  p : Space × Space
      --> ⊢ 0 ≤ 2⁻¹ * h2f (if i.1 = j.1 then 1 else 0) (f i.2) (f j.2) p + 2⁻¹ * h2f (if j.1 = i.1 then 1 else 0) (f j.2) (f i.2) p
      simp only [h2f, ← mul_add, eq_comm (a := j.1)]; refine mul_nonneg (by simp) (mul_nonneg (by positivity) ?_)
      --> ⊢ 0 ≤ f i.2 p.1 * f j.2 p.2 * (f i.2 p.1 * f j.2 p.2 - (if i.1 = j.1 then 1 else 0) * (f j.2 p.1 * f i.2 p.2)) + f j.2 p.1 * f i.2 p.2 * (f j.2 p.1 * f i.2 p.2 - (if i.1 = j.1 then 1 else 0) * (f i.2 p.1 * f j.2 p.2))
      generalize f i.2 p.1 * f j.2 p.2 = a, f j.2 p.1 * f i.2 p.2 = b; /-> a b : ℝ  ⊢ 0 ≤ a * (a - (if i.1 = j.1 then 1 else 0) * b) + b * (b - (if i.1 = j.1 then 1 else 0) * a) -/ split_ifs <;> linarith [sq_nonneg (a - b), sq_nonneg a, sq_nonneg b])
    m (l ·.2) ⟨fun _ => l0 _, fun _ => l1 _⟩ (by simpa [o1] using t) (lt_of_eq_of_lt (congrArg₂ _
      ((HI.sum _ fun i _ => (I _).cmul _).cf fun x => by simp only [Fintype.sum_prod_type, Fintype.sum_bool, mul_sum, ← sum_add_distrib, h1f]; sring).2.symm
      ((HI.sum _ fun i _ => HI.sum _ fun j _ => ((h2f_hi (c _) (c _) _).cmul _).cmul _).cf fun x => by
        --> x : Space × Space
        --> ⊢ 1 / ‖x.1 - x.2‖ * (2 * ((∑ i, l i * (f i x.1 * f i x.1)) * ∑ i, l i * (f i x.2 * f i x.2)) - (∑ i, l i * (f i x.1 * f i x.2)) ^ 2) = ∑ i, ∑ i_1, l i.2 * l i_1.2 * (2⁻¹ * h2f (if i.1 = i_1.1 then 1 else 0) (f i.2) (f i_1.2) x)
        simp only [sq, sum_mul_sum]; simp only [Fintype.sum_prod_type, Fintype.sum_bool, mul_sum, ← sum_add_distrib, ← sum_sub_distrib, h2f, if_true, if_false, reduceCtorEq]; sring).2.symm) e)
  --> S : Bool → Finset ι;  s1 : ∀ (b : Bool), #(S b) = m
  --> s2 : ∑ b, ∑ i ∈ S b, ((∫ (x : Space), h1f v (f (b, i).2) x) + ∑ c, ∑ j ∈ S c, 2⁻¹ * ∫ (p : Space × Space), h2f (if (b, i).1 = (c, j).1 then 1 else 0) (f (b, i).2) (f (c, j).2) p) < E - C
  let q (b) : Fin m ≃ S b := ((S b).equivFinOfCardEq (s1 b)).symm
  let r : Fin (m + m) → Bool × ι := Fin.addCases (fun i => (true, q true i)) fun i => (false, q false i)
  have ri : Function.Injective r := fun i j => by induction i using Fin.addCases <;> induction j using Fin.addCases <;> simp [r, -Fin.natAdd_eq_addNat]
  have rs (g : Bool → ι → ℝ) : ∑ b, ∑ i ∈ S b, g b i = ∑ i, g (r i).1 (r i).2 := by
    simp only [← sum_coe_sort (S _), ← (q _).sum_comp, Fintype.sum_bool, Fin.sum_univ_add, r, Fin.addCases_left, Fin.addCases_right]
  obtain ⟨ψ, a, b, p, n, e⟩ := slater (u := m) lv (fun i => f (r i).2) (fun _ => k _) (fun _ => c _) (fun i => (r i).1) (fun i => by induction i using Fin.addCases <;> simp [r, -Fin.natAdd_eq_addNat])
    (fun i j h => by split_ifs with e; exacts [e ▸ o1 _, o _ _ fun k => e (ri (Prod.ext h k))]) C
  --> ψ : WF (m + m);  a : C1 ψ;  b : CC ψ;  p : PA m ψ;  n : 0 < ∫ (x : Fin (m + m) → Space), ψ x ^ 2
  --> e : energy (fun x => 2⁻¹ * ∑ i, ∑ j, 1 / ‖x i - x j‖ + ∑ i, v (x i) + C) ψ = (((∑ i, ∫ (x : Space), h1f v (f (r i).2) x) + 2⁻¹ * ∑ i, ∑ j, ∫ (p : Space × Space), h2f (if (r i).1 = (r j).1 then 1 else 0) (f (r i).2) (f (r j).2) p) + C) * ∫ (x : Fin (m + m) → Space), ψ x ^ 2
  refine smoothing li a b p n ?_
  --> ⊢ energy … ψ < E * ∫ (x : Fin (m + m) → Space), ψ x ^ 2
  rw [e]; gcongr; simp only [rs] at s2; simp only [sum_add_distrib, ← mul_sum] at s2; /-> s2 : (∑ x, ∫ (x_1 : Space), h1f v (f (r x).2) x_1) + 2⁻¹ * ∑ i, ∑ i_1, ∫ (p : Space × Space), h2f (if (r i).1 = (r i_1).1 then 1 else 0) (f (r i).2) (f (r i_1).2) p < E - C  ⊢ ((∑ i, ∫ (x : Space), h1f v (f (r i).2) x) + 2⁻¹ * ∑ i, ∑ j, ∫ (p : Space × Space), h2f (if (r i).1 = (r j).1 then 1 else 0) (f (r i).2) (f (r j).2) p) + C < E -/ linarith
end
end

/-! ## Fr -/
section
open MeasureTheory Finset Real Numerics
noncomputable section
def L3 (T : Z3) : Space := (5.84:ℝ) • vec T
@[simp] lemma L3_ap (T d) : L3 T d = 5.84 * T d := rfl
lemma L3_sub (T U) : L3 (T - U) = L3 T - L3 U := by ext; /-> i✝ : Fin 3  ⊢ (L3 (T - U)).ofLp i✝ = (L3 T - L3 U).ofLp i✝ -/ simp [mul_sub]
def dz (m t : ℕ) : Z3 := fun d => dg m t d
lemma mem_CB {n z} : z ∈ CB n ↔ ∀ d, 0 ≤ z d ∧ z d < n := by simp [CB]
lemma dz_mem {n t} (h : t < n ^ 3) (d) : 0 ≤ dz n t d ∧ dz n t d < n := ⟨Int.natCast_nonneg _, Int.ofNat_lt.2 (finFunctionFinEquiv.symm ⟨t, h⟩ d).2⟩
def ex3 (n : ℕ) (f : ℕ → ℝ) (z : Z3) := ∑ k ∈ range (n ^ 3), if z = dz n k then f k else 0
lemma ex3_out {n f z} (h : z ∉ CB n) : ex3 n f z = 0 := sum_eq_zero fun k l => if_neg fun (e : z = dz n k) => h (e ▸ mem_CB.2 (dz_mem (mem_range.1 l)))
lemma ex3_in {n z} (h : z ∈ CB n) : ∃ k < n ^ 3, ∑ d : Fin 3, (z d).toNat * n ^ d.1 = k ∧ z = dz n k ∧ ∀ f, ex3 n f z = f k := by
  rw [mem_CB] at h
  --> h : ∀ (d : Fin 3), 0 ≤ z d ∧ z d < ↑n
  let g (d) : Fin n := ⟨(z d).toNat, by have := h d; /-> d : Fin 3;  this : 0 ≤ z d ∧ z d < ↑n  ⊢ (z d).toNat < n -/ omega⟩
  have e (k : Fin (n ^ 3)) : z = dz n k ↔ finFunctionFinEquiv g = k := by
    rw [← Equiv.eq_symm_apply, funext_iff, funext_iff]; refine forall_congr' fun d => ?_
    --> d : Fin 3  ⊢ z d = dz n (↑k) d ↔ g d = finFunctionFinEquiv.symm k d
    rw [Fin.ext_iff]; change z d = dg n k d ↔ (z d).toNat = dg n k d; have := h d; /-> this : 0 ≤ z d ∧ z d < ↑n -/ omega
  exact ⟨_, (finFunctionFinEquiv g).2, rfl, (e _).2 rfl, fun f => by simp only [ex3, sum_range, e, sum_ite_eq, mem_univ, if_true]⟩
lemma ex3_hi {n f z} {g : Space → ℝ} (a : z ∉ CB n → ∀ x, g x = 0) (b : ∀ k < n ^ 3, z = dz n k → HI volume g (f k)) : HI volume g (ex3 n f z) := by
  by_cases h : z ∈ CB n; swap; /-> h : z ∉ CB n -/ simp [HI, funext (a h), ex3_out h]
  --> h : z ∈ CB n
  obtain ⟨k, p, -, q, r⟩ := ex3_in h; /-> k : ℕ;  p : k < n ^ 3;  q : z = dz n k;  r : ∀ (f : ℕ → ℝ), ex3 n f z = f k -/ exact r f ▸ b k p q
lemma ex3_lk (n m t M T o : ℕ) (f) {z} (e : ∀ d, z d = dz m t d + o - dz M T d) : ex3 n f z = if lk n m t M T o < n ^ 3 then f (lk n m t M T o) else 0 := by
  unfold dz at e; by_cases h : z ∈ CB n
  --> e : ∀ (d : Fin 3), z d = ↑(dg m t ↑d) + ↑o - ↑(dg M T ↑d);  h : z ∈ CB n
  · obtain ⟨k, p, q, -, r⟩ := ex3_in h
    --> k : ℕ;  p : k < n ^ 3;  q : ∑ d, (z d).toNat * n ^ ↑d = k;  r : ∀ (f : ℕ → ℝ), ex3 n f z = f k
    rw [r, show lk n m t M T o = k from ?_, if_pos p]
    --> ⊢ lk n m t M T o = k
    rw [← q, lk, sum_range]; sc d; have := mem_CB.1 h d; have := e d; rw [if_pos (by omega)]; congr 1; /-> d : Fin 3;  hd : d ∈ univ;  this✝ : 0 ≤ z d ∧ z d < ↑n;  this : z d = ↑(dg m t ↑d) + ↑o - ↑(dg M T ↑d)  ⊢ dg m t ↑d + o - dg M T ↑d = (z d).toNat -/ omega
  --> e : ∀ (d : Fin 3), z d = ↑(dg m t ↑d) + ↑o - ↑(dg M T ↑d);  h : z ∉ CB n
  rw [ex3_out h, if_neg (not_lt.2 ?_)]; rw [mem_CB, not_forall] at h; obtain ⟨d, h⟩ := h; have := e d
  --> d : Fin 3;  h : ¬(0 ≤ z d ∧ z d < ↑n);  this : z d = ↑(dg m t ↑d) + ↑o - ↑(dg M T ↑d)
  --> ⊢ n ^ 3 ≤ lk n m t M T o
  exact le_trans (by rw [if_neg (by omega)]) (single_le_sum (fun _ _ => Nat.zero_le _) (mem_range.2 d.2))
lemma ex3_sum (n f) (s : Finset Z3) {e : Z3 → Z3} (h : Function.Injective e) : ∑ U ∈ s, |ex3 n f (e U)| ≤ ∑ k ∈ range (n ^ 3), |f k| := by
  rw [← sum_image (f := fun z => |ex3 n f z|) h.injOn]
  --> ⊢ ∑ x ∈ image e s, |ex3 n f x| ≤ ∑ k ∈ range (n ^ 3), |f k|
  refine (sum_le_sum fun _ _ => abs_sum_le_sum_abs ..).trans ?_
  --> ⊢ ∑ i ∈ image e s, ∑ i_1 ∈ range (n ^ 3), |if i = dz n i_1 then f i_1 else 0| ≤ ∑ k ∈ range (n ^ 3), |f k|
  rw [sum_comm]; gcongr; simp only [apply_ite abs, abs_zero, sum_ite_eq']; /-> y : ℕ;  a✝ : y ∈ range (n ^ 3)  ⊢ (if dz n y ∈ image e s then |f y| else 0) ≤ |f y| -/ split_ifs <;> simp
def ao (A : ℕ) (x : Space) := ∏ d : Fin 3, sp (ax A d) (x d)
def TA := range (nT ^ 3) ×ˢ range nA
def fw (i : ℕ) (x : Space) := ∑ q ∈ TA, W0 i q.1 q.2 * ao q.2 (x - L3 (dz nT q.1 - 1))
def ga0 (p : Space × Space) := ∑ i ∈ range nW, fw i p.1 * fw i p.2
def ro0 (x : Space) := ga0 (x, x)
@[fun_prop] lemma ao_c1 (A) : C1 (ao A) := (prod3 (fun _ => sp_d _) fun _ => sp'_c _).1
@[fun_prop] lemma fw_c1 (i) : C1 (fw i) := by unfold fw; /-> ⊢ C1 fun x => ∑ q ∈ TA, W0 i q.1 q.2 * ao q.2 (x - L3 (dz nT q.1 - 1)) -/ fun_prop
def Do (o : ℕ) (e : Fin 3) (f : Space → ℝ) := if o = 2 then pd e f else f
lemma Do_fw (o e i x) : Do o e (fw i) x = ∑ q ∈ TA, W0 i q.1 q.2 * Do o e (ao q.2) (x - L3 (dz nT q.1 - 1)) := by
  unfold Do fw; split_ifs; swap; /-> h✝ : ¬o = 2  ⊢ (fun x => ∑ q ∈ TA, W0 i q.1 q.2 * ao q.2 (x - L3 (dz nT q.1 - 1))) x = ∑ x_1 ∈ TA, W0 i x_1.1 x_1.2 * ao x_1.2 (x - L3 (dz nT x_1.1 - 1)) -/ rfl
  --> h✝ : o = 2
  --> ⊢ pd e (fun x => ∑ q ∈ TA, W0 i q.1 q.2 * ao q.2 (x - L3 (dz nT q.1 - 1))) x = ∑ x_1 ∈ TA, W0 i x_1.1 x_1.2 * pd e (ao x_1.2) (x - L3 (dz nT x_1.1 - 1))
  rw [pd_sum _ (by fun_prop)]; sc q; /-> q : ℕ × ℕ;  hq : q ∈ TA  ⊢ pd e (fun x => …) x = W0 i q.1 q.2 * pd e (ao q.2) (x - L3 (dz nT q.1 - 1)) -/ rw [pd_cmul _ (by fun_prop), pd_sh]
lemma ro0_eq : ro0 = fun x => ∑ i ∈ range nW, fw i x * fw i x := rfl
lemma ro0_nn (x) : 0 ≤ ro0 x := by rw [ro0_eq]; /-> ⊢ 0 ≤ (fun x => ∑ i ∈ range nW, fw i x * fw i x) x -/ exact sum_nonneg fun _ _ => mul_self_nonneg _
variable [FC] {A B : ℕ}
lemma ax_lt (h : A ∈ range nA) (d : Fin 3) : ax A d < nc1 := FC.Gram.2.2.2.1 A (mem_range.1 h) d d.2
lemma ao_z (h : A ∈ range nA) (x : Space) (d) (l : 8 < |x d|) : ao A x = 0 := prod_eq_zero (mem_univ d) (sp_8 (ax_lt h d) l.le).1
lemma fw_z (i) (x : Space) (d) (l : 26 < |x d|) : fw i x = 0 := sum_eq_zero fun q h => mul_eq_zero_of_right _ <| ao_z (mem_product.1 h).2 _ d <| by
  --> ⊢ 8 < |(x - L3 (dz nT q.1 - 1)).ofLp d|
  have : 0 ≤ dz nT q.1 d ∧ dz nT q.1 d ≤ 4 := by have := dz_mem (mem_range.1 (mem_product.1 h).1) d; have := FC.Gram.2.2.1; /-> this✝ : 0 ≤ dz nT q.1 d ∧ dz nT q.1 d < ↑nT;  this : nT ≤ 5 -/ omega
  rify at this; rw [lt_abs] at l ⊢; /-> l : 26 < x.ofLp d ∨ 26 < -x.ofLp d;  this : 0 ≤ ↑(dz nT q.1 d) ∧ ↑(dz nT q.1 d) ≤ 4  ⊢ 8 < (x - L3 (dz nT q.1 - 1)).ofLp d ∨ 8 < -(x - L3 (dz nT q.1 - 1)).ofLp d -/ refine l.imp ?_ ?_ <;> intro _ <;> simp <;> linarith
lemma fw_cc (i) : CC (fw i) := cc_cube (fw_c1 i).continuous (fw_z i)
lemma ga0_cc : CC ga0 := .sum _ fun i _ => (fw_cc i).tens (fw_cc i)
lemma ro0_cc : CC ro0 := by rw [ro0_eq]; /-> ⊢ CC fun x => ∑ i ∈ range nW, fw i x * fw i x -/ exact .sum _ fun i _ => (fw_cc i).mul (fw_cc i).1
lemma ro0_ne {x} (h : ro0 x ≠ 0) (d) : |x d| ≤ 26 := le_of_not_gt fun l => h (by simp [ro0, ga0, fw_z _ x d l])
lemma ro0_le (x) : ro0 x ≤ supW := by
  rw [ro0_eq, supW]; refine sum_le_sum fun i _ => ?_
  --> i : ℕ;  x✝ : i ∈ range nW
  --> ⊢ fw i x * fw i x ≤ (∑ t ∈ range (nT ^ 3), ∑ A ∈ range nA, |W0 i t A| * 1000000000000) ^ 2
  rw [← sq, ← sq_abs, ← sum_product']; gcongr; refine (abs_sum_le_sum_abs ..).trans (sum_le_sum fun q h => ?_)
  --> q : ℕ × ℕ;  h : q ∈ TA
  --> ⊢ |W0 i q.1 q.2 * ao q.2 (x - L3 (dz nT q.1 - 1))| ≤ |W0 i q.1 q.2| * 1000000000000
  rw [abs_mul, ao, abs_prod]; gcongr; /-> ⊢ ∏ x_1, |sp (ax q.2 ↑x_1) ((x - L3 (dz nT q.1 - 1)).ofLp x_1)| ≤ 1000000000000 -/ exact (prod_le_prod (fun _ _ => abs_nonneg _) fun d _ => sp_bd (ax_lt (mem_product.1 h).2 d) _).trans (by norm_num)
lemma ao_ao (a : A ∈ range nA) (b : B ∈ range nA) {t : Z3} (h : t + 1 ∉ CB 3) {x y} (e : y = x - L3 t) : ao A x * ao B y = 0 := by
  rw [mem_CB, not_forall] at h; obtain ⟨d, h⟩ := h
  --> d : Fin 3;  h : ¬(0 ≤ (t + 1) d ∧ (t + 1) d < ↑3)
  rw [ao, ao, ← prod_mul_distrib, e]; /-> ⊢ ∏ x_1, sp (ax A ↑x_1) (x.ofLp x_1) * sp (ax B ↑x_1) ((x - L3 t).ofLp x_1) = 0 -/ exact prod_eq_zero (mem_univ d) (PQ_z (ax_lt a d) (ax_lt b d) (t := t d) (by simp at h; omega) _).1
lemma MB_hi (a : A ∈ range nA) (b : B ∈ range nA) {o} (h : o < 3) (e : Fin 3) (t) : HI volume (fun x => x e ^ (o % 2) * Do o e (ao A) x * Do o e (ao B) (x - L3 t)) (ex3 3 (MB o e · A B) (t + 1)) := by
  let f (d : Fin 3) (x) := if o = 2 ∧ d = e then sp' (ax A d) x * sp' (ax B d) (x - 5.84 * t d) else PQ (ax A d) (ax B d) (t d) x * x ^ if d = e then o else 0
  refine HI.cf (f := fun x : Space => ∏ d, f d (x d)) (ex3_hi (fun h x => ?_) fun k _ q => ?_) fun x => ?_
  --> h : t + 1 ∉ CB 3;  x : Space  ⊢ ∏ d, f d (x.ofLp d) = 0
  · rw [mem_CB, not_forall] at h; obtain ⟨d, h⟩ := h
    --> d : Fin 3;  h : ¬(0 ≤ (t + 1) d ∧ (t + 1) d < ↑3)
    exact prod_eq_zero (mem_univ d) (by simp only [f, PQ_z (ax_lt a d) (ax_lt b d) (t := t d) (by simp at h; omega), zero_mul, ite_self])
  --> k : ℕ;  x✝ : k < 3 ^ 3;  q : t + 1 = dz 3 k
  --> ⊢ HI volume (fun x => ∏ d, f d (x.ofLp d)) (MB o (↑e) k A B)
  · rw [MB, prod_range]; refine .pi3 fun d => ?_
    --> d : Fin 3  ⊢ HI volume (f d) (MA (if ↑d = ↑e then o else 0) (ax A ↑d) (ax B ↑d) (dg 3 k ↑d))
    have := MA_hi (ax_lt a d) (ax B d) (dg 3 k d)
    --> this : (∀ o < 2, HI volume (fun x => PQ (ax A ↑d) (ax B ↑d) (↑(dg 3 k ↑d) - 1) x * x ^ o) (MA o (ax A ↑d) (ax B ↑d) (dg 3 k ↑d))) ∧ HI volume (fun x => sp' (ax A ↑d) x * sp' (ax B ↑d) (x - 5.84 * (↑(dg 3 k ↑d) - 1))) (MA 2 (ax A ↑d) (ax B ↑d) (dg 3 k ↑d))
    simp only [f, show t d = dg 3 k d - 1 from eq_sub_of_add_eq (congrFun q d), Fin.val_inj]
    --> ⊢ HI volume (fun x => if o = 2 ∧ d = e then sp' (ax A ↑d) x * sp' (ax B ↑d) (x - 5.84 * ↑(↑(dg 3 k ↑d) - 1)) else PQ (ax A ↑d) (ax B ↑d) (↑(dg 3 k ↑d) - 1) x * x ^ if d = e then o else 0) (MA (if d = e then o else 0) (ax A ↑d) (ax B ↑d) (dg 3 k ↑d))
    by_cases z : o = 2 ∧ d = e; simpa [z] using this.2; simp only [if_neg z]; /-> z : ¬(o = 2 ∧ d = e)  ⊢ HI volume (fun x => …) … -/ exact this.1 _ (by split_ifs <;> omega)
  --> x : Space  ⊢ x.ofLp e ^ (o % 2) * Do o e (ao A) x * Do o e (ao B) (x - L3 t) = ∏ d, f d (x.ofLp d)
  · have p (A x) : pd e (ao A) x = _ := (prod3 (fun _ => sp_d _) fun _ => sp'_c _).2 e x
    --> p : ∀ (A : ℕ) (x : Space), pd e (ao A) x = ∏ i, if i = e then sp' (ax A ↑i) (x.ofLp i) else sp (ax A ↑i) (x.ofLp i)
    simp only [f]; clear f
    --> ⊢ … = ∏ x_1, if o = 2 ∧ x_1 = e then sp' (ax A ↑x_1) (x.ofLp x_1) * sp' (ax B ↑x_1) (x.ofLp x_1 - 5.84 * ↑(t x_1)) else PQ (ax A ↑x_1) (ax B ↑x_1) (t x_1) (x.ofLp x_1) * x.ofLp x_1 ^ if x_1 = e then o else 0
    interval_cases o <;> simp only [Do, Nat.reduceEqDiff, if_true, if_false, p] <;> fin_cases e <;> simp [ao, PQ, Fin.prod_univ_three] <;> ring
lemma OW_hi (a : A ∈ range nA) {o} (h : o < 3) (e : Fin 3) (i m u) (f : ℕ) : HI volume (fun x => (x - L3 (dz m u - f)) e ^ (o % 2) * Do o e (ao A) (x - L3 (dz m u - f)) * Do o e (fw i) x) (OW o e i m u f A) := by
  refine ((HI.sum TA fun q k => (MB_hi a (mem_product.1 k).2 h e (dz nT q.1 - 1 - (dz m u - f))).cmul (W0 i q.1 q.2)).sh (L3 (dz m u - f))).cg (fun x => ?_) ?_
  --> x : Space
  --> ⊢ … = ∑ i_1 ∈ TA, W0 i i_1.1 i_1.2 * ((x - L3 (dz m u - ↑f)).ofLp e ^ (o % 2) * Do o e (ao A) (x - L3 (dz m u - ↑f)) * Do o e (ao i_1.2) (x - L3 (dz m u - ↑f) - L3 (dz nT i_1.1 - 1 - (dz m u - ↑f))))
  · rw [Do_fw, mul_sum]; simp only [L3_sub (_ - _), sub_sub x, add_sub_cancel]; /-> ⊢ ∑ x_1 ∈ TA, … * (W0 i x_1.1 x_1.2 * Do o e (ao x_1.2) (x - L3 (dz nT x_1.1 - 1))) = ∑ x_1 ∈ TA, W0 i x_1.1 x_1.2 * (… * Do o e (ao x_1.2) (x - L3 (dz nT x_1.1 - 1))) -/ sring
  --> ⊢ OW o (↑e) i m u f A = ∑ i_1 ∈ TA, W0 i i_1.1 i_1.2 * ex3 3 (fun x => MB o (↑e) x A i_1.2) (dz nT i_1.1 - 1 - (dz m u - ↑f) + 1)
  rw [TA, sum_product]; sc t; dsimp only
  --> t : ℕ;  ht : t ∈ range (nT ^ 3)
  --> ⊢ (if lk 3 nT t m u f < 3 ^ 3 then ∑ B ∈ range nA, W0 i t B * MB o (↑e) (lk 3 nT t m u f) A B else 0) = ∑ y ∈ range nA, W0 i t y * ex3 3 (fun x => MB o (↑e) x A y) (dz nT t - 1 - (dz m u - ↑f) + 1)
  simp only [fun g => ex3_lk 3 nT t m u f g (z := dz nT t - 1 - (dz m u - f) + 1) fun d => by simp; ring]; /-> ⊢ … = ∑ x ∈ range nA, W0 i t x * if lk 3 nT t m u f < 3 ^ 3 then MB o (↑e) (lk 3 nT t m u f) A x else 0 -/ simp
lemma one_hi {o} (h : o < 3) (e : Fin 3) (i) : HI volume (fun x => (∑ q ∈ TA, W0 i q.1 q.2 * ((x - L3 (dz nT q.1 - 1)) e ^ (o % 2) * Do o e (ao q.2) (x - L3 (dz nT q.1 - 1)))) * Do o e (fw i) x)
    (∑ t ∈ range (nT ^ 3), ∑ A ∈ range nA, W0 i t A * OW o e i nT t 1 A) :=
  (HI.sum _ fun t _ => HI.sum _ fun A a => (OW_hi a h e i nT t 1).cmul _).cf fun x => by simp only [TA, sum_product, sum_mul, Nat.cast_one, mul_assoc]
lemma tr_hi : HI volume ro0 trW := (HI.sum _ fun i _ => one_hi (o := 0) (by omega) 0 i).cf fun x => by simp [Do, ro0, ga0, fw]
lemma kin_hi : HI volume (fun x => ∑ i ∈ range nW, gsq (fw i) x) kinW := HI.sum _ fun i _ => by
  --> ⊢ HI volume (gsq (fw i)) (∑ e ∈ range 3, ∑ t ∈ range (nT ^ 3), ∑ A ∈ range nA, W0 i t A * OW 2 e i nT t 1 A)
  rw [sum_range]; /-> ⊢ HI volume (gsq (fw i)) (∑ i_1, ∑ t ∈ range (nT ^ 3), ∑ A ∈ range nA, W0 i t A * OW 2 (↑i_1) i nT t 1 A) -/ exact .sum _ fun e _ => (one_hi (o := 2) (by omega) e i).cf fun x => by simp [← Do_fw, sq]; /-> e : Fin 3;  x✝ : e ∈ univ;  x : Space  ⊢ pd e (fw i) x * pd e (fw i) x = Do 2 e (fw i) x * Do 2 e (fw i) x -/ rfl
lemma dip_hi (e : Fin 3) : HI volume (fun x => ro0 x * x e) (dipW e) :=
  (HI.sum _ fun i _ => HI.sum _ fun t _ => HI.sum _ fun A a => ((OW_hi a (o := 1) (by omega) e i nT t 1).add ((OW_hi a (o := 0) (by omega) 0 i nT t 1).cmul _)).cmul _).cf fun x => by
    --> ⊢ ro0 x * x.ofLp e = ∑ i ∈ range nW, ∑ i_1 ∈ range (nT ^ 3), ∑ i_2 ∈ range nA, W0 i i_1 i_2 * ((x - L3 (dz nT i_1 - ↑1)).ofLp e ^ (1 % 2) * Do 1 e (ao i_2) (x - L3 (dz nT i_1 - ↑1)) * Do 1 e (fw i) x + 5.84 * (↑(dg nT i_1 ↑e) - 1) * ((x - L3 (dz nT i_1 - ↑1)).ofLp 0 ^ (0 % 2) * Do 0 0 (ao i_2) (x - L3 (dz nT i_1 - ↑1)) * Do 0 0 (fw i) x))
    rw [ro0, ga0, sum_mul]; sc i; nth_rw 1 [fw]; simp only [TA, sum_product, sum_mul]; sc t A; simp [Do, dz]; /-> i : ℕ;  hi : i ∈ range nW;  t : ℕ;  ht : t ∈ range (nT ^ 3);  A : ℕ;  hA : A ∈ range nA  ⊢ W0 i t A * ao A (x - L3 (dz nT t - 1)) * fw i x * x.ofLp e = W0 i t A * ((x.ofLp e - 5.84 * (↑(dg nT t ↑e) - 1)) * ao A (x - L3 (dz nT t - 1)) * fw i x + 5.84 * (↑(dg nT t ↑e) - 1) * (ao A (x - L3 (dz nT t - 1)) * fw i x)) -/ ring
lemma GW_hi (i I D) : HI volume (fun x => fw i x * fw I (x - L3 D)) (ex3 (2 * nG + 1) (GW i I) (D + nG)) := by
  have z {A} (a : A ∈ range nA) (u : Z3) (h : u + 2 ∉ CB (nT + 2)) (x) : ao A (x - L3 u) * fw I x = 0 := by
    rw [fw, mul_sum]; refine sum_eq_zero fun q k => ?_
    --> q : ℕ × ℕ;  k : q ∈ TA  ⊢ ao A (x - L3 u) * (W0 I q.1 q.2 * ao q.2 (x - L3 (dz nT q.1 - 1))) = 0
    rw [mul_left_comm, ao_ao a (mem_product.1 k).2 (t := dz nT q.1 - 1 - u) (mt (fun l => mem_CB.2 fun d => ?_) h) (by rw [L3_sub _ u]; abel), mul_zero]
    --> l : dz nT q.1 - 1 - u + 1 ∈ CB 3;  d : Fin 3  ⊢ 0 ≤ (u + 2) d ∧ (u + 2) d < ↑(nT + 2)
    have := dz_mem (mem_range.1 (mem_product.1 k).1) d; have := mem_CB.1 l d; simp at this ⊢; /-> this✝ : 0 ≤ dz nT q.1 d ∧ dz nT q.1 d < ↑nT;  this : 0 ≤ dz nT q.1 d - 1 - u d + 1 ∧ dz nT q.1 d - 1 - u d + 1 < 3  ⊢ 0 ≤ u d + 2 ∧ u d < ↑nT -/ omega
  have e (x) : fw i x * fw I (x - L3 D) = ∑ t ∈ range (nT ^ 3), ∑ A ∈ range nA, W0 i t A * (ao A (x - L3 D - L3 (dz nT t - 1 - D)) * fw I (x - L3 D)) := by
    rw [fw]; /-> ⊢ (∑ q ∈ TA, W0 i q.1 q.2 * ao q.2 (x - L3 (dz nT q.1 - 1))) * fw I (x - L3 D) = … -/ simp only [TA, sum_product, sum_mul, mul_assoc, L3_sub _ D, sub_sub x, add_sub_cancel]
  simp only [e]; refine ex3_hi (fun h x => sum_eq_zero fun t k => sum_eq_zero fun A a => ?_) fun k _ q => .sum _ fun t _ => ?_
  --> h : D + ↑nG ∉ CB (2 * nG + 1);  x : Space;  t : ℕ;  k : t ∈ range (nT ^ 3);  A : ℕ;  a : A ∈ range nA
  --> ⊢ W0 i t A * (ao A (x - L3 D - L3 (dz nT t - 1 - D)) * fw I (x - L3 D)) = 0
  · rw [z a _ (mt (fun l => mem_CB.2 fun d => ?_) h), mul_zero]
    --> l : dz nT t - 1 - D + 2 ∈ CB (nT + 2);  d : Fin 3  ⊢ 0 ≤ (D + ↑nG) d ∧ (D + ↑nG) d < ↑(2 * nG + 1)
    have := FC.Gram.2.1; have := dz_mem (mem_range.1 k) d; have := mem_CB.1 l d; simp at this ⊢; /-> this✝¹ : nT ≤ nG;  this✝ : 0 ≤ dz nT t d ∧ dz nT t d < ↑nT;  this : 0 ≤ dz nT t d - 1 - D d + 2 ∧ dz nT t d - 1 - D d < ↑nT  ⊢ 0 ≤ D d + ↑nG ∧ D d + ↑nG ≤ 2 * ↑nG -/ omega
  --> k : ℕ;  x✝¹ : k < (2 * nG + 1) ^ 3;  q : D + ↑nG = dz (2 * nG + 1) k;  t : ℕ;  x✝ : t ∈ range (nT ^ 3)
  --> ⊢ HI volume (fun x => ∑ A ∈ range nA, W0 i t A * (ao A (x - L3 D - L3 (dz nT t - 1 - D)) * fw I (x - L3 D))) (if lk (nT + 2) nT t (2 * nG + 1) k (nG + 1) < (nT + 2) ^ 3 then ∑ A ∈ range nA, W0 i t A * SW I (lk (nT + 2) nT t (2 * nG + 1) k (nG + 1)) A else 0)
  rw [← ex3_lk _ _ _ _ _ _ (fun u => ∑ A ∈ range nA, W0 i t A * SW I u A) (z := dz nT t - 1 - D + 2) fun d => by simp [← q]; /-> d : Fin 3  ⊢ dz nT t d - 1 - D d + 2 = dz nT t d + (↑nG + 1) - (D d + ↑nG) -/ ring]
  --> ⊢ HI volume … (ex3 (nT + 2) (fun u => ∑ A ∈ range nA, W0 i t A * SW I u A) (dz nT t - 1 - D + 2))
  refine ex3_hi (fun h x => sum_eq_zero fun A a => by rw [z a _ h, mul_zero]) fun u _ r => .sum _ fun A a => .cmul (((OW_hi a (o := 0) (by omega) 0 I _ u 2).sh (L3 D)).cf ?_) _
  --> u : ℕ;  x✝ : u < (nT + 2) ^ 3;  r : dz nT t - 1 - D + 2 = dz (nT + 2) u;  A : ℕ;  a : A ∈ range nA
  --> ⊢ ∀ (x : Space), … * fw I (x - L3 D) = (x - L3 D - L3 (dz (nT + 2) u - ↑2)).ofLp 0 ^ (0 % 2) * Do 0 0 (ao A) (x - L3 D - L3 (dz (nT + 2) u - ↑2)) * Do 0 0 (fw I) (x - L3 D)
  simp [Do, ← r]
lemma gram_le (s : Finset Z3) (x : ↥(s ×ˢ range nW) → ℝ) : occ * ∑ a, x a * ∑ b, x b * ∫ y, fw a.1.2 (y - L3 a.1.1) * fw b.1.2 (y - L3 b.1.1) ≤ ∑ a, x a * x a := by
  let β (i v) := ex3 (nG + 1) (B0 i · v)
  have hb (i I T U) : HasSum (fun z => ∑ v ∈ range (ipar 25), β i v (z - T) * β I v (z - U)) (ex3 (2 * nG + 1) (GBB i I) (U - T + nG)) := by
    refine (hasSum_sum (s := range ((nG+1) ^ 3)) fun t _ => hasSum_sum (s := range (ipar 25)) fun v _ => hasSum_ite_eq (dz (nG+1) t + T) (B0 i t v * β I v (dz (nG+1) t + T - U))).cg (fun z => ?_) ?_
    --> z : Z3
    --> ⊢ … = ∑ i_1 ∈ range ((nG + 1) ^ 3), ∑ i_2 ∈ range (ipar 25), if z = dz (nG + 1) i_1 + T then B0 i i_1 i_2 * β I i_2 (dz (nG + 1) i_1 + T - U) else 0
    · rw [sum_comm]; sc v; refine (sum_mul ..).trans ?_; /-> v : ℕ;  hv : v ∈ range (ipar 25)  ⊢ ∑ i_1 ∈ range ((nG + 1) ^ 3), (if z - T = dz (nG + 1) i_1 then (fun x => B0 i x v) i_1 else 0) * β I v (z - U) = ∑ x ∈ range ((nG + 1) ^ 3), if z = dz (nG + 1) x + T then B0 i x v * β I v (dz (nG + 1) x + T - U) else 0 -/ simp +contextual [sub_eq_iff_eq_add]
    --> ⊢ ex3 (2 * nG + 1) (GBB i I) (U - T + ↑nG) = ∑ i_1 ∈ range ((nG + 1) ^ 3), ∑ i_2 ∈ range (ipar 25), B0 i i_1 i_2 * β I i_2 (dz (nG + 1) i_1 + T - U)
    by_cases h : U - T + nG ∈ CB (2 * nG + 1)
    --> h : U - T + ↑nG ∈ CB (2 * nG + 1)
    · obtain ⟨k, -, -, q, r⟩ := ex3_in h; rw [r]; sc t
      --> k : ℕ;  q : U - T + ↑nG = dz (2 * nG + 1) k
      --> r : ∀ (f : ℕ → ℝ), ex3 (2 * nG + 1) f (U - T + ↑nG) = f k;  t : ℕ;  ht : t ∈ range ((nG + 1) ^ 3)
      --> ⊢ (if lk (nG + 1) (nG + 1) t (2 * nG + 1) k nG < (nG + 1) ^ 3 then ∑ v ∈ range (ipar 25), B0 i t v * B0 I (lk (nG + 1) (nG + 1) t (2 * nG + 1) k nG) v else 0) = ∑ i_1 ∈ range (ipar 25), B0 i t i_1 * β I i_1 (dz (nG + 1) t + T - U)
      simp only [β, fun g => ex3_lk (nG+1) (nG+1) t (2*nG+1) k nG g (z := dz (nG+1) t + T - U) fun d => by simp [← q]; ring]; /-> ⊢ … = ∑ x ∈ range (ipar 25), B0 i t x * if lk (nG + 1) (nG + 1) t (2 * nG + 1) k nG < (nG + 1) ^ 3 then B0 I (lk (nG + 1) (nG + 1) t (2 * nG + 1) k nG) x else 0 -/ simp
    --> h : U - T + ↑nG ∉ CB (2 * nG + 1)
    rw [ex3_out h]; symm; refine sum_eq_zero fun t k => sum_eq_zero fun v _ => mul_eq_zero_of_right _ (ex3_out (mt (fun l => mem_CB.2 fun d => ?_) h))
    --> t : ℕ;  k : t ∈ range ((nG + 1) ^ 3);  v : ℕ;  x✝ : v ∈ range (ipar 25)
    --> l : dz (nG + 1) t + T - U ∈ CB (nG + 1);  d : Fin 3
    --> ⊢ 0 ≤ (U - T + ↑nG) d ∧ (U - T + ↑nG) d < ↑(2 * nG + 1)
    have := dz_mem (mem_range.1 k) d; have := mem_CB.1 l d; simp at this ⊢; /-> this✝ : 0 ≤ dz (nG + 1) t d ∧ dz (nG + 1) t d < ↑(nG + 1);  this : U d ≤ dz (nG + 1) t d + T d ∧ dz (nG + 1) t d + T d ≤ ↑nG + U d  ⊢ 0 ≤ U d - T d + ↑nG ∧ U d - T d + ↑nG ≤ 2 * ↑nG -/ omega
  let M (a b : Z3 × ℕ) := ex3 (2 * nG + 1) (fun D => GW a.2 b.2 D + GBB a.2 b.2 D) (b.1 - a.1 + nG)
  have P := (hasSum_sum (s := univ) fun (a : ↥(s ×ˢ range nW)) _ => (hasSum_sum (s := univ) fun (b : ↥(s ×ˢ range nW)) _ => (hb a.1.2 b.1.2 a.1.1 b.1.1).mul_left (x b)).mul_left (x a)).nonneg fun z => by
    --> z : Z3
    --> ⊢ 0 ≤ ∑ i, x i * ∑ i_1, x i_1 * ∑ v ∈ range (ipar 25), β (↑i).2 v (z - (↑i).1) * β (↑i_1).2 v (z - (↑i_1).1)
    simp only [mul_sum]; rw [← comm12]; /-> ⊢ 0 ≤ ∑ a ∈ range (ipar 25), ∑ b, ∑ c, x b * (x c * (β (↑b).2 a (z - (↑b).1) * β (↑c).2 a (z - (↑c).1))) -/ exact sum_nonneg fun v _ => (mul_self_nonneg (∑ a, x a * β a.1.2 v (z - a.1.1))).trans_eq (by rw [sum_mul_sum]; /-> v : ℕ;  x✝ : v ∈ range (ipar 25)  ⊢ ∑ i, ∑ j, x i * β (↑i).2 v (z - (↑i).1) * (x j * β (↑j).2 v (z - (↑j).1)) = ∑ b, ∑ c, x b * (x c * (β (↑b).2 v (z - (↑b).1) * β (↑c).2 v (z - (↑c).1))) -/ sring)
  --> P : 0 ≤ ∑ i, x i * ∑ i_1, x i_1 * ex3 (2 * nG + 1) (GBB (↑i).2 (↑i_1).2) ((↑i_1).1 - (↑i).1 + ↑nG)
  have o : 0 < occ := div_pos (by simp) FC.Gram.1
  have pp (a : ↥(s ×ˢ range nW)) := FC.Gram.2.2.2.2 _ (mem_range.1 (mem_product.1 a.2).2)
  --> pp : ∀ (a : ↥(s ×ˢ range nW)), 0 < perron (↑a).2 ∧ occ * ∑ I ∈ range nW, (GA (↑a).2 I + GA I (↑a).2) * (perron I / perron (↑a).2) ≤ 2
  trans occ * (∑ a, ∑ b : ↥(s ×ˢ range nW), x a * x a / 2 * (|M a b| * (perron b.1.2 / perron a.1.2)) + ∑ a : ↥(s ×ˢ range nW), ∑ b, x b * x b / 2 * (|M a b| * (perron a.1.2 / perron b.1.2)))
  --> ⊢ … ≤ occ * (∑ a, ∑ b, x a * x a / 2 * (|M ↑a ↑b| * (perron (↑b).2 / perron (↑a).2)) + ∑ a, ∑ b, x b * x b / 2 * (|M ↑a ↑b| * (perron (↑a).2 / perron (↑b).2)))
  · gcongr 1; refine (le_add_of_nonneg_right P).trans ?_
    --> ⊢ (∑ a, …) + ∑ i, x i * ∑ i_1, x i_1 * ex3 (2 * nG + 1) (GBB (↑i).2 (↑i_1).2) ((↑i_1).1 - (↑i).1 + ↑nG) ≤ … + …
    simp only [mul_sum, ← sum_add_distrib]; gcongr 2 with a _ b
    --> a : ↥(s ×ˢ range nW);  a✝¹ : a ∈ univ;  b : ↥(s ×ˢ range nW);  a✝ : b ∈ univ
    --> ⊢ x a * (x b * …) + x a * (x b * ex3 (2 * nG + 1) (GBB (↑a).2 (↑b).2) ((↑b).1 - (↑a).1 + ↑nG)) ≤ … + …
    have e := ((GW_hi a.1.2 b.1.2 (b.1.1 - a.1.1)).sh (L3 a.1.1)).2; simp only [L3_sub, sub_sub, add_sub_cancel] at e
    --> e : ∫ (x : Space), fw (↑a).2 (x - L3 (↑a).1) * fw (↑b).2 (x - L3 (↑b).1) = ex3 (2 * nG + 1) (GW (↑a).2 (↑b).2) ((↑b).1 - (↑a).1 + ↑nG)
    trans x a * (x b * M a b); /-> ⊢ … ≤ x a * (x b * M ↑a ↑b) -/ · simp only [e, ← mul_add, M, ex3, ← sum_add_distrib, ite_add_ite, add_zero, le_rfl]
    --> ⊢ x a * (x b * M ↑a ↑b) ≤ …
    have := amgm (div_pos (pp a).1 (pp b).1) |x a| |x b|; rw [sq_abs, sq_abs, inv_div] at this
    --> this : 2 * |x a| * |x b| ≤ perron (↑a).2 / perron (↑b).2 * x b ^ 2 + perron (↑b).2 / perron (↑a).2 * x a ^ 2
    refine (le_abs_self _).trans ?_; rw [abs_mul, abs_mul]; /-> ⊢ |x a| * (|x b| * |M ↑a ↑b|) ≤ … -/ linear_combination |M a b| / 2 * this
  --> ⊢ occ * (∑ a, ∑ b, x a * x a / 2 * (|M ↑a ↑b| * (perron (↑b).2 / perron (↑a).2)) + ∑ a, ∑ b, x b * x b / 2 * (|M ↑a ↑b| * (perron (↑a).2 / perron (↑b).2))) ≤ ∑ a, x a * x a
  nth_rw 2 [sum_comm]; simp only [← sum_add_distrib, ← mul_add, ← add_mul, ← mul_sum]; rw [mul_sum]; refine sum_le_sum fun a _ => ?_
  --> a : ↥(s ×ˢ range nW);  x✝ : a ∈ univ
  --> ⊢ occ * (x a * x a / 2 * ∑ x, (|M ↑a ↑x| + |M ↑x ↑a|) * (perron (↑x).2 / perron (↑a).2)) ≤ x a * x a
  suffices occ * ∑ b : ↥(s ×ˢ range nW), (|M a b| + |M b a|) * (perron b.1.2 / perron a.1.2) ≤ 2 by linear_combination x a ^ 2 / 2 * this
  refine le_trans ?_ (pp a).2; rw [sum_coe_sort _ fun b => (|M a b| + |M b a|) * (perron b.2 / perron a.1.2), sum_product_right]
  --> ⊢ occ * ∑ y ∈ range nW, ∑ x ∈ s, (|M ↑a (x, y)| + |M (x, y) ↑a|) * (perron (x, y).2 / perron (↑a).2) ≤ occ * ∑ I ∈ range nW, (GA (↑a).2 I + GA I (↑a).2) * (perron I / perron (↑a).2)
  simp only [← sum_mul, sum_add_distrib]; refine mul_le_mul_of_nonneg_left ?_ o.le; refine sum_le_sum fun I h => mul_le_mul_of_nonneg_right (add_le_add ?_ ?_) (div_pos (FC.Gram.2.2.2.2 I (mem_range.1 h)).1 (pp a).1).le
  --> I : ℕ;  h : I ∈ range nW  ⊢ ∑ x ∈ s, |M ↑a (x, I)| ≤ GA (↑a).2 I
  all_goals simp only [M, GA]; apply ex3_sum; intro _ _; simp
lemma DM_eq (Φ : ℕ → ℕ → Z3 → ℝ) : ∑ i ∈ range nW, ∑ p ∈ TA, W0 i p.1 p.2 * ∑ q ∈ TA, W0 i q.1 q.2 * Φ p.2 q.2 (dz nT q.1 - dz nT p.1 + (nT - 1)) =
    ∑ A ∈ range nA, ∑ B ∈ range nA, ∑ R ∈ range (nD ^ 3), DM A B R * Φ A B (dz nD R) := by
  have n := FC.It.1
  --> n : 2 ≤ nT
  simp only [TA, sum_product_right, mul_sum]; rw [sum_comm]; sc A; rw [← comm12]; sc B
  --> A : ℕ;  hA : A ∈ range nA;  B : ℕ;  hB : B ∈ range nA
  --> ⊢ ∑ b ∈ range nW, ∑ c ∈ range (nT ^ 3), ∑ x ∈ range (nT ^ 3), W0 b c A * (W0 b x B * Φ A B (dz nT x - dz nT c + (↑nT - 1))) = …
  simp only [DM, sum_mul]; rw [← comm12, sum_comm (s := range (nD ^ 3))]; sc t
  --> t : ℕ;  ht : t ∈ range (nT ^ 3)
  --> ⊢ ∑ b ∈ range nW, ∑ c ∈ range (nT ^ 3), W0 b c A * (W0 b t B * Φ A B (dz nT t - dz nT c + (↑nT - 1))) = ∑ x ∈ range (nD ^ 3), (if lkD t x < nT ^ 3 then ∑ i ∈ range nW, W0 i (lkD t x) A * W0 i t B else 0) * Φ A B (dz nD x)
  have e (R) := ex3_lk nT nT t nD R (nT - 1) (fun u => ∑ i ∈ range nW, W0 i u A * W0 i t B) (z := dz nT t + (nT - 1) - dz nD R) fun d => by simp; /-> R : ℕ;  d : Fin 3  ⊢ ↑nT - 1 = ↑(nT - 1) -/ omega
  --> e : ∀ (R : ℕ), ex3 nT (fun u => ∑ i ∈ range nW, W0 i u A * W0 i t B) (dz nT t + (↑nT - 1) - dz nD R) = if lk nT nT t nD R (nT - 1) < nT ^ 3 then ∑ i ∈ range nW, W0 i (lk nT nT t nD R (nT - 1)) A * W0 i t B else 0
  unfold lkD; simp only [← e, ex3, sum_mul]; rw [sum_comm, sum_comm (s := range (nD ^ 3))]; sc u
  --> u : ℕ;  hu : u ∈ range (nT ^ 3)
  --> ⊢ ∑ x ∈ range nW, W0 x u A * (W0 x t B * Φ A B (dz nT t - dz nT u + (↑nT - 1))) = ∑ x ∈ range (nD ^ 3), (if dz nT t + (↑nT - 1) - dz nD x = dz nT u then ∑ i ∈ range nW, W0 i u A * W0 i t B else 0) * Φ A B (dz nD x)
  obtain ⟨k, -, -, q, r⟩ := ex3_in (n := nD) (z := dz nT t - dz nT u + (nT - 1)) (mem_CB.2 fun d => by
    --> d : Fin 3  ⊢ 0 ≤ (dz nT t - dz nT u + (↑nT - 1)) d ∧ (dz nT t - dz nT u + (↑nT - 1)) d < ↑nD
    have := dz_mem (mem_range.1 ht) d; have := dz_mem (mem_range.1 hu) d; simp [nD]; /-> this✝ : 0 ≤ dz nT t d ∧ dz nT t d < ↑nT;  this : 0 ≤ dz nT u d ∧ dz nT u d < ↑nT  ⊢ 0 ≤ dz nT t d - dz nT u d + (↑nT - 1) ∧ dz nT t d - dz nT u d + (↑nT - 1) < ↑(2 * nT - 1) -/ omega)
  --> k : ℕ;  q : dz nT t - dz nT u + (↑nT - 1) = dz nD k
  --> r : ∀ (f : ℕ → ℝ), ex3 nD f (dz nT t - dz nT u + (↑nT - 1)) = f k
  refine .trans (.trans (by simp only [q, sum_mul, mul_assoc]) (r fun R => (∑ i ∈ range nW, W0 i u A * W0 i t B) * Φ A B (dz nD R)).symm) ?_
  --> ⊢ ex3 nD (fun R => (∑ i ∈ range nW, W0 i u A * W0 i t B) * Φ A B (dz nD R)) (dz nT t - dz nT u + (↑nT - 1)) = …
  sc R; rw [ite_zero_mul]; /-> R : ℕ;  hR : R ∈ range (nD ^ 3)  ⊢ (if dz nT t - dz nT u + (↑nT - 1) = dz nD R then … R else 0) = if dz nT t + (↑nT - 1) - dz nD R = dz nT u then (∑ i ∈ range nW, W0 i u A * W0 i t B) * Φ A B (dz nD R) else 0 -/ exact if_congr ⟨fun h => by linear_combination h, fun h => by linear_combination h⟩ rfl rfl
lemma fold {h : Fin 3 → ℝ → ℝ} (b : ∀ d, BM (h d)) (p : ∀ d x (n : ℤ), h d (x - 5.84 * n) = h d x) : HI volume (fun x => ro0 x * ∏ d, h d (x d)) (∑ k ∈ range nI, DI k * ∏ d : Fin 3, I1 (ipr k d) (h d)) := by
  let φ (A B T) := ∑ k ∈ range nI, if imap A B T = k then ∏ d : Fin 3, I1 (ipr k d) (h d) else 0
  have one {A B} (a : A ∈ range nA) (c : B ∈ range nA) (t) : HI volume (fun x => ao A x * ao B (x - L3 t) * ∏ d, h d (x d)) (ex3 3 (φ A B) (t + 1)) := ex3_hi (fun l x => by rw [ao_ao a c l rfl, zero_mul]) fun T l q => by
    --> A B : ℕ;  a : A ∈ range nA;  c : B ∈ range nA;  t : Z3;  T : ℕ;  l : T < 3 ^ 3;  q : t + 1 = dz 3 T
    --> ⊢ HI volume (fun x => ao A x * ao B (x - L3 t) * ∏ d, h d (x.ofLp d)) (φ A B T)
    refine HI.cf (f := fun x : Space => ∏ d : Fin 3, PQ (ax A d) (ax B d) (t d) (x d) * h d (x d)) ?_ (by simp [ao, PQ, prod_mul_distrib])
    --> ⊢ HI volume (fun x => ∏ d, PQ (ax A ↑d) (ax B ↑d) (t d) (x.ofLp d) * h d (x.ofLp d)) (φ A B T)
    simp only [show ∀ d, t d = dg 3 T d - 1 from fun d => eq_sub_of_add_eq (congrFun q d), φ, sum_ite_eq, mem_range]
    --> ⊢ HI volume (fun x => ∏ x_1, PQ (ax A ↑x_1) (ax B ↑x_1) (↑(dg 3 T ↑x_1) - 1) (x.ofLp x_1) * h x_1 (x.ofLp x_1)) (if imap A B T < nI then ∏ d, I1 (ipr (imap A B T) ↑d) (h d) else 0)
    rcases FC.It.2.1 A (mem_range.1 a) B (mem_range.1 c) T l with ⟨u, v⟩ | ⟨u, v⟩
    --> u : imap A B T < nI;  v : ∀ d < 3, ipr (imap A B T) d = pid (ax A d) (ax B d) (dg 3 T d)
    · rw [if_pos u]; refine HI.pi3 (f := fun d x => PQ _ _ _ x * h d x) fun d => ?_
      --> d : Fin 3
      --> ⊢ HI volume (fun x => PQ (ax A ↑d) (ax B ↑d) (↑(dg 3 T ↑d) - 1) x * h d x) (I1 (ipr (imap A B T) ↑d) (h d))
      have w := FC.It.2.2 _ u d d.2; rw [v d d.2] at w ⊢
      --> w : pid (ax A ↑d) (ax B ↑d) (dg 3 T ↑d) < nP
      --> ⊢ HI volume … (I1 (pid (ax A ↑d) (ax B ↑d) (dg 3 T ↑d)) (h d))
      exact (((b d).muli (PP_cc w).int).hi.sh1 (5.84 * (psh (ax A d) (ax B d) (dg 3 T d) - 1 : ℤ))).cf fun x => by rw [p, PQ_eq (ax_lt a d) (ax_lt c d) (show dg 3 T d < 3 from Nat.mod_lt _ (by omega)) w]; /-> x : ℝ  ⊢ PP … (x - 5.84 * (↑(psh (ax A ↑d) (ax B ↑d) (dg 3 T ↑d)) - 1)) * h d x = PP (pid (ax A ↑d) (ax B ↑d) (dg 3 T ↑d)) (x - 5.84 * ↑(↑(psh (ax A ↑d) (ax B ↑d) (dg 3 T ↑d)) - 1)) * h d x -/ simp
    --> u : nI ≤ imap A B T;  v : ∏ d ∈ range 3, (nP - pid (ax A d) (ax B d) (dg 3 T d)) = 0
    obtain ⟨d, w, v⟩ := prod_eq_zero_iff.1 v; lift d to Fin 3 using mem_range.1 w
    --> d : Fin 3;  w : ↑d ∈ range 3;  v : nP - pid (ax A ↑d) (ax B ↑d) (dg 3 T ↑d) = 0
    rw [if_neg u.not_gt]; exact HI.cf (f := fun _ => 0) (by simp [HI]) fun x => prod_eq_zero (mem_univ d) (mul_eq_zero_of_left
      (PQ_z (ax_lt a d) (ax_lt c d) (fun U _ _ => by rw [show U = dg 3 T d by omega]; omega) _).1 _)
  refine (HI.sum (range nW) fun i _ => HI.sum TA fun u k => (HI.sum TA fun v l => ((one (mem_product.1 k).2 (mem_product.1 l).2 (dz nT v.1 - dz nT u.1 + (nT - 1) - (nT - 1))).sh (L3 (dz nT u.1 - 1))).cmul (W0 i v.1 v.2)).cmul (W0 i u.1 u.2)).cg (fun x => ?_) ?_
  --> x : Space
  --> ⊢ ro0 x * ∏ d, h d (x.ofLp d) = ∑ i ∈ range nW, ∑ i_1 ∈ TA, W0 i i_1.1 i_1.2 * ∑ i_2 ∈ TA, W0 i i_2.1 i_2.2 * (ao i_1.2 (x - L3 (dz nT i_1.1 - 1)) * ao i_2.2 (x - L3 (dz nT i_1.1 - 1) - L3 (dz nT i_2.1 - dz nT i_1.1 + (↑nT - 1) - (↑nT - 1))) * ∏ d, h d ((x - L3 (dz nT i_1.1 - 1)).ofLp d))
  · simp only [ro0, ga0, fw, sum_mul_sum, PiLp.sub_apply, L3_ap, p]; simp only [sum_mul, mul_sum, add_sub_cancel_right, L3_sub, sub_sub, sub_add_sub_cancel']; /-> ⊢ ∑ x_1 ∈ range nW, ∑ x_2 ∈ TA, ∑ i ∈ TA, W0 x_1 x_2.1 x_2.2 * ao x_2.2 (x - (L3 (dz nT x_2.1) - L3 1)) * (W0 x_1 i.1 i.2 * ao i.2 (x - (L3 (dz nT i.1) - L3 1))) * ∏ x_3, h x_3 (x.ofLp x_3) = ∑ x_1 ∈ range nW, ∑ x_2 ∈ TA, ∑ i ∈ TA, W0 x_1 x_2.1 x_2.2 * (W0 x_1 i.1 i.2 * (ao x_2.2 (x - (L3 (dz nT x_2.1) - L3 1)) * ao i.2 (x - (L3 (dz nT i.1) - L3 1)) * ∏ x_3, h x_3 (x.ofLp x_3))) -/ sring
  --> ⊢ ∑ k ∈ range nI, DI k * ∏ d, I1 (ipr k ↑d) (h d) = ∑ i ∈ range nW, ∑ i_1 ∈ TA, W0 i i_1.1 i_1.2 * ∑ i_2 ∈ TA, W0 i i_2.1 i_2.2 * ex3 3 (φ i_1.2 i_2.2) (dz nT i_2.1 - dz nT i_1.1 + (↑nT - 1) - (↑nT - 1) + 1)
  rw [DM_eq fun A B z => ex3 3 (φ A B) (z - (nT - 1) + 1)]; simp only [DI, sum_mul]; rw [comm13]; sc A B
  --> A : ℕ;  hA : A ∈ range nA;  B : ℕ;  hB : B ∈ range nA
  --> ⊢ ∑ d ∈ range (3 ^ 3), ∑ a ∈ range nI, (if imap A B d = a then if emb d < nD ^ 3 then DM A B (emb d) else 0 else 0) * ∏ d, I1 (ipr a ↑d) (h d) = ∑ R ∈ range (nD ^ 3), DM A B R * ex3 3 (φ A B) (dz nD R - (↑nT - 1) + 1)
  simp only [ex3, mul_sum]; rw [sum_comm (s := range (nD ^ 3))]; sc T
  --> T : ℕ;  hT : T ∈ range (3 ^ 3)
  --> ⊢ ∑ a ∈ range nI, (if imap A B T = a then if emb T < nD ^ 3 then DM A B (emb T) else 0 else 0) * ∏ d, I1 (ipr a ↑d) (h d) = ∑ x ∈ range (nD ^ 3), DM A B x * if dz nD x - (↑nT - 1) + 1 = dz 3 T then φ A B T else 0
  have n := FC.It.1
  --> n : 2 ≤ nT
  unfold emb; simp only [← ex3_lk nD 3 T 1 0 (nT - 2) (DM A B) (z := dz 3 T - 1 + (nT - 1)) fun d => by simp [dz, dg.eq_1 1]; /-> d : Fin 3  ⊢ ↑(dg 3 T ↑d) - 1 + (↑nT - 1) = ↑(dg 3 T ↑d) + ↑(nT - 2) -/ omega]
  --> ⊢ ∑ x ∈ range nI, (if imap A B T = x then ex3 nD (DM A B) (dz 3 T - 1 + (↑nT - 1)) else 0) * ∏ d, I1 (ipr x ↑d) (h d) = …
  trans ex3 nD (DM A B) (dz 3 T - 1 + (nT - 1)) * φ A B T; /-> ⊢ … = ex3 nD (DM A B) (dz 3 T - 1 + (↑nT - 1)) * φ A B T -/ · simp [φ]
  --> ⊢ … * φ A B T = …
  rw [ex3, sum_mul]; sc R; rw [ite_zero_mul, mul_ite_zero]; /-> R : ℕ;  hR : R ∈ range (nD ^ 3)  ⊢ (if dz 3 T - 1 + (↑nT - 1) = dz nD R then DM A B R * φ A B T else 0) = if dz nD R - (↑nT - 1) + 1 = dz 3 T then DM A B R * φ A B T else 0 -/ exact if_congr ⟨fun h => by linear_combination -h, fun h => by linear_combination -h⟩ rfl rfl
omit [FC] in
lemma hs_int {X : Type} [MeasureSpace X] {f : X → ℝ} {u : X → Space} {a N} (h : OKa a N) (i : Integrable f) (m : Measurable u) :
    HasSum (fun D => ∫ x, gau a ‖u x - L3 D‖ * f x) (∫ x, (∏ d, Th a (u x d)) * f x) := by
  have s (x) : HasSum (fun D => gau a ‖u x - L3 D‖) (∏ d, Th a (u x d)) := (hs3 fun d => (Th_hs h _).1).cg (fun _ => gau3 ..) rfl
  have b (d) := (Th_bm h).comp (h := fun x => u x d) (by fun_prop)
  --> b : ∀ (d : Fin 3), BM fun y => Th a ((u y).ofLp d)
  refine hasSum_integral_of_dominated_convergence (fun D x => gau a ‖u x - L3 D‖ * ‖f x‖) (fun D => (((gau_bm h.1.le).comp (by fun_prop)).imul i).1)
    (fun D => .of_forall (by simp [gau])) (.of_forall fun x => (s x).summable.mul_right _) ?_ (.of_forall fun x => (s x).mul_right _)
  --> ⊢ Integrable (fun a_1 => ∑' (n : Z3), gau a ‖u a_1 - L3 n‖ * ‖f a_1‖) volume
  simp only [((s _).mul_right _).tsum_eq, Fin.prod_univ_three]; /-> ⊢ Integrable (fun a_1 => Th a ((u a_1).ofLp 0) * Th a ((u a_1).ofLp 1) * Th a ((u a_1).ofLp 2) * ‖f a_1‖) volume -/ exact (((b 0).mul (b 1)).mul (b 2)).imul i.norm
lemma DI_err {f g : ℕ → ℝ} {ε} (e : 0 ≤ ε) (h : ∀ k < nI, |f k - g k| ≤ ε) : |∑ k ∈ range nI, DI k * f k - ∑ k ∈ range nI, DI k * g k| ≤ 100000 * ε := by
  grw [← sum_sub_distrib, abs_sum_le_sum_abs, ← FC.DI, sum_mul]; /-> ⊢ ∑ i ∈ range nI, |DI i * f i - DI i * g i| ≤ ∑ i ∈ range nI, |DI i| * ε -/ exact sum_le_sum fun k l => by grw [← mul_sub, abs_mul, h k (mem_range.1 l)]
omit [FC] in
def Ap (F : Z3 → ℝ) (y : ℝ) := ∃ v, HasSum F v ∧ |v - y| ≤ tiny
lemma XN0 (o) (d : Fin 3) : XN (0, o) d = oco o d ∧ 0 ≤ oco o d ∧ oco o d ≤ 3 := by
  have : obit o d < 2 := Nat.mod_lt _ two_pos
  simp only [XN, JT, oco, RR_ap]; /-> ⊢ 2.92 * ↑(↑(obit o ↑d) + 2 * 0 d) = 2.92 * ↑(obit o ↑d) ∧ 0 ≤ 2.92 * ↑(obit o ↑d) ∧ 2.92 * ↑(obit o ↑d) ≤ 3 -/ interval_cases obit o d <;> norm_num
lemma ap_nn {a N} (h : OKa a N) {x : Space} (l : ∀ d, |x d| ≤ 16) : Ap (fun D => gau a ‖x - L3 D‖) (∏ d, GZ a N 0 (x d)) :=
  ⟨_, (hs3 fun d => (Th_hs h (x d)).1).cg (fun _ => gau3 ..) rfl, (Nr.prod fun d => .th h (l d)).trans (by norm_num [tiny])⟩
lemma ap_en {s} (h : OKa (ga 7 s) (nim 7 s)) (o) : Ap (fun D => ∫ x, gau (ga 7 s) ‖x - XN (0, o) - L3 D‖ * ro0 x) (∑ k ∈ range nI, DI k * ∏ d ∈ range 3, VG1 s (ipr k d) (obit o d)) := by
  refine ⟨_, (hs_int h ro0_cc.int (by fun_prop)).cg (fun _ => rfl) ((fold (h := fun d x => Th (ga 7 s) (x - XN (0, o) d)) (fun d => (Th_bm h).comp (by fun_prop))
    fun d x n => by simp only [sub_right_comm x (_ * _), Th_per]).cf fun _ => mul_comm ..).2.symm, (DI_err (ε := 1e-40) (by norm_num) fun k l => ?_).trans (by norm_num [tiny])⟩
  --> k : ℕ;  l : k < nI
  --> ⊢ |(∏ d, I1 (ipr k ↑d) fun x => Th (ga 7 s) (x - (XN (0, o)).ofLp d)) - …| ≤ 1e-40
  rw [prod_range]; refine Nr.prod fun d => ?_
  --> d : Fin 3
  --> ⊢ Nr (I1 (ipr k ↑d) fun x => Th (ga 7 s) (x - (XN (0, o)).ofLp d)) (VG1 s (ipr k ↑d) (obit o ↑d))
  have p := FC.It.2.2 k l d d.2; have e := PP_hi p ((chn_Z h.1 (nim 7 s)).sh 0 (oco o d)); obtain ⟨u, v, w⟩ := XN0 o d
  --> p : ipr k ↑d < nP
  --> e : (I1 (ipr k ↑d) fun x => GZ (ga 7 s) (nim 7 s) (0 + 0) (x - oco o ↑d)) = ∑ j ∈ range (pn (ipr k ↑d)), ∑ m ∈ range 3, pj (ipr k ↑d) j m * GZ (ga 7 s) (nim 7 s) (0 + (m + 3)) (KX (pk (ipr k ↑d) j) - oco o ↑d)
  --> u : (XN (0, o)).ofLp d = oco o ↑d;  v : 0 ≤ oco o ↑d;  w : oco o ↑d ≤ 3
  have := Nr.one h p (y := oco o d) (by rw [abs_of_nonneg v]; /-> ⊢ oco o ↑d ≤ 8 -/ linarith)
  --> this : Nr (I1 (ipr k ↑d) fun x => Th (ga 7 s) (x - oco o ↑d)) (I1 (ipr k ↑d) fun x => GZ (ga 7 s) (nim 7 s) 0 (x - oco o ↑d))
  simp only [add_zero, add_comm 3] at e; rw [e] at this; /-> this : Nr … (∑ j ∈ range (pn (ipr k ↑d)), ∑ m ∈ range 3, pj (ipr k ↑d) j m * GZ (ga 7 s) (nim 7 s) (0 + (m + 3)) (KX (pk (ipr k ↑d) j) - oco o ↑d));  e : (I1 (ipr k ↑d) fun x => GZ (ga 7 s) (nim 7 s) 0 (x - oco o ↑d)) = … -/ rwa [u]
lemma ap_ee {a N} (h : OKa a N) (s) : Ap (fun D => ∫ p : Space × Space, gau a ‖p.1 - p.2 - L3 D‖ * (ro0 p.1 * ro0 p.2)) (two a N 0 s) := by
  have i := (tr_hi.prod tr_hi).1
  --> i : Integrable (fun p => ro0 p.1 * ro0 p.2) (volume.prod volume)
  have b (d) := (Th_bm h).comp (h := fun p : Space × Space => (p.1 - p.2) d) (by fun_prop)
  --> b : ∀ (d : Fin 3), BM fun y => Th a ((y.1 - y.2).ofLp d)
  have p {k} (l : k < nI) (d : Fin 3) := FC.It.2.2 k l d d.2
  --> p : ∀ {k : ℕ}, k < nI → ∀ (d : Fin 3), ipr k ↑d < nP
  rw [show two a N 0 s = hart a N 0 s 0 from rfl, hart_eq]
  --> ⊢ Ap … (∑ K ∈ range nI, DI K * ∑ k ∈ range nI, DI k * ∏ d, ERI a N 0 s (ipr K ↑d) (ipr k ↑d) 0)
  refine ⟨_, (hs_int (X := Space × Space) h i (by fun_prop)).cg (fun _ => rfl) ((integral_prod _ ?_).trans ?_).symm,
    (DI_err (by norm_num) fun K u => DI_err (by norm_num) fun k v => Nr.prod fun d => .two h (p v d) (p u d) s).trans (by norm_num [tiny])⟩
  --> ⊢ Integrable (fun x => (∏ d, Th a ((x.1 - x.2).ofLp d)) * (ro0 x.1 * ro0 x.2)) (volume.prod volume)
  · simp only [Fin.prod_univ_three]; /-> ⊢ Integrable (fun x => Th a ((x.1 - x.2).ofLp 0) * Th a ((x.1 - x.2).ofLp 1) * Th a ((x.1 - x.2).ofLp 2) * (ro0 x.1 * ro0 x.2)) (volume.prod volume) -/ exact (((b 0).mul (b 1)).mul (b 2)).imul i
  --> ⊢ ∫ (x : Space) (y : Space), (∏ d, Th a (((x, y).1 - (x, y).2).ofLp d)) * (ro0 (x, y).1 * ro0 (x, y).2) = ∑ k ∈ range nI, DI k * ∑ k_1 ∈ range nI, DI k_1 * ∏ d, I1 (ipr k_1 ↑d) fun x => I1 (ipr k ↑d) fun y => Th a (x - y)
  refine ((HI.sum _ fun K u => (fold (fun d => I1_bm (p (mem_range.1 u) d) (Th_bm h)) fun d x n => by simp only [sub_right_comm x (_ * _), Th_per]).cmul _).cf fun x => ?_).2
  --> x : Space
  --> ⊢ ∫ (y : Space), … = ∑ i ∈ range nI, DI i * (ro0 x * ∏ d, I1 (ipr i ↑d) fun y => Th a (x.ofLp d - y))
  simp only [mul_left_comm (DI _), ← mul_sum]
  --> ⊢ ∫ (y : Space), (∏ x_1, Th a ((x - y).ofLp x_1)) * (ro0 x * ro0 y) = ro0 x * ∑ i ∈ range nI, DI i * ∏ x_1, I1 (ipr i ↑x_1) fun y => Th a (x.ofLp x_1 - y)
  exact (((fold (h := fun d y => Th a (x d - y)) (fun d => (Th_bm h).comp (by fun_prop)) fun d y n => by rw [← Th_per _ _ n]; ring_nf).cmul _).cf fun y => by simp; ring).2
omit [FC] in
lemma HI.pi33 {f : Fin 3 → ℝ × ℝ → ℝ} {a : Fin 3 → ℝ} (h : ∀ d, HI volume (f d) (a d)) : HI volume (fun p : Space × Space => ∏ d, f d (p.1 d, p.2 d)) (∏ d, a d) := by
  have e := EuclideanSpace.volume_preserving_symm_measurableEquiv_toLp (Fin 3)
  have m := (volume_measurePreserving_arrowProdEquivProdArrow ℝ ℝ (Fin 3)).symm.comp (e.prod e)
  have p : HI volume (fun x : Fin 3 → ℝ × ℝ => ∏ d, f d (x d)) (∏ d, a d) := ⟨.fintype_prod fun d => (h d).1, by rw [integral_fintype_prod_volume_eq_prod]; simp only [(h _).2]⟩
  exact (HI.mp m p :)
abbrev TL3 (a) := TL (fun p : Space × Space => gau a ‖p.1 - p.2‖) fun D => (L3 D, L3 D)
lemma TL.prod {a} {f h : Fin 3 → ℝ × ℝ → ℝ} {v : Fin 3 → ℝ} (k : ∀ d, TL1 a (f d) (h d) (v d)) : TL3 a (fun p => ∏ d, f d (p.1 d, p.2 d)) (fun p => ∏ d, h d (p.1 d, p.2 d)) (∏ d, v d) := by
  choose F p q using k
  --> F : Fin 3 → ℤ → ℝ
  --> p : ∀ (d : Fin 3) (D : ℤ), HI volume (fun p => (fun p => gau a (p.1 - p.2)) p * f d p * h d (p - (fun n => (5.84 * ↑n, 5.84 * ↑n)) D)) (F d D)
  --> q : ∀ (d : Fin 3), HasSum (F d) (v d)
  exact ⟨_, fun D => (HI.pi33 fun d => p d (D d)).cf fun x => by simp [gau3, prod_mul_distrib], hs3 q⟩
def XI (s : ℕ) := (range (xV s)).sigma fun v => range (xv s v 0)
def xi (s : ℕ) (j : Σ _ : ℕ, ℕ) : Fin 3 → ℕ := ![xm s j.1 j.2, xv s j.1 1, xv s j.1 2]
def eta (s : ℕ) (p : Space × Space) := ∑ j ∈ XI s, xc s j.1 j.2 * ∏ d, kk s (xi s j d) (p.1 d, p.2 d)
lemma tl_B {a} (h : 0 < a) (s) : TL3 a (eta s) (eta s) (exB a 0 (nT+1) s 0) := by
  have := TL.r (XI s) (fun j => xc s j.1 j.2) fun j _ => TL.l (XI s) (fun j => xc s j.1 j.2) fun J _ => TL.prod fun d => kk_kk h s (xi s J d) (xi s j d)
  --> this : TL (fun p => gau a ‖p.1 - p.2‖) (fun D => (L3 D, L3 D)) (fun p => ∑ i ∈ XI s, xc s i.fst i.snd * ∏ d, kk s (xi s i d) (p.1.ofLp d, p.2.ofLp d)) (fun p => ∑ i ∈ XI s, xc s i.fst i.snd * ∏ d, kk s (xi s i d) (p.1.ofLp d, p.2.ofLp d)) (∑ i ∈ XI s, xc s i.fst i.snd * ∑ i_1 ∈ XI s, xc s i_1.fst i_1.snd * ∏ d, KK2 a 0 (nT + 1) s (xi s i_1 d) (xi s i d))
  refine (congrArg _ ?_).mp this
  --> ⊢ ∑ i ∈ XI s, xc s i.fst i.snd * ∑ i_1 ∈ XI s, xc s i_1.fst i_1.snd * ∏ d, KK2 a 0 (nT + 1) s (xi s i_1 d) (xi s i d) = exB a 0 (nT + 1) s 0
  simp only [XI, sum_sigma, exB, mul_sum, Fin.prod_univ_three, xi, Matrix.cons_val]; sc v k V K; ring
lemma tl_A {a} (h : 0 < a) (s) : TL3 a ga0 (eta s) (exA a 0 (nT+1) s 0) := by
  have one (m : Fin 3 → ℕ) : TL3 a ga0 (fun p => ∏ d, kk s (m d) (p.1 d, p.2 d)) (∑ A ∈ range nA, ∑ B ∈ range nA, ∑ R ∈ range (nD ^ 3), DM A B R * ∏ d : Fin 3, KK1 a 0 (nT+1) s (ax A d) (ax B d) (dz nD R d).toNat (m d)) := by
    rw [← DM_eq fun A B z => ∏ d : Fin 3, KK1 a 0 (nT+1) s (ax A d) (ax B d) (z d).toNat (m d)]
    --> ⊢ TL3 a ga0 … (∑ i ∈ range nW, ∑ p ∈ TA, W0 i p.1 p.2 * ∑ q ∈ TA, W0 i q.1 q.2 * ∏ d, KK1 a 0 (nT + 1) s (ax p.2 ↑d) (ax q.2 ↑d) ((dz nT q.1 - dz nT p.1 + (↑nT - 1)) d).toNat (m d))
    have := TL.l (range nW) (fun _ => 1) fun i _ => TL.l TA (fun p => W0 i p.1 p.2) fun p u => TL.l TA (fun p => W0 i p.1 p.2) fun q v => TL.prod fun d =>
      ek_kk h (ax_lt (mem_product.1 u).2 d) (ax_lt (mem_product.1 v).2 d) s (m d) ((dz nT q.1 - dz nT p.1 + (nT - 1) : Z3) d).toNat (dz nT p.1 d - 1) (dz nT q.1 d - 1) (by
        --> i : ℕ;  x✝ : i ∈ range nW;  p : ℕ × ℕ;  u : p ∈ TA;  q : ℕ × ℕ;  v : q ∈ TA;  d : Fin 3
        --> ⊢ dz nT q.1 d - 1 = dz nT p.1 d - 1 + (↑((dz nT q.1 - dz nT p.1 + (↑nT - 1)) d).toNat + 1 - ↑nT)
        have := dz_mem (mem_range.1 (mem_product.1 u).1) d; have := dz_mem (mem_range.1 (mem_product.1 v).1) d; simp; /-> this✝ : 0 ≤ dz nT p.1 d ∧ dz nT p.1 d < ↑nT;  this : 0 ≤ dz nT q.1 d ∧ dz nT q.1 d < ↑nT  ⊢ dz nT q.1 d - 1 = dz nT p.1 d - 1 + (max (dz nT q.1 d - dz nT p.1 d + (↑nT - 1)) 0 + 1 - ↑nT) -/ omega)
    simp only [one_mul] at this
    refine (congrArg (TL3 a · _ _) (funext fun x => ?_)).mp this
    --> x : Space × Space
    --> ⊢ ∑ x_1 ∈ range nW, ∑ x_2 ∈ TA, W0 x_1 x_2.1 x_2.2 * ∑ x_3 ∈ TA, W0 x_1 x_3.1 x_3.2 * ∏ x_4, ek (ax x_2.2 ↑x_4) (ax x_3.2 ↑x_4) (dz nT x_2.1 x_4 - 1) (dz nT x_3.1 x_4 - 1) (x.1.ofLp x_4, x.2.ofLp x_4) = ga0 x
    simp only [ga0, fw, sum_mul_sum]; simp only [mul_sum]; sc i p q; simp [ek, ao, prod_mul_distrib]; ring
  refine (congrArg _ ?_).mp (TL.r (XI s) (fun j => xc s j.1 j.2) fun j _ => one (xi s j) :)
  --> ⊢ ∑ i ∈ XI s, xc s i.fst i.snd * ∑ A ∈ range nA, ∑ B ∈ range nA, ∑ R ∈ range (nD ^ 3), DM A B R * ∏ d, KK1 a 0 (nT + 1) s (ax A ↑d) (ax B ↑d) (dz nD R d).toNat (xi s i d) = exA a 0 (nT + 1) s 0
  rw [XI, sum_sigma]; sc v; simp only [mul_sum]; rw [comm12]; sc A B
  --> v : ℕ;  hv : v ∈ range (xV s);  A : ℕ;  hA : A ∈ range nA;  B : ℕ;  hB : B ∈ range nA
  --> ⊢ ∑ a_1 ∈ range (xv s v 0), ∑ i ∈ range (nD ^ 3), xc s v a_1 * (DM A B i * ∏ d, KK1 a 0 (nT + 1) s (ax A ↑d) (ax B ↑d) (dz nD i d).toNat (xi s ⟨v, a_1⟩ d)) = ∑ x ∈ range nD, ∑ i ∈ range nD, XT2 a 0 (nT + 1) s v (ax A 0) (ax B 0) x * (KK1 a 0 (nT + 1) s (ax A 1) (ax B 1) i (xv s v 1) * XT1 a 0 (nT + 1) s (xv s v 2) A B x i)
  simp only [XT2, XT1, mul_sum, sum_mul]; conv_rhs => rw [← comm13]
  --> ⊢ … = ∑ a_1 ∈ range (xv s v 0), ∑ b ∈ range nD, ∑ c ∈ range nD, ∑ d ∈ range nD, xc s v a_1 * KK1 a 0 (nT + 1) s (ax A 0) (ax B 0) b (xm s v a_1) * (KK1 a 0 (nT + 1) s (ax A 1) (ax B 1) c (xv s v 1) * (DM A B (b + c * nD + d * (nD * nD)) * KK1 a 0 (nT + 1) s (ax A 2) (ax B 2) d (xv s v 2)))
  sc k; rw [pow_three, ← mul_assoc, sum_rmul, sum_rmul, ← comm12]; sc R; rw [sum_comm]; sc S T
  --> k : ℕ;  hk : k ∈ range (xv s v 0);  R : ℕ;  hR : R ∈ range nD;  S : ℕ;  hS : S ∈ range nD;  T : ℕ
  --> hT : T ∈ range nD
  --> ⊢ xc s v k * (DM A B ((T * nD + S) * nD + R) * ∏ d, KK1 a 0 (nT + 1) s (ax A ↑d) (ax B ↑d) (dz nD ((T * nD + S) * nD + R) d).toNat (xi s ⟨v, k⟩ d)) = xc s v k * KK1 a 0 (nT + 1) s (ax A 0) (ax B 0) R (xm s v k) * (KK1 a 0 (nT + 1) s (ax A 1) (ax B 1) S (xv s v 1) * (DM A B (R + S * nD + T * (nD * nD)) * KK1 a 0 (nT + 1) s (ax A 2) (ax B 2) T (xv s v 2)))
  simp only [Fin.prod_univ_three, xi, Matrix.cons_val, dz, Int.toNat_natCast, dg, Fin.val_zero, Fin.val_one, Fin.val_two, pow_zero, pow_one, sq, ← Nat.div_div_eq_div_mul, Nat.div_one, dm1 hR, dm2 hR, dm1 hS, dm2 hS, Nat.mod_eq_of_lt (mem_range.1 hT)]
  --> ⊢ xc s v k * (DM A B ((T * nD + S) * nD + R) * (… * … * …)) = xc s v k * KK1 a 0 (nT + 1) s (ax A 0) (ax B 0) R (xm s v k) * (KK1 a 0 (nT + 1) s (ax A 1) (ax B 1) S (xv s v 1) * (DM A B (R + S * nD + T * (nD * nD)) * KK1 a 0 (nT + 1) s (ax A 2) (ax B 2) T (xv s v 2)))
  ring_nf
end
end

/-! ## Upper -/
section
open MeasureTheory Finset Real Numerics
noncomputable section
def ron (n : ℕ) (x : Space) := ∑ T ∈ CB n, ro0 (x - L3 T)
def BS (n : ℕ) (f : Space × Space → ℝ) (p : Space × Space) := ∑ T ∈ CB n, f (p - (L3 T, L3 T))
def nu0 (f : Space → ℝ) := 2 * occ * (∫ x, f x * ro0 x) - ∑ o ∈ range 8, oZ o * f (XN (0, o))
def nu (n : ℕ) (f : Space → ℝ) := 2 * occ * (∫ x, f x * ron n x) - ∑ a ∈ NB n, ZN a * f (XN a)
lemma XN_T (T o) : XN (T, o) = XN (0, o) + L3 T := by ext; simp [XN, JT]; /-> i✝ : Fin 3  ⊢ 2.92 * (↑(obit o ↑i✝) + 2 * ↑(T i✝)) = 2.92 * ↑(obit o ↑i✝) + 5.84 * ↑(T i✝) -/ ring
lemma ZN_o (a) : ZN a = oZ a.2 := rfl
lemma oZ_nn (o) : 0 ≤ oZ o := by unfold oZ; /-> ⊢ 0 ≤ 1 + 15 * ↑(oty o) -/ positivity
lemma ron_nn (n x) : 0 ≤ ron n x := sum_nonneg fun _ _ => ro0_nn _
lemma HI.sh2 {f : Space × Space → ℝ} {a} (h : HI volume f a) (z) : HI volume (fun p => f (p - z)) a :=
  ⟨Integrable.comp_sub_right (μ := volume.prod volume) h.1 _, (integral_sub_right_eq_self (μ := volume.prod volume) ..).trans h.2⟩
def UB (f : ℕ → ℝ) (c : ℝ) := ∃ g : ℕ → ℝ, ∃ v ≤ c, (∀ n, f n ≤ g n) ∧ Filter.Tendsto (fun n => g n / n ^ 3) .atTop (nhds v)
section
variable {f g : ℕ → ℝ} {a b : ℝ}
lemma UB.add (h : UB f a) (k : UB g b) : UB (fun n => f n + g n) (a + b) := by
  obtain ⟨F, u, p, q, r⟩ := h; obtain ⟨G, v, P, Q, R⟩ := k
  --> F : ℕ → ℝ;  u : ℝ;  p : u ≤ a;  q : ∀ (n : ℕ), f n ≤ F n
  --> r : Filter.Tendsto (fun n => F n / ↑n ^ 3) Filter.atTop (nhds u);  G : ℕ → ℝ;  v : ℝ;  P : v ≤ b
  --> Q : ∀ (n : ℕ), g n ≤ G n;  R : Filter.Tendsto (fun n => G n / ↑n ^ 3) Filter.atTop (nhds v)
  exact ⟨_, _, add_le_add p P, fun n => add_le_add (q n) (Q n), by simpa only [add_div] using r.add R⟩
lemma UB.cmul (h : UB f a) (k : 0 ≤ b) : UB (fun n => b * f n) (b * a) := by
  obtain ⟨F, u, p, q, r⟩ := h
  --> F : ℕ → ℝ;  u : ℝ;  p : u ≤ a;  q : ∀ (n : ℕ), f n ≤ F n
  --> r : Filter.Tendsto (fun n => F n / ↑n ^ 3) Filter.atTop (nhds u)
  exact ⟨_, _, mul_le_mul_of_nonneg_left p k, fun n => mul_le_mul_of_nonneg_left (q n) k, by simpa only [mul_div_assoc] using r.const_mul b⟩
lemma UB.mono (h : UB f a) (k : ∀ n, g n ≤ f n) (l : a ≤ b) : UB g b := by
  obtain ⟨F, u, p, q, r⟩ := h; /-> F : ℕ → ℝ;  u : ℝ;  p : u ≤ a;  q : ∀ (n : ℕ), f n ≤ F n;  r : Filter.Tendsto (fun n => F n / ↑n ^ 3) Filter.atTop (nhds u) -/ exact ⟨F, u, p.trans l, fun n => (k n).trans (q n), r⟩
lemma UB.sum {ι} (s : Finset ι) {f : ι → ℕ → ℝ} {a : ι → ℝ} (h : ∀ i ∈ s, UB (f i) (a i)) : UB (fun n => ∑ i ∈ s, f i n) (∑ i ∈ s, a i) := by
  choose! F u p q r using h
  --> F : ι → ℕ → ℝ;  u : ι → ℝ;  p : ∀ i ∈ s, u i ≤ a i;  q : ∀ i ∈ s, ∀ (n : ℕ), f i n ≤ F i n
  --> r : ∀ i ∈ s, Filter.Tendsto (fun n => F i n / ↑n ^ 3) Filter.atTop (nhds (u i))
  exact ⟨_, _, sum_le_sum p, fun n => sum_le_sum (q · · n), by simpa only [sum_div] using tendsto_finset_sum s r⟩
lemma UB.const (c : ℝ) : UB (fun n => n ^ 3 * c) c := ⟨_, _, le_rfl, fun _ => le_rfl, tendsto_const_nhds.congr' ((Filter.eventually_ne_atTop 0).mono fun n h => by simp [h])⟩
lemma HasSum.ub {F : Z3 → ℝ} (h : HasSum F a) (c : ℝ) : UB (fun n => c * ∑ T ∈ CB n, ∑ U ∈ CB n, F (U - T)) (c * a) :=
  ⟨_, _, le_rfl, fun _ => le_rfl, by simpa only [mul_div_assoc] using (fejer h).const_mul c⟩
lemma Ap.neg {F : Z3 → ℝ} (h : Ap F a) : Ap (fun D => F (-D)) a := h.imp fun _ h => ⟨(Equiv.neg Z3).hasSum_iff.2 h.1, h.2⟩
lemma Ap.ub {F : Z3 → ℝ} (h : Ap F a) (c : ℝ) : UB (fun n => c * ∑ T ∈ CB n, ∑ U ∈ CB n, F (U - T)) (c * a + |c| * tiny) := h.elim fun v h =>
  (h.1.ub c).mono (fun _ => le_rfl) (by grw [← h.2, ← abs_mul, ← le_abs_self]; /-> ⊢ c * v ≤ c * a + c * (v - a) -/ linarith)
end
lemma dot_comm (x y) : dot x y = dot y x := by simp [dot, mul_comm]
lemma dot_sub (p x y) : dot p (x - y) = dot p x - dot p y := by simp [dot, mul_sub]
lemma bm_cos {X : Type} [MeasurableSpace X] {f : X → ℝ} (h : Measurable f) : BM fun x => cos (f x) := ⟨h.cos, 1, fun _ => abs_cos_le_one _⟩
lemma bm_sin {X : Type} [MeasurableSpace X] {f : X → ℝ} (h : Measurable f) : BM fun x => sin (f x) := ⟨h.sin, 1, fun _ => abs_sin_le_one _⟩
lemma hk_ft {t} (h : 0 < t) (x) : HI volume (fun k => (2 * π ^ 2)⁻¹ * (gau t ‖k‖ * cos (dot k x))) (4 * π * hk t ‖x‖) := ((gau_cos h x 0).cmul (2 * π ^ 2)⁻¹).cg (by simp [dot_comm x]) (by
  --> ⊢ 4 * π * hk t ‖x‖ = (2 * π ^ 2)⁻¹ * (gft 0 t (‖x‖ ^ 2) * cos 0)
  rw [hk_eq h, gft, gau, sqrt_div pi_pos.le, cos_zero, show -(1 / (4 * t)) * ‖x‖ ^ 2 = -‖x‖ ^ 2 / (4 * t) by ring]; field_simp
  --> ⊢ 4 * π ^ 3 = 2 ^ 2 * √π ^ 6
  rw [show √π ^ 6 = (√π ^ 2) ^ 3 by ring, sq_sqrt pi_pos.le]; /-> ⊢ 4 * π ^ 3 = 2 ^ 2 * π ^ 3 -/ ring)
def GF (k : Space) := (2 * π ^ 2)⁻¹ * gau 30 ‖k‖ / ‖k‖ ^ 2
lemma Et_ft (x) : HI volume (fun k => GF k * cos (dot k x)) (Et 30 ‖x‖) := by
  have a (x) : ∀ᵐ s ∂mR, HI volume (fun k => (2 * π ^ 2)⁻¹ * gau (30 + s) ‖k‖ * cos (dot k x)) (4 * π * hk (30 + s) ‖x‖) := ae_restrict_of_forall_mem measurableSet_Ioi fun s (h : 0 < s) => (hk_ft (by positivity) x).cf fun _ => mul_assoc ..
  have e := Et_hi (show (0:ℝ) < 30 by simp)
  --> e : ∀ (r : ℝ), HI mR (fun s => 4 * π * hk (30 + s) r) (Et 30 r)
  have b := a 0; simp only [dot, PiLp.zero_apply, mul_zero, sum_const_zero, cos_zero, mul_one] at b
  --> b : ∀ᵐ (s : ℝ) ∂mR, HI volume (fun k => (2 * π ^ 2)⁻¹ * gau (30 + s) ‖k‖) (4 * π * hk (30 + s) ‖0‖)
  have i : Integrable (fun p : ℝ × Space => (2 * π ^ 2)⁻¹ * gau (30 + p.1) ‖p.2‖ * cos (dot p.2 x)) (mR.prod volume) := (bm_cos (by unfold dot; fun_prop)).muli <|
    (integrable_prod_iff (Continuous.aestronglyMeasurable (by unfold gau; fun_prop))).2 ⟨b.mono fun _ h => h.1, (e _).1.congr (b.mono fun _ h => h.2.symm.trans (by simp [gau]))⟩
  have c : (fun k => ∫ s, (2 * π ^ 2)⁻¹ * gau (30 + s) ‖k‖ * cos (dot k x) ∂mR) =ᵐ[volume] fun k => GF k * cos (dot k x) := (volume.ae_ne 0).mono fun k h => by
    --> k : Space;  h : k ≠ 0
    --> ⊢ (fun k => ∫ (s : ℝ), (2 * π ^ 2)⁻¹ * gau (30 + s) ‖k‖ * cos (dot k x) ∂mR) k = (fun k => GF k * cos (dot k x)) k
    have : ∫ s, gau s ‖k‖ ∂mR = (‖k‖ ^ 2)⁻¹ := by simpa [gau, mul_comm] using integral_exp_mul_Ioi (a := -‖k‖ ^ 2) (by simp; positivity) 0
    simp only [gau_add, integral_mul_const, integral_const_mul, this, GF]; /-> ⊢ (2 * π ^ 2)⁻¹ * (gau 30 ‖k‖ * (‖k‖ ^ 2)⁻¹) * cos (dot k x) = (2 * π ^ 2)⁻¹ * gau 30 ‖k‖ / ‖k‖ ^ 2 * cos (dot k x) -/ ring
  exact ⟨i.integral_prod_right.congr c, by rw [← integral_congr_ae c, ← integral_integral_swap i, ← (e _).2]; /-> ⊢ ∫ (x_1 : ℝ), ∫ (y : Space), (2 * π ^ 2)⁻¹ * gau (30 + x_1) ‖y‖ * cos (dot y x) ∂mR = ∫ (x_1 : ℝ), (fun s => 4 * π * hk (30 + s) ‖x‖) x_1 ∂mR -/ exact integral_congr_ae ((a x).mono fun _ h => h.2)⟩
variable [FC]
lemma occ_pos : 0 < occ := div_pos (by simp) FC.Gram.1
lemma occ_tr : occ * trW = 19 := div_mul_cancel₀ _ FC.Gram.1.ne'
lemma ron_cc (n) : CC (ron n) := .sum _ fun _ _ => ro0_cc.sh _
lemma ron_tr (n) : HI volume (ron n) (n ^ 3 * trW) := (HI.sum _ fun _ _ => tr_hi.sh _).cg (fun _ => rfl) (by simp [CB_card])
lemma ron_hi (n) {f : Space → ℝ} (b : BM f) : HI volume (fun x => f x * ron n x) (∑ T ∈ CB n, ∫ x, f (x + L3 T) * ro0 x) :=
  (HI.sum _ fun T _ => ((b.comp (measurable_add_const _)).imul tr_hi.1).hi.sh (L3 T)).cf (by simp [ron, mul_sum])
lemma nu_sum (n) {f : Space → ℝ} (b : BM f) : nu n f = ∑ T ∈ CB n, nu0 fun x => f (x + L3 T) := by
  simp only [nu, nu0, (ron_hi n b).2, sum_sub_distrib, mul_sum, NB, sum_product, ← XN_T, ZN_o]
lemma nu_bm (n) {X : Type} [MeasurableSpace X] {F : X × Space → ℝ} (b : BM F) : BM fun k => nu n fun x => F (k, x) := b.2.elim fun C c =>
  .sub (.mul (.const _) ⟨(b.1.mul ((ron_cc n).bm.1.comp measurable_snd)).stronglyMeasurable.integral_prod_right'.measurable, _, fun k =>
    norm_integral_le_of_norm_le (f := fun x => F (k, x) * ron n x) ((ron_tr n).1.norm.const_mul C) (.of_forall fun x => by rw [norm_mul]; gcongr; apply c)⟩) (.sum _ fun a _ => .mul (.const _) (b.comp (by fun_prop)))
lemma nu_swap (n) {G : Space → ℝ} (i : Integrable G) {F : Space × Space → ℝ} (b : BM F) : HI volume (fun k => G k * nu n fun x => F (k, x)) (nu n fun x => ∫ k, G k * F (k, x)) := by
  have j := b.muli (i.mul_prod (ron_tr n).1)
  --> j : Integrable (fun x => G x.1 * ron n x.2 * F x) (volume.prod volume)
  refine ((HI.cmul ⟨j.integral_prod_left, (integral_integral_swap j).trans ?_⟩ _).sub (HI.sum _ fun a _ => ((b.comp (by fun_prop)).muli i).hi.cmul _)).cf fun k => ?_
  --> ⊢ ∫ (y : Space), ∫ (x : Space), G (x, y).1 * ron n (x, y).2 * F (x, y) ∂volume = ∫ (x : Space), (fun x => ∫ (k : Space), G k * F (k, x)) x * ron n x
  · simp only [← integral_mul_const, mul_right_comm (G _) (ron ..)]
  --> k : Space
  --> ⊢ (G k * nu n fun x => F (k, x)) = 2 * occ * ∫ (y : Space), G (k, y).1 * ron n (k, y).2 * F (k, y) ∂volume - ∑ i ∈ NB n, ZN i * (G k * F (k, XN i))
  · simp only [nu, mul_sub, mul_sum, ← integral_const_mul]; congr 1
    --> ⊢ ∫ (a : Space), G k * (2 * occ * (F (k, a) * ron n a)) = ∫ (a : Space), 2 * occ * (G k * ron n a * F (k, a)) ∂volume
    · ic x; /-> x : Space  ⊢ G k * (2 * occ * (F (k, x) * ron n x)) = 2 * occ * (G k * ron n x * F (k, x)) -/ ring
    --> ⊢ ∑ i ∈ NB n, G k * (ZN i * F (k, XN i)) = ∑ i ∈ NB n, ZN i * (G k * F (k, XN i))
    · sring
lemma nu_cos (n k t) : (nu n fun x => cos (dot k x - t)) = ∑ T ∈ CB n, ((nu0 fun x => cos (dot k x)) * cos (t - dot k (L3 T)) + (nu0 fun x => sin (dot k x)) * sin (t - dot k (L3 T))) := by
  rw [nu_sum n (bm_cos (by fun_prop))]; sc T
  --> T : Z3;  hT : T ∈ CB n  ⊢ (nu0 fun x => cos (dot k (x + L3 T) - t)) = … + …
  simp only [dot_add, ← sub_sub_eq_add_sub]; generalize t - _ = u
  --> u : ℝ
  --> ⊢ (nu0 fun x => cos (dot k x - u)) = (nu0 fun x => cos (dot k x)) * cos u + (nu0 fun x => sin (dot k x)) * sin u
  simp only [nu0, cos_sub, add_mul, mul_right_comm _ _ (ro0 _), (((((bm_cos (dot_c k).measurable).imul tr_hi.1).hi.mulc _).add (((bm_sin (dot_c k).measurable).imul tr_hi.1).hi.mulc _))).2, mul_add, ← mul_assoc, sum_add_distrib, ← sum_mul]; ring
lemma nu0_bd {f : Space → ℝ} (c : Continuous f) (a q) (k : Space) (q0 : 0 ≤ q) (h : ∀ x, |f x - a - dot k x| ≤ q * ‖x‖ ^ 2) : |nu0 f - ∑ e : Fin 3, k e * (2 * occ * dipW e - 55.48)| ≤ 76 * (q * 2028) := by
  have b (x : Space) (l : ∀ d, |x d| ≤ 26) : |f x - a - dot k x| ≤ q * 2028 := by
    grw [h, nsq, sum_le_sum fun d _ => (sq_abs (x d)).ge.trans (pow_le_pow_left₀ (abs_nonneg _) (l d) 2)]; /-> ⊢ q * ∑ i, 26 ^ 2 ≤ q * 2028 -/ norm_num
  have i := (((ro0_cc.lmul c).int.hi.sub (tr_hi.cmul a)).sub (HI.sum univ fun e _ => (dip_hi e).cmul (k e))).cf (g := fun x => (f x - a - dot k x) * ro0 x) fun x => by simp only [dot, Fin.sum_univ_three]; /-> x : Space  ⊢ (f x - a - (k.ofLp 0 * x.ofLp 0 + k.ofLp 1 * x.ofLp 1 + k.ofLp 2 * x.ofLp 2)) * ro0 x = f x * ro0 x - a * ro0 x - (k.ofLp 0 * (ro0 x * x.ofLp 0) + k.ofLp 1 * (ro0 x * x.ofLp 1) + k.ofLp 2 * (ro0 x * x.ofLp 2)) -/ ring
  --> i : HI volume (fun x => (f x - a - dot k x) * ro0 x) (∫ (x : Space), f x * ro0 x ∂volume - a * trW - ∑ i, k.ofLp i * dipW ↑i)
  have u := norm_integral_le_of_norm_le (f := fun x => (f x - a - dot k x) * ro0 x) (tr_hi.cmul (q * 2028)).1 (.of_forall fun x => by
    --> x : Space  ⊢ ‖(f x - a - dot k x) * ro0 x‖ ≤ q * 2028 * ro0 x
    by_cases z : ro0 x = 0; simp [z]; rw [norm_mul, norm_of_nonneg (ro0_nn x)]; /-> z : ¬ro0 x = 0  ⊢ ‖f x - a - dot k x‖ * ro0 x ≤ q * 2028 * ro0 x -/ exact mul_le_mul_of_nonneg_right (b x (ro0_ne z)) (ro0_nn x))
  --> u : ‖∫ (x : Space), (f x - a - dot k x) * ro0 x‖ ≤ ∫ (x : Space), q * 2028 * ro0 x
  rw [i.2, (tr_hi.cmul _).2] at u
  --> u : ‖∫ (x : Space), f x * ro0 x ∂volume - a * trW - ∑ i, k.ofLp i * dipW ↑i‖ ≤ q * 2028 * trW
  have v : |∑ o ∈ range 8, oZ o * (f (XN (0, o)) - a - dot k (XN (0, o)))| ≤ ∑ o ∈ range 8, oZ o * (q * 2028) := (abs_sum_le_sum_abs ..).trans (sum_le_sum fun o _ => by
    --> o : ℕ;  x✝ : o ∈ range 8  ⊢ |oZ o * (f (XN (0, o)) - a - dot k (XN (0, o)))| ≤ oZ o * (q * 2028)
    rw [abs_mul, abs_of_nonneg (oZ_nn o)]; /-> ⊢ oZ o * |f (XN (0, o)) - a - dot k (XN (0, o))| ≤ oZ o * (q * 2028) -/ exact mul_le_mul_of_nonneg_left (b _ fun d => by obtain ⟨p, q, r⟩ := XN0 o d; rw [p, abs_of_nonneg q]; linarith) (oZ_nn o))
  have e1 : ∑ o ∈ range 8, oZ o = 38 := by norm_num [sum_range_succ, oZ, oty]
  have e2 : ∑ o ∈ range 8, oZ o * dot k (XN (0, o)) = 55.48 * (k 0 + k 1 + k 2) := by norm_num [sum_range_succ, oZ, oty, dot, Fin.sum_univ_three, XN, JT, obit]; /-> ⊢ k.ofLp 2 * (73 / 25) + k.ofLp 1 * (73 / 25) + (k.ofLp 1 * (73 / 25) + k.ofLp 2 * (73 / 25)) + k.ofLp 0 * (73 / 25) + (k.ofLp 0 * (73 / 25) + k.ofLp 2 * (73 / 25)) + (k.ofLp 0 * (73 / 25) + k.ofLp 1 * (73 / 25)) + 16 * (k.ofLp 0 * (73 / 25) + k.ofLp 1 * (73 / 25) + k.ofLp 2 * (73 / 25)) = 1387 / 25 * (k.ofLp 0 + k.ofLp 1 + k.ofLp 2) -/ ring
  simp only [mul_sub, sum_sub_distrib, ← sum_mul, e1, e2] at v
  --> v : |∑ x ∈ range 8, oZ x * f (XN (0, x)) - 38 * a - 55.48 * (k.ofLp 0 + k.ofLp 1 + k.ofLp 2)| ≤ 38 * (q * 2028)
  have := occ_pos
  --> this : 0 < occ
  simp only [norm_eq_abs, abs_le, nu0, Fin.sum_univ_three] at u v ⊢
  --> u : -(q * 2028 * trW) ≤ … - (k.ofLp 0 * dipW ↑0 + k.ofLp 1 * dipW ↑1 + k.ofLp 2 * dipW ↑2) ∧ ∫ (x : Space), f x * ro0 x ∂volume - a * trW - (k.ofLp 0 * dipW ↑0 + k.ofLp 1 * dipW ↑1 + k.ofLp 2 * dipW ↑2) ≤ q * 2028 * trW
  --> v : -(38 * (q * 2028)) ≤ … ∧ ∑ x ∈ range 8, oZ x * f (XN (0, x)) - 38 * a - 55.48 * (k.ofLp 0 + k.ofLp 1 + k.ofLp 2) ≤ 38 * (q * 2028)
  --> ⊢ (long)
  exact ⟨by linear_combination 2 * occ * u.1 + v.2 + (4056 * q - 2 * a) * occ_tr, by linear_combination 2 * occ * u.2 + v.1 + (4056 * q + 2 * a) * occ_tr⟩
lemma form_bd (k) : (nu0 fun x => cos (dot k x)) ^ 2 + (nu0 fun x => sin (dot k x)) ^ 2 ≤ ‖k‖ ^ 2 * (2 * dip2 + 120000000000 * ‖k‖ ^ 2) := by
  have cs (x) : dot k x ^ 2 ≤ ‖k‖ ^ 2 * ‖x‖ ^ 2 := by rw [nsq, nsq]; /-> ⊢ dot k x ^ 2 ≤ (∑ d, k.ofLp d ^ 2) * ∑ d, x.ofLp d ^ 2 -/ exact sum_mul_sq_le_sq_mul_sq ..
  have a := nu0_bd (f := fun x => cos (dot k x)) (by fun_prop) 1 _ 0 (sq_nonneg ‖k‖) fun x => le_trans (by
    --> x : Space  ⊢ |cos (dot k x) - 1 - dot 0 x| ≤ dot k x ^ 2
    rw [show dot 0 x = 0 by simp [dot], abs_le]; constructor <;> linarith [cos_le_one (dot k x), @one_sub_sq_div_two_le_cos (dot k x), sq_nonneg (dot k x)]) (cs x)
  --> a : |(nu0 fun x => cos (dot k x)) - ∑ e, WithLp.ofLp 0 e * (2 * occ * dipW ↑e - 55.48)| ≤ 76 * (‖k‖ ^ 2 * 2028)
  have b := nu0_bd (f := fun x => sin (dot k x)) (by fun_prop) 0 _ k (sq_nonneg ‖k‖) fun x => le_trans (by
    --> x : Space  ⊢ |sin (dot k x) - 0 - dot k x| ≤ dot k x ^ 2
    generalize dot k x = u; rw [sub_zero, abs_sub_comm, ← sq_abs]; rcases le_total |u| 6 with h | h
    --> u : ℝ;  h : |u| ≤ 6  ⊢ |u - sin u| ≤ |u| ^ 2
    · linear_combination abs_sub_sin_le u + |u| ^ 2 / 6 * h
    --> u : ℝ;  h : 6 ≤ |u|  ⊢ |u - sin u| ≤ |u| ^ 2
    · nlinarith [abs_sub u (sin u), abs_sin_le_one u]) (cs x)
  --> b : |(nu0 fun x => sin (dot k x)) - ∑ e, k.ofLp e * (2 * occ * dipW ↑e - 55.48)| ≤ 76 * (‖k‖ ^ 2 * 2028)
  have c := sum_mul_sq_le_sq_mul_sq univ k fun e => 2 * occ * dipW e - 55.48
  --> c : (∑ i, k.ofLp i * (2 * occ * dipW ↑i - 55.48)) ^ 2 ≤ (∑ i, k.ofLp i ^ 2) * ∑ i, (2 * occ * dipW ↑i - 55.48) ^ 2
  rw [← nsq, ← sum_range fun e => (2 * occ * dipW e - 55.48) ^ 2, ← dip2] at c
  --> c : (∑ i, k.ofLp i * (2 * occ * dipW ↑i - 55.48)) ^ 2 ≤ ‖k‖ ^ 2 * dip2
  simp only [PiLp.zero_apply, zero_mul, sum_const_zero, sub_zero] at a
  --> a : |nu0 fun x => cos (dot k x)| ≤ 76 * (‖k‖ ^ 2 * 2028)
  generalize ∑ e : Fin 3, k e * _ = D at b c
  --> D : ℝ;  b : |(nu0 fun x => sin (dot k x)) - D| ≤ 76 * (‖k‖ ^ 2 * 2028);  c : D ^ 2 ≤ ‖k‖ ^ 2 * dip2
  linear_combination sq_le_sq' (abs_le.1 a).1 (abs_le.1 a).2 + 2 * sq_le_sq' (abs_le.1 b).1 (abs_le.1 b).2 + 2 * c + sq_nonneg ((nu0 fun x => sin (dot k x)) - 2 * D) + (120000000000 - 3 * (76 * 2028) ^ 2) * sq_nonneg (‖k‖ ^ 2)
lemma nu_nu (n k) : (nu n fun x => nu n fun y => cos (dot k (x - y))) = ((nu0 fun x => cos (dot k x)) ^ 2 + (nu0 fun x => sin (dot k x)) ^ 2) * ∑ T ∈ CB n, ∑ U ∈ CB n, cos (dot k (0 - L3 (U - T))) := by
  obtain ⟨r, θ, a, b⟩ : ∃ r θ, r * cos θ = (nu0 fun x => cos (dot k x)) ∧ r * sin θ = nu0 fun x => sin (dot k x) := ⟨_, _, Complex.norm_mul_cos_arg ⟨_, _⟩, Complex.norm_mul_sin_arg ⟨_, _⟩⟩
  have e (t) : (nu n fun x => cos (dot k x - t)) = ∑ T ∈ CB n, r * cos (t - (dot k (L3 T) + θ)) := by rw [nu_cos, ← a, ← b]; sc T; rw [← sub_sub, cos_sub _ θ]; /-> T : Z3;  hT : T ∈ CB n  ⊢ r * cos θ * cos (t - dot k (L3 T)) + r * sin θ * sin (t - dot k (L3 T)) = r * (cos (t - dot k (L3 T)) * cos θ + sin (t - dot k (L3 T)) * sin θ) -/ ring
  have s (x y) : cos (dot k (x - y)) = cos (dot k y - dot k x) := by rw [dot_sub, ← cos_neg, neg_sub]
  simp only [s, e]
  --> ⊢ (nu n fun x => ∑ T ∈ CB n, r * cos (dot k x - (dot k (L3 T) + θ))) = … * ∑ x ∈ CB n, ∑ x_1 ∈ CB n, cos (dot k (L3 (x_1 - x)) - dot k 0)
  trans ∑ T ∈ CB n, r * nu n fun x => cos (dot k x - (dot k (L3 T) + θ))
  --> ⊢ … = ∑ T ∈ CB n, r * nu n fun x => cos (dot k x - (dot k (L3 T) + θ))
  · simp only [nu, sum_mul, mul_assoc r]; rw [(HI.sum _ fun T _ => ((bm_cos (by fun_prop)).imul (ron_tr n).1).hi.cmul r).2]
    --> ⊢ (2 * occ * ∑ i ∈ CB n, r * ∫ (x : Space), cos (dot k x - (dot k (L3 i) + θ)) * ron n x) - ∑ x ∈ NB n, ZN x * ∑ T ∈ CB n, r * cos (dot k (XN x) - (dot k (L3 T) + θ)) = ∑ x ∈ CB n, r * ((2 * occ * ∫ (x_1 : Space), cos (dot k x_1 - (dot k (L3 x) + θ)) * ron n x_1) - ∑ x_1 ∈ NB n, ZN x_1 * cos (dot k (XN x_1) - (dot k (L3 x) + θ)))
    simp only [mul_sub, sum_sub_distrib, mul_sum]; rw [sum_comm]; /-> ⊢ ∑ i ∈ CB n, 2 * occ * (r * …) - ∑ y ∈ CB n, ∑ x ∈ NB n, ZN x * (r * cos (dot k (XN x) - (dot k (L3 y) + θ))) = ∑ x ∈ CB n, r * … - ∑ x ∈ CB n, ∑ i ∈ NB n, r * (ZN i * cos (dot k (XN i) - (dot k (L3 x) + θ))) -/ congr 1 <;> sring
  --> ⊢ (∑ T ∈ CB n, r * nu n fun x => cos (dot k x - (dot k (L3 T) + θ))) = …
  rw [← a, ← b, mul_pow, mul_pow, ← mul_add, cos_sq_add_sin_sq]; simp only [e, mul_sum, L3_sub, dot_sub]; rw [sum_comm]; simp [show dot k 0 = 0 by simp [dot]]; /-> ⊢ ∑ x ∈ CB n, ∑ x_1 ∈ CB n, r * (r * cos (dot k (L3 x_1) - dot k (L3 x))) = ∑ x ∈ CB n, ∑ x_1 ∈ CB n, r ^ 2 * cos (dot k (L3 x_1) - dot k (L3 x)) -/ sring
lemma ub_long : UB (fun n => nu n fun x => nu n fun y => Et 30 ‖x - y‖) Elong := by
  have one (c t) (h : t = 29 ∨ t = 30) : UB (fun n => c * ∑ T ∈ CB n, ∑ U ∈ CB n, 4 * π * hk t ‖0 - L3 (U - T)‖) (4 * π * hsum c t) :=
    (((ap_nn (a := 1 / (4 * t)) (N := 40) (x := 0) (by rcases h with h | h <;> norm_num [OKa, h]) (by simp)).ub c).cmul (b := 4 * π * (√(π / (1 / (4 * t))) ^ 3)⁻¹) (by positivity)).mono
    (fun n => le_of_eq (by simp only [mul_sum, hk]; sring)) (le_of_eq (by simp only [hsum, PiLp.zero_apply, Fin.prod_const]; /-> c t : ℝ;  h : t = 29 ∨ t = 30  ⊢ 4 * π * (√(π / (1 / (4 * t))) ^ 3)⁻¹ * (c * GZ (1 / (4 * t)) 40 0 0 ^ 3 + |c| * tiny) = 4 * π * ((c * GZ (1 / (4 * t)) 40 0 0 ^ 3 + |c| * tiny) / √(π / (1 / (4 * t))) ^ 3) -/ ring))
  refine ((one _ 30 (.inr rfl)).add (one _ 29 (.inl rfl))).mono (fun n => ?_) (mul_add ..).ge
  --> n : ℕ
  --> ⊢ (nu n …) ≤ (2 * dip2 - 120000000000) * ∑ T ∈ CB n, ∑ U ∈ CB n, 4 * π * hk 30 ‖0 - L3 (U - T)‖ + 120000000000 * ∑ T ∈ CB n, ∑ U ∈ CB n, 4 * π * hk 29 ‖0 - L3 (U - T)‖
  have i : Integrable GF := by simpa [dot] using (Et_ft 0).1
  have b : BM fun p : (Space × Space) × Space => cos (dot p.1.1 (p.1.2 - p.2)) := bm_cos (Continuous.measurable (by unfold dot; /-> ⊢ Continuous fun p => ∑ d, p.1.1.ofLp d * (p.1.2 - p.2).ofLp d -/ fun_prop))
  have u := nu_swap n i (nu_bm n b)
  --> u : HI volume (fun k => GF k * nu n fun x => nu n fun x_1 => cos (dot ((k, x), x_1).1.1 (((k, x), x_1).1.2 - ((k, x), x_1).2))) (nu n fun x => ∫ (k : Space), GF k * nu n fun x_1 => cos (dot ((k, x), x_1).1.1 (((k, x), x_1).1.2 - ((k, x), x_1).2)))
  have v (x : Space) := (nu_swap n i (b.comp (h := fun p => ((p.1, x), p.2)) (by fun_prop))).2
  --> v : ∀ (x : Space), ∫ (x_1 : Space), (fun k => GF k * nu n fun x_2 => cos (dot (((k, x_2).1, x), (k, x_2).2).1.1 ((((k, x_2).1, x), (k, x_2).2).1.2 - (((k, x_2).1, x), (k, x_2).2).2))) x_1 = nu n fun x_1 => ∫ (k : Space), GF k * cos (dot (((k, x_1).1, x), (k, x_1).2).1.1 ((((k, x_1).1, x), (k, x_1).2).1.2 - (((k, x_1).1, x), (k, x_1).2).2))
  simp only [(Et_ft _).2] at v; simp only [v] at u
  --> v : ∀ (x : Space), (∫ (x_1 : Space), GF x_1 * nu n fun x_2 => cos (dot x_1 (x - x_2))) = nu n fun x_1 => Et 30 ‖x - x_1‖
  --> u : HI volume (fun k => GF k * nu n fun x => nu n fun x_1 => cos (dot k (x - x_1))) (nu n fun x => nu n fun x_1 => Et 30 ‖x - x_1‖)
  have w (c t) (h : (0:ℝ) < t) := (HI.sum (CB n) fun T _ => HI.sum (CB n) fun U _ => hk_ft h (0 - L3 (U - T))).cmul c
  --> w : ∀ (c t : ℝ), 0 < t → HI volume (fun x => c * ∑ i ∈ CB n, ∑ i_1 ∈ CB n, (2 * π ^ 2)⁻¹ * (gau t ‖x‖ * cos (dot x (0 - L3 (i_1 - i))))) (c * ∑ i ∈ CB n, ∑ i_1 ∈ CB n, 4 * π * hk t ‖0 - L3 (i_1 - i)‖)
  refine u.le ((w _ 30 (by simp)).add (w _ 29 (by simp))) fun k => ?_
  --> k : Space
  --> ⊢ (GF k * nu n fun x => nu n fun x_1 => cos (dot k (x - x_1))) ≤ (2 * dip2 - 120000000000) * ∑ i ∈ CB n, ∑ i_1 ∈ CB n, (2 * π ^ 2)⁻¹ * (gau 30 ‖k‖ * cos (dot k (0 - L3 (i_1 - i)))) + 120000000000 * ∑ i ∈ CB n, ∑ i_1 ∈ CB n, (2 * π ^ 2)⁻¹ * (gau 29 ‖k‖ * cos (dot k (0 - L3 (i_1 - i))))
  have s : 0 ≤ ∑ T ∈ CB n, ∑ U ∈ CB n, cos (dot k (0 - L3 (U - T))) := by
    simp only [L3_sub, zero_sub, neg_sub, dot_sub, cos_sub, sum_add_distrib, ← sum_mul_sum, ← sq]; /-> ⊢ 0 ≤ (∑ i ∈ CB n, cos (dot k (L3 i))) ^ 2 + (∑ i ∈ CB n, sin (dot k (L3 i))) ^ 2 -/ positivity
  simp only [nu_nu, ← mul_sum]; generalize ∑ T ∈ CB n, ∑ U ∈ CB n, cos _ = S at s
  --> S : ℝ;  s : 0 ≤ S
  --> ⊢ GF k * (((nu0 fun x => cos (dot k x)) ^ 2 + (nu0 fun x => sin (dot k x)) ^ 2) * S) ≤ (2 * dip2 - 120000000000) * ((2 * π ^ 2)⁻¹ * (gau 30 ‖k‖ * S)) + 120000000000 * ((2 * π ^ 2)⁻¹ * (gau 29 ‖k‖ * S))
  have d : 0 ≤ dip2 := by unfold dip2; /-> ⊢ 0 ≤ ∑ e ∈ range 3, (2 * occ * dipW e - 55.48) ^ 2 -/ positivity
  have p := div_le_of_le_mul₀ (sq_nonneg ‖k‖) (by positivity) ((form_bd k).trans_eq (mul_comm ..))
  --> p : ((nu0 fun x => cos (dot k x)) ^ 2 + (nu0 fun x => sin (dot k x)) ^ 2) / ‖k‖ ^ 2 ≤ 2 * dip2 + 120000000000 * ‖k‖ ^ 2
  have g := gau_pos 30 ‖k‖
  --> g : 0 < gau 30 ‖k‖
  rw [GF, show gau 29 ‖k‖ = gau 30 ‖k‖ * exp (‖k‖ ^ 2) by simp only [gau, ← exp_add]; /-> ⊢ rexp (-29 * ‖k‖ ^ 2) = rexp (-30 * ‖k‖ ^ 2 + ‖k‖ ^ 2) -/ ring_nf]
  --> ⊢ (2 * π ^ 2)⁻¹ * gau 30 ‖k‖ / ‖k‖ ^ 2 * … ≤ … + 120000000000 * ((2 * π ^ 2)⁻¹ * (gau 30 ‖k‖ * rexp (‖k‖ ^ 2) * S))
  linear_combination (2 * π ^ 2)⁻¹ * gau 30 ‖k‖ * S * (p + 120000000000 * add_one_le_exp (‖k‖ ^ 2))
lemma TL.ub {a f h v} (k : TL3 a f h v) : ∃ F : ℕ → ℝ, (∀ n, HI volume (fun p => gau a ‖p.1 - p.2‖ * (BS n f p * BS n h p)) (F n)) ∧ ∀ c, UB (fun n => c * F n) (c * v) := by
  obtain ⟨F, p, q⟩ := k
  --> F : Z3 → ℝ
  --> p : ∀ (D : Z3), HI volume (fun p => (fun p => gau a ‖p.1 - p.2‖) p * f p * h (p - (fun D => (L3 D, L3 D)) D)) (F D)
  --> q : HasSum F v
  refine ⟨_, fun n => (HI.sum _ fun T _ => HI.sum _ fun U _ => (p (U - T)).sh2 (L3 T, L3 T)).cf fun x => ?_, q.ub⟩
  --> n : ℕ;  x : Space × Space
  --> ⊢ gau a ‖x.1 - x.2‖ * (BS n f x * BS n h x) = ∑ i ∈ CB n, ∑ i_1 ∈ CB n, (fun p => gau a ‖p.1 - p.2‖) (x - (L3 i, L3 i)) * f (x - (L3 i, L3 i)) * h (x - (L3 i, L3 i) - (fun D => (L3 D, L3 D)) (i_1 - i))
  rw [BS, BS, sum_mul_sum]; /-> ⊢ gau a ‖x.1 - x.2‖ * ∑ i ∈ CB n, ∑ j ∈ CB n, f (x - (L3 i, L3 i)) * h (x - (L3 j, L3 j)) = … -/ simp [mul_sum, L3_sub, sub_sub, mul_assoc]
variable [FA]
lemma hi_le {r} (h : 0 ≤ r) : 1 / r ≤ Et 30 r + GS 6 r + ind (par 16) r / r := by
  obtain ⟨a, b, c, d, e, -⟩ := FC.Hi
  --> a : bp 6 0 ≤ 0;  b : 1 < bend 6
  --> c : ∀ gi < bn 6, ∀ gj < bsub 6 gi + 1, 0 ≤ pt 6 gi gj ∧ (0 ≤ glo 6 (pt 6 gi gj) (pt 6 gi (gj + 1)) ∧ pt 6 gi (gj + 1) ≤ par 16 ∨ 0 < pt 6 gi gj ∧ Wt 30 (pt 6 gi gj) ≤ glo 6 (pt 6 gi gj) (pt 6 gi (gj + 1)))
  --> d : Wt 30 (bend 6) ≤ gtail 6 (bend 6);  e : ga 6 0 ≤ 1 / 120
  have t : (0:ℝ) < 30 := by simp
  have n := Et_nn t r
  --> n : 0 ≤ Et 30 r
  have : 0 ≤ GS 6 r ∧ r ≤ par 16 ∨ 0 < r ∧ Wt 30 r ≤ GS 6 r := by
    rcases le_or_gt (bend 6) r with l | l
    --> l : bend 6 ≤ r
    · exact .inr ⟨by linarith, gtail_use (by omega) (by linarith) l d (Wt_dec t (by linarith) (by linarith) l)⟩
    --> l : r < bend 6
    obtain ⟨i, p, j, q, u, v⟩ := grid (a.trans h) l
    --> i : ℕ;  p : i < bn 6;  j : ℕ;  q : j < bsub 6 i + 1;  u : pt 6 i j ≤ r;  v : r ≤ pt 6 i (j + 1)
    obtain ⟨p, q⟩ := c i p j q
    --> p : 0 ≤ pt 6 i j
    --> q : 0 ≤ glo 6 (pt 6 i j) (pt 6 i (j + 1)) ∧ pt 6 i (j + 1) ≤ par 16 ∨ 0 < pt 6 i j ∧ Wt 30 (pt 6 i j) ≤ glo 6 (pt 6 i j) (pt 6 i (j + 1))
    exact q.imp (fun k => ⟨k.1.trans (glo_le _ p u v), v.trans k.2⟩) fun k => ⟨k.1.trans_le u, (Wt_mono t k.1 u).trans (k.2.trans (glo_le _ p u v))⟩
  rcases this with k | k; rw [ind, if_pos k.2]; /-> k : 0 ≤ GS 6 r ∧ r ≤ par 16  ⊢ 1 / r ≤ Et 30 r + GS 6 r + 1 / r -/ linarith
  --> k : 0 < r ∧ Wt 30 r ≤ GS 6 r
  rw [Wt_eq _ k.1.ne'] at k; /-> k : 0 < r ∧ 1 / r - Et 30 r ≤ GS 6 r -/ linarith [div_nonneg (ind_nn (par 16) r) h]
lemma lo_le {r} (h : 0 < r) : Et 30 r ≤ 1 / r + GS 7 r := by
  obtain ⟨a, b, c, d⟩ := FC.Lo
  --> a : bp 7 0 ≤ 0;  b : 0 ≤ bend 7
  --> c : ∀ gi < bn 7, ∀ gj < bsub 7 gi + 1, 0 ≤ pt 7 gi gj ∧ 0 ≤ Wt 30 (pt 7 gi (gj + 1)) + glo 7 (pt 7 gi gj) (pt 7 gi (gj + 1))
  --> d : 0 ≤ gtail 7 (bend 7)
  have := Wt_eq 30 h.ne'
  --> this : Wt 30 r = 1 / r - Et 30 r
  rcases le_or_gt (bend 7) r with l | l
  --> l : bend 7 ≤ r
  · linarith [Wt_pos 30 h, gtail_use (x := 0) (by omega) b l d (by simp)]
  --> l : r < bend 7
  obtain ⟨i, p, j, q, u, v⟩ := grid (a.trans h.le) l
  --> i : ℕ;  p : i < bn 7;  j : ℕ;  q : j < bsub 7 i + 1;  u : pt 7 i j ≤ r;  v : r ≤ pt 7 i (j + 1)
  obtain ⟨p, q⟩ := c i p j q
  --> p : 0 ≤ pt 7 i j;  q : 0 ≤ Wt 30 (pt 7 i (j + 1)) + glo 7 (pt 7 i j) (pt 7 i (j + 1))
  linarith [glo_le 7 p u v, Wt_mono (t := 30) (by simp) h v]
lemma ex_le {r} (h : 0 < r) : GS 8 r ≤ 1 / r := by
  obtain ⟨a, b, c, d, e⟩ := FC.Ex
  --> a : bp 8 0 ≤ 0;  b : 0 < bend 8
  --> c : ∀ gi < bn 8, ∀ gj < bsub 8 gi + 1, 0 ≤ pt 8 gi gj ∧ GS 8 (pt 8 gi gj) * pt 8 gi (gj + 1) ≤ 1
  --> d : GS 8 (bend 8) * bend 8 ≤ 1;  e : 1 ≤ ga 8 0 * bend 8 ^ 2
  rw [le_div_iff₀ h]; rcases le_or_gt (bend 8) r with l | l
  --> l : bend 8 ≤ r  ⊢ GS 8 r * r ≤ 1
  · grw [GS_dec (.inr rfl) le_rfl b.le l, ← d, mul_assoc]; refine mul_le_mul_of_nonneg_left ?_ (GS_nn (.inr rfl) _)
    --> ⊢ gau (ga 8 0) r / gau (ga 8 0) (bend 8) * r ≤ bend 8
    rw [← inv_div, inv_mul_le_iff₀ (div_pos (gau_pos ..) (gau_pos ..)), gau, gau, ← exp_sub]; grw [← add_one_le_exp]
    --> ⊢ r ≤ (-ga 8 0 * bend 8 ^ 2 - -ga 8 0 * r ^ 2 + 1) * bend 8
    have : 0 < ga 8 0 := pos_of_mul_pos_left (one_pos.trans_le e) (sq_nonneg _)
    replace l := sub_nonneg.2 l
    --> l : 0 ≤ r - bend 8
    linear_combination (r - bend 8) * e + ga 8 0 * bend 8 * r * l
  --> l : r < bend 8  ⊢ GS 8 r * r ≤ 1
  obtain ⟨i, p, j, q, u, v⟩ := grid (a.trans h.le) l
  --> i : ℕ;  p : i < bn 8;  j : ℕ;  q : j < bsub 8 i + 1;  u : pt 8 i j ≤ r;  v : r ≤ pt 8 i (j + 1)
  obtain ⟨p, q⟩ := c i p j q
  --> p : 0 ≤ pt 8 i j;  q : GS 8 (pt 8 i j) * pt 8 i (j + 1) ≤ 1
  exact (mul_le_mul (GS_mono (.inr rfl) p u) v h.le (GS_nn (.inr rfl) _)).trans q
lemma ok_a {g s} (h : g = 6 ∨ g = 7) (k : s ∈ range (gn g)) : OKa (ga g s) (nim g s) := ⟨ga_pos (by omega) k, FC.Im g (by omega) s (by rw [if_pos (by omega)]; /-> ⊢ s < gn g -/ exact mem_range.1 k)⟩
lemma BS_cc (n) : CC (BS n ga0) := .sum _ fun _ _ => ga0_cc.sh _
lemma ub_ex : UB (fun n => -∫ p : Space × Space, 1 / ‖p.1 - p.2‖ * BS n ga0 p ^ 2) (-Eex) := by
  choose! A a1 a2 using fun s (h : s ∈ range (gn 8)) => TL.ub (tl_A (ga_pos (by omega) h) s)
  --> A : ℕ → ℕ → ℝ
  --> a1 : ∀ s ∈ range (gn 8), ∀ (n : ℕ), HI volume (fun p => gau (ga 8 s) ‖p.1 - p.2‖ * (BS n ga0 p * BS n (eta s) p)) (A s n)
  --> a2 : ∀ s ∈ range (gn 8), ∀ (c : ℝ), UB (fun n => c * A s n) (c * exA (ga 8 s) 0 (nT + 1) s 0)
  choose! B b1 b2 using fun s (h : s ∈ range (gn 8)) => TL.ub (tl_B (ga_pos (by omega) h) s)
  --> B : ℕ → ℕ → ℝ
  --> b1 : ∀ s ∈ range (gn 8), ∀ (n : ℕ), HI volume (fun p => gau (ga 8 s) ‖p.1 - p.2‖ * (BS n (eta s) p * BS n (eta s) p)) (B s n)
  --> b2 : ∀ s ∈ range (gn 8), ∀ (c : ℝ), UB (fun n => c * B s n) (c * exB (ga 8 s) 0 (nT + 1) s 0)
  refine (UB.sum _ fun s h => ((a2 s h (-2)).add (b2 s h 1)).cmul (gc_nn (.inr rfl) h)).mono (fun n => ?_) (le_of_eq ?_)
  --> n : ℕ  ⊢ … ≤ ∑ i ∈ range (gn 8), gc 8 i * (-2 * A i n + 1 * B i n)
  · rw [← neg_one_mul]; refine ((li_pair (BS_cc n).sq).hi.cmul _).ae (HI.sum _ fun s h => (((a1 s h n).cmul _).add ((b1 s h n).cmul _)).cmul _) ?_
    --> ⊢ ∀ᵐ (x : Space × Space), -1 * (1 / ‖x.1 - x.2‖ * BS n ga0 x ^ 2) ≤ ∑ i ∈ range (gn 8), gc 8 i * (-2 * (gau (ga 8 i) ‖x.1 - x.2‖ * (BS n ga0 x * BS n (eta i) x)) + 1 * (gau (ga 8 i) ‖x.1 - x.2‖ * (BS n (eta i) x * BS n (eta i) x)))
    filter_upwards [(Measure.ae_prod_iff_ae_ae (p := fun p : Space × Space => p.2 ≠ p.1) (by measurability)).2 (.of_forall fun x => volume.ae_ne x)] with p e
    --> p : Space × Space;  e : p.2 ≠ p.1
    --> ⊢ -1 * (1 / ‖p.1 - p.2‖ * BS n ga0 p ^ 2) ≤ ∑ i ∈ range (gn 8), gc 8 i * (-2 * (gau (ga 8 i) ‖p.1 - p.2‖ * (BS n ga0 p * BS n (eta i) p)) + 1 * (gau (ga 8 i) ‖p.1 - p.2‖ * (BS n (eta i) p * BS n (eta i) p)))
    rw [neg_one_mul]; grw [← ex_le (norm_sub_pos_iff.2 e.symm), GS, sum_mul, ← sum_neg_distrib]; refine sum_le_sum fun s h => ?_
    --> s : ℕ;  h : s ∈ range (gn 8)
    --> ⊢ -(gc 8 s * gau (ga 8 s) ‖p.1 - p.2‖ * BS n ga0 p ^ 2) ≤ gc 8 s * (-2 * (gau (ga 8 s) ‖p.1 - p.2‖ * (BS n ga0 p * BS n (eta s) p)) + 1 * (gau (ga 8 s) ‖p.1 - p.2‖ * (BS n (eta s) p * BS n (eta s) p)))
    have := gc_nn (.inr rfl) h; have := gau_pos (ga 8 s) ‖p.1 - p.2‖
    --> this✝ : 0 ≤ gc 8 s;  this : 0 < gau (ga 8 s) ‖p.1 - p.2‖
    linear_combination gc 8 s * gau (ga 8 s) ‖p.1 - p.2‖ * sq_nonneg (BS n ga0 p - BS n (eta s) p)
  --> ⊢ ∑ i ∈ range (gn 8), gc 8 i * (-2 * exA (ga 8 i) 0 (nT + 1) i 0 + 1 * exB (ga 8 i) 0 (nT + 1) i 0) = -Eex
  rw [Eex, ← sum_neg_distrib]; sc s
  --> s : ℕ;  hs : s ∈ range (gn 8)
  --> ⊢ gc 8 s * (-2 * exA (ga 8 s) 0 (nT + 1) s 0 + 1 * exB (ga 8 s) 0 (nT + 1) s 0) = -(gc 8 s * two (ga 8 s) 0 (nT + 1) s)
  rw [show two (ga 8 s) 0 (nT+1) s = 2 * exA (ga 8 s) 0 (nT+1) s 0 - exB (ga 8 s) 0 (nT+1) s 0 from rfl]; /-> ⊢ … = -(gc 8 s * (2 * exA (ga 8 s) 0 (nT + 1) s 0 - exB (ga 8 s) 0 (nT + 1) s 0)) -/ ring
lemma Th_le {a N} (h : OKa a N) (x) : Th a x ≤ Th a 0 := by
  have a0 := h.1
  --> a0 : 0 < a
  obtain ⟨A, A0, rfl⟩ : ∃ A, 0 < A ∧ a = π * A / 5.84 ^ 2 := ⟨a * 5.84 ^ 2 / π, by positivity, by field_simp⟩
  --> ⊢ Th (π * A / 5.84 ^ 2) x ≤ Th (π * A / 5.84 ^ 2) 0
  have A1 : (A:ℂ) ≠ 0 := mod_cast A0.ne'
  let f (y : ℝ) (n : ℤ) := Complex.exp (-π * (A⁻¹ : ℝ) * n ^ 2 + 2 * π * (Complex.I * y) * n)
  have e (y : ℝ) : ∑' n, f y n = 1 / ((A⁻¹ : ℝ) : ℂ) ^ (1 / 2 : ℂ) * Th (π * A / 5.84 ^ 2) (5.84 * y) := by
    refine (Complex.tsum_exp_neg_quadratic (a := (A⁻¹ : ℝ)) (inv_pos.2 A0) _).trans ?_
    --> ⊢ 1 / ↑A⁻¹ ^ (1 / 2) * ∑' (n : ℤ), Complex.exp (-↑π / ↑A⁻¹ * (↑n + Complex.I * (Complex.I * ↑y)) ^ 2) = …
    rw [Th, Complex.ofReal_tsum]; congr 1; refine tsum_congr fun n => ?_
    --> n : ℤ  ⊢ … = ↑(gau (π * A / 5.84 ^ 2) (5.84 * y - 5.84 * ↑n))
    rw [gau, show -(π * A / 5.84 ^ 2) * (5.84 * y - 5.84 * n) ^ 2 = -π * A * (n - y) ^ 2 by ring]; /-> ⊢ Complex.exp (-↑π / ↑A⁻¹ * (↑n + Complex.I * (Complex.I * ↑y)) ^ 2) = ↑(rexp (-π * A * (↑n - y) ^ 2)) -/ simp [← mul_assoc, sub_eq_add_neg]
  have r (y n) : f 0 n = ‖f y n‖ := by simp [f, Complex.norm_exp, sq, -Complex.ofReal_inv]
  have p (x) : 0 < Th (π * A / 5.84 ^ 2) x := (Th_hs h x).1.summable.tsum_pos (fun _ => (gau_pos ..).le) 0 (gau_pos ..)
  have s : Summable (f 0) := by by_contra k; /-> k : ¬Summable (f 0)  ⊢ False -/ simpa [tsum_eq_zero_of_not_summable k, A0.ne', (p _).ne'] using (e 0).symm
  have : ‖∑' n, f (x / 5.84) n‖ ≤ ‖∑' n, f 0 n‖ := by
    rw [funext (r (x / 5.84))] at s ⊢; rw [← Complex.ofReal_tsum, Complex.norm_real]
    --> s : Summable fun x_1 => ↑‖f (x / 5.84) x_1‖
    --> ⊢ ‖∑' (n : ℤ), f (x / 5.84) n‖ ≤ ‖∑' (a : ℤ), ‖f (x / 5.84) a‖‖
    exact (norm_tsum_le_tsum_norm (Complex.summable_ofReal.1 s)).trans (le_norm_self _)
  rw [e, e, norm_mul, norm_mul, mul_div_cancel₀ _ (by norm_num)] at this
  --> this : ‖1 / ↑A⁻¹ ^ (1 / 2)‖ * ‖↑(Th (π * A / 5.84 ^ 2) x)‖ ≤ ‖1 / ↑A⁻¹ ^ (1 / 2)‖ * ‖↑(Th (π * A / 5.84 ^ 2) (5.84 * 0))‖
  simpa [abs_of_pos (p _)] using le_of_mul_le_mul_left this (by simp [A0.ne'])
lemma ub_wide {a N c} (h : OKa a N) (k : 0 ≤ c) : UB (fun n => c * ∑ T ∈ CB n, ∑ U ∈ CB n, ∫ p : Space × Space, gau a ‖p.1 - p.2 - L3 (U - T)‖ * (ro0 p.1 * ro0 p.2)) (c * ((GZ a N 0 0 + tiny) ^ 3 * (trW * trW))) := by
  have i := tr_hi.prod tr_hi
  --> i : HI (volume.prod volume) (fun p => ro0 p.1 * ro0 p.2) (trW * trW)
  refine ((hs_int (X := Space × Space) h i.1 measurable_sub).ub c).mono (fun _ => le_rfl) (mul_le_mul_of_nonneg_left ?_ k)
  --> ⊢ ∫ (x : Space × Space), (∏ d, Th a ((x.1 - x.2).ofLp d)) * (ro0 x.1 * ro0 x.2) ≤ (GZ a N 0 0 + tiny) ^ 3 * (trW * trW)
  have p (x) : 0 ≤ Th a x := tsum_nonneg fun _ => (gau_pos ..).le
  have q (x y) := mul_nonneg (ro0_nn x) (ro0_nn y)
  --> q : ∀ (x y : Space), 0 ≤ ro0 x * ro0 y
  have t : Th a 0 ≤ GZ a N 0 0 + tiny := by have := le_of_abs_le ((Th_hs h 0).2.2 (by simp)); unfold tiny; /-> this : Th a 0 - GZ a N 0 0 ≤ 1e-105  ⊢ Th a 0 ≤ GZ a N 0 0 + 1e-30 -/ linarith
  rw [← (i.cmul _).2]
  --> ⊢ … ≤ ∫ (x : Space × Space), (fun x => (GZ a N 0 0 + tiny) ^ 3 * (ro0 x.1 * ro0 x.2)) x ∂volume.prod volume
  exact integral_mono_of_nonneg (.of_forall fun x => mul_nonneg (prod_nonneg fun _ _ => p _) (q ..)) (i.cmul _).1 (.of_forall fun x =>
    mul_le_mul_of_nonneg_right ((prod_le_prod (fun _ _ => p _) fun _ _ => (Th_le h _).trans t).trans_eq (Fin.prod_const ..)) (q ..))
lemma UB.ite {p : Prop} [Decidable p] {f a b} (h : p → UB f a) (k : UB f b) : UB f (if p then a else b) := by split_ifs with e; /-> e : p  ⊢ UB f a -/ exacts [h e, k]
lemma ub_ee : UB (fun n => ∫ p : Space × Space, GS 6 ‖p.1 - p.2‖ * (ron n p.1 * ron n p.2)) Eee :=
  (UB.sum _ fun s h => UB.ite (p := ga 6 s < 0.03 ∧ 0 ≤ gc 6 s) (fun k => ub_wide (ok_a (.inl rfl) h) k.2) ((ap_ee (ok_a (.inl rfl) h) (gn 8)).ub (gc 6 s))).mono (fun n => ((HI.sum _ fun s h => (HI.sum _ fun T _ => HI.sum _ fun U _ =>
    HI.sh2 (((gau_bm (ok_a (.inl rfl) h).1.le).comp (by fun_prop)).imul (tr_hi.prod tr_hi).1).hi (L3 T, L3 U)).cmul _).cf fun p => by
      --> ⊢ GS 6 ‖p.1 - p.2‖ * (ron n p.1 * ron n p.2) = ∑ i ∈ range (gn 6), gc 6 i * ∑ i_1 ∈ CB n, ∑ i_2 ∈ CB n, gau (ga 6 i) ‖(p - (L3 i_1, L3 i_2)).1 - (p - (L3 i_1, L3 i_2)).2 - L3 (i_2 - i_1)‖ * (ro0 (p - (L3 i_1, L3 i_2)).1 * ro0 (p - (L3 i_1, L3 i_2)).2)
      have e (T U) : p.1 - L3 T - (p.2 - L3 U) - L3 (U - T) = p.1 - p.2 := by rw [L3_sub]; /-> ⊢ p.1 - L3 T - (p.2 - L3 U) - (L3 U - L3 T) = p.1 - p.2 -/ abel
      rw [ron, ron, sum_mul_sum, GS, sum_mul]; simp only [mul_sum, Prod.fst_sub, Prod.snd_sub, e, mul_assoc]).2.le) le_rfl
lemma ub_en : UB (fun n => ∑ a ∈ NB n, ZN a * ∫ x, GS 7 ‖x - XN a‖ * ron n x) Een := by
  refine (UB.sum (range 8) fun o _ => (UB.sum _ fun s h => (ap_en (ok_a (.inr rfl) h) o).neg.ub (gc 7 s)).cmul (oZ_nn o)).mono (fun n => le_of_eq ?_) le_rfl
  --> n : ℕ
  --> ⊢ … = ∑ i ∈ range 8, oZ i * ∑ i_1 ∈ range (gn 7), gc 7 i_1 * ∑ T ∈ CB n, ∑ U ∈ CB n, ∫ (x : Space), gau (ga 7 i_1) ‖x - XN (0, i) - L3 (-(U - T))‖ * ro0 x
  rw [NB, sum_product_right]; sc o; simp only [ZN_o, ← mul_sum]; congr 1; simp only [mul_sum]; rw [sum_comm]; sc T
  --> o : ℕ;  ho : o ∈ range 8;  T : Z3;  hT : T ∈ CB n
  --> ⊢ ∫ (x : Space), GS 7 ‖x - XN (T, o)‖ * ron n x = ∑ x ∈ range (gn 7), ∑ i ∈ CB n, gc 7 x * ∫ (x_1 : Space), gau (ga 7 x) ‖x_1 - XN (0, o) - L3 (-(i - T))‖ * ro0 x_1
  have e (x U) : x - XN (0, o) - L3 (T - U) = x + L3 U - XN (T, o) := by rw [L3_sub, XN_T T]; /-> ⊢ x - XN (0, o) - (L3 T - L3 U) = x + L3 U - (XN (0, o) + L3 T) -/ abel
  simp only [neg_sub, e, ← mul_sum]
  --> ⊢ … = ∑ x ∈ range (gn 7), gc 7 x * ∑ i ∈ CB n, ∫ (x_1 : Space), gau (ga 7 x) ‖x_1 + L3 i - XN (T, o)‖ * ro0 x_1
  exact ((HI.sum _ fun s h => (ron_hi n ((gau_bm (ok_a (.inr rfl) h).1.le).comp (measurable_sub_const (XN (T, o))).norm)).cmul _).cf fun x => by simp only [GS, sum_mul, mul_assoc]).2
lemma ub_nn : UB (fun n => ∑ a ∈ NB n, ∑ b ∈ NB n, ZN a * ZN b * GS 6 ‖XN a - XN b‖) Enn := by
  refine (UB.sum (range 8) fun o _ => UB.sum (range 8) fun O _ => (UB.sum _ fun s h => (ap_nn (ok_a (.inl rfl) h) (x := XN (0, o) - XN (0, O)) fun d => ?_).ub (gc 6 s)).cmul (mul_nonneg (oZ_nn o) (oZ_nn O))).mono (fun n => le_of_eq ?_) (le_of_eq ?_)
  --> o : ℕ;  x✝¹ : o ∈ range 8;  O : ℕ;  x✝ : O ∈ range 8;  s : ℕ;  h : s ∈ range (gn 6);  d : Fin 3
  --> ⊢ |(XN (0, o) - XN (0, O)).ofLp d| ≤ 16
  · obtain ⟨a, b, c⟩ := XN0 o d; obtain ⟨A, B, C⟩ := XN0 O d; rw [PiLp.sub_apply, abs_le]; /-> a : (XN (0, o)).ofLp d = oco o ↑d;  b : 0 ≤ oco o ↑d;  c : oco o ↑d ≤ 3;  A : (XN (0, O)).ofLp d = oco O ↑d;  B : 0 ≤ oco O ↑d;  C : oco O ↑d ≤ 3  ⊢ -16 ≤ (XN (0, o)).ofLp d - (XN (0, O)).ofLp d ∧ (XN (0, o)).ofLp d - (XN (0, O)).ofLp d ≤ 16 -/ constructor <;> linarith
  --> n : ℕ
  --> ⊢ … = ∑ i ∈ range 8, ∑ i_1 ∈ range 8, oZ i * oZ i_1 * ∑ i_2 ∈ range (gn 6), gc 6 i_2 * ∑ T ∈ CB n, ∑ U ∈ CB n, gau (ga 6 i_2) ‖XN (0, i) - XN (0, i_1) - L3 (U - T)‖
  · refine (sum_NB n fun o O x => oZ o * oZ O * GS 6 ‖x‖).trans ?_
    --> ⊢ ∑ T ∈ CB n, ∑ U ∈ CB n, ∑ o ∈ range 8, ∑ O ∈ range 8, oZ o * oZ O * GS 6 ‖XN (0, o) - XN (U - T, O)‖ = …
    rw [comm22]; sc o O; simp only [GS, mul_sum, sub_sub, ← XN_T]; /-> o : ℕ;  ho : o ∈ range 8;  O : ℕ;  hO : O ∈ range 8  ⊢ ∑ x ∈ CB n, ∑ b ∈ CB n, ∑ i ∈ range (gn 6), oZ o * oZ O * (gc 6 i * gau (ga 6 i) ‖XN (0, o) - XN (b - x, O)‖) = ∑ x ∈ range (gn 6), ∑ x_1 ∈ CB n, ∑ i ∈ CB n, oZ o * oZ O * (gc 6 x * gau (ga 6 x) ‖XN (0, o) - XN (i - x_1, O)‖) -/ exact (comm12 _).symm
  --> ⊢ ∑ i ∈ range 8, ∑ i_1 ∈ range 8, oZ i * oZ i_1 * ∑ i_2 ∈ range (gn 6), (gc 6 i_2 * ∏ d, GZ (ga 6 i_2) (nim 6 i_2) 0 ((XN (0, i) - XN (0, i_1)).ofLp d) + |gc 6 i_2| * tiny) = Enn
  · simp only [Enn, prod_range, PiLp.sub_apply, (XN0 ..).1]
lemma ron_le (n x) : ron n x ≤ 1000 * supW := by
  rw [ron, ← sum_filter_ne_zero]; refine (sum_le_card_nsmul _ _ _ fun _ _ => ro0_le _).trans ?_
  --> ⊢ #({x_1 ∈ CB n | ro0 (x - L3 x_1) ≠ 0}) • supW ≤ 1000 * supW
  rw [nsmul_eq_mul]; refine mul_le_mul_of_nonneg_right ?_ ((ro0_nn 0).trans (ro0_le 0))
  --> ⊢ ↑(#({x_1 ∈ CB n | ro0 (x - L3 x_1) ≠ 0})) ≤ 1000
  refine Nat.cast_le_ofNat.2 ((card_le_card_of_injOn (· - fun d => ⌊x d / 5.84⌋ - 4) (fun T h => mem_CB.2 fun d => ?_) sub_left_injective.injOn).trans_eq (CB_card 10))
  --> T : Fin 3 → ℤ;  h : T ∈ ↑({x_1 ∈ CB n | ro0 (x - L3 x_1) ≠ 0});  d : Fin 3
  --> ⊢ 0 ≤ (fun x_1 => x_1 - fun d => ⌊x.ofLp d / 5.84⌋ - 4) T d ∧ (fun x_1 => x_1 - fun d => ⌊x.ofLp d / 5.84⌋ - 4) T d < ↑10
  have a := abs_le.1 (ro0_ne (mem_filter.1 h).2 d)
  --> a : -26 ≤ (x - L3 T).ofLp d ∧ (x - L3 T).ofLp d ≤ 26
  have : ⌊x d / 5.84⌋ < T d + 5 ∧ T d - 5 ≤ ⌊x d / 5.84⌋ := by rw [Int.floor_lt, Int.le_floor]; norm_num at a ⊢; /-> a : 146 / 25 * ↑(T d) ≤ x.ofLp d + 26 ∧ x.ofLp d ≤ 26 + 146 / 25 * ↑(T d)  ⊢ x.ofLp d / (146 / 25) < ↑(T d) + 5 ∧ ↑(T d) ≤ x.ofLp d / (146 / 25) + 5 -/ constructor <;> linarith
  simp only [Pi.sub_apply]; /-> ⊢ 0 ≤ T d - (⌊x.ofLp d / 5.84⌋ - 4) ∧ T d - (⌊x.ofLp d / 5.84⌋ - 4) < ↑10 -/ omega
lemma nn_le (n) : ∑ a ∈ NB n, ∑ b ∈ NB n, ZN a * ZN b * (1 / ‖XN a - XN b‖) ≤ ∑ a ∈ NB n, ∑ b ∈ NB n, ZN a * ZN b * (Et 30 ‖XN a - XN b‖ + GS 6 ‖XN a - XN b‖) - n ^ 3 * (518 * (Et 30 0 + GS 6 0)) := by
  have e (c : ℝ) : n ^ 3 * (518 * c) = ∑ a ∈ NB n, ∑ b ∈ NB n, if a = b then ZN a * ZN a * c else 0 := by
    simp only [sum_ite_eq]; rw [sum_ite_of_true fun _ h => h]; simp only [NB, sum_product, ZN_o, sum_const, CB_card]; norm_num [sum_range_succ, oZ, oty, -mul_eq_mul_left_iff]; /-> ⊢ ↑n ^ 3 * (518 * c) = ↑n ^ 3 * (256 * c) + ↑n ^ 3 * c + ↑n ^ 3 * c + ↑n ^ 3 * c + ↑n ^ 3 * c + ↑n ^ 3 * c + ↑n ^ 3 * c + ↑n ^ 3 * (256 * c) -/ ring
  simp only [e, ← sum_sub_distrib]; gcongr 2 with a p b q; split_ifs with z; /-> a : Z3 × ℕ;  p : a ∈ NB n;  b : Z3 × ℕ;  q : b ∈ NB n;  z : a = b  ⊢ ZN a * ZN b * (1 / ‖XN a - XN b‖) ≤ … - ZN a * ZN a * (Et 30 0 + GS 6 0) -/ · simp [z]
  --> a : Z3 × ℕ;  p : a ∈ NB n;  b : Z3 × ℕ;  q : b ∈ NB n;  z : ¬a = b
  --> ⊢ ZN a * ZN b * (1 / ‖XN a - XN b‖) ≤ ZN a * ZN b * (Et 30 ‖XN a - XN b‖ + GS 6 ‖XN a - XN b‖) - 0
  have l : 2.92 ≤ ‖XN a - XN b‖ := (sep_ij (mt (fun h => by
    --> h : JT a.1 a.2 = JT b.1 b.2  ⊢ a = b
    replace p := (mem_product.1 p).2; replace q := (mem_product.1 q).2
    --> p : a.2 ∈ range 8;  q : b.2 ∈ range 8
    simp [Prod.ext_iff, funext_iff, Fin.forall_fin_succ, JT, obit] at h p q ⊢; omega) z)).1
  have := hi_le (norm_nonneg (XN a - XN b)); rw [ind, if_neg (by linarith [FC.Hi.2.2.2.2.2.2]), zero_div, add_zero] at this
  --> this : 1 / ‖XN a - XN b‖ ≤ Et 30 ‖XN a - XN b‖ + GS 6 ‖XN a - XN b‖
  rw [sub_zero]; /-> ⊢ ZN a * ZN b * (1 / ‖XN a - XN b‖) ≤ ZN a * ZN b * (Et 30 ‖XN a - XN b‖ + GS 6 ‖XN a - XN b‖) -/ exact mul_le_mul_of_nonneg_left this (mul_nonneg (oZ_nn _) (oZ_nn _))
omit [FA] [FC] in
def EHF (n : ℕ) := occ * (n ^ 3 * kinW) - 2 * occ * (∑ a ∈ NB n, ZN a * ∫ x, 1 / ‖x - XN a‖ * ron n x) +
  occ ^ 2 * (2 * (∫ p : Space × Space, 1 / ‖p.1 - p.2‖ * (ron n p.1 * ron n p.2)) - ∫ p : Space × Space, 1 / ‖p.1 - p.2‖ * BS n ga0 p ^ 2) + 2⁻¹ * ∑ a ∈ NB n, ∑ b ∈ NB n, ZN a * ZN b * (1 / ‖XN a - XN b‖)
lemma ub_all : UB EHF (2 * upper) := by
  have o := occ_pos
  --> o : 0 < occ
  refine ((((ub_en.cmul (b := 2 * occ) (by positivity)).add (((ub_ee.cmul zero_le_two).add ub_ex).cmul (sq_nonneg occ))).add ((ub_nn.add ub_long).cmul (b := 2⁻¹) (by simp))).add
    (.const (occ * kinW - 259 * (Et 30 0 + GS 6 0) + occ ^ 2 * 2 * (1000 * supW * trW * (2 * π * par 16 ^ 2))))).mono (fun n => ?_) (le_of_eq (by unfold upper; /-> ⊢ 2 * occ * Een + occ ^ 2 * (2 * Eee + -Eex) + 2⁻¹ * (Enn + Elong) + (occ * kinW - 259 * (Et 30 0 + GS 6 0) + occ ^ 2 * 2 * (1000 * supW * trW * (2 * π * par 16 ^ 2))) = 2 * ((occ * kinW + 2 * occ * Een + (Enn - 518 * (Et 30 0 + GS 6 0)) / 2 + occ ^ 2 * (2 * Eee - Eex + 2 * (1000 * supW * trW * (2 * π * par 16 ^ 2))) + Elong / 2) / 2) -/ ring))
  --> n : ℕ  ⊢ (long)
  have r := ron_tr n; have c := ron_cc n; have b := Et_bm (show (0:ℝ) < 30 by simp)
  --> r : HI volume (ron n) (↑n ^ 3 * trW);  c : CC (ron n);  b : BM (Et 30)  ⊢ (long)
  have m : Measurable fun p : Space × Space => ‖p.1 - p.2‖ := by fun_prop
  have i1 {f} (b : BM f) (y : Space) := ((b.comp (measurable_sub_const y).norm).imul r.1).hi
  --> i1 : ∀ {f : ℝ → ℝ}, BM f → ∀ (y : Space), HI volume (fun x => f ‖x - y‖ * ron n x) (∫ (x : Space), f ‖x - y‖ * ron n x ∂volume)
  --> ⊢ (long)
  have i2 {f} (b : BM f) := ((b.comp m).imul ((c.tens c).int (μ := volume))).hi
  --> i2 : ∀ {f : ℝ → ℝ}, BM f → HI volume (fun x => f ‖x.1 - x.2‖ * (ron n x.1 * ron n x.2)) (∫ (x : Space × Space), f ‖x.1 - x.2‖ * (ron n x.1 * ron n x.2) ∂volume)
  --> ⊢ (long)
  have p := sum_le_sum (s := NB n) fun a _ => mul_le_mul_of_nonneg_left ((i1 b (XN a)).ae ((li_one c (XN a)).hi.add (i1 (GS_bm (g := 7) (by omega)) (XN a))) ((volume.ae_ne (XN a)).mono fun x h =>
    (mul_le_mul_of_nonneg_right (lo_le (norm_sub_pos_iff.2 h)) (ron_nn n x)).trans_eq (add_mul ..))) (show 0 ≤ ZN a from oZ_nn _)
  --> p : ∑ i ∈ NB n, ZN i * ∫ (x : Space), Et 30 ‖x - XN i‖ * ron n x ∂volume ≤ ∑ i ∈ NB n, ZN i * ((∫ (x : Space), 1 / ‖x - XN i‖ * ron n x) + ∫ (x : Space), GS 7 ‖x - XN i‖ * ron n x ∂volume)
  --> ⊢ (long)
  have q := (li_pair (c.tens c)).hi.le (((i2 b).add (i2 (GS_bm (g := 6) (by omega)))).add ((HI.mp (measurePreserving_prod_sub volume volume) (r.prod (inv_int FC.Hi.2.2.2.2.2.1))).cmul (1000 * supW))) fun p => by
    --> p : Space × Space
    --> ⊢ 1 / ‖p.1 - p.2‖ * (ron n p.1 * ron n p.2) ≤ Et 30 ‖p.1 - p.2‖ * (ron n p.1 * ron n p.2) + GS 6 ‖p.1 - p.2‖ * (ron n p.1 * ron n p.2) + 1000 * supW * ((fun p => ron n p.1 * (ind (par 16) ‖p.2‖ / ‖p.2‖)) ∘ fun z => (z.1, z.2 - z.1)) p
    have := ron_nn n p.1; have := ron_nn n p.2; have := ind_nn (par 16) ‖p.1 - p.2‖
    --> this✝¹ : 0 ≤ ron n p.1;  this✝ : 0 ≤ ron n p.2;  this : 0 ≤ ind (par 16) ‖p.1 - p.2‖
    simp only [Function.comp, norm_sub_rev p.2]
    --> ⊢ … ≤ … + 1000 * supW * (ron n p.1 * (ind (par 16) ‖p.1 - p.2‖ / ‖p.1 - p.2‖))
    linear_combination ron n p.1 * ron n p.2 * hi_le (norm_nonneg (p.1 - p.2)) + ron n p.1 * (ind (par 16) ‖p.1 - p.2‖ / ‖p.1 - p.2‖) * ron_le n p.2
  --> q : ∫ (x : Space × Space), 1 / ‖x.1 - x.2‖ * (ron n x.1 * ron n x.2) ≤ ∫ (x : Space × Space), Et 30 ‖x.1 - x.2‖ * (ron n x.1 * ron n x.2) ∂volume + ∫ (x : Space × Space), GS 6 ‖x.1 - x.2‖ * (ron n x.1 * ron n x.2) ∂volume + 1000 * supW * (↑n ^ 3 * trW * (2 * π * par 16 ^ 2))
  --> ⊢ (long)
  simp only [mul_add, sum_add_distrib] at p
  --> p : … ≤ (∑ x ∈ NB n, ZN x * ∫ (x_1 : Space), 1 / ‖x_1 - XN x‖ * ron n x_1) + ∑ x ∈ NB n, ZN x * ∫ (x_1 : Space), GS 7 ‖x_1 - XN x‖ * ron n x_1 ∂volume
  --> ⊢ (long)
  have s := nn_le n; simp only [mul_add (ZN _ * _), sum_add_distrib] at s
  --> s : ∑ a ∈ NB n, ∑ b ∈ NB n, ZN a * ZN b * (1 / ‖XN a - XN b‖) ≤ ∑ x ∈ NB n, ∑ x_1 ∈ NB n, ZN x * ZN x_1 * Et 30 ‖XN x - XN x_1‖ + ∑ x ∈ NB n, ∑ x_1 ∈ NB n, ZN x * ZN x_1 * GS 6 ‖XN x - XN x_1‖ - ↑n ^ 3 * (518 * (Et 30 0 + GS 6 0))
  --> ⊢ (long)
  have t : ∫ x, (nu n fun y => Et 30 ‖x - y‖) * ron n x = 2 * occ * (∫ p : Space × Space, Et 30 ‖p.1 - p.2‖ * (ron n p.1 * ron n p.2)) - _ :=
    (((HI.cmul ⟨(i2 b).1.integral_prod_left, (integral_prod _ (i2 b).1).symm⟩ _).sub (HI.sum (NB n) fun a _ => (i1 b (XN a)).cmul (ZN a))).cf fun x => by
      --> x : Space
      --> ⊢ (nu n fun y => Et 30 ‖x - y‖) * ron n x = (2 * occ * ∫ (y : Space), Et 30 ‖(x, y).1 - (x, y).2‖ * (ron n (x, y).1 * ron n (x, y).2)) - ∑ i ∈ NB n, ZN i * (Et 30 ‖x - XN i‖ * ron n x)
      simp only [nu, sub_mul, sum_mul, mul_assoc, ← integral_mul_const, mul_comm (ron n x)]).2
  --> t : ∫ (x : Space), (nu n fun y => Et 30 ‖x - y‖) * ron n x = (2 * occ * ∫ (p : Space × Space), Et 30 ‖p.1 - p.2‖ * (ron n p.1 * ron n p.2)) - ∑ i ∈ NB n, ZN i * ∫ (x : Space), Et 30 ‖x - XN i‖ * ron n x ∂volume
  --> ⊢ (long)
  have u : ∑ a ∈ NB n, ZN a * nu n (fun y => Et 30 ‖XN a - y‖) = 2 * occ * (∑ a ∈ NB n, ZN a * ∫ x, Et 30 ‖x - XN a‖ * ron n x) - ∑ a ∈ NB n, ∑ b ∈ NB n, ZN a * ZN b * Et 30 ‖XN a - XN b‖ := by
    rw [mul_sum, ← sum_sub_distrib]; sc a; simp only [nu, norm_sub_rev (XN a), mul_assoc, ← mul_sum]; /-> a : Z3 × ℕ;  ha : a ∈ NB n  ⊢ ZN a * (2 * (occ * …) - ∑ x ∈ NB n, ZN x * Et 30 ‖XN x - XN a‖) = 2 * (occ * (ZN a * ∫ (x : Space), Et 30 ‖x - XN a‖ * ron n x)) - ZN a * ∑ i ∈ NB n, ZN i * Et 30 ‖XN i - XN a‖ -/ ring
  rw [nu, t, u, EHF]; linear_combination 2 * occ * p + occ ^ 2 * 2 * q + 2⁻¹ * s
theorem upper_bound {b} (h : upper < b) : ¬Claim b := fun C => by
  --> ⊢ False
  obtain ⟨g, v, p, q, r⟩ := ub_all
  --> g : ℕ → ℝ;  v : ℝ;  p : v ≤ 2 * upper;  q : ∀ (n : ℕ), EHF n ≤ g n
  --> r : Filter.Tendsto (fun n => g n / ↑n ^ 3) Filter.atTop (nhds v)
  obtain ⟨n, C, r, n0⟩ := (C.and ((r.eventually_lt_const (u := 2 * b) (by linarith)).and (Filter.eventually_gt_atTop 0))).exists
  --> n : ℕ
  --> C : ∀ (ψ : (Fin (38 * n ^ 3) → Space) → ℝ), IsState (38 * n ^ 3) (19 * n ^ 3) ψ → 2 * ↑n ^ 3 * b ≤ energy (coulomb (crystal n)) ψ
  --> r : g n / ↑n ^ 3 < 2 * b;  n0 : 0 < n
  rw [div_lt_iff₀ (by positivity)] at r
  --> r : g n < 2 * b * ↑n ^ 3
  let w (a : ↥(CB n ×ˢ range nW)) (x) := √occ * fw a.1.2 (x - L3 a.1.1)
  let V (x) := -∑ a ∈ NB n, ZN a * (1 / ‖x - XN a‖)
  have ww (a b x y) : w a x * w b y = occ * (fw a.1.2 (x - L3 a.1.1) * fw b.1.2 (y - L3 b.1.1)) := (mul_mul_mul_comm ..).trans (by rw [mul_self_sqrt occ_pos.le])
  have sp (f : Z3 → ℕ → ℝ) : ∑ a : ↥(CB n ×ˢ range nW), occ * f a.1.1 a.1.2 = occ * ∑ T ∈ CB n, ∑ i ∈ range nW, f T i := by rw [← mul_sum, ← sum_product', ← sum_coe_sort (_ ×ˢ _)]
  have γ (x y) : ∑ a, w a x * w a y = occ * BS n ga0 (x, y) := by simp only [ww]; /-> ⊢ ∑ x_1, occ * (fw (↑x_1).2 (x - L3 (↑x_1).1) * fw (↑x_1).2 (y - L3 (↑x_1).1)) = occ * BS n ga0 (x, y) -/ exact sp fun T i => fw i (x - L3 T) * fw i (y - L3 T)
  have ρ (x) : BS n ga0 (x, x) = ron n x := rfl
  have τ (x) : ∑ a, gsq (w a) x = occ * ∑ T ∈ CB n, ∑ i ∈ range nW, gsq (fw i) (x - L3 T) := by
    rw [← sp]; sc a; simp only [gsq, mul_sum, w]; sc d; /-> a : ↥(CB n ×ˢ range nW);  ha : a ∈ univ;  d : Fin 3;  hd : d ∈ univ  ⊢ pd d (fun x => √occ * fw (↑a).2 (x - L3 (↑a).1)) x ^ 2 = occ * pd d (fw (↑a).2) (x - L3 (↑a).1) ^ 2 -/ rw [pd_cmul _ (by fun_prop), pd_sh, mul_pow, sq_sqrt occ_pos.le]
  have e (N) : coulomb (N := N) (crystal n) = fun x => 2⁻¹ * ∑ i, ∑ j, 1 / ‖x i - x j‖ + ∑ i, V (x i) + 2⁻¹ * ∑ a ∈ NB n, ∑ b ∈ NB n, ZN a * ZN b * (1 / ‖XN a - XN b‖) := by
    ext x; simp only [coul_eq, V, sum_neg_distrib]; /-> x : Fin N → Space  ⊢ 2⁻¹ * ∑ i, ∑ j, 1 / ‖x i - x j‖ - ∑ i, ∑ a ∈ NB n, ZN a * (1 / ‖x i - XN a‖) + … = 2⁻¹ * ∑ i, ∑ j, 1 / ‖x i - x j‖ + -∑ i, ∑ a ∈ NB n, ZN a * (1 / ‖x i - XN a‖) + 2⁻¹ * ∑ a ∈ NB n, ∑ b ∈ NB n, ZN a * ZN b * (1 / ‖XN a - XN b‖) -/ ring
  rw [show 38 * n ^ 3 = 19 * n ^ 3 + 19 * n ^ 3 by ring, e] at C
  --> C : ∀ (ψ : (Fin (19 * n ^ 3 + 19 * n ^ 3) → Space) → ℝ), IsState (19 * n ^ 3 + 19 * n ^ 3) (19 * n ^ 3) ψ → 2 * ↑n ^ 3 * b ≤ energy (fun x => 2⁻¹ * ∑ i, ∑ j, 1 / ‖x i - x j‖ + ∑ i, V (x i) + 2⁻¹ * ∑ a ∈ NB n, ∑ b ∈ NB n, ZN a * ZN b * (1 / ‖XN a - XN b‖)) ψ
  refine (lieb (v := V) (fun f c => ?_) w (by intro; fun_prop) (fun a => ((fw_cc _).sh _).lmul continuous_const) (fun x => le_trans (le_of_eq ?_) (gram_le _ x)) _ ?_ ?_ ?_).elim fun φ k => (C φ k.1).not_gt k.2
  --> f : Space → ℝ;  c : CC f  ⊢ Integrable (fun x => V x * f x) volume
  · exact (((HI.sum (NB n) fun a _ => (li_one c (XN a)).hi.cmul (ZN a)).cmul (-1)).cf (by simp [V, sum_mul, mul_assoc])).1
  --> x : ↥(CB n ×ˢ range nW) → ℝ
  --> ⊢ ∑ a, x a * ∑ b, x b * ∫ (y : Space), w a y * w b y = occ * ∑ a, x a * ∑ b, x b * ∫ (y : Space), fw (↑a).2 (y - L3 (↑a).1) * fw (↑b).2 (y - L3 (↑b).1)
  · simp only [ww, integral_const_mul, mul_sum]; /-> ⊢ ∑ x_1, ∑ i, x x_1 * (x i * (occ * ∫ (a : Space), fw (↑x_1).2 (a - L3 (↑x_1).1) * fw (↑i).2 (a - L3 (↑i).1))) = ∑ x_1, ∑ i, occ * (x x_1 * (x i * ∫ (y : Space), fw (↑x_1).2 (y - L3 (↑x_1).1) * fw (↑i).2 (y - L3 (↑i).1))) -/ sring
  --> ⊢ ∫ (x : Space), ∑ a, w a x * w a x = ↑(19 * n ^ 3)
  · simp only [γ, ρ, ((ron_tr n).cmul _).2]; push_cast; /-> ⊢ occ * (↑n ^ 3 * trW) = 19 * ↑n ^ 3 -/ linear_combination (n:ℝ) ^ 3 * occ_tr
  --> ⊢ LI fun x => 2⁻¹ * ∑ i, ∑ j, 1 / ‖x i - x j‖ + ∑ i, V (x i) + 2⁻¹ * ∑ a ∈ NB n, ∑ b ∈ NB n, ZN a * ZN b * (1 / ‖XN a - XN b‖)
  · simp only [V, ← sum_neg_distrib, ← neg_mul]
    --> ⊢ LI fun x => 2⁻¹ * ∑ i, ∑ j, 1 / ‖x i - x j‖ + ∑ x_1, ∑ x_2 ∈ NB n, -ZN x_2 * (1 / ‖x x_1 - XN x_2‖) + …
    exact .add (.add (.lmul (.sum _ fun _ _ => .sum _ fun _ _ => li2 _ _) (.const _)) (.sum _ fun _ _ => .sum _ fun _ _ => (li1 _ _).lmul (.const _))) (BM.const _).li
  --> ⊢ (∫ (x : Space), ∑ a, gsq (w a) x + 2 * V x * ∑ a, w a x * w a x) + ∫ (p : Space × Space), 1 / ‖p.1 - p.2‖ * (2 * ((∑ a, w a p.1 * w a p.1) * ∑ a, w a p.2 * w a p.2) - (∑ a, w a p.1 * w a p.2) ^ 2) < 2 * ↑n ^ 3 * b - 2⁻¹ * ∑ a ∈ NB n, ∑ b ∈ NB n, ZN a * ZN b * (1 / ‖XN a - XN b‖)
  refine lt_sub_iff_add_lt.2 (lt_of_eq_of_lt (b := EHF n) (congrArg (· + _) (congrArg₂ _ ?_ ?_)) (by linarith [q n])) <;> simp only [γ, τ, ρ]
  --> ⊢ ∫ (x : Space), occ * ∑ T ∈ CB n, ∑ i ∈ range nW, gsq (fw i) (x - L3 T) + 2 * V x * (occ * ron n x) = occ * (↑n ^ 3 * kinW) - 2 * occ * ∑ a ∈ NB n, ZN a * ∫ (x : Space), 1 / ‖x - XN a‖ * ron n x
  · refine ((((HI.sum (CB n) fun T _ => kin_hi.sh (L3 T)).cmul occ).sub ((HI.sum (NB n) fun a _ => (li_one (ron_cc n) (XN a)).hi.cmul (ZN a)).cmul (2 * occ))).cg (fun x => ?_) (by simp [CB_card])).2
    --> x : Space
    --> ⊢ … = occ * ∑ i ∈ CB n, ∑ i_1 ∈ range nW, gsq (fw i_1) (x - L3 i) - 2 * occ * ∑ i ∈ NB n, ZN i * (1 / ‖x - XN i‖ * ron n x)
    simp only [V, ← mul_assoc, ← sum_mul]; /-> ⊢ … + (2 * -∑ a ∈ NB n, ZN a * (1 / ‖x - XN a‖)) * occ * ron n x = occ * ∑ T ∈ CB n, ∑ i ∈ range nW, gsq (fw i) (x - L3 T) - (2 * occ * ∑ i ∈ NB n, ZN i * (1 / ‖x - XN i‖)) * ron n x -/ ring
  --> ⊢ ∫ (p : Space × Space), 1 / ‖p.1 - p.2‖ * (2 * (occ * ron n p.1 * (occ * ron n p.2)) - (occ * BS n ga0 (p.1, p.2)) ^ 2) = occ ^ 2 * ((2 * ∫ (p : Space × Space), 1 / ‖p.1 - p.2‖ * (ron n p.1 * ron n p.2)) - ∫ (p : Space × Space), 1 / ‖p.1 - p.2‖ * BS n ga0 p ^ 2)
  · exact (((((li_pair ((ron_cc n).tens (ron_cc n))).hi.cmul 2).sub (li_pair (BS_cc n).sq).hi).cmul _).cf fun p => by ring).2
end
end

/-! ## Main -/
section
theorem main : Facts → Claim (-404.404) ∧ ¬Claim (-397.885) := fun h =>
  have := getFA h; have := getFB h; have := getFC h
  ⟨lower_bound FC.Fin.1, upper_bound FC.Fin.2⟩
end
```
